# BeBS⁺ in a magnetic field: bounds proved in Lean

## Problem

I want rigorous lower and upper bounds on the ground-state energy of the ion BeBS⁺ (SMILES [Be+][B]=S) in a magnetic field, in hartree. The field is uniform, along z, and of strength 1.3 in atomic units (one unit is 235,052 tesla). It acts on the electrons' motion and on their spins, with g = 2, and the energy is the lowest over all spin states. Otherwise the Hamiltonian is the nonrelativistic Coulomb one, with fixed point nuclei, and the energy includes their repulsion. The Lean file below gives their positions in bohr.

## Result

The exact value is between -444.93755 and -440.9038075. The bounds differ by 0.91% of the size of the lower one.

## The claim in Lean 4

```lean
import Mathlib

open MeasureTheory

abbrev Space := EuclideanSpace ℝ (Fin 3)

/-- `N` quantum particles: their masses, their potential energy, and a condition on their wave function. -/
structure Particles (N : ℕ) where
  mass : Fin N → ℝ
  potential : (Fin N → Space) → ℝ
  Allowed : ((Fin N → Space) → ℝ) → Prop

def Particles.IsState {N : ℕ} (S : Particles N) (ψ : (Fin N → Space) → ℝ) : Prop :=
  ContDiff ℝ (⊤ : ℕ∞) ψ ∧ HasCompactSupport ψ ∧ S.Allowed ψ ∧ ∫ x, ψ x ^ 2 = 1

noncomputable def kinetic {N : ℕ} (mass : Fin N → ℝ) (ψ : (Fin N → Space) → ℝ)
    (x : Fin N → Space) : ℝ :=
  ∑ i, ∑ k, fderiv ℝ ψ x (Pi.single i (EuclideanSpace.single k 1)) ^ 2 / (2 * mass i)

noncomputable def Particles.energy {N : ℕ} (S : Particles N) (ψ : (Fin N → Space) → ℝ) : ℝ :=
  ∫ x, (kinetic S.mass ψ x + S.potential x * ψ x ^ 2)

noncomputable def Particles.groundEnergy {N : ℕ} (S : Particles N) : ℝ :=
  sInf (S.energy '' {ψ | S.IsState ψ})

/-- The Pauli principle for electrons, of which the first `up` have spin up and the rest spin down. -/
def Pauli {N : ℕ} (up : ℕ) (ψ : (Fin N → Space) → ℝ) : Prop :=
  ∀ i j : Fin N, i ≠ j → (i.val < up ↔ j.val < up) → ∀ x, ψ (x ∘ Equiv.swap i j) = -ψ x

/-- The Coulomb energy of electrons at `x`, among nuclei given as (charge, position). -/
noncomputable def coulomb {N : ℕ} (nuclei : List (ℝ × Space)) (x : Fin N → Space) : ℝ :=
  ∑ i, ((∑ j ∈ Finset.Iio i, 1 / ‖x i - x j‖) - (nuclei.map fun n => n.1 / ‖x i - n.2‖).sum)

/-- The Coulomb repulsion of the nuclei, with each pair counted once. -/
noncomputable def nuclearRepulsion : List (ℝ × Space) → ℝ
  | [] => 0
  | n :: rest => (rest.map fun m => n.1 * m.1 / ‖n.2 - m.2‖).sum + nuclearRepulsion rest

/-- `N` electrons, `up` of them with spin up, among fixed nuclei. -/
noncomputable def molecule (N up : ℕ) (nuclei : List (ℝ × Space)) : Particles N where
  mass _ := 1
  potential x := coulomb nuclei x + nuclearRepulsion nuclei
  Allowed := Pauli up

/-- The same particles, with a further condition on their wave function. -/
def Particles.restrict {N : ℕ} (S : Particles N) (P : ((Fin N → Space) → ℝ) → Prop) : Particles N :=
  { S with Allowed := fun ψ => S.Allowed ψ ∧ P ψ }

/-- The same particles, with `V` added to their potential energy. -/
def Particles.perturb {N : ℕ} (S : Particles N) (V : (Fin N → Space) → ℝ) : Particles N :=
  { S with potential := fun x => S.potential x + V x }

/-- The energy levels, by the min-max principle. They are counted from 0, with multiplicity. -/
noncomputable def Particles.level {N : ℕ} (S : Particles N) (k : ℕ) : ℝ :=
  sInf {E | ∃ ψ : Fin (k + 1) → (Fin N → Space) → ℝ, ∀ c : Fin (k + 1) → ℝ, ∑ a, c a ^ 2 = 1 →
    S.IsState (∑ a, c a • ψ a) ∧ S.energy (∑ a, c a • ψ a) ≤ E}

noncomputable def mean {N : ℕ} (f ψ : (Fin N → Space) → ℝ) : ℝ :=
  ∫ x, f x * ψ x ^ 2

/-- The value of `A` in the ground state, or its least value if there are several: the lower limit of
`A ψ` as the energy of `ψ` tends to the lowest. -/
noncomputable def Particles.groundValue {N : ℕ} (S : Particles N) (A : ((Fin N → Space) → ℝ) → ℝ) : ℝ :=
  sSup {a | ∃ ε > 0, ∀ ψ, S.IsState ψ → S.energy ψ ≤ S.groundEnergy + ε → a ≤ A ψ}

/-- The lowest energy of particles of charge -1 in a magnetic field with vector potential `A`, without
their spins' energy. The wave function is complex. -/
noncomputable def Particles.magneticEnergy {N : ℕ} (S : Particles N) (A : Space → Space) : ℝ :=
  sInf {E | ∃ ψ : (Fin N → Space) → ℂ, ContDiff ℝ (⊤ : ℕ∞) ψ ∧ HasCompactSupport ψ ∧
    S.Allowed (fun x => (ψ x).re) ∧ S.Allowed (fun x => (ψ x).im) ∧ (∫ x, ‖ψ x‖ ^ 2) = 1 ∧
    E = ∫ x, ((∑ i, ∑ k, ‖fderiv ℝ ψ x (Pi.single i (EuclideanSpace.single k 1)) +
      Complex.I * (A (x i) k : ℝ) * ψ x‖ ^ 2 / (2 * S.mass i)) + S.potential x * ‖ψ x‖ ^ 2)}

/-- The lowest energy in a uniform field `B` along z, if `up` of the `N` electrons have spin along it. -/
noncomputable def energyInField (B : ℝ) (N up : ℕ) (nuclei : List (ℝ × Space)) : ℝ :=
  (molecule N up nuclei).magneticEnergy (fun r => !₂[-B * r 1 / 2, B * r 0 / 2, 0]) +
    B * ((up : ℝ) - (N : ℝ) / 2)

noncomputable def nuclei : List (ℝ × Space) :=
  [(4, !₂[-4.769, 0, 0]), (5, !₂[-1.4, 0, 0]), (16, !₂[1.63, 0, 0])]

noncomputable def quantity : ℝ :=
  ⨅ up : Fin 25, energyInField 1.3 24 up.val nuclei

def Claim (bound : ℝ) : Prop :=
  bound ≤ quantity
```

## Numerical facts

These assertions were checked in ball arithmetic. The proof assumes them, as the proposition `Facts` about exact real numbers, with their definitions in the namespace `Numerics`. A body of `...` stands for an array in the certificate.

```python
bits = 128

# ---------------------------------------------------------------- nuclei and radial Gaussian sums
def XA(A: Nat) -> Real:
    return -4.769 if A == 0 else (-1.4 if A == 1 else 1.63)
def ZA(A: Nat) -> Real:
    return 4 if A == 0 else (5 if A == 1 else 16)
def nw_() -> Nat: ...
nw = nw_()
def nV_() -> Nat: ...
nV = nV_()
def nL_() -> Nat: ...
nL = nL_()
def nE_() -> Nat: ...
nE = nE_()
def vA(k: Nat) -> Nat: ...
def nJ_() -> Nat: ...
nJ = nJ_()
def kD(j: Nat) -> Nat: ...
def nWl_() -> Nat: ...
nWl = nWl_()
def wC(k: Nat) -> Real: ...
def wA(k: Nat) -> Real: ...
def rhoQ(A: Nat, j: Nat) -> Real: ...
def rhoS(A: Nat, j: Nat) -> Real: ...
def vC(k: Nat) -> Real: ...
def vE(k: Nat) -> Real: ...
def v0(A: Nat) -> Real: ...
def hardE(A: Nat) -> Real: ...
def cZero_() -> Real: ...
cZero = cZero_()
def lC(k: Nat) -> Real: ...
def lE(k: Nat) -> Real: ...
def eC(k: Nat) -> Real: ...
def eE(k: Nat) -> Real: ...
def eK_() -> Real: ...
eK = eK_()
def eH_() -> Real: ...
eH = eH_()
def kd(A: Nat, j: Nat, n: Nat) -> Real: ...
def kb(A: Nat, j: Nat) -> Real: ...
def wX(k: Nat) -> Real: ...
assert all(0 <= wC(k) and 0 < wA(k) for k in range(nw))  # wpos
assert all(0 <= rhoS(A, j) for A in range(3) for j in range(4))  # spos
assert all(0 < vE(k) and vA(k) < 3 for k in range(nV))  # vpos
assert all(0 < lE(k) for k in range(nL))  # lpos
assert all(0 < eE(k) for k in range(nE))  # epos

# The reciprocal short-range kernel: group 0 is a wall for the pair's midpoint, and the others depend on its separation.
def kco(A: Nat, j: Nat, n: Nat) -> Real:
    return kd(A, j, n)
def kex(A: Nat, j: Nat) -> Real:
    return kb(A, j)
def kgrp(A: Nat, j: Nat, t: Real) -> Real:
    x = 1 - exp(-kex(A, j) * t)
    return sum(kco(A, j, n) * x ** n for n in range(kD(j)))
def ktil(A: Nat, t: Real) -> Real:
    return sum(kgrp(A, j + 1, t) for j in range(nJ))
assert all(0 <= kex(A, j) and all(0 <= kco(A, j, n) for n in range(kD(j))) for A in range(3) for j in range(nJ + 1))  # kpos
assert all(0 < ktil(A, 0) for A in range(3))  # kzero
@table(3, nWl + 1)
def wLo(A: Nat, k: Nat) -> Real:
    return kgrp(A, 0, (2 * max(0, max(0 if k == 0 else wX(k) - XA(A), 0 if k == nWl else XA(A) - wX(k + 1)))) ** 2)
def wMax(a: Real, b: Real, c: Real, n: Nat) -> Real:
    return 0 if n == 0 else max(wMax(a, b, c, n - 1), 1 / (a + wLo(0, n - 1)) + 1 / (b + wLo(1, n - 1)) + 1 / (c + wLo(2, n - 1)))

def chN(f: Nat) -> Nat:
    return nw * 4 + nV if f < 3 else (nL if f == 3 else (nE if f == 4 else nw))
@table(3, nw * 4)
def jC(A: Nat, i: Nat) -> Real:
    return wC(i // 4) * rhoQ(A, i % 4) / sqrt(1 + wA(i // 4) * rhoS(A, i % 4)) ** 3
@table(3, nw * 4)
def jE(A: Nat, i: Nat) -> Real:
    return wA(i // 4) / (1 + wA(i // 4) * rhoS(A, i % 4))
def chC(f: Nat, i: Nat) -> Real:
    return (jC(f, i) if i < nw * 4 else (-vC(i - nw * 4) if vA(i - nw * 4) == f else 0)) if f < 3 else (-lC(i) if f == 3 else (eC(i) if f == 4 else -wC(i)))
def chE(f: Nat, i: Nat) -> Real:
    return (jE(f, i) if i < nw * 4 else (vE(i - nw * 4) if vA(i - nw * 4) == f else 0)) if f < 3 else (lE(i) if f == 3 else (eE(i) if f == 4 else wA(i)))
def chK(f: Nat) -> Real:
    return -v0(f) if f < 3 else (0 if f == 3 else (eK if f == 4 else cZero))
def chP(f: Nat) -> Real:
    return -ZA(f) if f < 3 else (-1 if f == 4 else 1)
def chQ(f: Nat) -> Real:
    return hardE(f) if f < 3 else (eH if f == 4 else 0)
def chR(f: Nat, r: Real) -> Real:
    return wMax(ktil(0, r ** 2), ktil(1, r ** 2), ktil(2, r ** 2), nWl + 1) if f == 5 else (-0.000000001 if f == 3 else 0)
def chM(f: Nat) -> Nat: ...
def chX(f: Nat, k: Nat) -> Real: ...
def chG(f: Nat, k: Nat) -> Real:
    return exp(chX(f, k))
def chL(f: Nat, r0: Real, r1: Real, r: Real) -> Real:
    m = (r0 + r1) / 2
    return chK(f) + sum(chC(f, i) * (exp(-chE(f, i) * m ** 2) * (1 - chE(f, i) * (r ** 2 - m ** 2)) if 0 < chC(f, i) else exp(-chE(f, i) * r ** 2)) for i in range(chN(f))) + chP(f) * ((3 - r ** 2 / m ** 2) / (2 * m) if 0 < chP(f) else 1 / r) + chQ(f) / r1 ** 2
assert all(0 <= chQ(f) and all(0 <= chE(f, i) for i in range(chN(f))) for f in range(6))  # chpos
assert all(chR(f, chG(f, k)) <= min(chL(f, chG(f, k), chG(f, k + 1), chG(f, k)), chL(f, chG(f, k), chG(f, k + 1), chG(f, k + 1))) for f in range(6) for k in range(chM(f)))  # chmid
assert all(0 <= chP(f) + chQ(f) / chG(f, 0) and chR(f, 0) <= chK(f) + sum(min(chC(f, i), 0) for i in range(chN(f))) + (chP(f) + chQ(f) / chG(f, 0)) / chG(f, 0) for f in range(6))  # chlo
assert all(chR(f, chG(f, chM(f))) <= chK(f) + sum(min(chC(f, i), 0) * exp(-chE(f, i) * chG(f, chM(f)) ** 2) for i in range(chN(f))) + min(chP(f), 0) / chG(f, chM(f)) for f in range(6))  # chhi
onsC = sum(wC(k) * (24 + sum(rhoQ(A, i) * rhoQ(B, j) * (exp(-(wA(k) / (1 + wA(k) * (rhoS(A, i) + rhoS(B, j)))) * (XA(A) - XA(B)) ** 2) / sqrt(1 + wA(k) * (rhoS(A, i) + rhoS(B, j))) ** 3) for A in range(3) for i in range(4) for B in range(3) for j in range(4))) for k in range(nw)) / 2
eNuc = 20 / 3.369 + 64 / 6.399 + 80 / 3.03
kinL = 1 - 8 * sum(hardE(A) for A in range(3))

# ---------------------------------------------------------------- one-electron integrals
def nS_() -> Nat: ...
nS = nS_()
def sA(s: Nat) -> Nat: ...
def sU(s: Nat) -> Nat: ...
def pS(i: Nat) -> Nat: ...
def pa(i: Nat) -> Nat: ...
def pb(i: Nat) -> Nat: ...
def pc(i: Nat) -> Nat: ...
def pix(s: Nat, a: Nat, b: Nat, c: Nat) -> Nat: ...
def sq1(k: Nat) -> Nat: ...
def sq2(k: Nat) -> Nat: ...
def nVV_() -> Nat: ...
nVV = nVV_()
def nR_() -> Nat: ...
nR = nR_()
def nR1_() -> Nat: ...
nR1 = nR1_()
def nR2_() -> Nat: ...
nR2 = nR2_()
def rwB(p: Nat, s: Nat, t: Nat) -> Nat: ...
def rwP(r: Nat) -> Nat: ...
def rwS(r: Nat) -> Nat: ...
def rwT(r: Nat) -> Nat: ...
def rwA(r: Nat) -> Nat: ...
def rwL(r: Nat) -> Nat: ...
def rwM_() -> Nat: ...
rwM = rwM_()
def nP_() -> Nat: ...
nP = nP_()
def nPu_() -> Nat: ...
nPu = nPu_()
def sLp(s: Nat) -> Real: ...
def sLz(s: Nat) -> Real: ...
@table(nS)
def sP(s: Nat) -> Real:
    return exp(sLp(s))
@table(nS)
def sZ(s: Nat) -> Real:
    return exp(sLz(s))
@table(nS)
def sX(s: Nat) -> Real:
    return XA(sA(s))
@table(nS)
def sC(s: Nat) -> Real:
    return sX(s) if sU(s) == 0 else 1.63
@table(nS, nS)
def spP(s: Nat, t: Nat) -> Real:
    return sP(s) + sP(t)
@table(nS, nS)
def spZ(s: Nat, t: Nat) -> Real:
    return sZ(s) + sZ(t)
@table(nS, nS)
def spX(s: Nat, t: Nat) -> Real:
    return 2 * sP(s) * sX(s) + 2 * sP(t) * sX(t)
@table(nS, nS)
def spY(s: Nat, t: Nat) -> Real:
    return 0 if sA(s) == sA(t) else 0.65 * sX(s) - 0.65 * sX(t)
@table(nS, nS)
def spD(s: Nat, t: Nat) -> Real:
    return -sP(s) * sX(s) ** 2 + -sP(t) * sX(t) ** 2
def moGo(n: Nat, k: Nat, m: Real, v: Real, a: Real, b: Real) -> Real:
    return b if n == 0 else moGo(n - 1, k + 1, m, v, b, m * b + k * v * a)
def mo(m: Real, v: Real, n: Nat) -> Real:
    return 1 if n == 0 else moGo(n - 1, 1, m, v, 1, m)

# Potentials: 0 is one, 1 is the screened attraction, 2 its square, 3 the upper attraction.
def tmN(p: Nat) -> Nat:
    return 1 if p == 0 else (nV if p == 1 else (nVV if p == 2 else 3 * nL))
def vB(k: Nat) -> Real:
    return 2 * vE(k) * XA(vA(k))
def vD(k: Nat) -> Real:
    return -vE(k) * XA(vA(k)) ** 2
def sqW(k: Nat) -> Nat:
    return 1 if sq1(k) == sq2(k) else 2
@table(4, nVV)
def tmC(p: Nat, k: Nat) -> Real:
    return 1 if p == 0 or tmN(p) <= k else (vC(k) if p == 1 else (sqW(k) * vC(sq1(k)) * vC(sq2(k)) if p == 2 else -ZA(k // nL) * lC(k % nL)))
@table(4, nVV)
def tmA(p: Nat, k: Nat) -> Real:
    return 0 if p == 0 or tmN(p) <= k else (vE(k) if p == 1 else (vE(sq1(k)) + vE(sq2(k)) if p == 2 else lE(k % nL)))
@table(4, nVV)
def tmB(p: Nat, k: Nat) -> Real:
    return 0 if p == 0 or tmN(p) <= k else (vB(k) if p == 1 else (vB(sq1(k)) + vB(sq2(k)) if p == 2 else 2 * lE(k % nL) * XA(k // nL)))
@table(4, nVV)
def tmD(p: Nat, k: Nat) -> Real:
    return 0 if p == 0 or tmN(p) <= k else (vD(k) if p == 1 else (vD(sq1(k)) + vD(sq2(k)) if p == 2 else -lE(k % nL) * XA(k // nL) ** 2))
def triN(n: Nat) -> Nat:
    return sum(i + 1 for i in range(n))
assert nVV == triN(nV) and all(sq1(triN(i) + j) == i and sq2(triN(i) + j) == j for i in range(nV) for j in range(i + 1))  # sq
assert all(0 <= tmA(p, k) for p in range(4) for k in range(tmN(p)))  # tmpos
def fX(p: Nat, s: Nat, t: Nat, a: Nat, k: Nat) -> Real:
    v = 1 / (2 * (spP(s, t) + tmA(p, k)))
    return mo((spX(s, t) + tmB(p, k)) * v - sC(s), v, a)
def fY(p: Nat, s: Nat, t: Nat, a: Nat, k: Nat) -> Real:
    v = -1 / (2 * (spP(s, t) + tmA(p, k)))
    return mo(spY(s, t) * v, v, a)
def fZ0(p: Nat, s: Nat, t: Nat, a: Nat, k: Nat) -> Real:
    q = spP(s, t) + tmA(p, k)
    z = spZ(s, t) + tmA(p, k)
    return tmC(p, k) * (pi / q * sqrt(pi / z) * exp(spD(s, t) + tmD(p, k) + ((spX(s, t) + tmB(p, k)) ** 2 - spY(s, t) ** 2) / (4 * q)) * mo(0, 1 / (2 * z), a))
def fZ(p: Nat, s: Nat, t: Nat, a: Nat, k: Nat) -> Real:
    return 0 if a % 2 == 1 else fZ0(p, s, t, a, k)
@table(nR2, nVV)
def fX2(r: Nat, k: Nat) -> Real:
    return fX(rwP(r), rwS(r), rwT(r), rwA(r), k)
@table(nR2, nVV)
def fY2(r: Nat, k: Nat) -> Real:
    return fY(rwP(r), rwS(r), rwT(r), rwA(r), k)
@table(nR2, nVV)
def fZ2(r: Nat, k: Nat) -> Real:
    return fZ(rwP(r), rwS(r), rwT(r), rwA(r), k)
@table(nR1, nV)
def fX1(r: Nat, k: Nat) -> Real:
    return fX(rwP(r), rwS(r), rwT(r), rwA(r), k)
@table(nR1, nV)
def fY1(r: Nat, k: Nat) -> Real:
    return fY(rwP(r), rwS(r), rwT(r), rwA(r), k)
@table(nR1, nV)
def fZ1(r: Nat, k: Nat) -> Real:
    return fZ(rwP(r), rwS(r), rwT(r), rwA(r), k)
def wRaw(p: Nat, s: Nat, t: Nat, a: Nat, b: Nat, c: Nat) -> Real:
    return sum(fX(p, s, t, a, k) * fY(p, s, t, b, k) * fZ(p, s, t, c, k) for k in range(tmN(p)))
assert all(rwP(r - rwA(r) + b) == rwP(r) and rwS(r - rwA(r) + b) == rwS(r) and rwT(r - rwA(r) + b) == rwT(r) and rwA(r - rwA(r) + b) == b for r in range(nR) for b in range(rwL(r) + 1))  # rows
@table(nR, rwM + 1, rwM // 2 + 1)
def wTab(r: Nat, b: Nat, c: Nat) -> Real:
    return 0 if rwL(r) < b + 2 * c else (sum(fX2(r, k) * fY2(r - rwA(r) + b, k) * fZ2(r - rwA(r) + 2 * c, k) for k in range(tmN(rwP(r)))) if r < nR2 else (sum(fX1(r, k) * fY1(r - rwA(r) + b, k) * fZ1(r - rwA(r) + 2 * c, k) for k in range(tmN(rwP(r)))) if r < nR1 else wRaw(rwP(r), rwS(r), rwT(r), rwA(r), b, 2 * c)))
def wGet(p: Nat, s: Nat, t: Nat, a: Nat, b: Nat, c: Nat) -> Real:
    r = rwB(p, s, t) + a
    return 0 if c % 2 == 1 else (wTab(r, b, c // 2) if r < nR and rwP(r) == p and rwS(r) == s and rwT(r) == t and rwA(r) == a and b + c <= rwL(r) else wRaw(p, s, t, a, b, c))
@table(64)
def sgn(n: Nat) -> Real:
    return (-1) ** n
@table(40, 40)
def bino(n: Nat, k: Nat) -> Real:
    return choose(n, k)
def pmR(p: Nat, i: Nat, j: Nat) -> Real:
    d = 0 if sA(pS(i)) == sA(pS(j)) and sU(pS(i)) == sU(pS(j)) else sC(pS(i)) - sC(pS(j))
    return sgn(pb(i)) * sum(d ** (pa(j) - k) * bino(pa(j), k) * wGet(p, pS(i), pS(j), pa(i) + k, pb(i) + pb(j), pc(i) + pc(j)) for k in range(pa(j) + 1))
def pM(p: Nat, i: Nat, j: Nat) -> Real:
    return pmR(p, i, j) if pS(j) <= pS(i) else pmR(p, j, i)
@table(12)
def shA(t: Nat) -> Nat:
    return 2 if t == 0 else (0 if t == 1 else (4 if t == 2 else (2 if t == 3 else (2 if t == 4 else (2 if t == 5 else (2 if t == 6 else (1 if t == 7 else (3 if t == 8 else (1 if t == 9 else (3 if t == 10 else (2)))))))))))
@table(12)
def shB(t: Nat) -> Nat:
    return 2 if t == 0 else (2 if t == 1 else (2 if t == 2 else (0 if t == 3 else (4 if t == 4 else (2 if t == 5 else (2 if t == 6 else (3 if t == 7 else (1 if t == 8 else (2 if t == 9 else (2 if t == 10 else (1)))))))))))
@table(12)
def shC(t: Nat) -> Nat:
    return 2 if t == 0 else (2 if t == 1 else (2 if t == 2 else (2 if t == 3 else (2 if t == 4 else (0 if t == 5 else (4 if t == 6 else (2 if t == 7 else (2 if t == 8 else (2 if t == 9 else (2 if t == 10 else (2)))))))))))
def kCo(p: Real, z: Real, d: Real, a: Real, b: Real, c: Real, t: Nat) -> Real:
    return p * (2 * a + 2 * b + 2) + z * (2 * c + 1) + (0.21125 - 2 * p ** 2) * d ** 2 if t == 0 else (a * (1 - a) / 2 if t == 1 else (0.21125 - 2 * p ** 2 if t == 2 else (b * (b - 1) / 2 if t == 3 else (2 * p ** 2 - 0.21125 if t == 4 else (c * (1 - c) / 2 if t == 5 else (-2 * z ** 2 if t == 6 else (0.65 * a if t == 7 else (0.65 * b if t == 8 else (-2 * a * p * d if t == 9 else ((4 * p ** 2 - 0.4225) * d if t == 10 else (-0.65 * b * d)))))))))))
def nUP_() -> Nat: ...
nUP = nUP_()
@table(nP + nUP, 12)
def kC(i: Nat, t: Nat) -> Real:
    return kCo(sP(pS(i)), sZ(pS(i)), 0 if sU(pS(i)) == 0 else sX(pS(i)) - 1.63, pa(i), pb(i), pc(i), t)
@table(nP + nUP, 12)
def kP(i: Nat, t: Nat) -> Nat:
    return pix(pS(i), pa(i) + shA(t) - 2, pb(i) + shB(t) - 2, pc(i) + shC(t) - 2)
assert all((nPu <= i and i < nP) or all(pS(kP(i, t)) == pS(i) and pa(kP(i, t)) == pa(i) + shA(t) - 2 and pb(kP(i, t)) == pb(i) + shB(t) - 2 and pc(kP(i, t)) == pc(i) + shC(t) - 2 for t in range(12)) for i in range(nP + nUP))  # kin

# ---------------------------------------------------------------- upper bound: a determinant and its double excitations
def nUS_() -> Nat: ...
nUS = nUS_()
def uN(s: Nat) -> Nat: ...
def uL(s: Nat) -> Nat: ...
def mA(m: Nat) -> Nat: ...
def mB(m: Nat) -> Nat: ...
def mC(m: Nat) -> Nat: ...
def mN(l: Nat) -> Nat: ...
def mJ(a: Nat, b: Nat, c: Nat) -> Nat: ...
def nMO_() -> Nat: ...
nMO = nMO_()
def cN(a: Nat) -> Nat: ...
def cIx(a: Nat, k: Nat) -> Nat: ...
def oN(m: Nat) -> Nat: ...
def oIx(m: Nat, k: Nat) -> Nat: ...
def bN(s: Nat, t: Nat, y: Nat) -> Nat: ...
def bIx(s: Nat, t: Nat, y: Nat, k: Nat) -> Nat: ...
def nVi_() -> Nat: ...
nVi = nVi_()
def so(s: Nat, p: Nat) -> Nat: ...
def tN(i: Nat, j: Nat, a: Nat, b: Nat) -> Nat: ...
def cVl(a: Nat, k: Nat) -> Real: ...
@table(nUS + 1)
def uO(s: Nat) -> Nat:
    return sum(uN(t) for t in range(s))
assert uO(nUS) == nUP and all(sU(s) == 1 and all(pS(nP + (uO(s) + m)) == s for m in range(uN(s))) for s in range(nUS))  # ushell
assert all(mA(mJ(a, b, c)) == a and mB(mJ(a, b, c)) == b and mC(mJ(a, b, c)) == c and all(l < a + b + c or mJ(a, b, c) < mN(l) for l in range(7)) for a in range(13) for b in range(13) for c in range(13))  # umono
assert all(sU(pS(nP + a)) == 1 and pa(nP + a) + pb(nP + a) + pc(nP + a) <= uL(pS(nP + a)) and uL(pS(nP + a)) <= 3 and all(cIx(a, k) < nMO for k in range(cN(a))) for a in range(nUP))  # udeg
@table(nMO, nUP)
def orbD(i: Nat, a: Nat) -> Real:
    return sum(cVl(a, k) if cIx(a, k) == i else 0 for k in range(cN(a)))
@table(nUP, nUP)
def uS(a: Nat, b: Nat) -> Real:
    return pM(0, nP + a, nP + b)
@table(nUP, nMO)
def uSo(a: Nat, j: Nat) -> Real:
    return sum(orbD(j, b) * uS(a, b) for b in range(nUP))
@table(nMO, nMO)
def oS(i: Nat, j: Nat) -> Real:
    return sum(orbD(i, a) * uSo(a, j) for a in range(nUP))
@table(nMO, nMO)
def gsL(i: Nat, j: Nat) -> Real:
    return oS(i, j) - sum(gsL(k, i) / gsL(k, k) * gsL(k, j) for k in range(i))
@table(nMO, nMO)
def gsQ(i: Nat, j: Nat) -> Real:
    return (1.0 if i == j else 0) - sum(gsL(k, i) / gsL(k, k) * gsQ(k, j) for k in range(i))
assert all(0 < gsL(k, k) for k in range(nMO))  # gs
@table(nMO, nMO)
def gsX(m: Nat, p: Nat) -> Real:
    return 1 / sqrt(gsL(p, p)) * gsQ(p, m)
assert all(all(oIx(m, k) < nMO for k in range(oN(m))) and all(sum(1 if oIx(m, k) == p else 0 for k in range(oN(m))) == 1 or gsX(m, p) == 0 for p in range(nMO)) for m in range(nMO))  # olist
@table(nMO, nUP)
def orbC(p: Nat, a: Nat) -> Real:
    return sum(cVl(a, k) * gsX(cIx(a, k), p) for k in range(cN(a)))
@table(nUP, nUP)
def uH(a: Nat, b: Nat) -> Real:
    return (1 + 192 * eH) * sum(kC(nP + b, t) * pM(0, nP + a, kP(nP + b, t)) for t in range(12)) + pM(3, nP + a, nP + b)
@table(nUP, nMO)
def uHo(a: Nat, j: Nat) -> Real:
    return sum(orbC(j, b) * uH(a, b) for b in range(nUP))

# Spin orbitals 0 to 23 are occupied. An amplitude is (tN - 32768) / 131072.
@table(2, 24 + nVi)
def soC(s: Nat, k: Nat) -> Nat:
    return sum(1 if so(s, p) == k else 0 for p in range(nMO))
assert all(all(so(s, p) < 24 + nVi and all(soC(t, so(s, p)) == (1 if s == t else 0) for t in range(2)) for p in range(nMO)) and sum(1 if so(s, p) < 24 else 0 for p in range(nMO)) == (17 if s == 0 else 7) for s in range(2))  # so
assert all(tN(i, j, a, b) + tN(j, i, a, b) == 65536 and tN(i, j, a, b) + tN(i, j, b, a) == 65536 and (tN(i, j, a, b) == 32768 or all(soC(s, i) + soC(s, j) == soC(s, 24 + a) + soC(s, 24 + b) for s in range(2))) for i in range(24) for j in range(24) for a in range(nVi) for b in range(nVi))  # amp
def tt(i: Nat, j: Nat, a: Nat, b: Nat) -> Real:
    return real(tN(i, j, a, b)) - 32768
def tMul(x: Nat, y: Nat) -> Nat:
    return x * y + (65536 - x) * (65536 - y)
def dOO(i: Nat, j: Nat, k: Nat, l: Nat) -> Real:
    return (real(sum(tMul(tN(i, j, a, b), tN(k, l, a, b)) for a in range(nVi) for b in range(nVi))) - nVi * nVi * 2147483648) / 4
# Pairs of indices fall into six classes of spin and parity.
def clLb(w: Nat, e: Nat) -> Nat: ...
def clN(w: Nat, z: Nat) -> Nat: ...
def clJ(w: Nat, z: Nat, t: Nat) -> Nat: ...
def vvLb(a: Nat, b: Nat) -> Nat: ...
def ovLb(i: Nat, a: Nat) -> Nat: ...
assert all(all(clJ(w, z, t) < 24 * (24 if w == 0 else nVi) for t in range(clN(w, z))) and all(sum(1 if clJ(w, z, t) == e else 0 for t in range(clN(w, z))) == 1 or clLb(w, e) != z for e in range(24 * (24 if w == 0 else nVi))) for w in range(2) for z in range(6))  # clist
assert all(vvLb(a, b) < 6 and ovLb(i, a) < 6 and (tN(i, j, a, b) == 32768 or (clLb(0, i * 24 + j) == vvLb(a, b) and clLb(1, j * nVi + b) == ovLb(i, a))) for i in range(24) for j in range(24) for a in range(nVi) for b in range(nVi))  # clab
@table(nVi, nVi, 576)
def tVV(a: Nat, b: Nat, t: Nat) -> Nat:
    return tN(clJ(0, vvLb(a, b), t) // 24, clJ(0, vvLb(a, b), t) % 24, a, b)
@table(24, nVi, 24 * nVi)
def tOV(i: Nat, a: Nat, t: Nat) -> Nat:
    return tN(i, clJ(1, ovLb(i, a), t) // nVi, a, clJ(1, ovLb(i, a), t) % nVi)
def dVV(a: Nat, b: Nat, c: Nat, d: Nat) -> Real:
    return (real(sum(tMul(tVV(a, b, t), tVV(c, d, t)) for t in range(clN(0, vvLb(a, b))))) - clN(0, vvLb(a, b)) * 2147483648) / 4 if vvLb(a, b) == vvLb(c, d) else 0
def dOV(i: Nat, a: Nat, j: Nat, b: Nat) -> Real:
    return (real(sum(tMul(tOV(i, a, t), tOV(j, b, t)) for t in range(clN(1, ovLb(i, a))))) - clN(1, ovLb(i, a)) * 2147483648) / 2 if ovLb(i, a) == ovLb(j, b) else 0
@table(24, 24)
def d1O(i: Nat, k: Nat) -> Real:
    return sum(dOO(i, j, k, j) for j in range(24))
@table(nVi, nVi)
def d1V(a: Nat, c: Nat) -> Real:
    return sum(dVV(a, b, c, b) for b in range(nVi))
ciN = 131072 * 131072 + sum(d1O(i, i) for i in range(24)) / 2
def kro(p: Nat, q: Nat) -> Real:
    return 1.0 if p == q else 0
def rdmO(p: Nat, q: Nat, r: Nat, s: Nat) -> Real:
    return (kro(q, s) * kro(p, r) - kro(p, s) * kro(q, r)) * ciN - kro(q, s) * d1O(r, p) - kro(p, r) * d1O(s, q) + kro(p, s) * d1O(r, q) + kro(q, r) * d1O(s, p) + dOO(s, r, q, p)
def rdmS(p: Nat, q: Nat, r: Nat, s: Nat) -> Real:
    return (rdmO(p, q, r, s) if r < 24 else (0 if s < 24 else 131072 * tt(q, p, r - 24, s - 24))) if p < 24 else ((0 if r < 24 else (kro(q, s) * d1V(p - 24, r - 24) - dOV(s, p - 24, q, r - 24) if s < 24 else 0)) if q < 24 else (131072 * tt(s, r, p - 24, q - 24) if r < 24 else (0 if s < 24 else dVV(p - 24, q - 24, r - 24, s - 24))))
def rdmR(p: Nat, q: Nat, r: Nat, s: Nat) -> Real:
    return rdmS(p, q, r, s) if s <= r else -rdmS(p, q, s, r)
def rdmG(p: Nat, q: Nat, r: Nat, s: Nat) -> Real:
    return rdmR(p, q, r, s) if q <= p else -rdmR(q, p, r, s)
def rdm(p: Nat, r: Nat, q: Nat, s: Nat) -> Real:
    return sum(rdmG(so(a, p), so(b, q), so(a, r), so(b, s)) for a in range(2) for b in range(2))
@table(nMO, nMO)
def rdm1(p: Nat, r: Nat) -> Real:
    return sum(rdm(p, r, q, q) for q in range(nMO))
ubN = sum(rdm1(p, p) for p in range(nMO))
ubOne = sum(rdm1(p, r) * sum(orbC(p, a) * uHo(a, r) for a in range(nUP)) for p in range(nMO) for r in range(nMO))

# Two-electron integrals, through Hermite expansions. Direction 1 uses the variable i y.
def uX(s: Nat) -> Real:
    return sX(s) - 1.63 if sA(s) < 2 else 0
def qs(d: Nat) -> Real:
    return -1 if d == 1 else 1
def qe(d: Nat, s: Nat, t: Nat) -> Real:
    return spZ(s, t) if d == 2 else spP(s, t)
@table(3, nUS, nUS)
def qb(d: Nat, s: Nat, t: Nat) -> Real:
    return 2 * sP(s) * uX(s) + 2 * sP(t) * uX(t) if d == 0 else (spY(s, t) if d == 1 else 0)
@table(3, nUS, nUS)
def qv(d: Nat, s: Nat, t: Nat) -> Real:
    return qs(d) / (2 * qe(d, s, t))
@table(3, nUS, nUS)
def qm(d: Nat, s: Nat, t: Nat) -> Real:
    return qv(d, s, t) * qb(d, s, t)
@table(nUS, nUS)
def qd(s: Nat, t: Nat) -> Real:
    return exp(-sP(s) * uX(s) ** 2 - sP(t) * uX(t) ** 2)
@table(2, 3, nUS, nUS, 7, 7)
def qE(n: Nat, d: Nat, s: Nat, t: Nat, i: Nat, j: Nat) -> Real:
    return bino(i, j) * (sgn(n) * qv(d, s, t)) ** j * mo(qm(d, s, t), qv(d, s, t), i - j)
@table(nUP, nUP)
def mI(a: Nat, b: Nat) -> Nat:
    return mJ(pa(nP + a) + pa(nP + b), pb(nP + a) + pb(nP + b), pc(nP + a) + pc(nP + b))
def braC(s: Nat, t: Nat, y: Nat, e: Nat) -> Real:
    x = mI(uO(s) + e // uN(t), uO(t) + e % uN(t))
    return sgn(pb(nP + (uO(s) + e // uN(t)))) * sum(qE(0, 0, s, t, mA(x), i) * qE(0, 1, s, t, mB(x), j) * qE(0, 2, s, t, mC(x), k) if mJ(i, j, k) == y else 0 for i in range(mA(x) + 1) for j in range(mB(x) + 1) for k in range(mC(x) + 1))
assert all(all(bIx(s, t, y, k) < uN(s) * uN(t) for k in range(bN(s, t, y))) and all(sum(1 if bIx(s, t, y, k) == e else 0 for k in range(bN(s, t, y))) == 1 or braC(s, t, y, e) == 0 for e in range(uN(s) * uN(t))) for s in range(nUS) for t in range(s + 1) for y in range(mN(uL(s) + uL(t))))  # blist
def quartW(s: Nat, t: Nat, u: Nat, v: Nat) -> Nat:
    a = ((v * 64 + u) * 64 + t) * 64 + s
    b = ((u * 64 + v) * 64 + s) * 64 + t
    c = ((t * 64 + s) * 64 + v) * 64 + u
    d = ((s * 64 + t) * 64 + u) * 64 + v
    return 0 if d < a or d < b or d < c else 4 // (1 + (1 if d == a else 0) + (1 if d == b else 0) + (1 if d == c else 0))
assert all(quartW(s, t, u, v) + quartW(t, s, v, u) + quartW(u, v, s, t) + quartW(v, u, t, s) == 4 and (t <= s or quartW(s, t, u, v) == 0) for s in range(nUS) for t in range(nUS) for u in range(nUS) for v in range(nUS))  # quartw
def ubTwo(size: Nat) -> Real:
    @table(nMO, nMO, nMO, nMO)
    def Gc(p: Nat, r: Nat, q: Nat, s: Nat) -> Real:
        return rdm(p, r, q, s) if r <= p and q <= p and s <= p else 0
    def Gd(p: Nat, r: Nat, q: Nat, s: Nat) -> Real:
        return Gc(p, r, q, s) if r <= p else Gc(r, p, s, q)
    @table(nMO, nMO, nMO, nMO)
    def G1(p: Nat, r: Nat, q: Nat, m: Nat) -> Real:
        return sum(gsX(m, oIx(m, k)) * (Gd(p, r, q, oIx(m, k)) if max(q, oIx(m, k)) <= max(p, r) else Gd(q, oIx(m, k), p, r)) for k in range(oN(m)))
    @table(nMO, nMO, nMO, nMO)
    def G2(p: Nat, r: Nat, m: Nat, s: Nat) -> Real:
        return sum(gsX(m, oIx(m, k)) * G1(p, r, oIx(m, k), s) for k in range(oN(m)))
    @table(nMO, nMO, nMO, nMO)
    def G3(p: Nat, m: Nat, q: Nat, s: Nat) -> Real:
        return sum(gsX(m, oIx(m, k)) * G2(p, oIx(m, k), q, s) for k in range(oN(m)))
    @table(nMO, nMO, nMO, nMO)
    def G4(m: Nat, r: Nat, q: Nat, s: Nat) -> Real:
        return sum(gsX(m, oIx(m, k)) * G3(oIx(m, k), r, q, s) for k in range(oN(m)))
    def shell(s: Nat) -> Real:
        @table(uN(s), nMO, nMO, nMO)
        def G5(a: Nat, m: Nat, n: Nat, r: Nat) -> Real:
            return sum(cVl(uO(s) + a, k) * G4(cIx(uO(s) + a, k), r, m, n) for k in range(cN(uO(s) + a)))
        def bra(t: Nat) -> Real:
            ny = mN(uL(s) + uL(t))
            @table(nMO, nMO, uN(s) * uN(t))
            def G6(m: Nat, n: Nat, e: Nat) -> Real:
                a = e // uN(t)
                b = uO(t) + e % uN(t)
                return sum(cVl(b, k) * G5(a, m, n, cIx(b, k)) for k in range(cN(b)))
            @table(ny, uN(s) * uN(t))
            def bE(y: Nat, e: Nat) -> Real:
                return braC(s, t, y, e)
            @table(nMO, nMO, ny)
            def G7(m: Nat, n: Nat, y: Nat) -> Real:
                return sum(bE(y, bIx(s, t, y, k)) * G6(m, n, bIx(s, t, y, k)) for k in range(bN(s, t, y)))
            @table(ny, uO(s + 1), nMO)
            def G8(y: Nat, c: Nat, n: Nat) -> Real:
                return sum(cVl(c, k) * G7(cIx(c, k), n, y) for k in range(cN(c)))
            def ket(u: Nat, v: Nat) -> Real:
                l = uL(s) + uL(t) + uL(u) + uL(v)
                @table(3, nE)
                def qa(d: Nat, k: Nat) -> Real:
                    return -1 / (qv(d, s, t) + qv(d, u, v) + qs(d) / (2 * eE(k)))
                @table(3, nE)
                def qc(d: Nat, k: Nat) -> Real:
                    return qa(d, k) * (qm(d, s, t) - qm(d, u, v))
                @table(3, nE)
                def qn(d: Nat, k: Nat) -> Real:
                    return (eC(k) * qd(s, t) * qd(u, v) if d == 0 else 1) * (pi / sqrt(qe(d, s, t) * qe(d, u, v) + eE(k) * (qe(d, s, t) + qe(d, u, v))) * exp((qm(d, s, t) * qb(d, s, t) + qm(d, u, v) * qb(d, u, v) + qc(d, k) * (qm(d, s, t) - qm(d, u, v))) / 2))
                @table(3, l + 1, nE)
                def qh(d: Nat, n: Nat, k: Nat) -> Real:
                    return qn(d, k) * mo(qc(d, k), qa(d, k), n)
                @table(mN(l))
                def qr(w: Nat) -> Real:
                    return 0 if mC(w) % 2 == 1 else sum(qh(0, mA(w), k) * qh(1, mB(w), k) * qh(2, mC(w), k) for k in range(nE))
                @table(ny, mN(uL(u) + uL(v)))
                def qi(y: Nat, x: Nat) -> Real:
                    return 0 if (mC(y) + mC(x)) % 2 == 1 else sum(qE(1, 2, u, v, mC(x), k) * sum(qE(1, 1, u, v, mB(x), j) * sum(qE(1, 0, u, v, mA(x), i) * qr(mJ(mA(y) + i, mB(y) + j, mC(y) + k)) for i in range(mA(x) + 1)) for j in range(mB(x) + 1)) for k in range(mC(x) + 1))
                def qf(y: Nat, c: Nat, d: Nat) -> Real:
                    return 0 if (mC(y) + mC(mI(c, d))) % 2 == 1 else qi(y, mI(c, d)) * sum(cVl(d, k) * G8(y, c, cIx(d, k)) for k in range(cN(d)))
                return sum(sgn(pb(nP + (uO(u) + c))) * sum(qf(y, uO(u) + c, uO(v) + d) for y in range(ny) for d in range(uN(v))) for c in range(uN(u)))
            return sum(0 if quartW(s, t, u, v) == 0 else quartW(s, t, u, v) * ket(u, v) for u in range(nUS) for v in range(nUS))
        return sum(bra(t) if t <= s else 0 for t in range(nUS))
    return sum(shell(size - 1 - s) for s in range(size))
assert 0 < ubN and show((24 * ubOne + 276 * ubTwo(nUS)) / ubN + (276 * eK + eNuc + 0.0000006 - 6.5)) < -440.9038075  # ub

# ---------------------------------------------------------------- solid harmonics
def nH_() -> Nat: ...
nH = nH_()
def hN(h: Nat) -> Nat: ...
def ha(h: Nat, t: Nat) -> Nat: ...
def hb(h: Nat, t: Nat) -> Nat: ...
def hz(h: Nat, t: Nat) -> Nat: ...
def hL(h: Nat) -> Nat: ...
def hP(h: Nat) -> Nat: ...
def aK(A: Nat) -> Nat: ...
def nK_() -> Nat: ...
nK = nK_()
def nB_() -> Nat: ...
nB = nB_()
def nG_() -> Nat: ...
nG = nG_()
def bS(b: Nat) -> Nat: ...
def bH(b: Nat) -> Nat: ...
def gA(j: Nat) -> Nat: ...
def gR(j: Nat) -> Nat: ...
def gI(A: Nat, h: Nat, a: Nat) -> Nat: ...
def gS(A: Nat, l: Nat, a: Nat) -> Nat: ...
def nF(A: Nat, l: Nat) -> Nat: ...
def hR(h: Nat, t: Nat) -> Real: ...
def sM(a: Nat, b: Nat, c: Nat) -> Real: ...
def spanK(a: Nat, b: Nat, c: Nat) -> Real: ...
def spanC(a: Nat, b: Nat, c: Nat, h: Nat) -> Real: ...
assert 0 < sM(0, 0, 0) and all(2 * nK <= a + b + c or (real(a) + b + c) * (real(a) + b + c + 1) * sM(a, b, c) == a * (real(a) - 1) * sM(a - 2, b, c) + b * (real(b) - 1) * sM(a, b - 2, c) + c * (real(c) - 1) * sM(a, b, c - 2) for a in range(2 * nK) for b in range(2 * nK) for c in range(2 * nK))  # smom
assert all(hL(h) < nK and all(ha(h, t) + hb(h, t) + hz(h, t) == hL(h) and hb(h, t) % 2 == hP(h) for t in range(hN(h))) for h in range(nH))  # hdeg
def hYm(h: Nat, a: Nat, b: Nat, c: Nat) -> Real:
    return sum(hR(h, t) * sM(ha(h, t) + a, hb(h, t) + b, hz(h, t) + c) for t in range(hN(h)))
@table(nH, nH)
def hYY(h: Nat, g: Nat) -> Real:
    return sum(hR(g, t) * hYm(h, ha(g, t), hb(g, t), hz(g, t)) for t in range(hN(g)))
assert all(0 < hYY(h, h) and all(h == g or hYY(h, g) == 0 for g in range(nH)) for h in range(nH))  # horth
def aH(A: Nat) -> Nat:
    return aK(A) * aK(A)
assert all(aK(A) <= nK and aH(A) <= nH and nF(A, aK(A)) == 0 and all(hL(h) < aK(A) for h in range(aH(A))) for A in range(3))  # hatom
assert all(aK(A) <= a + b + c or (0 < spanK(a, b, c) and all(hL(h) <= a + b + c or spanC(a, b, c, h) == 0 for h in range(aH(A))) and spanK(a, b, c) ** 2 * sM(a + a, b + b, c + c) == sum(spanC(a, b, c, h) * (2 * spanK(a, b, c) * hYm(h, a, b, c) - spanC(a, b, c, h) * hYY(h, h)) for h in range(aH(A)))) for A in range(3) for a in range(aK(A)) for b in range(aK(A)) for c in range(aK(A)))  # hspan
def hNrm(h: Nat) -> Real:
    return 4 * pi / sM(0, 0, 0) * hYY(h, h)
@table(nH, 32)
def hC(h: Nat, t: Nat) -> Real:
    return hR(h, t) * sgn(hb(h, t) // 2) / sqrt(hNrm(h))
@table(nB, 32)
def bP(b: Nat, t: Nat) -> Nat:
    return pix(bS(b), ha(bH(b), t), hb(bH(b), t), hz(bH(b), t))
assert all(sU(bS(j)) == 0 and sA(bS(j)) == gA(j) and sLz(bS(j)) == sLp(bS(j)) and all(pS(bP(j, t)) == bS(j) and pa(bP(j, t)) == ha(bH(j), t) and pb(bP(j, t)) == hb(bH(j), t) and pc(bP(j, t)) == hz(bH(j), t) for t in range(hN(bH(j)))) for j in range(nG))  # gprim
assert all(gI(A, h, a) < nG and gA(gI(A, h, a)) == A and bH(gI(A, h, a)) == h and gR(gI(A, h, a)) == a and bS(gI(A, h, a)) == gS(A, hL(h), a) for A in range(3) for h in range(aH(A)) for a in range(nF(A, hL(h))))  # gidx
assert all(gA(j) < 3 and bH(j) < aH(gA(j)) and gR(j) < nF(gA(j), hL(bH(j))) and gI(gA(j), bH(j), gR(j)) == j for j in range(nG))  # ginv
@table(nP, nP)
def pM0(i: Nat, j: Nat) -> Real:
    return pM(0, i, j)
@table(nB, nB)
def bbS(b: Nat, c: Nat) -> Real:
    return sum(hC(bH(b), t) * sum(hC(bH(c), u) * pM0(bP(b, t), bP(c, u)) for u in range(hN(bH(c)))) for t in range(hN(bH(b))))
def lamD(A: Nat, l: Nat, i: Nat, j: Nat) -> Real: ...
def thA(A: Nat) -> Real: ...
def beA(A: Nat) -> Real: ...
def deA(A: Nat) -> Real: ...
def lam(A: Nat, l: Nat, i: Nat, j: Nat) -> Real:
    return lamD(A, l, i, j) + lamD(A, l, j, i)

# ---------------------------------------------------------------- coarse one-centre inequalities
def nC_() -> Nat: ...
nC = nC_()
def mF_() -> Nat: ...
mF = mF_()
def rR(k: Nat) -> Real: ...
def rEta(A: Nat, k: Nat) -> Real: ...
def rInv(A: Nat, l: Nat, i: Nat, j: Nat) -> Real: ...
def xG(k: Nat) -> Real:
    return k / 1000 - 10
assert all(sum(thA(A) * exp(-beA(A) * max(0, max(0 if k == 0 else xG(k) - XA(A), 0 if k == 20000 else XA(A) - xG(k + 1))) ** 2) for A in range(3)) <= kinL for k in range(20001))  # part
def vLow(A: Nat, a: Real, b: Real) -> Real:
    return sum(vC(k) * exp(-vE(k) * (b if 0 < vC(k) else a) ** 2) if vA(k) == A else 0 for k in range(nV))
@table(3, nC)
def cP(A: Nat, k: Nat) -> Real:
    return thA(A) * exp(-beA(A) * rR(k + 1) ** 2) / 2
def cQ(A: Nat, k: Nat) -> Real:
    return cP(A, k) * (1 - rEta(A, k)) / rR(k + 1) ** 2
@table(3, nC)
def cV(A: Nat, k: Nat) -> Real:
    return vLow(A, rR(k), rR(k + 1)) + deA(A) - thA(A) * exp(-beA(A) * rR(k) ** 2) * (((0.65 + beA(A)) ** 2 / (2 * rEta(A, k)) - (0.21125 + 0.65 * beA(A))) * rR(k + 1) ** 2 + 0.65)
@table(3)
def cT(A: Nat) -> Real:
    return sum(min(vC(k), 0) * exp(-vE(k) * rR(nC) ** 2) if vA(k) == A else 0 for k in range(nV)) + deA(A) - thA(A) * exp(-beA(A) * rR(nC) ** 2) * (beA(A) ** 2 / 2 * rR(nC) ** 2 + 0.65)
@table(3, nK + 1, nC)
def cW(A: Nat, l: Nat, k: Nat) -> Real:
    return cV(A, k) + cQ(A, k) * (l * (real(l) + 1))
assert rR(0) == 0 and 0 <= rR(nC) and all(0 <= thA(A) and 0 <= beA(A) and beA(A) <= 1 and 0 < cT(A) for A in range(3))  # rpar
assert all(0 <= rR(k) and rR(k) < rR(k + 1) and 0 < rEta(A, k) and rEta(A, k) <= 1 for A in range(3) for k in range(nC))  # rgrid
assert all(0 <= rR(k) and rR(k) < rR(k + 1) and 0 <= cP(A, k) and 0 < cW(A, l, k) + cP(A, k) / (rR(k + 1) - rR(k)) ** 2 for A in range(3) for l in range(aK(A) + 1) for k in range(nC))  # rcell
def tail(g: Real, r: Real, e: Real, n: Nat) -> Real:
    return sqrt(pi) / (2 * sqrt(g)) * (1 - erf(sqrt(g) * r)) if n == 0 else (e / (2 * g) if n == 1 else ((n - 1) * tail(g, r, e, n - 2) + r ** (n - 1) * e) / (2 * g))
def tai(g: Real, r: Real, n: Nat) -> Real:
    return tail(g, r, exp(-g * r ** 2), n)
@table(3, nK + 1, nC)
def cK(A: Nat, l: Nat, k: Nat) -> Real:
    return 1 / (cW(A, l, k) + cP(A, k) / (rR(k + 1) - rR(k)) ** 2)
def cU(A: Nat, l: Nat, k: Nat) -> Real:
    return cP(A, k) / (rR(k + 1) - rR(k)) ** 2 * cK(A, l, k)
def cCg(A: Nat, l: Nat, g: Real) -> Real:
    @table(nC + 1)
    def t(k: Nat) -> Real:
        return tai(g, rR(k), 2 * l + 2)
    return sum(cK(A, l, k) * (t(k) - t(k + 1)) for k in range(nC)) + t(nC) / cT(A)
@table(3, nK + 1, mF, mF)
def cCt(A: Nat, l: Nat, i: Nat, j: Nat) -> Real:
    return cCg(A, l, sP(gS(A, l, i)) + sP(gS(A, l, j))) if i < nF(A, l) and j <= i else 0
def cC(A: Nat, l: Nat, i: Nat, j: Nat) -> Real:
    return cCt(A, l, i, j) if j <= i else cCt(A, l, j, i)
@table(3, nK + 1, mF, 3, nC + 1)
def cTl(A: Nat, l: Nat, i: Nat, d: Nat, k: Nat) -> Real:
    return tai(sP(gS(A, l, i)), rR(k), l + d) if i < nF(A, l) else 0
def cI(A: Nat, l: Nat, i: Nat, d: Nat, k: Nat) -> Real:
    return cTl(A, l, i, d, k) - cTl(A, l, i, d, k + 1)
def cBL(A: Nat, l: Nat, i: Nat, k: Nat) -> Real:
    return cU(A, l, k) / (rR(k + 1) - rR(k)) * (rR(k + 1) * cI(A, l, i, 1, k) - cI(A, l, i, 2, k))
def cBR(A: Nat, l: Nat, i: Nat, k: Nat) -> Real:
    return cU(A, l, k) / (rR(k + 1) - rR(k)) * (cI(A, l, i, 2, k) - rR(k) * cI(A, l, i, 1, k))
@table(3, nK + 1, nC + 1 + mF, mF)
def cJ(A: Nat, l: Nat, v: Nat, i: Nat) -> Real:
    return (1.0 if v == nC + 1 + i else 0) - (cBL(A, l, i, v) if v < nC else 0) - (cBR(A, l, i, v - 1) if 0 < v and v <= nC else 0)
@table(3, nK + 1, nC + 1 + mF, mF)
def cY(A: Nat, l: Nat, v: Nat, i: Nat) -> Real:
    return sum(rInv(A, l, i, j) * cJ(A, l, v, j) for j in range(nF(A, l)))
@table(3, nK + 1, nC + 1 + mF, mF)
def cZ(A: Nat, l: Nat, v: Nat, i: Nat) -> Real:
    return 2 * cJ(A, l, v, i) - sum(cC(A, l, i, j) * cY(A, l, v, j) for j in range(nF(A, l)))
def cD(A: Nat, k: Nat) -> Real:
    return cP(A, k) / (rR(k + 1) - rR(k))
def cE(A: Nat, l: Nat, k: Nat) -> Real:
    return cU(A, l, k) * cW(A, l, k) * (rR(k + 1) - rR(k)) / 3
def cM(A: Nat, l: Nat, v: Nat, u: Nat) -> Real:
    return (((1e30 if v == 0 else cD(A, v) + cE(A, l, v) + cP(A, v) / rR(v)) if u == v else 0) + (cE(A, l, v) - 2 * cD(A, v) if u == v + 1 else 0) if v < nC else 0) + ((cD(A, v - 1) + cE(A, l, v - 1) - cP(A, v - 1) / rR(v) if u == v else 0) if 0 < v and v <= nC else 0) - ((lam(A, l, v - (nC + 1), u - (nC + 1)) if nC < u else 0) if nC < v else 0) + sum(cY(A, l, v, i) * cZ(A, l, u, i) for i in range(nF(A, l)))
assert all(psd(nC + 1 + nF(A, l), lambda v, u: cM(A, l, v, u)) for A in range(3) for l in range(aK(A) + 1))  # rpsd

# ---------------------------------------------------------------- short-range repulsion on each atom
def nM(A: Nat) -> Nat: ...
def nA(A: Nat) -> Nat: ...
def oH(A: Nat, p: Nat) -> Nat: ...
def oR(A: Nat, p: Nat) -> Nat: ...
def nPr(A: Nat, l: Nat) -> Nat: ...
def nCo(A: Nat, l: Nat) -> Nat: ...
def aB(A: Nat) -> Nat: ...
def mM_() -> Nat: ...
mM = mM_()
def mAc_() -> Nat: ...
mAc = mAc_()
def mPr_() -> Nat: ...
mPr = mPr_()
def mHb_() -> Nat: ...
mHb = mHb_()
def mL_() -> Nat: ...
mL = mL_()
def itN(A: Nat, i: Nat, j: Nat) -> Nat: ...
def itO(A: Nat, i: Nat, j: Nat) -> Nat: ...
def itX(u: Nat) -> Nat: ...
def itY(u: Nat) -> Nat: ...
def nX_() -> Nat: ...
nX = nX_()
def xN(x: Nat) -> Nat: ...
def xH(x: Nat, s: Nat) -> Nat: ...
def xGg(x: Nat, s: Nat) -> Nat: ...
def nY_() -> Nat: ...
nY = nY_()
def yA(y: Nat) -> Nat: ...
def yL(y: Nat) -> Nat: ...
def yM(y: Nat) -> Nat: ...
def prI(a: Nat, b: Nat) -> Nat: ...
def pr1(p: Nat) -> Nat: ...
def pr2(p: Nat) -> Nat: ...
def mPP_() -> Nat: ...
mPP = mPP_()
def prU(A: Nat, d: Nat, p: Nat) -> Nat: ...
def coR(A: Nat, l: Nat, a: Nat, b: Nat) -> Real: ...
def xV(x: Nat, s: Nat) -> Real: ...
def yG(y: Nat, a: Nat, b: Nat) -> Real: ...
assert all(nA(A) <= nM(A) and aB(A) <= aH(A) and all(oH(A, p) < aB(A) and oR(A, p) < mPr for p in range(nM(A))) for A in range(3))  # orb
assert all(nPr(A, hL(h)) <= nF(A, hL(h)) and nPr(A, hL(h)) <= mPr and nCo(A, hL(h)) <= mPr and all(gS(A, hL(h), a) == gS(A, 0, a) for a in range(nPr(A, hL(h)))) and all(sum((1 if oR(A, p) == a else 0) if oH(A, p) == h else 0 for p in range(nM(A))) == (1 if a < nCo(A, hL(h)) else 0) for a in range(mPr)) for A in range(3) for h in range(aB(A)))  # orbh
def tX(A: Nat, i: Nat, j: Nat, t: Nat) -> Nat:
    return itX(itO(A, i, j) + t)
def tY(A: Nat, i: Nat, j: Nat, t: Nat) -> Nat:
    return itY(itO(A, i, j) + t)
assert all(yA(tY(A, i, j, t)) == A and nPr(A, yL(tY(A, i, j, t))) <= mPr and nPr(A, yM(tY(A, i, j, t))) <= mPr and all(xH(tX(A, i, j, t), s) < aB(A) and xGg(tX(A, i, j, t), s) < aB(A) and hL(xH(tX(A, i, j, t), s)) == yL(tY(A, i, j, t)) and hL(xGg(tX(A, i, j, t), s)) == yM(tY(A, i, j, t)) for s in range(xN(tX(A, i, j, t)))) for A in range(3) for i in range(nA(A)) for j in range(nA(A)) for t in range(itN(A, i, j)))  # item
assert all((pr1(prI(a, b)) == a and pr2(prI(a, b)) == b) or (pr1(prI(a, b)) == b and pr2(prI(a, b)) == a) for a in range(mPr) for b in range(mPr))  # pair
@table(nY, mPr, mPr)
def yC(y: Nat, c: Nat, d: Nat) -> Real:
    return sum(coR(yA(y), yL(y), a, c) * sum(coR(yA(y), yM(y), b, d) * yG(y, a, b) for b in range(nCo(yA(y), yM(y)))) for a in range(nCo(yA(y), yL(y))))
@table(3, mPP)
def prE(A: Nat, p: Nat) -> Real:
    return sP(gS(A, 0, pr1(p))) + sP(gS(A, 0, pr2(p)))
@table(3, nJ + 1, 33)
def kG(A: Nat, j: Nat, k: Nat) -> Real:
    return sgn(k) * sum(kco(A, j, n) * bino(n, k) for n in range(kD(j)))
@table(3, mPP, 2 * mL, mL, nJ + 1, 33)
def kU(A: Nat, q: Nat, e: Nat, n: Nat, j: Nat, k: Nat) -> Real:
    u = 1 / sqrt(prE(A, q) + k * kex(A, j)) if k < kD(j) else 0
    return kG(A, j, k) * pi ** 3 * (((-1 if j == 0 else 1) * (k * kex(A, j)) * u) ** (2 * n + e % 2) * u ** (e + 3))
@table(3, mPP, mPP, nJ + 1, 33)
def kV(A: Nat, p: Nat, q: Nat, j: Nat, k: Nat) -> Real:
    return 1 / sqrt(prE(A, p) + k * kex(A, j) - k * kex(A, j) * (k * kex(A, j)) / (prE(A, q) + k * kex(A, j))) if k < kD(j) else 0
def radR(A: Nat, d: Nat, e: Nat, n: Nat, p: Nat, q: Nat) -> Real:
    return 0 if (d + e) % 2 == 1 else sum(kU(A, q, e, n, j, k) * kV(A, p, q, j, k) ** (d + 3 + (2 * n + e % 2)) for j in range(nJ + 1) for k in range(kD(j)))
@table(3, 2 * mL - 1, 2 * mL - 1, mL, mPP, mPP)
def radT(A: Nat, d: Nat, e: Nat, n: Nat, p: Nat, q: Nat) -> Real:
    return radR(A, d, e, n, p, q) if prU(A, d, p) == 1 and prU(A, e, q) == 1 and 2 * n <= e else 0
def radG(A: Nat, d: Nat, e: Nat, n: Nat, p: Nat, q: Nat) -> Real:
    return radT(A, d, e, n, p, q) if prU(A, d, p) == 1 and prU(A, e, q) == 1 and 2 * n <= e else radR(A, d, e, n, p, q)
@table(nY, mL, mL, mL, mPr, mPr)
def radH(y: Nat, l: Nat, m: Nat, n: Nat, a: Nat, b: Nat) -> Real:
    A = yA(y)
    d = l + yL(y)
    e = m + yM(y)
    return (0 if (d + e) % 2 == 1 else sum(yC(y, c, f) * radG(A, d, e, n, prI(a, c), prI(b, f)) for c in range(nPr(A, yL(y))) for f in range(nPr(A, yM(y))))) if a < nPr(A, l) and b < nPr(A, m) and 2 * n <= e else 0
@table(nY, nY, mL)
def radK(y: Nat, z: Nat, n: Nat) -> Real:
    return sum(yC(y, a, b) * radH(z, yL(y), yM(y), n, a, b) for a in range(nPr(yA(y), yL(y))) for b in range(nPr(yA(y), yM(y)))) if yA(y) == yA(z) and 2 * n <= yM(y) + yM(z) else 0
@table(2, 2 * mL, 2 * mL, 2 * mL)
def an1(s: Nat, a: Nat, b: Nat, k: Nat) -> Real:
    return bino(b, k) * mo(0, sgn(s) / 2, a + k) * mo(0, sgn(s) / 2, b - k)
def anR(a: Nat, b: Nat, c: Nat, d: Nat, e: Nat, f: Nat, n: Nat) -> Real:
    return sum(an1(0, a, d, i) * an1(1, b, e, j) * an1(0, c, f, k) if (i + j + k) // 2 == n else 0 for i in range(d + 1) for j in range(e + 1) for k in range(f + 1))
mD = 2 * mL - 1
@table(mD, mD, mD, mD, mD, mD, mL)
def anT(a: Nat, b: Nat, c: Nat, d: Nat, e: Nat, f: Nat, n: Nat) -> Real:
    return anR(a, b, c, d, e, f, n) if a + b + c < mD and d + e + f < mD else 0
def anG(a: Nat, b: Nat, c: Nat, d: Nat, e: Nat, f: Nat, n: Nat) -> Real:
    return anT(a, b, c, d, e, f, n) if a + b + c < mD and d + e + f < mD else anR(a, b, c, d, e, f, n)
@table(mHb, 32)
def hD(h: Nat, t: Nat) -> Real:
    return sgn(hb(h, t)) * hC(h, t)
@table(mHb, mHb, mD, mD, mD, mL)
def anH(g: Nat, k: Nat, a: Nat, b: Nat, c: Nat, n: Nat) -> Real:
    return sum(hD(g, t) * sum(hC(k, u) * anG(a, b, c, ha(g, t) + ha(k, u), hb(g, t) + hb(k, u), hz(g, t) + hz(k, u), n) for u in range(hN(k))) for t in range(hN(g))) if a + b + c < mD else 0
assert all(hL(h) < mL for A in range(3) for h in range(aB(A)))  # hlim
@table(mHb, mHb, mL, mHb, mHb)
def anF(h: Nat, g: Nat, n: Nat, j: Nat, k: Nat) -> Real:
    return sum(hD(h, t) * sum(hC(j, u) * anH(g, k, ha(h, t) + ha(j, u), hb(h, t) + hb(j, u), hz(h, t) + hz(j, u), n) for u in range(hN(j))) for t in range(hN(h)))
@table(nX, mL, mHb, mHb)
def anX(x: Nat, n: Nat, h: Nat, g: Nat) -> Real:
    return sum(xV(x, s) * anF(h, g, n, xH(x, s), xGg(x, s)) for s in range(xN(x)))
def kItem(x: Nat, y: Nat, w: Nat, z: Nat) -> Real:
    return sum(radK(y, z, n) * sum(xV(x, s) * anX(w, n, xH(x, s), xGg(x, s)) for s in range(xN(x))) for n in range((yM(y) + yM(z)) // 2 + 1))
def xLb(x: Nat) -> Nat: ...
@table(nX, nX)
def anZ(x: Nat, w: Nat) -> Nat:
    return 1 if xLb(x) != xLb(w) and all(anX(w, n, xH(x, s), xGg(x, s)) == 0 for n in range(mL) for s in range(xN(x))) else 0
def kSkip(x: Nat, y: Nat, w: Nat, z: Nat) -> Real:
    return 0 if anZ(x, w) == 1 and (yM(y) + yM(z)) // 2 < mL else kItem(x, y, w, z)
def kGram(A: Nat, i: Nat, j: Nat, k: Nat, l: Nat) -> Real:
    return sum(kSkip(tX(A, i, j, t), tY(A, i, j, t), tX(A, k, l, u), tY(A, k, l, u)) for t in range(itN(A, i, j)) for u in range(itN(A, k, l)))
@table(nX, mHb, mHb)
def xD(x: Nat, h: Nat, g: Nat) -> Real:
    return sum(xV(x, s) if h == xH(x, s) and g == xGg(x, s) else 0 for s in range(xN(x)))
@table(3, mAc, mAc, mHb, mHb)
def gNz(A: Nat, i: Nat, j: Nat, h: Nat, g: Nat) -> Nat:
    return sum(0 if xD(tX(A, i, j, t), h, g) == 0 else 1 for t in range(itN(A, i, j)))
def gAmp(A: Nat, i: Nat, j: Nat, p: Nat, q: Nat) -> Real:
    return 0 if gNz(A, i, j, oH(A, p), oH(A, q)) == 0 else sum(xD(tX(A, i, j, t), oH(A, p), oH(A, q)) * yG(tY(A, i, j, t), oR(A, p), oR(A, q)) for t in range(itN(A, i, j)))

# Orbitals outside the active space are removed with an anticommutator inequality.
def nSl_() -> Nat: ...
nSl = nSl_()
def slot(A: Nat, i: Nat, j: Nat) -> Nat: ...
def slA(s: Nat) -> Nat: ...
def slI(s: Nat) -> Nat: ...
def slJ(s: Nat) -> Nat: ...
def exN(A: Nat, h: Nat) -> Nat: ...
def exO(A: Nat, h: Nat) -> Nat: ...
def exX(A: Nat, e: Nat) -> Real: ...
def exM(A: Nat, e: Nat, k: Nat) -> Real: ...
def om0(A: Nat) -> Real: ...
def omJ(A: Nat, j: Nat) -> Real: ...
def metr(A: Nat, p: Nat, q: Nat) -> Real: ...
@table(3, mM, mM)
def exW(A: Nat, e: Nat, q: Nat) -> Real:
    return exX(A, e) / (2 * (exX(A, e) ** 2 + (0 if q < nA(A) else exX(A, q) ** 2)))
@table(nSl, mHb, mHb)
def tNz(s: Nat, g: Nat, h: Nat) -> Nat:
    return 0 if s < 3 else gNz(slA(s), slI(s), slJ(s), h, g) + gNz(slA(s), slJ(s), slI(s), g, h)
@table(nSl, mM, mM)
def tAmp(s: Nat, q: Nat, e: Nat) -> Real:
    return 0 if tNz(s, oH(slA(s), q), oH(slA(s), e)) == 0 else exW(slA(s), e, q) * (gAmp(slA(s), slI(s), slJ(s), e, q) + gAmp(slA(s), slJ(s), slI(s), q, e))
assert all(slA(slot(A, i, j)) == A and ((3 <= slot(A, i, j) and slI(slot(A, i, j)) == i and slJ(slot(A, i, j)) == j) or (slot(A, i, j) < 3 and all(e < nA(A) or (gAmp(A, i, j, e, q) == 0 and gAmp(A, j, i, q, e) == 0) for e in range(nM(A)) for q in range(nM(A))))) for A in range(3) for i in range(nA(A)) for j in range(nA(A)))  # slot
assert all(metr(A, p, q) == metr(A, q, p) and (oH(A, q) == oH(A, p) or metr(A, p, q) == 0) and (nA(A) <= p or nA(A) <= q or metr(A, p, q) == (1.0 if p == q else 0)) for A in range(3) for p in range(nM(A)) for q in range(nM(A)))  # metr
assert all(all(exO(A, h) + a * (2 * hL(h) + 1) < nM(A) and oH(A, exO(A, h) + a * (2 * hL(h) + 1)) == h for h in range(aB(A)) for a in range(exN(A, h))) and all(0 < exX(A, e) and sum(1 if exO(A, h) + a * (2 * hL(h) + 1) == e else 0 for h in range(aB(A)) for a in range(exN(A, h))) == (0 if e < nA(A) else 1) for e in range(nM(A))) for A in range(3))  # ext
assert all(0 < om0(A) and all(0 < omJ(A, j) for j in range(nA(A))) and 1 / om0(A) + sum(1 / omJ(A, j) for j in range(nA(A))) <= 1 for A in range(3))  # om
@table(nSl, mM, mM)
def tLow(s: Nat, q: Nat, e: Nat) -> Real:
    return 0 if tNz(s, oH(slA(s), q), oH(slA(s), e)) == 0 else sum(metr(slA(s), q, r) * tAmp(s, r, e) if oH(slA(s), r) == oH(slA(s), q) else 0 for r in range(nM(slA(s))))
def tDot(A: Nat, s: Nat, q: Nat, t: Nat, r: Nat) -> Real:
    return 0 if s < 3 or t < 3 else sum(0 if tNz(s, oH(A, q), h) == 0 or tNz(t, oH(A, r), h) == 0 else sum(tAmp(s, q, exO(A, h) + a * (2 * hL(h) + 1)) * tAmp(t, r, exO(A, h) + a * (2 * hL(h) + 1)) for a in range(exN(A, h))) for h in range(aB(A)))
def tEx(A: Nat, s: Nat, t: Nat) -> Real:
    return 0 if s < 3 or t < 3 else sum(0 if tNz(s, oH(A, q), h) == 0 or tNz(t, oH(A, q), h) == 0 else sum(tAmp(s, q, exO(A, h) + a * (2 * hL(h) + 1)) * tLow(t, q, exO(A, h) + a * (2 * hL(h) + 1)) for a in range(exN(A, h))) for q in range(nM(A)) for h in range(aB(A)))
def tSkip(A: Nat, s: Nat, q: Nat, t: Nat, r: Nat) -> Real:
    return 0 if s < 3 or t < 3 or sum(tNz(s, oH(A, q), h) * tNz(t, oH(A, r), h) for h in range(aB(A))) == 0 else tDot(A, s, q, t, r)
def tYY(A: Nat, i: Nat, j: Nat, q: Nat, k: Nat, l: Nat, r: Nat) -> Real:
    return tSkip(A, slot(A, i, j), q, slot(A, k, l), r)
@table(3, mAc, mAc, mAc, mAc)
def twoB(A: Nat, i: Nat, j: Nat, k: Nat, l: Nat) -> Real:
    return gAmp(A, k, l, i, j) - kGram(A, i, j, k, l) / 2 - (tEx(A, slot(A, i, j), slot(A, k, l)) + om0(A) * (sum(2 * tYY(A, m, k, i, m, j, l) - tYY(A, m, k, i, j, m, l) - tYY(A, k, m, i, m, j, l) for m in range(nA(A))) - sum(tYY(A, l, m, i, j, m, k) for m in range(nA(A))))) if i < nA(A) and j < nA(A) and k < nA(A) and l < nA(A) else 0
@table(3, mM, mM)
def oneB(A: Nat, q: Nat, r: Nat) -> Real:
    n = nA(A)
    return ((2 * exX(A, q) * exM(A, q, r) if r < n else 0) - (exX(A, q) ** 2 if q == r else 0) if n <= q else 0) - sum(0 if slot(A, i, j) < 3 else ((2 * om0(A) if q < n and r < n else 0) + (2 * (omJ(A, i) + omJ(A, j)) if n <= q and n <= r else 0) - 1) * (2 * tYY(A, i, j, q, i, j, r) - tYY(A, i, j, q, j, i, r)) for i in range(n) for j in range(n)) + 2 * om0(A) * (sum(sum(exM(A, e, k) * (2 * tAmp(slot(A, k, q), r, e) - tAmp(slot(A, q, k), r, e)) for k in range(n)) if n <= e else 0 for e in range(nM(A))) if q < n and r < n else 0) if q < nM(A) and r < nM(A) else 0

# The two-positivity certificate on the active space.
def qLab(A: Nat, p: Nat, q: Nat) -> Nat: ...
def qPos(A: Nat, p: Nat, q: Nat) -> Nat: ...
def qOff(A: Nat, b: Nat) -> Nat: ...
def gLab(A: Nat, p: Nat, q: Nat) -> Nat: ...
def gPos(A: Nat, p: Nat, q: Nat) -> Nat: ...
def gOff(A: Nat, b: Nat) -> Nat: ...
def qDat(k: Nat) -> Real: ...
def gDat(k: Nat) -> Real: ...
def gDiag(A: Nat, p: Nat, q: Nat) -> Real: ...
def gSh(A: Nat, p: Nat, q: Nat) -> Real: ...
def triI(a: Nat, b: Nat) -> Nat:
    return a * (a + 1) // 2 + b if b <= a else b * (b + 1) // 2 + a
def xQ(A: Nat, p: Nat, q: Nat, r: Nat, s: Nat) -> Real:
    return qDat(qOff(A, qLab(A, p, q)) + triI(qPos(A, p, q), qPos(A, r, s))) if p < q and r < s and qLab(A, p, q) == qLab(A, r, s) else (1e-14 if p == r and q == s else 0)
def xGm(A: Nat, p: Nat, q: Nat, r: Nat, s: Nat) -> Real:
    return (gDat(gOff(A, gLab(A, p, q)) + triI(gPos(A, p, q), gPos(A, r, s))) + (gDiag(A, p, q) if p == r and q == s else 0)) if gLab(A, p, q) == gLab(A, r, s) else 0
def xW(A: Nat, p: Nat, q: Nat, r: Nat, s: Nat) -> Real:
    return (twoB(A, p // 2, q // 2, r // 2, s // 2) if p % 2 == r % 2 and q % 2 == s % 2 else 0) - xQ(A, p, q, r, s) + xGm(A, s, p, q, r)
def xDm(A: Nat, p: Nat, q: Nat, r: Nat, s: Nat) -> Real:
    return xW(A, p, q, r, s) - xW(A, q, p, r, s) - xW(A, p, q, s, r) + xW(A, q, p, s, r) + (1.0 if (p == r and q == s) or (p == s and q == r) else 0)
def nO(A: Nat) -> Nat:
    return nA(A) * 2
assert all(psd(nO(A) * nO(A), lambda u, v: xDm(A, u // nO(A), u % nO(A), v // nO(A), v % nO(A))) for A in range(3))  # dpsd
assert all(psd(nO(A) * nO(A), lambda u, v: xQ(A, u // nO(A), u % nO(A), v // nO(A), v % nO(A))) for A in range(3))  # qpsd
assert all(psd(nO(A) * nO(A), lambda u, v: xGm(A, u // nO(A), u % nO(A), v // nO(A), v % nO(A))) for A in range(3))  # gpsd
@table(3, 2 * mAc, 2 * mAc)
def xM(A: Nat, p: Nat, r: Nat) -> Real:
    return sum(xQ(A, p, q, r, q) + xQ(A, q, p, q, r) - xQ(A, q, p, r, q) - xQ(A, p, q, q, r) - xGm(A, q, p, q, r) + sum((xGm(A, q, s, p, r) + xGm(A, p, r, q, s)) * gSh(A, q, s) for s in range(nO(A))) for q in range(nO(A)))
assert all(xM(A, p * 2, r * 2 + 1) == 0 and xM(A, p * 2 + 1, r * 2) == 0 for A in range(3) for p in range(nA(A)) for r in range(nA(A)))  # spin
@table(3)
def atomC(A: Nat) -> Real:
    return 2 * om0(A) * sum(sum(exM(A, e, k) ** 2 for k in range(nA(A))) if nA(A) <= e else 0 for e in range(nM(A))) + sum(xQ(A, p, q, p, q) - xQ(A, p, q, q, p) + sum(xGm(A, p, q, r, s) * gSh(A, p, q) * gSh(A, r, s) for r in range(nO(A)) for s in range(nO(A))) for p in range(nO(A)) for q in range(nO(A)))
def atomM(A: Nat, s: Nat, p: Nat, q: Nat) -> Real:
    return oneB(A, p, q) + (xM(A, p * 2 + s, q * 2 + s) if p < nA(A) and q < nA(A) else 0)
@table(3, mM, mM)
def ovl(A: Nat, p: Nat, q: Nat) -> Real:
    return sum(coR(A, hL(oH(A, p)), oR(A, p), a) * sum(coR(A, hL(oH(A, q)), oR(A, q), b) * bbS(gI(A, oH(A, p), a), gI(A, oH(A, q), b)) for b in range(nPr(A, hL(oH(A, q))))) for a in range(nPr(A, hL(oH(A, p)))))
assert all(psd(nM(A) * 2, lambda p, q: (metr(A, p // 2, q // 2) if p % 2 == q % 2 else 0) - (ovl(A, p // 2, q // 2) if p % 2 == q % 2 else 0)) for A in range(3))  # gram

# ---------------------------------------------------------------- the molecular one-electron inequality
def nU_() -> Nat: ...
nU = nU_()
def uB(j: Nat) -> Nat: ...
def nW_() -> Nat: ...
nW = nW_()
def nZ_() -> Nat: ...
nZ = nZ_()
def uC(k: Nat, j: Nat) -> Real: ...
def wG(k: Nat, i: Nat) -> Real: ...
def wAl(k: Nat) -> Real: ...
def zF(s: Nat, j: Nat, k: Nat) -> Real: ...
def muF_() -> Real: ...
muF = muF_()
rhoL = 0.65 * kinL - sum(deA(A) for A in range(3))
assert nPu <= nP and all(bP(uB(j), t) < nPu for j in range(nU) for t in range(hN(bH(uB(j)))))  # uprim
@table(nU, nP)
def hV(j: Nat, i: Nat) -> Real:
    return sum(hC(bH(uB(j)), t) * pM(1, i, bP(uB(j), t)) for t in range(hN(bH(uB(j)))))
@table(nPu, nPu)
def pM2(i: Nat, j: Nat) -> Real:
    return pM(2, i, j)
@table(nPu, nP)
def pT(j: Nat, i: Nat) -> Real:
    return kinL * sum(kC(j, u) * pM0(kP(j, u), i) for u in range(12)) - rhoL * pM0(j, i)
@table(nU, nP)
def hF(j: Nat, i: Nat) -> Real:
    return sum(hC(bH(uB(j)), t) * pT(bP(uB(j), t), i) for t in range(hN(bH(uB(j))))) + hV(j, i)
@table(nB, nU)
def bbH(b: Nat, j: Nat) -> Real:
    return sum(hC(bH(b), t) * hF(j, bP(b, t)) for t in range(hN(bH(b))))
@table(nU, nU)
def bbHH(i: Nat, j: Nat) -> Real:
    b = uB(i)
    c = uB(j)
    return sum(hC(bH(b), t) * (kinL * sum(kC(bP(b, t), u) * hF(j, kP(bP(b, t), u)) for u in range(12)) - rhoL * hF(j, bP(b, t))) for t in range(hN(bH(b)))) + (sum(hC(bH(c), t) * (kinL * sum(kC(bP(c, t), u) * hV(i, kP(bP(c, t), u)) for u in range(12)) - rhoL * hV(i, bP(c, t))) for t in range(hN(bH(c)))) + sum(hC(bH(b), t) * sum(hC(bH(c), u) * pM2(bP(b, t), bP(c, u)) for u in range(hN(bH(c)))) for t in range(hN(bH(b)))))
@table(nG, nG)
def lamG(i: Nat, j: Nat) -> Real:
    return lam(gA(i), hL(bH(i)), gR(i), gR(j)) if gA(j) == gA(i) and bH(j) == bH(i) else 0
# Each trial vector has a parity in z, and uses only the functions of that parity.
def nW0_() -> Nat: ...
nW0 = nW0_()
def pB(i: Nat) -> Nat: ...
def uLn(b: Nat) -> Nat: ...
def gLn(b: Nat) -> Nat: ...
def uJ(b: Nat, t: Nat) -> Nat: ...
def gJ(b: Nat, t: Nat) -> Nat: ...
def lLo(i: Nat) -> Nat: ...
def lLn(i: Nat) -> Nat: ...
def pW(k: Nat) -> Nat:
    return 0 if k < nW0 else 1
assert all(all(uJ(b, t) < nU for t in range(uLn(b))) and all(gJ(b, t) < nG for t in range(gLn(b))) for b in range(2))  # plist
assert all(all(lLo(i) + t < nG for t in range(lLn(i))) and all(sum(1 if lLo(i) + t == j else 0 for t in range(lLn(i))) == 1 or lamG(i, j) == 0 for j in range(nG)) for i in range(nG))  # llist
@table(nW, nG)
def wGt(k: Nat, j: Nat) -> Real:
    return sum(wG(k, t) if gJ(pW(k), t) == j else 0 for t in range(gLn(pW(k))))
@table(nW, nG)
def guS(k: Nat, i: Nat) -> Real:
    return (0 if pW(k) != pB(i) and all(bbS(i, uB(uJ(pW(k), t))) == 0 for t in range(uLn(pW(k)))) else sum(uC(k, t) * bbS(i, uB(uJ(pW(k), t))) for t in range(uLn(pW(k)))))
@table(nW, nB)
def guH(k: Nat, b: Nat) -> Real:
    return (0 if pW(k) != pB(b) and all(bbH(b, uJ(pW(k), t)) == 0 for t in range(uLn(pW(k)))) else sum(uC(k, t) * bbH(b, uJ(pW(k), t)) for t in range(uLn(pW(k)))))
@table(nW, nU)
def guHH(k: Nat, i: Nat) -> Real:
    return (0 if pW(k) != pB(uB(i)) and all(bbHH(i, uJ(pW(k), t)) == 0 for t in range(uLn(pW(k)))) else sum(uC(k, t) * bbHH(i, uJ(pW(k), t)) for t in range(uLn(pW(k)))))
@table(nW, nG)
def guL(k: Nat, i: Nat) -> Real:
    return sum(lamG(i, lLo(i) + t) * guS(k, lLo(i) + t) for t in range(lLn(i)))
@table(nW, nG)
def guW(k: Nat, i: Nat) -> Real:
    return guH(k, i) + (0 if pW(k) != pB(i) and all(bbS(i, gJ(pW(k), t)) == 0 for t in range(gLn(pW(k)))) else sum(wG(k, t) * bbS(i, gJ(pW(k), t)) for t in range(gLn(pW(k)))))
assert all(0 < wAl(k) for k in range(nW))  # alpos
assert psd(nW, lambda k, l: (wAl(k) if k == l else 0) - ((0 if pW(k) != pW(l) and all(guH(l, uB(uJ(pW(k), t))) == 0 for t in range(uLn(pW(k)))) else sum(uC(k, t) * guH(l, uB(uJ(pW(k), t))) for t in range(uLn(pW(k))))) - sum(guL(l, i) * guS(k, i) for i in range(nG))))  # apsd
assert psd(nW, lambda k, l: (1.0 if k == l else 0) - ((0 if pW(k) != pW(l) and all(guHH(l, uJ(pW(k), t)) == 0 for t in range(uLn(pW(k)))) else sum(uC(k, t) * guHH(l, uJ(pW(k), t)) for t in range(uLn(pW(k))))) + (0 if pW(l) != pW(k) and all(guH(k, gJ(pW(l), t)) == 0 for t in range(gLn(pW(l)))) else sum(wG(l, t) * guH(k, gJ(pW(l), t)) for t in range(gLn(pW(l))))) + (0 if pW(k) != pW(l) and all(guW(l, gJ(pW(k), t)) == 0 for t in range(gLn(pW(k)))) else sum(wG(k, t) * guW(l, gJ(pW(k), t)) for t in range(gLn(pW(k)))))))  # wpsd

@table(nG + nW, nW)
def finR(i: Nat, k: Nat) -> Real:
    return -(wGt(k, i) + guL(k, i)) if i < nG else (1 if i == nG + k else 0)
@table(nG + nW, nW)
def finS(i: Nat, k: Nat) -> Real:
    return finR(i, k) / wAl(k)
@table(nG + nW, nG + nW)
def finQ(i: Nat, j: Nat) -> Real:
    return sum(finS(i, k) * finR(j, k) for k in range(nW)) if j <= i else 0
@table(3, nG, mM)
def chiG(A: Nat, j: Nat, p: Nat) -> Real:
    return sum(coR(A, hL(oH(A, p)), oR(A, p), a) if gI(A, oH(A, p), a) == j else 0 for a in range(nPr(A, hL(oH(A, p)))))
@table(3, nG)
def chiZ(A: Nat, j: Nat) -> Nat:
    return sum(0 if chiG(A, j, p) == 0 else 1 for p in range(nM(A)))
@table(3, 2, mM, mM)
def atomT(A: Nat, s: Nat, p: Nat, q: Nat) -> Real:
    return atomM(A, s, p, q)
@table(3, 2, nG, mM)
def chiM(A: Nat, s: Nat, j: Nat, p: Nat) -> Real:
    return 0 if chiZ(A, j) == 0 else sum(chiG(A, j, q) * atomT(A, s, p, q) for q in range(nM(A)))
def finD(s: Nat) -> Real:
    return rhoL + (1.3 * s - 0.65) - muF
def finM(s: Nat, i: Nat, j: Nat) -> Real:
    return (finQ(i, j) if j <= i else finQ(j, i)) + (lamG(i, j) + sum(0 if chiZ(A, i) == 0 else sum(chiG(A, i, p) * chiM(A, s, j, p) for p in range(nM(A))) for A in range(3)) if i < nG and j < nG else 0) + ((finD(s) if i - nG == j - nG else 0) + sum(zF(s, z, i - nG) * zF(s, z, j - nG) for z in range(nZ)) if nG <= i and nG <= j else 0)
assert all(0 <= finD(s) and psd(nG + nW, lambda i, j: finM(s, i, j)) for s in range(2))  # fpsd
assert -444.93755 <= show(eNuc - onsC - 276 * cZero + 24 * sum(v0(A) for A in range(3)) + 24 * muF - sum(atomC(A) for A in range(3)) - sum(zF(s, j, k) ** 2 for s in range(2) for j in range(nZ) for k in range(nW)))  # lb
```

The certificate's arrays, by value or by size: nw_ = 10; nV_ = 66; nL_ = 56; nE_ = 27; vA: 66; nJ_ = 12; kD = [25, 29, 27, 7, 1, 2, 2, 2, 2, 2, 2, 2, 2]; nWl_ = 101; wC: 10; wA: 10; rhoQ: 3 × 4; rhoS = [[0.0, 1.0, 2.5, 6.0], [0.0, 1.0, 2.5, 6.0], [0.0, 1.0, 2.5, 6.0]]; vC: 66; vE: 66; v0 = [-0.06487597575947224, -0.012347597490413524, -0.04467046974957978]; hardE = [4e-07, 4e-07, 1.5e-06]; cZero_ = 0.00014173687967408038; lC: 56; lE: 56; eC: 27; eE: 27; eK_ = 0.02455735755170021; eH_ = 1e-09; kd: 3 × 13 × 33; kb: 3 × 13; wX: 102; chM = [1484, 1545, 2801, 21807, 2306, 65529]; chX: 6 × 65530; nS_ = 117; sA: 117; sU: 117; pS: 5266; pa: 5266; pb: 5266; pc: 5266; pix: 117 × 13 × 13 × 13; sq1: 2211; sq2: 2211; nVV_ = 2211; nR_ = 72029; nR1_ = 36391; nR2_ = 13230; rwB: 4 × 117 × 117; rwP: 72029; rwS: 72029; rwT: 72029; rwA: 72029; rwL: 72029; rwM_ = 20; nP_ = 4513; nPu_ = 2060; sLp: 117; sLz: 117; nUP_ = 218; nUS_ = 30; uN = [1, 1, 1, 1, 1, 1, 1, 1, 1, 1, 4, 4, 4, 4, 4, 4, 4, 10, 10, 10, 10, 10, 10, 10, 10, 20, 20, 20, 20, 20]; uL = [0, 0, 0, 0, 0, 0, 0, 0, 0, 0, 1, 1, 1, 1, 1, 1, 1, 2, 2, 2, 2, 2, 2, 2, 2, 3, 3, 3, 3, 3]; mA: 2197; mB: 2197; mC: 2197; mN = [1, 4, 10, 20, 35, 56, 84, 120, 165, 220, 286, 364, 455]; mJ: 13 × 13 × 13; nMO_ = 70; cN: 218; cIx: 218 × 70; oN: 70; oIx: 70 × 70; bN: 30 × 30 × 84; bIx: 30 × 30 × 84 × 232; nVi_ = 116; so: 2 × 70; tN: 24 × 24 × 116 × 116; cVl: 218 × 70; clLb: 2 × 2784; clN = [[185, 104, 164, 74, 37, 12], [228, 143, 800, 542, 630, 441]]; clJ: 2 × 6 × 2784; vvLb: 116 × 116; ovLb: 24 × 116; nH_ = 100; hN: 100; ….

The calls to `show` printed:

```text
[-440.9038075533519547970040 +/- 1.92e-22]
[-444.9375497840064230206150 +/- 1.54e-23]
```

## Proof

Comments that start with `-->` or `/->` are Lean's own output: what is new in the first goal and its hypotheses before the next tactic, apart from very long entries. In them, … is a subterm that hasn't changed since that goal or hypothesis was last shown.

```lean
set_option maxHeartbeats 2000000

/-! ## Finite sums and quadratic forms -/
noncomputable section
open Finset MeasureTheory
open scoped RealInnerProductSpace
macro "Σ<" i:ident ":" n:term:max "," b:term:67 : term => `(∑ $i:ident ∈ Finset.range $n, $b)
macro "sc" i:ident h:ident : tactic => `(tactic| refine Finset.sum_congr rfl fun $i $h => ?_)
syntax "scs" (ppSpace colGt ident)* : tactic
macro_rules
  | `(tactic| scs) => `(tactic| skip)
  | `(tactic| scs $i $is*) => `(tactic| (refine Finset.sum_congr rfl fun $i _ => ?_; scs $is*))
section
variable {M : Type*} [AddCommMonoid M] {α β γ δ ε ζ : Type*} {s : Finset α} {t : Finset β} {u : Finset γ} {v : Finset δ} {w : Finset ε} {z : Finset ζ}
theorem rot3 {f : α → β → γ → M} : ∑ a ∈ s, ∑ b ∈ t, ∑ c ∈ u, f a b c = ∑ b ∈ t, ∑ c ∈ u, ∑ a ∈ s, f a b c := by
  rw [sum_comm]; scs b; exact sum_comm
theorem rot4 {f : α → β → γ → δ → M} : ∑ a ∈ s, ∑ b ∈ t, ∑ c ∈ u, ∑ d ∈ v, f a b c d = ∑ b ∈ t, ∑ c ∈ u, ∑ d ∈ v, ∑ a ∈ s, f a b c d := by
  rw [sum_comm]; scs b; exact rot3
theorem rot5 {f : α → β → γ → δ → ε → M} : ∑ a ∈ s, ∑ b ∈ t, ∑ c ∈ u, ∑ d ∈ v, ∑ e ∈ w, f a b c d e = ∑ b ∈ t, ∑ c ∈ u, ∑ d ∈ v, ∑ e ∈ w, ∑ a ∈ s, f a b c d e := by
  rw [sum_comm]; scs b; exact rot4
theorem swap22 {f : α → β → γ → δ → M} : ∑ a ∈ s, ∑ b ∈ t, ∑ c ∈ u, ∑ d ∈ v, f a b c d = ∑ c ∈ u, ∑ d ∈ v, ∑ a ∈ s, ∑ b ∈ t, f a b c d := by
  rw [rot4, rot4]
theorem sum_mulr (m n : ℕ) (f : ℕ → M) : Σ< u : (m * n), f u = Σ< i : m, Σ< j : n, f (i * n + j) := by
  induction m with
  | zero => simp
  | succ m ih => rw [Nat.succ_mul, sum_range_add, ih, sum_range_succ]
theorem dm1 {i j n : ℕ} (h : j < n) : (i * n + j) / n = i := by
  rw [add_comm, Nat.add_mul_div_right _ _ (by omega), Nat.div_eq_of_lt h, zero_add]
theorem dm2 {i j n : ℕ} (h : j < n) : (i * n + j) % n = j := by
  rw [add_comm, Nat.add_mul_mod_self_right, Nat.mod_eq_of_lt h]
theorem sum_dm (m n : ℕ) (f : ℕ → ℕ → M) : Σ< u : (m * n), f (u / n) (u % n) = Σ< i : m, Σ< j : n, f i j := by
  rw [sum_mulr]; scs i; sc j hj; rw [dm1 (mem_range.1 hj), dm2 (mem_range.1 hj)]
theorem sum_lt {n m : ℕ} (h : n ≤ m) (f : ℕ → M) : Σ< i : m, (if i < n then f i else 0) = Σ< i : n, f i := by
  rw [← sum_filter]; congr 1; ext i; simp; omega
theorem sum_count (s : Finset α) (f : α → ℕ) (m : ℕ) (h : ∀ x ∈ s, f x < m) (F : ℕ → M) :
    ∑ x ∈ s, F (f x) = Σ< e : m, (∑ x ∈ s, if f x = e then 1 else 0 : ℕ) • F e := by
  simp only [sum_smul]; rw [sum_comm]; sc x hx; /-> x : α;  hx : x ∈ s  ⊢ F (f x) = ∑ x_1 ∈ range m, (if f x = x_1 then 1 else 0) • F x_1 -/ simp [h x hx]
end
section
variable {E : Type*} [SeminormedAddCommGroup E] [InnerProductSpace ℝ E]
def QF (n : ℕ) (M : ℕ → ℕ → ℝ) (d : ℕ → E) : ℝ := Σ< i : n, Σ< j : n, M i j * ⟪d i, d j⟫
def LC {V : Type*} [AddCommMonoid V] [Module ℝ V] (n : ℕ) (c : ℕ → ℝ) (d : ℕ → V) : V := Σ< i : n, c i • d i
theorem LC_inner (n c) (d : ℕ → E) (x : E) : ⟪LC n c d, x⟫ = Σ< i : n, c i * ⟪d i, x⟫ := by
  simp [LC, sum_inner, real_inner_smul_left]
theorem inner_LC (n c) (d : ℕ → E) (x : E) : ⟪x, LC n c d⟫ = Σ< i : n, c i * ⟪x, d i⟫ := by
  simp [LC, inner_sum, real_inner_smul_right]
open scoped MatrixOrder in
theorem psd_fac {n M} (h : Numerics.psd n M) : ∃ w : ℕ → ℕ → ℝ, ∀ i < n, ∀ j < n, (M i j + M j i) / 2 = Σ< k : n, w k i * w k j := by
  let A : Matrix (Fin n) (Fin n) ℝ := Matrix.of fun i j => (M i j + M j i) / 2
  have hA : A.PosSemidef := by
    refine Matrix.PosSemidef.of_dotProduct_mulVec_nonneg ?_ fun x => ?_
    --> ⊢ A.IsHermitian
    · ext i j; /-> i j : Fin n  ⊢ A.conjTranspose i j = A i j -/ simp [A, add_comm]
    --> x : Fin n → ℝ  ⊢ 0 ≤ star x ⬝ᵥ A.mulVec x
    · have h1 := h fun i => if h : i < n then x ⟨i, h⟩ else 0
      --> h1 : 0 ≤ ∑ i ∈ range n, ∑ j ∈ range n, (if h : i < n then x ⟨i, h⟩ else 0) * M i j * if h : j < n then x ⟨j, h⟩ else 0
      simp only [sum_range, Fin.is_lt, dite_true, Fin.eta] at h1
      --> h1 : 0 ≤ ∑ x_1, ∑ x_2, x x_1 * M ↑x_1 ↑x_2 * x x_2
      have h2 := h1; rw [sum_comm] at h2
      --> h2 : 0 ≤ ∑ y, ∑ x_1, x x_1 * M ↑x_1 ↑y * x y
      refine (div_nonneg (add_nonneg h1 h2) two_pos.le).trans_eq ?_
      --> ⊢ (∑ x_1, ∑ x_2, x x_1 * M ↑x_1 ↑x_2 * x x_2 + ∑ y, ∑ x_1, x x_1 * M ↑x_1 ↑y * x y) / 2 = star x ⬝ᵥ A.mulVec x
      simp only [dotProduct, Matrix.mulVec, ← sum_add_distrib, sum_div, mul_sum]; scs i j; simp [A]; /-> i : Fin n;  x✝¹ : i ∈ univ;  j : Fin n;  x✝ : j ∈ univ  ⊢ (x i * M ↑i ↑j * x j + x j * M ↑j ↑i * x i) / 2 = x i * ((M ↑i ↑j + M ↑j ↑i) / 2 * x j) -/ ring
  obtain ⟨B, hB⟩ := CStarAlgebra.nonneg_iff_eq_star_mul_self.1 hA.nonneg
  --> B : Matrix (Fin n) (Fin n) ℝ;  hB : A = star B * B
  refine ⟨fun k i => if h : k < n ∧ i < n then B ⟨k, h.1⟩ ⟨i, h.2⟩ else 0, fun i hi j hj => ?_⟩
  --> i : ℕ;  hi : i < n;  j : ℕ;  hj : j < n
  --> ⊢ (M i j + M j i) / 2 = ∑ k ∈ range n, (fun k i => if h : k < n ∧ i < n then B ⟨k, ⋯⟩ ⟨i, ⋯⟩ else 0) k i * (fun k i => if h : k < n ∧ i < n then B ⟨k, ⋯⟩ ⟨i, ⋯⟩ else 0) k j
  have := congrFun₂ hB ⟨i, hi⟩ ⟨j, hj⟩
  --> this : A ⟨i, hi⟩ ⟨j, hj⟩ = (star B * B) ⟨i, hi⟩ ⟨j, hj⟩
  simpa [A, Matrix.mul_apply, sum_range, hi, hj] using this
theorem QF_tr (n M) (d : ℕ → E) : QF n (fun i j => M j i) d = QF n M d := by
  unfold QF; rw [sum_comm]; scs i j; /-> i : ℕ;  x✝¹ : i ∈ range n;  j : ℕ;  x✝ : j ∈ range n  ⊢ (fun i j => M j i) j i * ⟪d j, d i⟫ = M i j * ⟪d i, d j⟫ -/ rw [real_inner_comm]
theorem QF_add (n M N) (d : ℕ → E) : QF n (fun i j => M i j + N i j) d = QF n M d + QF n N d := by
  simp [QF, add_mul, sum_add_distrib]
theorem QF_sub (n M N) (d : ℕ → E) : QF n (fun i j => M i j - N i j) d = QF n M d - QF n N d := by
  simp [QF, sub_mul]
theorem QF_mul (n) (c : ℝ) (M) (d : ℕ → E) : QF n (fun i j => c * M i j) d = c * QF n M d := by
  simp [QF, mul_sum, mul_assoc]
theorem QF_sum (n m) (M : ℕ → ℕ → ℕ → ℝ) (d : ℕ → E) : QF n (fun i j => Σ< k : m, M k i j) d = Σ< k : m, QF n (M k) d := by
  simp only [QF, sum_mul]; /-> ⊢ ∑ x ∈ range n, ∑ x_1 ∈ range n, ∑ i ∈ range m, M i x x_1 * ⟪d x, d x_1⟫ = ∑ k ∈ range m, ∑ i ∈ range n, ∑ j ∈ range n, M k i j * ⟪d i, d j⟫ -/ exact rot3.symm
theorem QF_one (n) (a b : ℕ → ℝ) (d : ℕ → E) : QF n (fun i j => a i * b j) d = ⟪LC n a d, LC n b d⟫ := by
  rw [LC_inner]; /-> ⊢ QF n (fun i j => a i * b j) d = ∑ i ∈ range n, a i * ⟪d i, LC n b d⟫ -/ simp only [QF, inner_LC, mul_sum, mul_assoc]
theorem QF_diag (n) (a : ℕ → ℝ) (d : ℕ → E) : QF n (fun i j => if i = j then a i else 0) d = Σ< i : n, a i * ‖d i‖ ^ 2 := by
  unfold QF; sc i hi; /-> i : ℕ;  hi : i ∈ range n  ⊢ ∑ j ∈ range n, (fun i j => if i = j then a i else 0) i j * ⟪d i, d j⟫ = a i * ‖d i‖ ^ 2 -/ simp [mem_range.1 hi]
theorem QF_congr {n M N} {d e : ℕ → E} (h : ∀ i < n, ∀ j < n, M i j = N i j) (h2 : ∀ i < n, d i = e i) : QF n M d = QF n N e := by
  unfold QF; sc i hi; sc j hj; rw [mem_range] at *; /-> i : ℕ;  hi : i < n;  j : ℕ;  hj : j < n  ⊢ M i j * ⟪d i, d j⟫ = N i j * ⟪e i, e j⟫ -/ rw [h i hi j hj, h2 i hi, h2 j hj]
theorem Numerics.psd.qf {n M} (h : Numerics.psd n M) (d : ℕ → E) : 0 ≤ QF n M d := by
  obtain ⟨w, hw⟩ := psd_fac h
  --> w : ℕ → ℕ → ℝ;  hw : ∀ i < n, ∀ j < n, (M i j + M j i) / 2 = ∑ k ∈ range n, w k i * w k j
  have := QF_congr hw fun i _ => (rfl : d i = d i)
  --> this : QF n (fun i j => (M i j + M j i) / 2) d = QF n (fun i j => ∑ k ∈ range n, w k i * w k j) d
  simp only [div_eq_inv_mul] at this
  --> this : QF n (fun i j => 2⁻¹ * (M i j + M j i)) d = QF n (fun i j => ∑ k ∈ range n, w k i * w k j) d
  rw [QF_mul, QF_add, QF_tr n M, QF_sum] at this
  --> this : 2⁻¹ * (QF n M d + QF n M d) = ∑ k ∈ range n, QF n (fun i j => w k i * w k j) d
  simp only [QF_one] at this
  --> this : 2⁻¹ * (QF n M d + QF n M d) = ∑ x ∈ range n, ⟪LC n (w x) d, LC n (w x) d⟫
  have h2 : 0 ≤ Σ< k : n, ⟪LC n (w k) d, LC n (w k) d⟫ := sum_nonneg fun _ _ => real_inner_self_nonneg
  linarith
theorem QF_lt {n m} (h : n ≤ m) (M : ℕ → ℕ → ℝ) (d : ℕ → E) : QF m (fun i j => if i < n ∧ j < n then M i j else 0) d = QF n M d := by
  simp only [QF, ite_and, ite_mul, zero_mul, sum_ite_irrel, sum_const_zero, sum_lt h]
theorem two_inner_le (x y : E) : 2 * ⟪x, y⟫ ≤ ‖x‖ ^ 2 + ‖y‖ ^ 2 := by
  nlinarith [norm_sub_sq_real x y, sq_nonneg ‖x - y‖]
theorem two_inner_le' (x y : E) {c : ℝ} (h : 0 < c) : 2 * ⟪x, y⟫ ≤ c * ‖x‖ ^ 2 + ‖y‖ ^ 2 / c := by
  have := two_inner_le (c • x) y
  --> this : 2 * ⟪c • x, y⟫ ≤ ‖c • x‖ ^ 2 + ‖y‖ ^ 2
  rw [real_inner_smul_left, norm_smul, Real.norm_of_nonneg h.le] at this
  --> this : 2 * (c * ⟪x, y⟫) ≤ (c * ‖x‖) ^ 2 + ‖y‖ ^ 2
  rw [← sub_le_iff_le_add', le_div_iff₀ h]; /-> ⊢ (2 * ⟪x, y⟫ - c * ‖x‖ ^ 2) * c ≤ ‖y‖ ^ 2 -/ nlinarith
end
end

/-! ## Integrals with values -/
noncomputable section
open Finset MeasureTheory
open scoped RealInnerProductSpace
section
variable {X E : Type*} [MeasureSpace X] [NormedAddCommGroup E] [NormedSpace ℝ E] {K : Type*} [RCLike K]
def HasI (f : X → E) (c : E) : Prop := Integrable f ∧ ∫ x, f x = c
variable {f g : X → E} {a b : E}
theorem MeasureTheory.Integrable.hasI (h : Integrable f) : HasI f (∫ x, f x) := ⟨h, rfl⟩
theorem HasI.add (h : HasI f a) (k : HasI g b) : HasI (fun x => f x + g x) (a + b) := ⟨h.1.add k.1, by rw [integral_add h.1 k.1, h.2, k.2]⟩
theorem HasI.sub (h : HasI f a) (k : HasI g b) : HasI (fun x => f x - g x) (a - b) := ⟨h.1.sub k.1, by rw [integral_sub h.1 k.1, h.2, k.2]⟩
theorem HasI.mul {f : X → K} {a} (h : HasI f a) (c : K) : HasI (fun x => c * f x) (c * a) := ⟨h.1.const_mul c, by rw [integral_const_mul, h.2]⟩
theorem HasI.sum {α : Type*} (s : Finset α) {f : α → X → E} {a : α → E} (h : ∀ i ∈ s, HasI (f i) (a i)) : HasI (fun x => ∑ i ∈ s, f i x) (∑ i ∈ s, a i) :=
  ⟨integrable_finset_sum _ fun i hi => (h i hi).1, by rw [integral_finset_sum _ fun i hi => (h i hi).1]; exact sum_congr rfl fun i hi => (h i hi).2⟩
theorem HasI.cg (h : HasI f a) (e : ∀ x, g x = f x) (e2 : b = a) : HasI g b := by rwa [funext e, e2]
theorem HasI.le {f g : X → ℝ} {a b} (h : HasI f a) (k : HasI g b) (e : ∀ x, f x ≤ g x) : a ≤ b := by rw [← h.2, ← k.2]; exact integral_mono h.1 k.1 e
theorem HasI.nonneg {f : X → ℝ} {a} (h : HasI f a) (e : ∀ x, 0 ≤ f x) : 0 ≤ a := by rw [← h.2]; exact integral_nonneg e
theorem HasI.re {f : X → ℂ} {a} (h : HasI f a) : HasI (fun x => (f x).re) a.re := ⟨h.1.re, by rw [← h.2]; exact integral_re h.1⟩
theorem HasI.eq (h : HasI f a) (k : HasI g b) (e : ∀ x, f x = g x) : a = b := by rw [← h.2, ← k.2, funext e]
theorem HasI.comp {Y : Type*} [MeasureSpace Y] (h : HasI f a) (e : Y ≃ᵐ X) (he : MeasurePreserving e) : HasI (fun y => f (e y)) a :=
  ⟨(he.integrable_comp_emb e.measurableEmbedding).2 h.1, (he.integral_comp' f).trans h.2⟩
theorem HasI.inner {f : X → ℂ} {a} (h : HasI f a) (c : ℂ) : HasI (fun x => ⟪c, f x⟫) ⟪c, a⟫ := ⟨h.1.const_inner c, by rw [integral_inner h.1, h.2]⟩
theorem HasI.cons [SigmaFinite (volume : Measure X)] {n} {f : (Fin (n + 1) → X) → E} (h : HasI f a) :
    HasI (fun p : X × (Fin n → X) => f (Fin.cons p.1 p.2)) a := by
  refine (h.comp _ (volume_preserving_piFinSuccAbove (fun _ => X) 0).symm).cg (fun x => ?_) rfl
  --> x : X × (Fin n → X)
  --> ⊢ f (Fin.cons x.1 x.2) = f ((MeasurableEquiv.piFinSuccAbove (fun x => X) 0).symm x)
  simp [MeasurableEquiv.piFinSuccAbove, Fin.consEquiv]
theorem HasI.left {Y : Type*} [MeasureSpace Y] [SigmaFinite (volume : Measure X)] [SigmaFinite (volume : Measure Y)] {f : X × Y → E} (h : HasI f a) :
    HasI (fun x => ∫ y, f (x, y)) a := ⟨h.1.integral_prod_left, (integral_prod _ h.1).symm.trans h.2⟩
theorem HasI.right {Y : Type*} [MeasureSpace Y] [SigmaFinite (volume : Measure X)] [SigmaFinite (volume : Measure Y)] {f : X × Y → E} (h : HasI f a) :
    HasI (fun y => ∫ x, f (x, y)) a := ⟨h.1.integral_prod_right, (integral_prod_symm _ h.1).symm.trans h.2⟩
theorem HasI.pi [SigmaFinite (volume : Measure X)] {n} {f : Fin n → X → K} {a : Fin n → K} (h : ∀ i, HasI (f i) (a i)) :
    HasI (fun x : Fin n → X => ∏ i, f i (x i)) (∏ i, a i) :=
  ⟨Integrable.fintype_prod fun i => (h i).1, by rw [integral_fintype_prod_volume_eq_prod]; /-> ⊢ ∏ i, ∫ (x : X), f i x = ∏ i, a i -/ simp only [(h _).2]⟩
end
theorem cinner (a b : ℂ) : ⟪a, b⟫ = a.re * b.re + a.im * b.im := by simp [Complex.inner]; ring
theorem cinner' (a b : ℂ) : ⟪a, b⟫ = (starRingEnd ℂ a * b).re := by rw [cinner]; simp
theorem cnorm (a : ℂ) : ‖a‖ ^ 2 = a.re ^ 2 + a.im ^ 2 := by rw [← real_inner_self_eq_norm_sq, cinner]; ring
theorem snorm3 (x : Space) : ‖x‖ ^ 2 = x 0 ^ 2 + x 1 ^ 2 + x 2 ^ 2 := by simp [EuclideanSpace.norm_sq_eq, Fin.sum_univ_three]
end

/-! ## Anticommutation relations and two-positivity -/
noncomputable section
open Finset MeasureTheory
open scoped RealInnerProductSpace
structure CAR (O : ℕ → ℕ → ℝ) where
  H : Type
  [i1 : SeminormedAddCommGroup H]
  [i2 : InnerProductSpace ℝ H]
  a : ℕ → H →ₗ[ℝ] H
  c : ℕ → H →ₗ[ℝ] H
  v : H
  adj : ∀ p x y, ⟪c p x, y⟫ = ⟪x, a p y⟫
  aa : ∀ p q x, a p (a q x) = - a q (a p x)
  ac : ∀ p q x, a p (c q x) = O p q • x - c q (a p x)
attribute [instance] CAR.i1 CAR.i2
def dl (i j : ℕ) : ℝ := if i = j then 1 else 0
def S4 (n : ℕ) (f : ℕ → ℕ → ℕ → ℕ → ℝ) : ℝ := Σ< i : n, Σ< j : n, Σ< k : n, Σ< l : n, f i j k l
theorem S4_congr {n f g} (h : ∀ i < n, ∀ j < n, ∀ k < n, ∀ l < n, f i j k l = g i j k l) : S4 n f = S4 n g := by
  unfold S4; scs i j k l; apply h <;> simp_all
theorem S4_12 (n f) : S4 n f = S4 n fun i j k l => f j i k l := sum_comm
theorem S4_23 (n f) : S4 n f = S4 n fun i j k l => f i k j l := by unfold S4; scs i; exact sum_comm
theorem S4_34 (n f) : S4 n f = S4 n fun i j k l => f i j l k := by unfold S4; scs i j; exact sum_comm
theorem S4_rot (n f) : S4 n f = S4 n fun j k l i => f i j k l := rot4
theorem S4_add (n) (f g : ℕ → ℕ → ℕ → ℕ → ℝ) : S4 n (fun i j k l => f i j k l + g i j k l) = S4 n f + S4 n g := by simp [S4, sum_add_distrib]
theorem S4_sub (n) (f g : ℕ → ℕ → ℕ → ℕ → ℝ) : S4 n (fun i j k l => f i j k l - g i j k l) = S4 n f - S4 n g := by simp [S4]
theorem S4_neg (n) (f : ℕ → ℕ → ℕ → ℕ → ℝ) : S4 n (fun i j k l => - f i j k l) = - S4 n f := by simp [S4]
@[simp] theorem sum_lt' {M : Type*} [AddCommMonoid M] (n : ℕ) (f : ℕ → M) : Σ< i : n, (if i < n then f i else 0) = Σ< i : n, f i := sum_lt le_rfl f
def psd4 (n : ℕ) (X : ℕ → ℕ → ℕ → ℕ → ℝ) := Numerics.psd (n * n) fun u v => X (u / n) (u % n) (v / n) (v % n)
theorem psd4.qf {n X} (h : psd4 n X) {E : Type*} [SeminormedAddCommGroup E] [InnerProductSpace ℝ E] (d : ℕ → ℕ → E) :
    0 ≤ S4 n fun i j k l => X i j k l * ⟪d i j, d k l⟫ := by
  refine (Numerics.psd.qf h fun u => d (u / n) (u % n)).trans_eq ?_
  --> ⊢ (QF (n * n) (fun u v => X (u / n) (u % n) (v / n) (v % n)) fun u => d (u / n) (u % n)) = …
  unfold S4 QF; rw [← sum_dm n n]; scs u; /-> u : ℕ;  x✝ : u ∈ range (n * n)  ⊢ ∑ j ∈ range (n * n), … u j * ⟪(fun u => d (u / n) (u % n)) u, (fun u => d (u / n) (u % n)) j⟫ = ∑ k ∈ range n, ∑ l ∈ range n, (fun i j k l => X i j k l * ⟪d i j, d k l⟫) (u / n) (u % n) k l -/ rw [← sum_dm n n]
namespace CAR
variable {O : ℕ → ℕ → ℝ} (C : CAR O)
def g0 := ⟪C.v, C.v⟫
def g1 (p q) := ⟪C.a p C.v, C.a q C.v⟫
def g2 (p q r s) := ⟪C.a q (C.a p C.v), C.a s (C.a r C.v)⟫
theorem adj' (p x y) : ⟪x, C.c p y⟫ = ⟪C.a p x, y⟫ := by rw [real_inner_comm, C.adj, real_inner_comm]
instance {ι : Type} [Fintype ι] : InnerProductSpace ℝ (PiLp 2 fun _ : ι => C.H) where
  inner x y := ∑ i, ⟪x i, y i⟫
  norm_sq_eq_re_inner x := by simp [PiLp.norm_sq_eq_of_L2]
  conj_inner_symm x y := by simp [real_inner_comm]
  add_left x y z := by simp [inner_add_left, sum_add_distrib]
  smul_left x y r := by simp [real_inner_smul_left, mul_sum]
theorem pin {ι : Type} [Fintype ι] (x y : PiLp 2 fun _ : ι => C.H) : ⟪x, y⟫ = ∑ i, ⟪x i, y i⟫ := rfl
theorem dil1 (w : ℕ → ℝ) {O' : ℕ → ℕ → ℝ} (h : ∀ p q, O' p q = O p q + w p * w q) : ∃ D : CAR O', ((∀ p, C.a p C.v = 0) → ∀ p, D.a p D.v = 0) ∧ D.g0 = C.g0 ∧ D.g1 = C.g1 ∧ D.g2 = C.g2 := by
  let e := WithLp.linearEquiv 2 ℝ (Fin 2 → C.H)
  let f : (Fin 2 → C.H) →ₗ[ℝ] C.H := LinearMap.proj 0
  let s : (Fin 2 → C.H) →ₗ[ℝ] C.H := LinearMap.proj 1
  refine ⟨⟨PiLp 2 fun _ : Fin 2 => C.H, fun p => e.symm.toLinearMap ∘ₗ LinearMap.pi ![C.a p ∘ₗ f + w p • s, -C.a p ∘ₗ s] ∘ₗ e.toLinearMap,
    fun p => e.symm.toLinearMap ∘ₗ LinearMap.pi ![C.c p ∘ₗ f, w p • f - C.c p ∘ₗ s] ∘ₗ e.toLinearMap, e.symm ![C.v, 0], ?_, ?_, ?_⟩, fun h p => by ext i; fin_cases i <;> simp [e, f, s, h], ?_, ?_, ?_⟩
  --> ⊢ ∀ (p : ℕ) (x y : PiLp 2 fun x => C.H), ⟪(↑e.symm ∘ₗ LinearMap.pi ![C.c p ∘ₗ f, w p • f - C.c p ∘ₗ s] ∘ₗ ↑e) x, y⟫ = ⟪x, (↑e.symm ∘ₗ LinearMap.pi ![C.a p ∘ₗ f + w p • s, -C.a p ∘ₗ s] ∘ₗ ↑e) y⟫
  · intro p x y; simp [pin, e, f, s, inner_sub_left, inner_add_right, real_inner_smul_left, real_inner_smul_right, C.adj]; /-> p : ℕ;  x y : PiLp 2 fun x => C.H  ⊢ ⟪x.ofLp 0, (C.a p) (y.ofLp 0)⟫ + (w p * ⟪x.ofLp 0, y.ofLp 1⟫ - ⟪x.ofLp 1, (C.a p) (y.ofLp 1)⟫) = ⟪x.ofLp 0, (C.a p) (y.ofLp 0)⟫ + w p * ⟪x.ofLp 0, y.ofLp 1⟫ + -⟪x.ofLp 1, (C.a p) (y.ofLp 1)⟫ -/ ring
  --> ⊢ ∀ (p q : ℕ) (x : PiLp 2 fun x => C.H), (↑e.symm ∘ₗ LinearMap.pi ![C.a p ∘ₗ f + w p • s, -C.a p ∘ₗ s] ∘ₗ ↑e) ((↑e.symm ∘ₗ LinearMap.pi ![C.a q ∘ₗ f + w q • s, -C.a q ∘ₗ s] ∘ₗ ↑e) x) = -(↑e.symm ∘ₗ LinearMap.pi ![C.a q ∘ₗ f + w q • s, -C.a q ∘ₗ s] ∘ₗ ↑e) ((↑e.symm ∘ₗ LinearMap.pi ![C.a p ∘ₗ f + w p • s, -C.a p ∘ₗ s] ∘ₗ ↑e) x)
  · intro p q x; ext i; fin_cases i <;> simp [e, f, s, C.aa p q]; /-> p q : ℕ;  x : PiLp 2 fun x => C.H  ⊢ -(C.a q) ((C.a p) (x.ofLp 0)) + w q • (C.a p) (x.ofLp 1) + -(w p • (C.a q) (x.ofLp 1)) = w q • (C.a p) (x.ofLp 1) + (-(w p • (C.a q) (x.ofLp 1)) + -(C.a q) ((C.a p) (x.ofLp 0))) -/ module
  --> ⊢ ∀ (p q : ℕ) (x : PiLp 2 fun x => C.H), (↑e.symm ∘ₗ LinearMap.pi ![C.a p ∘ₗ f + w p • s, -C.a p ∘ₗ s] ∘ₗ ↑e) ((↑e.symm ∘ₗ LinearMap.pi ![C.c q ∘ₗ f, w q • f - C.c q ∘ₗ s] ∘ₗ ↑e) x) = O' p q • x - (↑e.symm ∘ₗ LinearMap.pi ![C.c q ∘ₗ f, w q • f - C.c q ∘ₗ s] ∘ₗ ↑e) ((↑e.symm ∘ₗ LinearMap.pi ![C.a p ∘ₗ f + w p • s, -C.a p ∘ₗ s] ∘ₗ ↑e) x)
  · intro p q x; ext i; /-> p q : ℕ;  x : PiLp 2 fun x => C.H;  i : Fin 2  ⊢ (… …).ofLp i = (O' p q • x - …).ofLp i -/ fin_cases i <;> simp [e, f, s, C.ac, h] <;> module
  --> ⊢ { H := PiLp 2 fun x => C.H, i1 := PiLp.seminormedAddCommGroup 2 fun x => C.H, i2 := C.instInnerProductSpaceRealPiLpOfNatENNRealH, a := fun p => ↑e.symm ∘ₗ LinearMap.pi ![C.a p ∘ₗ f + w p • s, -C.a p ∘ₗ s] ∘ₗ ↑e, c := fun p => ↑e.symm ∘ₗ LinearMap.pi ![C.c p ∘ₗ f, w p • f - C.c p ∘ₗ s] ∘ₗ ↑e, v := e.symm ![C.v, 0], adj := ⋯, aa := ⋯, ac := ⋯ }.g0 = C.g0
  · simp only [g0, pin]; /-> ⊢ ∑ x, ⟪(e.symm ![C.v, 0]).ofLp x, (e.symm ![C.v, 0]).ofLp x⟫ = ⟪C.v, C.v⟫ -/ simp [e]
  --> ⊢ { H := PiLp 2 fun x => C.H, i1 := PiLp.seminormedAddCommGroup 2 fun x => C.H, i2 := C.instInnerProductSpaceRealPiLpOfNatENNRealH, a := fun p => ↑e.symm ∘ₗ LinearMap.pi ![C.a p ∘ₗ f + w p • s, -C.a p ∘ₗ s] ∘ₗ ↑e, c := fun p => ↑e.symm ∘ₗ LinearMap.pi ![C.c p ∘ₗ f, w p • f - C.c p ∘ₗ s] ∘ₗ ↑e, v := e.symm ![C.v, 0], adj := ⋯, aa := ⋯, ac := ⋯ }.g1 = C.g1
  · ext p q; /-> p q : ℕ  ⊢ … p q = C.g1 p q -/ simp [pin, g1, e, f, s]
  --> ⊢ { H := PiLp 2 fun x => C.H, i1 := PiLp.seminormedAddCommGroup 2 fun x => C.H, i2 := C.instInnerProductSpaceRealPiLpOfNatENNRealH, a := fun p => ↑e.symm ∘ₗ LinearMap.pi ![C.a p ∘ₗ f + w p • s, -C.a p ∘ₗ s] ∘ₗ ↑e, c := fun p => ↑e.symm ∘ₗ LinearMap.pi ![C.c p ∘ₗ f, w p • f - C.c p ∘ₗ s] ∘ₗ ↑e, v := e.symm ![C.v, 0], adj := ⋯, aa := ⋯, ac := ⋯ }.g2 = C.g2
  · ext p q r t; /-> p q r t : ℕ  ⊢ … p q r t = C.g2 p q r t -/ simp [pin, g2, e, f, s]
theorem dil {n} {T : ℕ → ℕ → ℝ} (h : Numerics.psd n fun p q => T p q - O p q) (hs : ∀ p < n, ∀ q < n, T p q - O p q = T q p - O q p) :
    ∃ O', (∀ p < n, ∀ q < n, O' p q = T p q) ∧ ∃ D : CAR O', D.g0 = C.g0 ∧ D.g1 = C.g1 ∧ D.g2 = C.g2 := by
  obtain ⟨w, hw⟩ := psd_fac h
  --> w : ℕ → ℕ → ℝ
  --> hw : ∀ i < n, ∀ j < n, (T i j - O i j + (T j i - O j i)) / 2 = ∑ k ∈ range n, w k i * w k j
  refine ⟨fun p q => O p q + Σ< k : n, w k p * w k q, fun p hp q hq => by linarith [hw p hp q hq, hs p hp q hq], ?_⟩
  --> ⊢ ∃ D, D.g0 = C.g0 ∧ D.g1 = C.g1 ∧ D.g2 = C.g2
  clear hw h hs
  induction n with
  | zero => exact (C.dil1 0 (by simp)).imp fun _ => And.right
  | succ n ih =>
    --> ih : ∃ D, D.g0 = C.g0 ∧ D.g1 = C.g1 ∧ D.g2 = C.g2
    obtain ⟨D, a, b, c⟩ := ih
    --> D : CAR fun p q => O p q + ∑ k ∈ range n, w k p * w k q;  a : D.g0 = C.g0;  b : D.g1 = C.g1
    --> c : D.g2 = C.g2
    rw [← a, ← b, ← c]; /-> ⊢ ∃ D_1, D_1.g0 = D.g0 ∧ D_1.g1 = D.g1 ∧ D_1.g2 = D.g2 -/ exact (D.dil1 (w n) (by simp [sum_range_succ, add_assoc])).imp fun _ => And.right
theorem g1s (p q) : C.g1 p q = C.g1 q p := real_inner_comm _ _
theorem g2s (p q r s) : C.g2 p q r s = C.g2 r s p q := real_inner_comm _ _
theorem g2l (p q r s) : C.g2 p q r s = - C.g2 q p r s := by simp [g2, C.aa p q]
theorem g2r (p q r s) : C.g2 p q r s = - C.g2 p q s r := by simp [g2, C.aa r s]
theorem cc (p q x y) : ⟪C.c p x, C.c q y⟫ = O p q * ⟪x, y⟫ - ⟪C.a q x, C.a p y⟫ := by
  rw [C.adj, C.ac, inner_sub_right, real_inner_smul_right, C.adj']
theorem cccc (p q r s x y) : ⟪C.c q (C.c p x), C.c s (C.c r y)⟫ = (O q s * O p r - O p s * O q r) * ⟪x, y⟫ - O q s * ⟪C.a r x, C.a p y⟫
    - O p r * ⟪C.a s x, C.a q y⟫ + O p s * ⟪C.a r x, C.a q y⟫ + O q r * ⟪C.a s x, C.a p y⟫ + ⟪C.a r (C.a s x), C.a p (C.a q y)⟫ := by
  rw [C.adj, C.adj]
  --> ⊢ ⟪x, (C.a p) ((C.a q) ((C.c s) ((C.c r) y)))⟫ = …
  simp only [C.ac, map_sub, map_smul]
  --> ⊢ ⟪x, O q s • (O p r • y - (C.c r) ((C.a p) y)) - (O q r • (O p s • y - (C.c s) ((C.a p) y)) - (O p s • (C.c r) ((C.a q) y) - (O p r • (C.c s) ((C.a q) y) - (C.c s) ((C.c r) ((C.a p) ((C.a q) y))))))⟫ = …
  simp only [inner_sub_right, real_inner_smul_right, C.adj']; /-> ⊢ O q s * (O p r * ⟪x, y⟫ - ⟪(C.a r) x, (C.a p) y⟫) - (O q r * (O p s * ⟪x, y⟫ - ⟪(C.a s) x, (C.a p) y⟫) - (O p s * ⟪(C.a r) x, (C.a q) y⟫ - (O p r * ⟪(C.a s) x, (C.a q) y⟫ - …))) = (O q s * O p r - O p s * O q r) * ⟪x, y⟫ - O q s * ⟪(C.a r) x, (C.a p) y⟫ - O p r * ⟪(C.a s) x, (C.a q) y⟫ + O p s * ⟪(C.a r) x, (C.a q) y⟫ + O q r * ⟪(C.a s) x, (C.a p) y⟫ + ⟪(C.a r) ((C.a s) x), (C.a p) ((C.a q) y)⟫ -/ ring
theorem cn (p x) : ‖C.c p x‖ ^ 2 = O p p * ‖x‖ ^ 2 - ‖C.a p x‖ ^ 2 := by simpa using C.cc p p x x
def dW (H XQ XG : ℕ → ℕ → ℕ → ℕ → ℝ) (p q r s : ℕ) := H p q r s - XQ p q r s + XG s p q r
def dM (n : ℕ) (XQ XG : ℕ → ℕ → ℕ → ℕ → ℝ) (sh : ℕ → ℕ → ℝ) (p r : ℕ) :=
  Σ< q : n, (XQ p q r q + XQ q p q r - XQ q p r q - XQ p q q r - XG q p q r + Σ< s : n, (XG q s p r + XG p r q s) * sh q s)
def dC (n : ℕ) (XQ XG : ℕ → ℕ → ℕ → ℕ → ℝ) (sh : ℕ → ℕ → ℝ) :=
  Σ< p : n, Σ< q : n, (XQ p q p q - XQ p q q p + Σ< r : n, Σ< s : n, XG p q r s * sh p q * sh r s)
theorem dqg {n} (hO : ∀ p < n, ∀ q < n, O p q = dl p q) (H XQ XG sh) (hQ : psd4 n XQ) (hG : psd4 n XG)
    (hD : psd4 n fun p q r s => dW H XQ XG p q r s - dW H XQ XG q p r s - dW H XQ XG p q s r + dW H XQ XG q p s r + (if (p = r ∧ q = s) ∨ (p = s ∧ q = r) then 1 else 0)) :
    Σ< p : n, Σ< r : n, dM n XQ XG sh p r * C.g1 p r - dC n XQ XG sh * C.g0 ≤ S4 n fun p q r s => H p q r s * C.g2 p q r s := by
  have l (W : ℕ → ℕ → ℕ → ℕ → ℝ) : (S4 n fun p q r s => W q p r s * C.g2 p q r s) = - S4 n fun p q r s => W p q r s * C.g2 p q r s := by
    rw [S4_12, ← S4_neg]; congr 1; ext p q r s; rw [C.g2l]; /-> p q r s : ℕ  ⊢ W p q r s * -C.g2 p q r s = -(W p q r s * C.g2 p q r s) -/ ring
  have r (W : ℕ → ℕ → ℕ → ℕ → ℝ) : (S4 n fun p q r s => W p q s r * C.g2 p q r s) = - S4 n fun p q r s => W p q r s * C.g2 p q r s := by
    rw [S4_34, ← S4_neg]; congr 1; ext p q r s; rw [C.g2r]; ring
  have h1 : 0 ≤ S4 n fun p q r s => dW H XQ XG p q r s * C.g2 p q r s := by
    have h := hD.qf fun p q => C.a q (C.a p C.v)
    --> h : 0 ≤ S4 n fun i j k l => (dW H XQ XG i j k l - dW H XQ XG j i k l - dW H XQ XG i j l k + dW H XQ XG j i l k + if i = k ∧ j = l ∨ i = l ∧ j = k then 1 else 0) * ⟪(C.a j) ((C.a i) C.v), (C.a l) ((C.a k) C.v)⟫
    simp only [← g2.eq_1, add_mul, sub_mul, S4_add, S4_sub] at h
    --> h : 0 ≤ ((((S4 n fun i j k l => dW H XQ XG i j k l * C.g2 i j k l) - S4 n fun i j k l => dW H XQ XG j i k l * C.g2 i j k l) - S4 n fun i j k l => dW H XQ XG i j l k * C.g2 i j k l) + S4 n fun i j k l => dW H XQ XG j i l k * C.g2 i j k l) + S4 n fun i j k l => (if i = k ∧ j = l ∨ i = l ∧ j = k then 1 else 0) * C.g2 i j k l
    have z := r fun p q r s => if (p = r ∧ q = s) ∨ (p = s ∧ q = r) then 1 else 0
    --> z : (S4 n fun p q r s => (if p = s ∧ q = r ∨ p = r ∧ q = s then 1 else 0) * C.g2 p q r s) = -S4 n fun p q r s => (if p = r ∧ q = s ∨ p = s ∧ q = r then 1 else 0) * C.g2 p q r s
    rw [S4_congr (g := fun p q r s => (if (p = r ∧ q = s) ∨ (p = s ∧ q = r) then 1 else 0) * C.g2 p q r s) (by intros; simp only [or_comm])] at z
    --> z : (S4 n …) = -S4 n fun p q r s => (if p = r ∧ q = s ∨ p = s ∧ q = r then 1 else 0) * C.g2 p q r s
    linarith [l (dW H XQ XG), r (dW H XQ XG), l fun p q r s => dW H XQ XG p q s r]
  simp only [dW, add_mul, sub_mul, S4_add, S4_sub] at h1
  --> h1 : 0 ≤ ((S4 n fun i j k l => H i j k l * C.g2 i j k l) - S4 n fun i j k l => XQ i j k l * C.g2 i j k l) + S4 n fun i j k l => XG l i j k * C.g2 i j k l
  have h2 := (hQ.qf fun p q => C.c q (C.c p C.v)).trans_eq (S4_congr (g := fun p q r s => XQ p q r s * C.g2 p q r s + dl p r * (dl q s * (XQ p q r s * C.g0))
      - dl q r * (dl p s * (XQ p q r s * C.g0)) - dl q s * (XQ p q r s * C.g1 p r) - dl p r * (XQ p q r s * C.g1 q s) + dl p s * (XQ p q r s * C.g1 q r) + dl q r * (XQ p q r s * C.g1 p s))
    fun p hp q hq r hr s hs => by
      --> p : ℕ;  hp : p < n;  q : ℕ;  hq : q < n;  r : ℕ;  hr : r < n;  s : ℕ;  hs : s < n
      --> ⊢ XQ p q r s * ⟪(C.c q) ((C.c p) C.v), (C.c s) ((C.c r) C.v)⟫ = XQ p q r s * C.g2 p q r s + dl p r * (dl q s * (XQ p q r s * C.g0)) - dl q r * (dl p s * (XQ p q r s * C.g0)) - dl q s * (XQ p q r s * C.g1 p r) - dl p r * (XQ p q r s * C.g1 q s) + dl p s * (XQ p q r s * C.g1 q r) + dl q r * (XQ p q r s * C.g1 p s)
      simp only [C.cccc, ← g2.eq_1, ← g1.eq_1, ← g0.eq_1, hO, hp, hq, hr, hs]
      --> ⊢ XQ p q r s * ((dl q s * dl p r - dl p s * dl q r) * C.g0 - dl q s * C.g1 r p - dl p r * C.g1 s q + dl p s * C.g1 r q + dl q r * C.g1 s p + C.g2 s r q p) = …
      rw [C.g2s s, C.g2l q, C.g2r p q s, C.g1s r, C.g1s r, C.g1s s, C.g1s s]; /-> ⊢ XQ p q r s * (… - dl q s * C.g1 p r - dl p r * C.g1 q s + dl p s * C.g1 q r + dl q r * C.g1 p s + - -C.g2 p q r s) = … -/ ring)
  --> h2 : 0 ≤ S4 n fun p q r s => XQ p q r s * C.g2 p q r s + dl p r * (dl q s * (XQ p q r s * C.g0)) - dl q r * (dl p s * (XQ p q r s * C.g0)) - dl q s * (XQ p q r s * C.g1 p r) - dl p r * (XQ p q r s * C.g1 q s) + dl p s * (XQ p q r s * C.g1 q r) + dl q r * (XQ p q r s * C.g1 p s)
  have h3 := (hG.qf fun p q => C.c p (C.a q C.v) - sh p q • C.v).trans_eq (S4_congr (g := fun p q r s => dl p r * (XG p q r s * C.g1 q s) - XG p q r s * C.g2 q r s p
      - XG p q r s * sh p q * C.g1 r s - XG p q r s * sh r s * C.g1 p q + XG p q r s * sh p q * sh r s * C.g0)
    fun p hp q hq r hr s hs => by
      --> p : ℕ;  hp : p < n;  q : ℕ;  hq : q < n;  r : ℕ;  hr : r < n;  s : ℕ;  hs : s < n
      --> ⊢ XG p q r s * ⟪(C.c p) ((C.a q) C.v) - sh p q • C.v, (C.c r) ((C.a s) C.v) - sh r s • C.v⟫ = dl p r * (XG p q r s * C.g1 q s) - XG p q r s * C.g2 q r s p - XG p q r s * sh p q * C.g1 r s - XG p q r s * sh r s * C.g1 p q + XG p q r s * sh p q * sh r s * C.g0
      simp only [inner_sub_left, inner_sub_right, real_inner_smul_left, real_inner_smul_right, C.cc]
      --> ⊢ XG p q r s * (O p r * ⟪(C.a q) C.v, (C.a s) C.v⟫ - ⟪(C.a r) ((C.a q) C.v), (C.a p) ((C.a s) C.v)⟫ - sh p q * ⟪C.v, (C.c r) ((C.a s) C.v)⟫ - (sh r s * ⟪(C.c p) ((C.a q) C.v), C.v⟫ - sh r s * (sh p q * ⟪C.v, C.v⟫))) = …
      simp only [C.adj, C.adj', ← g2.eq_1, ← g1.eq_1, ← g0.eq_1, hO, hp, hr]; rw [C.g1s q p]; /-> ⊢ XG p q r s * (dl p r * C.g1 q s - C.g2 q r s p - sh p q * C.g1 r s - (sh r s * C.g1 p q - sh r s * (sh p q * C.g0))) = … -/ ring)
  --> h3 : 0 ≤ S4 n fun p q r s => dl p r * (XG p q r s * C.g1 q s) - XG p q r s * C.g2 q r s p - XG p q r s * sh p q * C.g1 r s - XG p q r s * sh r s * C.g1 p q + XG p q r s * sh p q * sh r s * C.g0
  simp only [S4_add, S4_sub] at h2 h3
  --> h2 : 0 ≤ ((((((S4 n fun i j k l => XQ i j k l * C.g2 i j k l) + S4 n fun i j k l => dl i k * (dl j l * (XQ i j k l * C.g0))) - S4 n fun i j k l => dl j k * (dl i l * (XQ i j k l * C.g0))) - S4 n fun i j k l => dl j l * (XQ i j k l * C.g1 i k)) - S4 n fun i j k l => dl i k * (XQ i j k l * C.g1 j l)) + S4 n fun i j k l => dl i l * (XQ i j k l * C.g1 j k)) + S4 n fun i j k l => dl j k * (XQ i j k l * C.g1 i l)
  --> h3 : 0 ≤ ((((S4 n fun i j k l => dl i k * (XG i j k l * C.g1 j l)) - S4 n fun i j k l => XG i j k l * C.g2 j k l i) - S4 n fun i j k l => XG i j k l * sh i j * C.g1 k l) - S4 n fun i j k l => XG i j k l * sh k l * C.g1 i j) + S4 n fun i j k l => XG i j k l * sh i j * sh k l * C.g0
  rw [S4_rot n fun p q r s => XG p q r s * C.g2 q r s p, S4_rot n fun p q r s => XG p q r s * sh p q * C.g1 r s, S4_rot n fun q r s p => XG p q r s * sh p q * C.g1 r s] at h3
  --> h3 : 0 ≤ (((… - S4 n fun j k l i => XG i j k l * C.g2 j k l i) - S4 n fun j k l i => XG l i j k * sh l i * C.g1 j k) - …) + …
  simp only [S4, dl, ite_mul, one_mul, zero_mul, sum_ite_irrel, sum_const_zero, sum_ite_eq, mem_range, sum_lt'] at h1 h2 h3
  --> h1 : 0 ≤ ∑ x ∈ range n, ∑ x_1 ∈ range n, ∑ x_2 ∈ range n, ∑ x_3 ∈ range n, H x x_1 x_2 x_3 * C.g2 x x_1 x_2 x_3 - ∑ x ∈ range n, ∑ x_1 ∈ range n, ∑ x_2 ∈ range n, ∑ x_3 ∈ range n, XQ x x_1 x_2 x_3 * C.g2 x x_1 x_2 x_3 + ∑ x ∈ range n, ∑ x_1 ∈ range n, ∑ x_2 ∈ range n, ∑ x_3 ∈ range n, XG x_3 x x_1 x_2 * C.g2 x x_1 x_2 x_3
  simp only [S4, dM, dC, sum_mul, add_mul, sub_mul, sum_add_distrib, sum_sub_distrib]
  have e1 (f : ℕ → ℕ → ℕ → ℝ) : Σ< p : n, Σ< q : n, Σ< r : n, f p q r = Σ< p : n, Σ< r : n, Σ< q : n, f p q r := by scs p; /-> p : ℕ;  x✝ : p ∈ range n  ⊢ ∑ q ∈ range n, ∑ r ∈ range n, f p q r = ∑ r ∈ range n, ∑ q ∈ range n, f p q r -/ exact sum_comm
  have e2 (f : ℕ → ℕ → ℕ → ℝ) : Σ< p : n, Σ< q : n, Σ< r : n, f p q r = Σ< q : n, Σ< r : n, Σ< p : n, f p q r := rot3
  linarith [e1 fun p q r => XQ p q r q * C.g1 p r, e1 fun p q r => XQ p q q r * C.g1 p r, e2 fun p q r => XQ p q p r * C.g1 q r,
    e2 fun p q r => XQ p q r p * C.g1 q r, e2 fun p q r => XG p q p r * C.g1 q r]
def f1 (p q : ℕ) := C.g1 (p * 2) (q * 2) + C.g1 (p * 2 + 1) (q * 2 + 1)
def f2 (p q r s : ℕ) := Σ< σ : 2, Σ< τ : 2, C.g2 (p * 2 + σ) (q * 2 + τ) (r * 2 + σ) (s * 2 + τ)
def ca (j q) := C.c j (C.a q C.v)
def caa (i j q) := C.c q (C.a j (C.a i C.v))
def cca (i j q) := C.c i (C.c j (C.a q C.v))
theorem caca (j q l r) : ⟪C.ca j q, C.ca l r⟫ = O j l * C.g1 q r - C.g2 q l r j := C.cc ..
theorem six (i j q k l r) : ⟪C.caa i j q, C.caa k l r⟫ = - ⟪C.cca i j q, C.cca k l r⟫ + O q r * C.g2 i j k l - (O i k * O j l - O j k * O i l) * C.g1 q r
    + O i k * ⟪C.ca j q, C.ca l r⟫ - O j k * ⟪C.ca i q, C.ca l r⟫ - O i l * ⟪C.ca j q, C.ca k r⟫ + O j l * ⟪C.ca i q, C.ca k r⟫ := by
  rw [cca, cca, C.cccc, caa, caa, C.cc]
  simp only [caca, g1, g2]
  have e (a b c x) : C.a a (C.a b (C.a c x)) = C.a b (C.a c (C.a a x)) := by rw [C.aa a b, C.aa a c]; /-> ⊢ -(C.a b) (-(C.a c) ((C.a a) x)) = (C.a b) ((C.a c) ((C.a a) x)) -/ simp
  rw [e r, e q, real_inner_comm (C.a l _) (C.a j (C.a i (C.a r _)))]; ring
theorem four (i j q k) : ⟪C.caa i j q, C.a k C.v⟫ = - ⟪C.cca i j q, C.c k C.v⟫ + O i k * C.g1 q j - O j k * C.g1 q i := by
  simp only [caa, cca, C.adj, C.ac, map_sub, map_smul]
  --> ⊢ ⟪(C.a j) ((C.a i) C.v), (C.a q) ((C.a k) C.v)⟫ = -⟪(C.a q) C.v, O i k • (C.a j) C.v - (O j k • (C.a i) C.v - (C.c k) ((C.a j) ((C.a i) C.v)))⟫ + O i k * C.g1 q j - O j k * C.g1 q i
  simp only [inner_sub_right, real_inner_smul_right, C.adj', ← g2.eq_1, ← g1.eq_1]
  --> ⊢ C.g2 i j k q = -(O i k * C.g1 q j - (O j k * C.g1 q i - C.g2 q k i j)) + O i k * C.g1 q j - O j k * C.g1 q i
  rw [C.g2s, C.g2l]; /-> ⊢ -C.g2 q k i j = -(O i k * C.g1 q j - (O j k * C.g1 q i - C.g2 q k i j)) + O i k * C.g1 q j - O j k * C.g1 q i -/ ring
abbrev H2 := PiLp 2 fun _ : Fin 2 => C.H
abbrev H4 := PiLp 2 fun _ : Fin 2 × Fin 2 => C.H
def va (i : ℕ) : C.H2 := WithLp.toLp 2 fun σ => C.a (i * 2 + σ) C.v
def vc (i : ℕ) : C.H2 := WithLp.toLp 2 fun σ => C.c (i * 2 + σ) C.v
def vA (i j q : ℕ) : C.H2 := WithLp.toLp 2 fun σ => C.caa (i * 2 + σ) (j * 2) (q * 2) + C.caa (i * 2 + σ) (j * 2 + 1) (q * 2 + 1)
def vB (i j q : ℕ) : C.H2 := WithLp.toLp 2 fun σ => C.cca (i * 2 + σ) (j * 2) (q * 2) + C.cca (i * 2 + σ) (j * 2 + 1) (q * 2 + 1)
def vD (j q : ℕ) : C.H4 := WithLp.toLp 2 fun σ => if σ.1 = σ.2 then C.ca (j * 2) (q * 2) + C.ca (j * 2 + 1) (q * 2 + 1) else 0
def vG (j q : ℕ) : C.H4 := WithLp.toLp 2 fun σ => C.ca (j * 2 + σ.1) (q * 2 + σ.2)
def v1 : C.H4 := WithLp.toLp 2 fun σ => if σ.1 = σ.2 then C.v else 0
def SO (O : ℕ → ℕ → ℝ) (p q : ℕ) (x : ℝ) := O (p * 2) (q * 2) = x ∧ O (p * 2 + 1) (q * 2 + 1) = x ∧ O (p * 2) (q * 2 + 1) = 0 ∧ O (p * 2 + 1) (q * 2) = 0
macro "spin" : tactic => `(tactic| simp only [pin, va, vc, vA, vB, vD, vG, v1, f1, f2, Fintype.sum_prod_type, Fin.sum_univ_two, sum_range_succ, sum_range_zero,
  zero_add, add_zero, Fin.val_zero, Fin.val_one, if_true, zero_ne_one, one_ne_zero, if_false, inner_zero_left, inner_zero_right, inner_add_left, inner_add_right])
theorem vava (p q) : ⟪C.va p, C.va q⟫ = C.f1 p q := by spin; /-> ⊢ ⟪(C.a (p * 2)) C.v, (C.a (q * 2)) C.v⟫ + ⟪(C.a (p * 2 + 1)) C.v, (C.a (q * 2 + 1)) C.v⟫ = C.g1 (p * 2) (q * 2) + C.g1 (p * 2 + 1) (q * 2 + 1) -/ rfl
theorem vavA (e i j q) : ⟪C.va e, C.vA i j q⟫ = C.f2 e q i j := by spin; simp only [caa, C.adj', g2]
theorem vcvc {p q x} (h : SO O p q x) : ⟪C.vc p, C.vc q⟫ = x * (2 * C.g0) - ⟪C.va p, C.va q⟫ := by
  spin; simp only [C.cc, h.1, h.2.1, ← g1.eq_1, g0]; rw [C.g1s (q * 2), C.g1s (q * 2 + 1)]; /-> ⊢ x * ⟪C.v, C.v⟫ - C.g1 (p * 2) (q * 2) + (x * ⟪C.v, C.v⟫ - C.g1 (p * 2 + 1) (q * 2 + 1)) = x * (2 * ⟪C.v, C.v⟫) - (C.g1 (p * 2) (q * 2) + C.g1 (p * 2 + 1) (q * 2 + 1)) -/ ring
theorem vAvA {i j q k l r a b c d x} (h1 : SO O i k a) (h2 : SO O j l b) (h3 : SO O j k c) (h4 : SO O i l d) (h5 : SO O q r x) :
    ⟪C.vA i j q, C.vA k l r⟫ + ⟪C.vB i j q, C.vB k l r⟫ = x * C.f2 i j k l - (2 * a * b - c * d) * C.f1 q r + a * ⟪C.vD j q, C.vD l r⟫
      - c * ⟪C.vG i q, C.vD l r⟫ - d * ⟪C.vD j q, C.vG k r⟫ + b * ⟪C.vG i q, C.vG k r⟫ := by
  unfold SO at *; spin; simp only [six, h1, h2, h3, h4, h5]; ring
theorem vDv1 (j q) : ⟪C.vD j q, C.v1⟫ = 2 * C.f1 q j := by spin; simp only [ca, C.adj, g1]; /-> ⊢ ⟪(C.a (q * 2)) C.v, (C.a (j * 2)) C.v⟫ + ⟪(C.a (q * 2 + 1)) C.v, (C.a (j * 2 + 1)) C.v⟫ + (⟪(C.a (q * 2)) C.v, (C.a (j * 2)) C.v⟫ + ⟪(C.a (q * 2 + 1)) C.v, (C.a (j * 2 + 1)) C.v⟫) = 2 * (⟪(C.a (q * 2)) C.v, (C.a (j * 2)) C.v⟫ + ⟪(C.a (q * 2 + 1)) C.v, (C.a (j * 2 + 1)) C.v⟫) -/ ring
theorem vGv1 (j q) : ⟪C.vG j q, C.v1⟫ = C.f1 q j := by spin; /-> ⊢ ⟪C.ca (j * 2) (q * 2), C.v⟫ + ⟪C.ca (j * 2 + 1) (q * 2 + 1), C.v⟫ = C.g1 (q * 2) (j * 2) + C.g1 (q * 2 + 1) (j * 2 + 1) -/ simp only [ca, C.adj, g1]
theorem v1v1 : ⟪C.v1, C.v1⟫ = 2 * C.g0 := by spin; unfold g0; /-> ⊢ ⟪C.v, C.v⟫ + ⟪C.v, C.v⟫ = 2 * ⟪C.v, C.v⟫ -/ ring
theorem vAva {i j q k a c} (h1 : SO O i k a) (h3 : SO O j k c) :
    ⟪C.vA i j q, C.va k⟫ + ⟪C.vB i j q, C.vc k⟫ = a * (2 * C.f1 q j) - c * C.f1 q i := by
  unfold SO at *; spin; simp only [four, h1, h3]; /-> h1 : O (i * 2) (k * 2) = a ∧ O (i * 2 + 1) (k * 2 + 1) = a ∧ O (i * 2) (k * 2 + 1) = 0 ∧ O (i * 2 + 1) (k * 2) = 0;  h3 : O (j * 2) (k * 2) = c ∧ O (j * 2 + 1) (k * 2 + 1) = c ∧ O (j * 2) (k * 2 + 1) = 0 ∧ O (j * 2 + 1) (k * 2) = 0  ⊢ (long) -/ ring
theorem vDvG {j l x} (h : SO O j l x) (q r) : ⟪C.vD j q, C.vG l r⟫ = x * C.f1 q r + C.f2 q l j r := by
  have e (j q l r) : ⟪C.ca j q, C.ca l r⟫ = O j l * C.g1 q r + C.g2 q l j r := by rw [caca, C.g2r]; /-> ⊢ O j l * C.g1 q r - -C.g2 q l j r = O j l * C.g1 q r + C.g2 q l j r -/ ring
  unfold SO at *; spin; simp only [e, h]; /-> h : O (j * 2) (l * 2) = x ∧ O (j * 2 + 1) (l * 2 + 1) = x ∧ O (j * 2) (l * 2 + 1) = 0 ∧ O (j * 2 + 1) (l * 2) = 0  ⊢ (long) -/ ring
theorem vGvD (j q l r) : ⟪C.vG j q, C.vD l r⟫ = ⟪C.vD j q, C.vG l r⟫ := by spin; try ring
theorem vDvD (j q l r) : ⟪C.vD j q, C.vD l r⟫ = 2 * ⟪C.vD j q, C.vG l r⟫ := by spin; ring
theorem vGvG {j l x} (h : SO O j l x) (q r) : ⟪C.vG j q, C.vG l r⟫ = 2 * x * C.f1 q r - C.f2 q l r j := by
  unfold SO at *; spin; simp only [caca, h]; ring
theorem crude {j} (h : SO O j j 1) (M) (s t : ℕ → ℝ) : ‖LC M s (C.vD j) - LC M t (C.vG j)‖ ^ 2 ≤
    4 * (‖LC M s C.va‖ ^ 2 + ‖LC M t C.va‖ ^ 2 - ⟪LC M s C.va, LC M t C.va⟫) := by
  set u := LC M s C.va with hu
  --> ⊢ ‖LC M s (C.vD j) - LC M t (C.vG j)‖ ^ 2 ≤ 4 * (‖u‖ ^ 2 + ‖LC M t C.va‖ ^ 2 - ⟪u, LC M t C.va⟫)
  set v := LC M t C.va with hv
  --> ⊢ ‖LC M s (C.vD j) - LC M t (C.vG j)‖ ^ 2 ≤ 4 * (‖u‖ ^ 2 + ‖v‖ ^ 2 - ⟪u, v⟫)
  have e1 (σ : Fin 2 × Fin 2) : LC M s (C.vD j) σ = if σ.1 = σ.2 then C.c (j * 2) (u 0) + C.c (j * 2 + 1) (u 1) else 0 := by
    split_ifs with h <;> simp [LC, vD, h, hu, va, ca, sum_add_distrib]
  have e2 (σ : Fin 2 × Fin 2) : LC M t (C.vG j) σ = C.c (j * 2 + σ.1) (v σ.2) := by simp [LC, vG, hv, va, ca]
  have c0 (x) : ‖C.c (j * 2) x‖ ^ 2 ≤ ‖x‖ ^ 2 := by rw [cn, h.1]; /-> ⊢ 1 * ‖x‖ ^ 2 - ‖(C.a (j * 2)) x‖ ^ 2 ≤ ‖x‖ ^ 2 -/ simp
  have c1 (x) : ‖C.c (j * 2 + 1) x‖ ^ 2 ≤ ‖x‖ ^ 2 := by rw [cn, h.2.1]; /-> ⊢ 1 * ‖x‖ ^ 2 - ‖(C.a (j * 2 + 1)) x‖ ^ 2 ≤ ‖x‖ ^ 2 -/ simp
  have c2 (x y) : ‖C.c (j * 2) x + C.c (j * 2 + 1) y‖ ^ 2 ≤ 2 * ‖x‖ ^ 2 + 2 * ‖y‖ ^ 2 := by
    rw [norm_add_sq_real]; /-> ⊢ ‖(C.c (j * 2)) x‖ ^ 2 + 2 * ⟪(C.c (j * 2)) x, (C.c (j * 2 + 1)) y⟫ + ‖(C.c (j * 2 + 1)) y‖ ^ 2 ≤ 2 * ‖x‖ ^ 2 + 2 * ‖y‖ ^ 2 -/ linarith [c0 x, c1 y, two_inner_le (C.c (j * 2) x) (C.c (j * 2 + 1) y)]
  clear_value u v
  simp only [PiLp.norm_sq_eq_of_L2, PiLp.sub_apply, e1, e2]; spin
  --> ⊢ ‖(C.c (j * 2)) (u.ofLp 0) + (C.c (j * 2 + 1)) (u.ofLp 1) - (C.c (j * 2)) (v.ofLp 0)‖ ^ 2 + ‖0 - (C.c (j * 2)) (v.ofLp 1)‖ ^ 2 + (‖0 - (C.c (j * 2 + 1)) (v.ofLp 0)‖ ^ 2 + ‖(C.c (j * 2)) (u.ofLp 0) + (C.c (j * 2 + 1)) (u.ofLp 1) - (C.c (j * 2 + 1)) (v.ofLp 1)‖ ^ 2) ≤ 4 * (‖u.ofLp 0‖ ^ 2 + ‖u.ofLp 1‖ ^ 2 + (‖v.ofLp 0‖ ^ 2 + ‖v.ofLp 1‖ ^ 2) - (⟪u.ofLp 0, v.ofLp 0⟫ + ⟪u.ofLp 1, v.ofLp 1⟫))
  have a := c2 (u 0 - v 0) (u 1)
  --> a : ‖(C.c (j * 2)) (u.ofLp 0 - v.ofLp 0) + (C.c (j * 2 + 1)) (u.ofLp 1)‖ ^ 2 ≤ 2 * ‖u.ofLp 0 - v.ofLp 0‖ ^ 2 + 2 * ‖u.ofLp 1‖ ^ 2
  have b := c2 (u 0) (u 1 - v 1)
  --> b : ‖(C.c (j * 2)) (u.ofLp 0) + (C.c (j * 2 + 1)) (u.ofLp 1 - v.ofLp 1)‖ ^ 2 ≤ 2 * ‖u.ofLp 0‖ ^ 2 + 2 * ‖u.ofLp 1 - v.ofLp 1‖ ^ 2
  rw [norm_sub_sq_real, map_sub] at a b
  --> a : ‖(C.c (j * 2)) (u.ofLp 0) - (C.c (j * 2)) (v.ofLp 0) + (C.c (j * 2 + 1)) (u.ofLp 1)‖ ^ 2 ≤ 2 * (‖u.ofLp 0‖ ^ 2 - 2 * ⟪u.ofLp 0, v.ofLp 0⟫ + ‖v.ofLp 0‖ ^ 2) + 2 * ‖u.ofLp 1‖ ^ 2
  --> b : ‖(C.c (j * 2)) (u.ofLp 0) + ((C.c (j * 2 + 1)) (u.ofLp 1) - (C.c (j * 2 + 1)) (v.ofLp 1))‖ ^ 2 ≤ 2 * ‖u.ofLp 0‖ ^ 2 + 2 * (‖u.ofLp 1‖ ^ 2 - 2 * ⟪u.ofLp 1, v.ofLp 1⟫ + ‖v.ofLp 1‖ ^ 2)
  rw [sub_add_eq_add_sub] at a; rw [← add_sub_assoc] at b
  --> a : ‖(C.c (j * 2)) (u.ofLp 0) + (C.c (j * 2 + 1)) (u.ofLp 1) - (C.c (j * 2)) (v.ofLp 0)‖ ^ 2 ≤ …
  --> b : ‖(C.c (j * 2)) (u.ofLp 0) + (C.c (j * 2 + 1)) (u.ofLp 1) - (C.c (j * 2 + 1)) (v.ofLp 1)‖ ^ 2 ≤ …
  simp only [zero_sub, norm_neg]
  --> ⊢ … + ‖(C.c (j * 2)) (v.ofLp 1)‖ ^ 2 + (‖(C.c (j * 2 + 1)) (v.ofLp 0)‖ ^ 2 + …) ≤ …
  linarith [c0 (v 1), c1 (v 0), sq_nonneg ‖v 0‖, sq_nonneg ‖v 1‖]
theorem f1s (p q) : C.f1 p q = C.f1 q p := by rw [← vava, real_inner_comm, vava]
theorem f2s (p q r s) : C.f2 p q r s = C.f2 q p s r := by
  unfold f2; rw [sum_comm]; scs a b; /-> a : ℕ;  x✝¹ : a ∈ range 2;  b : ℕ;  x✝ : b ∈ range 2  ⊢ C.g2 (p * 2 + b) (q * 2 + a) (r * 2 + b) (s * 2 + a) = C.g2 (q * 2 + a) (p * 2 + b) (s * 2 + a) (r * 2 + b) -/ rw [C.g2l, C.g2r, neg_neg]
end CAR
end

/-! ## Removing the orbitals outside the active space -/
noncomputable section
open Finset MeasureTheory
open scoped RealInnerProductSpace
theorem wcs {E : Type*} [SeminormedAddCommGroup E] [InnerProductSpace ℝ E] (n) (x : E) (y : ℕ → E) {w0 : ℝ} {w : ℕ → ℝ} (h0 : 0 < w0) (h : ∀ j < n, 0 < w j)
    (h1 : 1 / w0 + Σ< j : n, 1 / w j ≤ 1) : ‖x + Σ< j : n, y j‖ ^ 2 ≤ w0 * ‖x‖ ^ 2 + Σ< j : n, w j * ‖y j‖ ^ 2 := by
  generalize hz : x + Σ< j : n, y j = z
  --> z : E;  hz : x + ∑ j ∈ range n, y j = z  ⊢ ‖z‖ ^ 2 ≤ w0 * ‖x‖ ^ 2 + ∑ j ∈ range n, w j * ‖y j‖ ^ 2
  have a := two_inner_le' x z h0
  --> a : 2 * ⟪x, z⟫ ≤ w0 * ‖x‖ ^ 2 + ‖z‖ ^ 2 / w0
  have b := sum_le_sum fun j hj => two_inner_le' (y j) z (h j (mem_range.1 hj))
  --> b : ∑ i ∈ range n, 2 * ⟪y i, z⟫ ≤ ∑ i ∈ range n, (w i * ‖y i‖ ^ 2 + ‖z‖ ^ 2 / w i)
  have c : ⟪x + Σ< j : n, y j, z⟫ = ‖z‖ ^ 2 := by simp [hz]
  have d := mul_le_mul_of_nonneg_left h1 (sq_nonneg ‖z‖)
  --> d : ‖z‖ ^ 2 * (1 / w0 + ∑ j ∈ range n, 1 / w j) ≤ ‖z‖ ^ 2 * 1
  simp only [inner_add_left, sum_inner, sum_add_distrib, div_eq_mul_inv, ← mul_sum, one_mul] at a b c d
  --> a : 2 * ⟪x, z⟫ ≤ w0 * ‖x‖ ^ 2 + ‖z‖ ^ 2 * w0⁻¹
  --> b : 2 * ∑ i ∈ range n, ⟪y i, z⟫ ≤ ∑ x ∈ range n, w x * ‖y x‖ ^ 2 + ‖z‖ ^ 2 * ∑ i ∈ range n, (w i)⁻¹
  --> c : ⟪x, z⟫ + ∑ i ∈ range n, ⟪y i, z⟫ = ‖z‖ ^ 2
  --> d : ‖z‖ ^ 2 * (w0⁻¹ + ∑ x ∈ range n, (w x)⁻¹) ≤ ‖z‖ ^ 2 * 1
  linarith
theorem sum_tr (n) (f : ℕ → ℕ → ℝ) : Σ< i : n, Σ< j : n, f i j = Σ< i : n, Σ< j : n, f j i := sum_comm
def tR (n : ℕ) (Y : ℕ → ℕ → ℕ → ℕ → ℕ → ℕ → ℝ) (j q l r : ℕ) := Σ< k : n, (2 * Y k j q k l r - Y k j q l k r - Y j k q k l r)
def tP (n : ℕ) (Y : ℕ → ℕ → ℕ → ℕ → ℕ → ℕ → ℝ) (j q l r : ℕ) := Σ< k : n, Y j k q l k r
def tS (n : ℕ) (w0 : ℝ) (w : ℕ → ℝ) (Y : ℕ → ℕ → ℕ → ℕ → ℕ → ℕ → ℝ) (q r : ℕ) :=
  Σ< i : n, Σ< j : n, ((if q < n ∧ r < n then 2 * w0 else 0) + (if n ≤ q ∧ n ≤ r then 2 * (w i + w j) else 0) - 1) * (2 * Y i j q i j r - Y i j q j i r)
namespace CAR
variable {O : ℕ → ℕ → ℝ} (C : CAR O) {n M : ℕ} {G : ℕ → ℕ → ℝ}
theorem tt1 (hn : ∀ i < n, ∀ j < n, SO O i j (dl i j)) (hM : ∀ i < M, ∀ j < M, SO O i j (G i j)) (t : ℕ → ℕ → ℕ → ℝ) (m : ℕ → ℝ) :
    ‖Σ< i : n, Σ< j : n, LC M (t i j) (C.vA i j) - LC n m C.va‖ ^ 2 ≤
    (S4 n fun i j k l => (Σ< q : M, t i j q * Σ< r : M, G q r * t k l r) * C.f2 i j k l)
    - Σ< i : n, Σ< j : n, QF M (fun q r => 2 * (t i j q * t i j r) - t i j q * t j i r) C.va
    + Σ< k : n, ‖Σ< j : n, (LC M (t k j) (C.vD j) - LC M (t j k) (C.vG j)) - m k • C.v1‖ ^ 2 := by
  let X := range n ×ˢ range n ×ˢ range M
  let T (x : ℕ × ℕ × ℕ) := t x.1 x.2.1 x.2.2
  let c (k) (x : ℕ × ℕ × ℕ) := dl x.1 k • C.vD x.2.1 x.2.2 - dl x.2.1 k • C.vG x.1 x.2.2
  have hX {x} (h : x ∈ X) : x.1 < n ∧ x.2.1 < n ∧ x.2.2 < M := by simpa [X] using h
  have e1 : Σ< i : n, Σ< j : n, LC M (t i j) (C.vA i j) = ∑ x ∈ X, T x • C.vA x.1 x.2.1 x.2.2 := by simp [X, T, sum_product, LC]
  have e2 (k) (hk : k ∈ range n) : Σ< j : n, (LC M (t k j) (C.vD j) - LC M (t j k) (C.vG j)) = ∑ x ∈ X, T x • c k x := by
    simp [X, T, c, sum_product, LC, smul_sub, dl, mem_range.1 hk]
  have e3 : (S4 n fun i j k l => (Σ< q : M, t i j q * Σ< r : M, G q r * t k l r) * C.f2 i j k l) =
      ∑ x ∈ X, ∑ y ∈ X, T x * T y * G x.2.2 y.2.2 * C.f2 x.1 x.2.1 y.1 y.2.1 := by
    simp only [X, T, sum_product, S4, mul_sum, sum_mul]; scs i j; rw [← rot3]; scs q k l r; /-> i : ℕ;  x✝⁵ : i ∈ range n;  j : ℕ;  x✝⁴ : j ∈ range n;  q : ℕ;  x✝³ : q ∈ range M;  k : ℕ;  x✝² : k ∈ range n;  l : ℕ;  x✝¹ : l ∈ range n;  r : ℕ;  x✝ : r ∈ range M  ⊢ t i j q * (G q r * t k l r) * C.f2 i j k l = t i j q * t k l r * G q r * C.f2 i j k l -/ ring
  have e4 : Σ< i : n, Σ< j : n, QF M (fun q r => 2 * (t i j q * t i j r) - t i j q * t j i r) C.va =
      ∑ x ∈ X, ∑ y ∈ X, (dl x.1 y.1 * (dl x.2.1 y.2.1 * (2 * (T x * T y) * C.f1 x.2.2 y.2.2)) - dl x.2.1 y.1 * (dl x.1 y.2.1 * (T x * T y * C.f1 x.2.2 y.2.2))) := by
    simp only [X, T, sum_product, QF, vava, sub_mul, sum_sub_distrib, dl, ite_mul, one_mul, zero_mul, sum_ite_irrel, sum_const_zero, sum_ite_eq, mem_range, sum_lt']
  rw [e1, e3, e4, sum_congr rfl fun k hk => congrArg (fun z => ‖z - m k • C.v1‖ ^ 2) (e2 k hk)]
  --> ⊢ ‖∑ x ∈ X, T x • C.vA x.1 x.2.1 x.2.2 - LC n m C.va‖ ^ 2 ≤ ∑ x ∈ X, ∑ y ∈ X, T x * T y * G x.2.2 y.2.2 * C.f2 x.1 x.2.1 y.1 y.2.1 - ∑ x ∈ X, ∑ y ∈ X, (dl x.1 y.1 * (dl x.2.1 y.2.1 * (2 * (T x * T y) * C.f1 x.2.2 y.2.2)) - dl x.2.1 y.1 * (dl x.1 y.2.1 * (T x * T y * C.f1 x.2.2 y.2.2))) + ∑ k ∈ range n, ‖∑ x ∈ X, T x • c k x - m k • C.v1‖ ^ 2
  clear e1 e2 e3 e4; clear_value X T
  have q {E : Type} [SeminormedAddCommGroup E] [InnerProductSpace ℝ E] {α β : Type} (X : Finset α) (Y : Finset β) (T : α → ℝ) (U : β → ℝ) (f : α → E) (g : β → E) :
      ⟪∑ x ∈ X, T x • f x, ∑ y ∈ Y, U y • g y⟫ = ∑ x ∈ X, ∑ y ∈ Y, T x * U y * ⟪f x, g y⟫ := by
    rw [sum_inner]; scs x; rw [inner_sum]; scs y; /-> x : α;  x✝¹ : x ∈ X;  y : β;  x✝ : y ∈ Y  ⊢ ⟪T x • f x, U y • g y⟫ = T x * U y * ⟪f x, g y⟫ -/ rw [real_inner_smul_left, real_inner_smul_right, mul_assoc]
  have a1 : ‖∑ x ∈ X, T x • C.vA x.1 x.2.1 x.2.2‖ ^ 2 + ‖∑ x ∈ X, T x • C.vB x.1 x.2.1 x.2.2‖ ^ 2 =
      ∑ x ∈ X, ∑ y ∈ X, T x * T y * G x.2.2 y.2.2 * C.f2 x.1 x.2.1 y.1 y.2.1 -
      ∑ x ∈ X, ∑ y ∈ X, (dl x.1 y.1 * (dl x.2.1 y.2.1 * (2 * (T x * T y) * C.f1 x.2.2 y.2.2)) - dl x.2.1 y.1 * (dl x.1 y.2.1 * (T x * T y * C.f1 x.2.2 y.2.2)))
      + Σ< k : n, ‖∑ x ∈ X, T x • c k x‖ ^ 2 := by
    simp only [← real_inner_self_eq_norm_sq, q]; rw [rot3 (s := range n)]
    --> ⊢ ∑ x ∈ X, ∑ y ∈ X, T x * T y * ⟪C.vA x.1 x.2.1 x.2.2, C.vA y.1 y.2.1 y.2.2⟫ + ∑ x ∈ X, ∑ y ∈ X, T x * T y * ⟪C.vB x.1 x.2.1 x.2.2, C.vB y.1 y.2.1 y.2.2⟫ = … + ∑ b ∈ X, ∑ c_1 ∈ X, ∑ a ∈ range n, T b * T c_1 * ⟪c a b, c a c_1⟫
    simp only [← sum_add_distrib, ← sum_sub_distrib, ← mul_sum]; sc x hx; sc y hy
    --> x : ℕ × ℕ × ℕ;  hx : x ∈ X;  y : ℕ × ℕ × ℕ;  hy : y ∈ X
    --> ⊢ … + … = … - … + T x * T y * ∑ i ∈ range n, ⟪c i x, c i y⟫
    obtain ⟨a, b, d⟩ := hX hx; obtain ⟨a', b', d'⟩ := hX hy
    --> a : x.1 < n;  b : x.2.1 < n;  d : x.2.2 < M;  a' : y.1 < n;  b' : y.2.1 < n;  d' : y.2.2 < M
    have := C.vAvA (hn _ a _ a') (hn _ b _ b') (hn _ b _ a') (hn _ a _ b') (hM _ d _ d')
    have s {i} (h : i < n) (j) (z : ℝ) : Σ< k : n, dl i k * (dl j k * z) = dl i j * z := by
      simp only [dl.eq_1 i, ite_mul, one_mul, zero_mul, sum_ite_eq]; /-> ⊢ (if i ∈ range n then dl j i * z else 0) = if i = j then z else 0 -/ simp [h, dl, eq_comm]
    simp only [c, inner_sub_left, real_inner_smul_left]
    --> ⊢ … = … + T x * T y * ∑ x_1 ∈ range n, (dl x.1 x_1 * ⟪C.vD x.2.1 x.2.2, dl y.1 x_1 • C.vD y.2.1 y.2.2 - dl y.2.1 x_1 • C.vG y.1 y.2.2⟫ - dl x.2.1 x_1 * ⟪C.vG x.1 x.2.2, dl y.1 x_1 • C.vD y.2.1 y.2.2 - dl y.2.1 x_1 • C.vG y.1 y.2.2⟫)
    simp only [inner_sub_right, real_inner_smul_right, mul_sub, sum_sub_distrib, s a, s b]
    --> ⊢ … = … + (T x * T y * (dl x.1 y.1 * ⟪C.vD x.2.1 x.2.2, C.vD y.2.1 y.2.2⟫) - T x * T y * (dl x.1 y.2.1 * ⟪C.vD x.2.1 x.2.2, C.vG y.1 y.2.2⟫) - (T x * T y * (dl x.2.1 y.1 * ⟪C.vG x.1 x.2.2, C.vD y.2.1 y.2.2⟫) - T x * T y * (dl x.2.1 y.2.1 * ⟪C.vG x.1 x.2.2, C.vG y.1 y.2.2⟫)))
    linear_combination T x * T y * this
  have a2 : ⟪∑ x ∈ X, T x • C.vA x.1 x.2.1 x.2.2, LC n m C.va⟫ + ⟪∑ x ∈ X, T x • C.vB x.1 x.2.1 x.2.2, LC n m C.vc⟫ =
      Σ< k : n, ⟪∑ x ∈ X, T x • c k x, m k • C.v1⟫ := by
    simp only [LC, q]; simp only [sum_inner, ← sum_add_distrib]; rw [sum_comm]; sc k hk; sc x hx
    --> k : ℕ;  hk : k ∈ range n;  x : ℕ × ℕ × ℕ;  hx : x ∈ X
    --> ⊢ T x * m k * ⟪C.vA x.1 x.2.1 x.2.2, C.va k⟫ + T x * m k * ⟪C.vB x.1 x.2.1 x.2.2, C.vc k⟫ = ⟪T x • c k x, m k • C.v1⟫
    obtain ⟨a, b, d⟩ := hX hx; rw [mem_range] at hk
    --> hk : k < n;  a : x.1 < n;  b : x.2.1 < n;  d : x.2.2 < M
    simp only [c, inner_sub_left, real_inner_smul_left, real_inner_smul_right, vDv1, vGv1]
    --> ⊢ … = m k * (T x * (dl x.1 k * (2 * C.f1 x.2.2 x.2.1) - dl x.2.1 k * C.f1 x.2.2 x.1))
    linear_combination T x * m k * C.vAva (q := x.2.2) (hn _ a _ hk) (hn _ b _ hk)
  have a3 : ‖LC n m C.va‖ ^ 2 + ‖LC n m C.vc‖ ^ 2 = Σ< k : n, ‖m k • C.v1‖ ^ 2 := by
    simp only [← real_inner_self_eq_norm_sq, LC, q]; simp only [← sum_add_distrib, real_inner_smul_left, real_inner_smul_right, v1v1]; sc k hk
    --> k : ℕ;  hk : k ∈ range n
    --> ⊢ ∑ x ∈ range n, (m k * m x * ⟪C.va k, C.va x⟫ + m k * m x * ⟪C.vc k, C.vc x⟫) = m k * (m k * (2 * C.g0))
    rw [mem_range] at hk
    --> hk : k < n
    trans Σ< l : n, dl k l * (m k * (m l * (2 * C.g0)))
    --> ⊢ … = ∑ l ∈ range n, dl k l * (m k * (m l * (2 * C.g0)))
    · sc l hl; rw [C.vcvc (hn k hk l (mem_range.1 hl))]; /-> l : ℕ;  hl : l ∈ range n  ⊢ m k * m l * ⟪C.va k, C.va l⟫ + m k * m l * (dl k l * (2 * C.g0) - ⟪C.va k, C.va l⟫) = dl k l * (m k * (m l * (2 * C.g0))) -/ ring
    --> ⊢ ∑ l ∈ range n, dl k l * (m k * (m l * (2 * C.g0))) = m k * (m k * (2 * C.g0))
    · simp [dl, hk]
  have a4 := sq_nonneg ‖∑ x ∈ X, T x • C.vB x.1 x.2.1 x.2.2 - LC n m C.vc‖
  --> a4 : 0 ≤ ‖∑ x ∈ X, T x • C.vB x.1 x.2.1 x.2.2 - LC n m C.vc‖ ^ 2
  simp only [norm_sub_sq_real] at a4 ⊢
  --> a4 : 0 ≤ ‖∑ x ∈ X, T x • C.vB x.1 x.2.1 x.2.2‖ ^ 2 - 2 * ⟪∑ x ∈ X, T x • C.vB x.1 x.2.1 x.2.2, LC n m C.vc⟫ + ‖LC n m C.vc‖ ^ 2
  --> ⊢ ‖∑ x ∈ X, T x • C.vA x.1 x.2.1 x.2.2‖ ^ 2 - 2 * ⟪∑ x ∈ X, T x • C.vA x.1 x.2.1 x.2.2, LC n m C.va⟫ + ‖LC n m C.va‖ ^ 2 ≤ … + ∑ x ∈ range n, (‖∑ x_1 ∈ X, T x_1 • c x x_1‖ ^ 2 - 2 * ⟪∑ x_1 ∈ X, T x_1 • c x x_1, m x • C.v1⟫ + ‖m x • C.v1‖ ^ 2)
  rw [sum_add_distrib, sum_sub_distrib (s := range n), ← mul_sum]; /-> ⊢ … ≤ … + (∑ x ∈ range n, ‖∑ x_1 ∈ X, T x_1 • c x x_1‖ ^ 2 - 2 * ∑ i ∈ range n, ⟪∑ x ∈ X, T x • c i x, m i • C.v1⟫ + ∑ x ∈ range n, ‖m x • C.v1‖ ^ 2) -/ linarith
def cost (n M : ℕ) (w0 : ℝ) (w : ℕ → ℝ) (Y : ℕ → ℕ → ℕ → ℕ → ℕ → ℕ → ℝ) (E : ℕ → ℕ → ℕ → ℕ → ℝ) (L : ℕ → ℕ → ℝ) (z : ℝ) :=
  (S4 n fun i j k l => (E i j k l + w0 * (tR n Y k i j l - tP n Y l i j k)) * C.f2 i j k l) + QF M (tS n w0 w Y) C.va - 2 * w0 * QF n L C.va + 2 * w0 * z * C.g0
theorem tt2 (hn : ∀ i < n, ∀ j < n, SO O i j (dl i j)) (hM : ∀ i < M, ∀ j < M, SO O i j (G i j)) (hnM : n ≤ M) {w0 : ℝ} {w : ℕ → ℝ} (h0 : 0 < w0) (h : ∀ j < n, 0 < w j)
    (h1 : 1 / w0 + Σ< j : n, 1 / w j ≤ 1) (t : ℕ → ℕ → ℕ → ℝ) (m : ℕ → ℝ) :
    ‖Σ< i : n, Σ< j : n, LC M (t i j) (C.vA i j) - LC n m C.va‖ ^ 2 ≤ C.cost n M w0 w (fun i j q k l r => t i j q * t k l r)
      (fun i j k l => Σ< q : M, t i j q * Σ< r : M, G q r * t k l r) (fun j q => Σ< k : n, m k * (2 * t k j q - t j k q)) (Σ< k : n, m k ^ 2) := by
  refine (C.tt1 hn hM t m).trans ?_
  --> ⊢ (S4 n fun i j k l => (∑ q ∈ range M, …) * C.f2 i j k l) - ∑ i ∈ range n, ∑ j ∈ range n, QF M (fun q r => 2 * (t i j q * t i j r) - t i j q * t j i r) C.va + ∑ k ∈ range n, ‖∑ j ∈ range n, (LC M (t k j) (C.vD j) - LC M (t j k) (C.vG j)) - m k • C.v1‖ ^ 2 ≤ C.cost n M w0 w (fun i j q k l r => t i j q * t k l r) (fun i j k l => ∑ q ∈ range M, t i j q * ∑ r ∈ range M, G q r * t k l r) … (∑ k ∈ range n, m k ^ 2)
  let s (i j q) := if n ≤ q then t i j q else 0
  have sp (i j) (d : ℕ → C.H4) : LC M (t i j) d = LC n (t i j) d + LC M (s i j) d := by
    unfold LC; rw [← sum_lt hnM, ← sum_add_distrib]; scs q; simp only [s]; /-> q : ℕ;  x✝ : q ∈ range M  ⊢ t i j q • d q = (if q < n then t i j q • d q else 0) + (if n ≤ q then t i j q else 0) • d q -/ split_ifs <;> first | omega | simp
  let u (i j) := LC M (s i j) C.va
  let x (k) := Σ< j : n, (LC n (t k j) (C.vD j) - LC n (t j k) (C.vG j))
  have b1 (k) (_ : k ∈ range n) : ‖Σ< j : n, (LC M (t k j) (C.vD j) - LC M (t j k) (C.vG j)) - m k • C.v1‖ ^ 2 ≤ w0 * ‖x k - m k • C.v1‖ ^ 2
      + Σ< j : n, (2 * w j * (2 * ⟪u k j, u k j⟫ - ⟪u k j, u j k⟫) + 2 * w j * (2 * ⟪u j k, u j k⟫ - ⟪u j k, u k j⟫)) := by
    refine le_trans (le_of_eq ?_) ((wcs n (x k - m k • C.v1) (fun j => LC M (s k j) (C.vD j) - LC M (s j k) (C.vG j)) h0 h h1).trans (add_le_add le_rfl (sum_le_sum fun j hj => ?_)))
    --> ⊢ … = ‖x k - m k • C.v1 + ∑ j ∈ range n, (LC M (s k j) (C.vD j) - LC M (s j k) (C.vG j))‖ ^ 2
    · congr 2; simp only [x, sp, sum_add_distrib, sum_sub_distrib]; /-> ⊢ ∑ x ∈ range n, LC n (t k x) (C.vD x) + ∑ x ∈ range n, LC M (s k x) (C.vD x) - (∑ x ∈ range n, LC n (t x k) (C.vG x) + ∑ x ∈ range n, LC M (s x k) (C.vG x)) - m k • C.v1 = ∑ x ∈ range n, LC n (t k x) (C.vD x) - ∑ x ∈ range n, LC n (t x k) (C.vG x) - m k • C.v1 + (∑ x ∈ range n, LC M (s k x) (C.vD x) - ∑ x ∈ range n, LC M (s x k) (C.vG x)) -/ abel
    --> j : ℕ;  hj : j ∈ range n  ⊢ w j * ‖LC M (s k j) (C.vD j) - LC M (s j k) (C.vG j)‖ ^ 2 ≤ … + …
    · rw [mem_range] at hj
      --> hj : j < n
      refine (mul_le_mul_of_nonneg_left (C.crude (by simpa [dl] using hn j hj j hj) M _ _) (h j hj).le).trans_eq ?_
      --> ⊢ w j * (4 * (‖LC M (s k j) C.va‖ ^ 2 + ‖LC M (s j k) C.va‖ ^ 2 - ⟪LC M (s k j) C.va, LC M (s j k) C.va⟫)) = …
      rw [real_inner_comm (u k j) (u j k)]; simp only [u, real_inner_self_eq_norm_sq]; /-> ⊢ … = 2 * w j * (2 * ‖LC M (s k j) C.va‖ ^ 2 - ⟪LC M (s k j) C.va, LC M (s j k) C.va⟫) + 2 * w j * (2 * ‖LC M (s j k) C.va‖ ^ 2 - ⟪LC M (s k j) C.va, LC M (s j k) C.va⟫) -/ ring
  have b2 := sum_le_sum b1
  --> b2 : ∑ i ∈ range n, ‖∑ j ∈ range n, (LC M (t i j) (C.vD j) - LC M (t j i) (C.vG j)) - m i • C.v1‖ ^ 2 ≤ ∑ i ∈ range n, (w0 * ‖x i - m i • C.v1‖ ^ 2 + ∑ j ∈ range n, (2 * w j * (2 * ⟪u i j, u i j⟫ - ⟪u i j, u j i⟫) + 2 * w j * (2 * ⟪u j i, u j i⟫ - ⟪u j i, u i j⟫)))
  have b3 : QF M (tS n w0 w fun i j q k l r => t i j q * t k l r) C.va =
      2 * w0 * Σ< i : n, Σ< j : n, QF n (fun q r => 2 * (t i j q * t i j r) - t i j q * t j i r) C.va
      + Σ< i : n, Σ< j : n, 2 * w i * (2 * ⟪u i j, u i j⟫ - ⟪u i j, u j i⟫) + Σ< i : n, Σ< j : n, 2 * w j * (2 * ⟪u i j, u i j⟫ - ⟪u i j, u j i⟫)
      - Σ< i : n, Σ< j : n, QF M (fun q r => 2 * (t i j q * t i j r) - t i j q * t j i r) C.va := by
    unfold tS; simp only [QF_sum, mul_sum, ← sum_add_distrib, ← sum_sub_distrib]; scs i j
    --> i : ℕ;  x✝¹ : i ∈ range n;  j : ℕ;  x✝ : j ∈ range n
    --> ⊢ QF M (fun i_1 j_1 => (((if i_1 < n ∧ j_1 < n then 2 * w0 else 0) + if n ≤ i_1 ∧ n ≤ j_1 then 2 * (w i + w j) else 0) - 1) * (2 * (t i j i_1 * t i j j_1) - t i j i_1 * t j i j_1)) C.va = 2 * w0 * … + … + … - …
    rw [← QF_lt hnM]; simp only [u, ← QF_one, ← QF_mul, ← QF_add, ← QF_sub]
    --> ⊢ … = QF M (fun i_1 j_1 => (2 * w0 * if i_1 < n ∧ j_1 < n then 2 * (t i j i_1 * t i j j_1) - t i j i_1 * t j i j_1 else 0) + 2 * w i * (2 * (s i j i_1 * s i j j_1) - s i j i_1 * s j i j_1) + 2 * w j * (2 * (s i j i_1 * s i j j_1) - s i j i_1 * s j i j_1) - (2 * (t i j i_1 * t i j j_1) - t i j i_1 * t j i j_1)) C.va
    congr 1; ext q r; simp only [s, ← not_lt]; /-> q r : ℕ  ⊢ (long) -/ by_cases a : q < n <;> by_cases b : r < n <;> simp only [a, b] <;> simp <;> ring
  have b4 : Σ< k : n, ⟪x k, m k • C.v1⟫ = QF n (fun j q => Σ< k : n, m k * (2 * t k j q - t j k q)) C.va := by
    rw [QF_sum]; scs k; simp only [x, sum_inner]; simp only [inner_sub_left, LC_inner, real_inner_smul_right, vDv1, vGv1, QF, vava, ← sum_sub_distrib, mul_sum]
    --> k : ℕ;  x✝ : k ∈ range n
    --> ⊢ ∑ x ∈ range n, ∑ x_1 ∈ range n, (m k * (t k x x_1 * (2 * C.f1 x_1 x)) - m k * (t x k x_1 * C.f1 x_1 x)) = ∑ x ∈ range n, ∑ x_1 ∈ range n, m k * (2 * t k x x_1 - t x k x_1) * C.f1 x x_1
    scs j q; rw [C.f1s]; /-> j : ℕ;  x✝¹ : j ∈ range n;  q : ℕ;  x✝ : q ∈ range n  ⊢ m k * (t k j q * (2 * C.f1 j q)) - m k * (t j k q * C.f1 j q) = m k * (2 * t k j q - t j k q) * C.f1 j q -/ ring
  have b5 : Σ< k : n, ‖m k • C.v1‖ ^ 2 = (Σ< k : n, m k ^ 2) * (2 * C.g0) := by
    rw [sum_mul, ← v1v1]; /-> ⊢ ∑ k ∈ range n, ‖m k • C.v1‖ ^ 2 = ∑ i ∈ range n, m i ^ 2 * ⟪C.v1, C.v1⟫ -/ simp [norm_smul, mul_pow]
  have b6 : Σ< k : n, ‖x k‖ ^ 2 = S4 n fun j q l r => tR n (fun i j q k l r => t i j q * t k l r) j q l r * C.f2 q l j r
      - tP n (fun i j q k l r => t i j q * t k l r) j q l r * C.f2 q l r j
      + dl j l * Σ< k : n, ((2 * (t k j q * t k l r) - t k j q * t l k r) * C.f1 q r + (2 * (t j k q * t l k r) - t j k q * t k l r) * C.f1 q r) := by
    simp only [← real_inner_self_eq_norm_sq, x, LC, ← sum_sub_distrib, sum_inner]; simp only [inner_sum]; rw [rot5]
    --> ⊢ ∑ b ∈ range n, ∑ c ∈ range n, ∑ d ∈ range n, ∑ e ∈ range n, ∑ a ∈ range n, ⟪t a b c • C.vD b c - t b a c • C.vG b c, t a d e • C.vD d e - t d a e • C.vG d e⟫ = …
    refine S4_congr fun j hj q _ l hl r _ => ?_
    --> j : ℕ;  hj : j < n;  q : ℕ;  x✝¹ : q < n;  l : ℕ;  hl : l < n;  r : ℕ;  x✝ : r < n
    --> ⊢ ∑ a ∈ range n, ⟪t a j q • C.vD j q - t j a q • C.vG j q, t a l r • C.vD l r - t l a r • C.vG l r⟫ = …
    simp only [tR, tP, sum_mul, mul_sum, ← sum_add_distrib, ← sum_sub_distrib]; scs k
    --> k : ℕ;  x✝ : k ∈ range n
    --> ⊢ ⟪t k j q • C.vD j q - t j k q • C.vG j q, t k l r • C.vD l r - t l k r • C.vG l r⟫ = (2 * (t k j q * t k l r) - t k j q * t l k r - t j k q * t k l r) * C.f2 q l j r - t j k q * t l k r * C.f2 q l r j + dl j l * …
    simp only [inner_sub_left, inner_sub_right, real_inner_smul_left, real_inner_smul_right, vDvD, vGvD, C.vDvG (hn j hj l hl), C.vGvG (hn j hj l hl)]; /-> ⊢ t k l r * (t k j q * (2 * (dl j l * C.f1 q r + C.f2 q l j r))) - t k l r * (t j k q * (dl j l * C.f1 q r + C.f2 q l j r)) - (t l k r * (t k j q * (dl j l * C.f1 q r + C.f2 q l j r)) - t l k r * (t j k q * (2 * dl j l * C.f1 q r - C.f2 q l r j))) = … -/ ring
  have b7 : (S4 n fun j q l r => dl j l * Σ< k : n, ((2 * (t k j q * t k l r) - t k j q * t l k r) * C.f1 q r + (2 * (t j k q * t l k r) - t j k q * t k l r) * C.f1 q r))
      = 2 * Σ< i : n, Σ< j : n, QF n (fun q r => 2 * (t i j q * t i j r) - t i j q * t j i r) C.va := by
    simp only [S4, dl, ite_mul, one_mul, zero_mul, sum_ite_irrel, sum_const_zero, sum_ite_eq, mem_range, sum_lt']
    --> ⊢ ∑ i ∈ range n, ∑ x ∈ range n, ∑ x_1 ∈ range n, ∑ k ∈ range n, ((2 * (t k i x * t k i x_1) - t k i x * t i k x_1) * C.f1 x x_1 + (2 * (t i k x * t i k x_1) - t i k x * t k i x_1) * C.f1 x x_1) = …
    rw [← rot4]; simp only [sum_add_distrib, QF, vava]; rw [two_mul]; congr 1; /-> ⊢ ∑ x ∈ range n, ∑ x_1 ∈ range n, ∑ x_2 ∈ range n, ∑ x_3 ∈ range n, (2 * (t x_1 x x_2 * t x_1 x x_3) - t x_1 x x_2 * t x x_1 x_3) * C.f1 x_2 x_3 = ∑ x ∈ range n, ∑ x_1 ∈ range n, ∑ x_2 ∈ range n, ∑ x_3 ∈ range n, (2 * (t x x_1 x_2 * t x x_1 x_3) - t x x_1 x_2 * t x_1 x x_3) * C.f1 x_2 x_3 -/ exact sum_comm
  rw [S4_add, S4_sub, b7] at b6
  --> b6 : ∑ k ∈ range n, ‖x k‖ ^ 2 = ((S4 n fun j q l r => …) - S4 n fun j q l r => …) + 2 * ∑ i ∈ range n, ∑ j ∈ range n, QF n (fun q r => 2 * (t i j q * t i j r) - t i j q * t j i r) C.va
  rw [S4_12, S4_23] at b6; nth_rewrite 2 [S4_rot] at b6
  --> b6 : ∑ k ∈ range n, ‖x k‖ ^ 2 = ((S4 n fun i j k l => tR n … k i j l * C.f2 i j k l) - S4 n fun j k l i => tP n … i j k l * C.f2 j k l i) + …
  refine (add_le_add le_rfl b2).trans_eq ?_
  --> ⊢ … + ∑ i ∈ range n, (w0 * ‖x i - m i • C.v1‖ ^ 2 + ∑ j ∈ range n, (2 * w j * (2 * ⟪u i j, u i j⟫ - ⟪u i j, u j i⟫) + 2 * w j * (2 * ⟪u j i, u j i⟫ - ⟪u j i, u i j⟫))) = …
  simp only [norm_sub_sq_real (x _), sum_add_distrib, sum_sub_distrib, ← mul_sum _ _ w0, ← mul_sum _ _ (2 : ℝ)]
  --> ⊢ … + (w0 * (∑ x_1 ∈ range n, ‖x x_1‖ ^ 2 - 2 * ∑ i ∈ range n, ⟪x i, m i • C.v1⟫ + ∑ x ∈ range n, ‖m x • C.v1‖ ^ 2) + (∑ x ∈ range n, ∑ x_1 ∈ range n, 2 * w x_1 * (2 * ⟪u x x_1, u x x_1⟫ - ⟪u x x_1, u x_1 x⟫) + ∑ x ∈ range n, ∑ x_1 ∈ range n, 2 * w x_1 * (2 * ⟪u x_1 x, u x_1 x⟫ - ⟪u x_1 x, u x x_1⟫))) = …
  rw [b4, b5, b6, cost, b3, sum_tr n fun i j => 2 * w i * (2 * ⟪u i j, u i j⟫ - ⟪u i j, u j i⟫)]
  simp only [S4, add_mul, sub_mul, mul_assoc w0, sum_add_distrib, ← mul_sum _ _ w0, sum_sub_distrib]; ring
theorem cost_sum {α : Type} (s : Finset α) (w0 w) (Y : α → ℕ → ℕ → ℕ → ℕ → ℕ → ℕ → ℝ) (E : α → ℕ → ℕ → ℕ → ℕ → ℝ) (L : α → ℕ → ℕ → ℝ) (z : α → ℝ) :
    ∑ e ∈ s, C.cost n M w0 w (Y e) (E e) (L e) (z e) = C.cost n M w0 w (fun i j q k l r => ∑ e ∈ s, Y e i j q k l r)
      (fun i j k l => ∑ e ∈ s, E e i j k l) (fun i j => ∑ e ∈ s, L e i j) (∑ e ∈ s, z e) := by
  classical
  induction s using Finset.induction_on with
  --> ⊢ ∑ e ∈ ∅, … = C.cost n M w0 w (fun i j q k l r => ∑ e ∈ ∅, Y e i j q k l r) (fun i j k l => ∑ e ∈ ∅, E e i j k l) (fun i j => ∑ e ∈ ∅, L e i j) (∑ e ∈ ∅, z e)
  | empty => simp [cost, S4, QF, tR, tP, tS]
  | insert e s h ih =>
    --> e : α;  h : e ∉ s
    --> ih : ∑ e ∈ s, C.cost n M w0 w (Y e) (E e) (L e) (z e) = C.cost n M w0 w (fun i j q k l r => ∑ e ∈ s, Y e i j q k l r) (fun i j k l => ∑ e ∈ s, E e i j k l) (fun i j => ∑ e ∈ s, L e i j) (∑ e ∈ s, z e)
    --> ⊢ ∑ e ∈ insert e s, … = C.cost n M w0 w (fun i j q k l r => ∑ e ∈ insert e s, Y e i j q k l r) (fun i j k l => ∑ e ∈ insert e s, E e i j k l) (fun i j => ∑ e ∈ insert e s, L e i j) (∑ e ∈ insert e s, z e)
    simp only [sum_insert h, ih]
    --> ⊢ … + C.cost n M w0 w (fun i j q k l r => ∑ e ∈ s, Y e i j q k l r) (fun i j k l => ∑ e ∈ s, E e i j k l) (fun i j => ∑ e ∈ s, L e i j) (∑ e ∈ s, z e) = C.cost n M w0 w (fun i j q k l r => Y e i j q k l r + ∑ e ∈ s, Y e i j q k l r) (fun i j k l => E e i j k l + ∑ e ∈ s, E e i j k l) (fun i j => L e i j + ∑ e ∈ s, L e i j) (z e + ∑ e ∈ s, z e)
    have (Y Y' : ℕ → ℕ → ℕ → ℕ → ℕ → ℕ → ℝ) (E E' : ℕ → ℕ → ℕ → ℕ → ℝ) (L L' : ℕ → ℕ → ℝ) (z z') : C.cost n M w0 w Y E L z + C.cost n M w0 w Y' E' L' z' =
        C.cost n M w0 w (fun i j q k l r => Y i j q k l r + Y' i j q k l r) (fun i j k l => E i j k l + E' i j k l) (fun i j => L i j + L' i j) (z + z') := by
      simp only [cost, S4, QF, tR, tP, tS, mul_add, add_mul, mul_sub, sub_mul, sum_add_distrib, sum_sub_distrib]; ring
    exact this ..
theorem tt3 (hn : ∀ i < n, ∀ j < n, SO O i j (dl i j)) (hM : ∀ i < M, ∀ j < M, SO O i j (G i j)) (hnM : n ≤ M) {w0 : ℝ} {w : ℕ → ℝ} (h0 : 0 < w0) (h : ∀ j < n, 0 < w j)
    (h1 : 1 / w0 + Σ< j : n, 1 / w j ≤ 1) (g T : ℕ → ℕ → ℕ → ℕ → ℝ) (m : ℕ → ℕ → ℝ) (x : ℕ → ℝ) (hx : ∀ e < M, 0 < x e)
    (hT : ∀ i < n, ∀ j < n, ∀ e < M, ∀ q < M, n ≤ e → T i j e q = x e / (2 * (x e ^ 2 + if q < n then 0 else x q ^ 2)) * (g i j e q + g j i q e)) :
    ∑ e ∈ Ico n M, (Σ< k : n, 2 * x e * m e k * C.f1 e k - x e ^ 2 * C.f1 e e) - C.cost n M w0 w (fun i j q k l r => ∑ e ∈ Ico n M, T i j e q * T k l e r)
      (fun i j k l => ∑ e ∈ Ico n M, Σ< q : M, T i j e q * Σ< r : M, G q r * T k l e r) (fun j q => ∑ e ∈ Ico n M, Σ< k : n, m e k * (2 * T k j e q - T j k e q)) (∑ e ∈ Ico n M, Σ< k : n, m e k ^ 2)
      + (S4 n fun p q i j => g i j p q * C.f2 p q i j) ≤ Σ< i : n, Σ< j : n, Σ< p : M, Σ< q : M, g i j p q * C.f2 p q i j := by
  let W (e q) := if e < n then 0 else x e ^ 2 / (x e ^ 2 + if q < n then 0 else x q ^ 2)
  let F (p q) := Σ< i : n, Σ< j : n, g i j p q * C.f2 p q i j
  have a : Σ< p : M, Σ< q : M, F p q = Σ< p : M, Σ< q : M, ((if p < n then if q < n then F p q else 0 else 0) + W p q * F p q + W q p * F p q) := by
    sc p hp; sc q hq; have := hx p (mem_range.1 hp); have := hx q (mem_range.1 hq)
    --> p : ℕ;  hp : p ∈ range M;  q : ℕ;  hq : q ∈ range M;  this✝ : 0 < x p;  this : 0 < x q
    --> ⊢ F p q = (if p < n then if q < n then F p q else 0 else 0) + W p q * F p q + W q p * F p q
    simp only [W]; split_ifs <;> simp <;> field_simp; /-> h✝¹ : ¬p < n;  h✝ : ¬q < n  ⊢ F p q * (x p ^ 2 + x q ^ 2) * (x q ^ 2 + x p ^ 2) = F p q * (x p ^ 2 * (x q ^ 2 + x p ^ 2) + x q ^ 2 * (x p ^ 2 + x q ^ 2)) -/ ring
  simp only [sum_add_distrib, sum_ite_irrel, sum_const_zero, sum_lt hnM] at a
  --> a : ∑ p ∈ range M, ∑ q ∈ range M, F p q = ∑ i ∈ range n, ∑ i_1 ∈ range n, F i i_1 + ∑ x ∈ range M, ∑ x_1 ∈ range M, W x x_1 * F x x_1 + ∑ x ∈ range M, ∑ x_1 ∈ range M, W x_1 x * F x x_1
  rw [sum_tr M fun p q => W q p * F p q, add_assoc, add_comm] at a
  --> a : ∑ p ∈ range M, ∑ q ∈ range M, F p q = … + ∑ i ∈ range M, ∑ j ∈ range M, W i j * F j i + ∑ i ∈ range n, ∑ i_1 ∈ range n, F i i_1
  rw [swap22]; refine le_trans (add_le_add ?_ le_rfl) a.ge
  --> ⊢ … ≤ ∑ x ∈ range M, ∑ x_1 ∈ range M, W x x_1 * F x x_1 + ∑ i ∈ range M, ∑ j ∈ range M, W i j * F j i
  rw [← cost_sum, ← sum_sub_distrib, ← sum_add_distrib, ← sum_range_add_sum_Ico _ hnM, sum_eq_zero (s := range n) (by simp +contextual [W]), zero_add]
  --> ⊢ ∑ x_1 ∈ Ico n M, (∑ k ∈ range n, 2 * x x_1 * m x_1 k * C.f1 x_1 k - x x_1 ^ 2 * C.f1 x_1 x_1 - C.cost n M w0 w (fun i j q k l r => T i j x_1 q * T k l x_1 r) (fun i j k l => ∑ q ∈ range M, T i j x_1 q * ∑ r ∈ range M, G q r * T k l x_1 r) (fun j q => ∑ k ∈ range n, m x_1 k * (2 * T k j x_1 q - T j k x_1 q)) (∑ k ∈ range n, m x_1 k ^ 2)) ≤ ∑ k ∈ Ico n M, (∑ x ∈ range M, W k x * F k x + ∑ j ∈ range M, W k j * F j k)
  refine sum_le_sum fun e he => ?_
  --> e : ℕ;  he : e ∈ Ico n M
  --> ⊢ ∑ k ∈ range n, 2 * x e * m e k * C.f1 e k - x e ^ 2 * C.f1 e e - C.cost n M w0 w (fun i j q k l r => T i j e q * T k l e r) (fun i j k l => ∑ q ∈ range M, T i j e q * ∑ r ∈ range M, G q r * T k l e r) (fun j q => ∑ k ∈ range n, m e k * (2 * T k j e q - T j k e q)) (∑ k ∈ range n, m e k ^ 2) ≤ ∑ x ∈ range M, W e x * F e x + ∑ j ∈ range M, W e j * F j e
  rw [mem_Ico] at he
  --> he : n ≤ e ∧ e < M
  have b := C.tt2 hn hM hnM h0 h h1 (fun i j q => T i j e q) (m e)
  --> b : ‖∑ i ∈ range n, ∑ j ∈ range n, LC M (fun q => T i j e q) (C.vA i j) - LC n (m e) C.va‖ ^ 2 ≤ C.cost n M w0 w (fun i j q k l r => T i j e q * T k l e r) (fun i j k l => ∑ q ∈ range M, T i j e q * ∑ r ∈ range M, G q r * T k l e r) (fun j q => ∑ k ∈ range n, m e k * (2 * T k j e q - T j k e q)) (∑ k ∈ range n, m e k ^ 2)
  have c := sq_nonneg ‖x e • C.va e + (Σ< i : n, Σ< j : n, LC M (fun q => T i j e q) (C.vA i j) - LC n (m e) C.va)‖
  --> c : 0 ≤ ‖x e • C.va e + (∑ i ∈ range n, ∑ j ∈ range n, LC M (fun q => T i j e q) (C.vA i j) - LC n (m e) C.va)‖ ^ 2
  rw [norm_add_sq_real, ← real_inner_self_eq_norm_sq] at c
  --> c : 0 ≤ ⟪x e • C.va e, x e • C.va e⟫ + 2 * ⟪x e • C.va e, … - LC n (m e) C.va⟫ + ‖∑ i ∈ range n, ∑ j ∈ range n, LC M (fun q => T i j e q) (C.vA i j) - LC n (m e) C.va‖ ^ 2
  simp only [real_inner_smul_left, real_inner_smul_right, inner_sub_right, inner_sum, inner_LC, vava, vavA] at c
  --> c : 0 ≤ x e * (x e * C.f1 e e) + 2 * (∑ x_1 ∈ range n, ∑ x_2 ∈ range n, ∑ x_3 ∈ range M, T x_1 x_2 e x_3 * (x e * C.f2 e x_3 x_1 x_2) - ∑ x_1 ∈ range n, m e x_1 * (x e * C.f1 e x_1)) + …
  have d : Σ< q : M, W e q * F e q + Σ< q : M, W e q * F q e = 2 * Σ< i : n, Σ< j : n, Σ< q : M, T i j e q * (x e * C.f2 e q i j) := by
    rw [← rot3, ← sum_add_distrib, mul_sum]; sc q hq; simp only [F]
    --> q : ℕ;  hq : q ∈ range M
    --> ⊢ W e q * ∑ i ∈ range n, ∑ j ∈ range n, g i j e q * C.f2 e q i j + W e q * ∑ i ∈ range n, ∑ j ∈ range n, g i j q e * C.f2 q e i j = 2 * ∑ b ∈ range n, ∑ c ∈ range n, T b c e q * (x e * C.f2 e q b c)
    rw [sum_tr n fun i j => g i j q e * C.f2 q e i j]; simp only [mul_sum, ← sum_add_distrib]; sc i hi; sc j hj
    --> i : ℕ;  hi : i ∈ range n;  j : ℕ;  hj : j ∈ range n
    --> ⊢ W e q * (g i j e q * C.f2 e q i j) + W e q * (g j i q e * C.f2 q e j i) = 2 * (T i j e q * (x e * C.f2 e q i j))
    rw [mem_range] at *; rw [hT i hi j hj e he.2 q hq he.1, C.f2s q]; simp only [W, if_neg he.1.not_gt, ← div_div]; /-> hq : q < M;  hi : i < n;  hj : j < n  ⊢ x e ^ 2 / (x e ^ 2 + if q < n then 0 else x q ^ 2) * (g i j e q * C.f2 e q i j) + x e ^ 2 / (x e ^ 2 + if q < n then 0 else x q ^ 2) * (g j i q e * C.f2 e q i j) = 2 * (x e / 2 / (x e ^ 2 + if q < n then 0 else x q ^ 2) * (g i j e q + g j i q e) * (x e * C.f2 e q i j)) -/ ring
  have f : Σ< k : n, 2 * x e * m e k * C.f1 e k = 2 * Σ< k : n, m e k * (x e * C.f1 e k) := by rw [mul_sum]; scs k; /-> k : ℕ;  x✝ : k ∈ range n  ⊢ 2 * x e * m e k * C.f1 e k = 2 * (m e k * (x e * C.f1 e k)) -/ ring
  linarith
end CAR
end

/-! ## Fock space -/
noncomputable section
open Finset MeasureTheory
open scoped RealInnerProductSpace ComplexConjugate
namespace Fock
class Wt (X : Type) [MeasureSpace X] where
  w : X → ℝ
  int : Integrable fun x => w x * w x
variable {X : Type}
def ev (y : X) (F : List X → ℂ) : List X → ℂ := fun l => F (y :: l)
def cr (f : X → ℂ) (F : List X → ℂ) : List X → ℂ
  | [] => 0
  | y :: l => f y * F l - cr f (ev y F) l
def Anti (F : List X → ℂ) := ∀ k x y l, F (k ++ x :: y :: l) = - F (k ++ y :: x :: l)
theorem cr_lin (f : X → ℂ) (a b : ℂ) (F G H : List X → ℂ) (h : ∀ l, H l = a * F l + b * G l) (l) : cr f H l = a * cr f F l + b * cr f G l := by
  induction l generalizing F G H with
  --> ⊢ cr f H [] = a * cr f F [] + b * cr f G []
  | nil => simp [cr]
  --> y : X
  --> ih : ∀ (F G H : List X → ℂ), (∀ (l : List X), H l = a * F l + b * G l) → cr f H l = a * cr f F l + b * cr f G l
  --> ⊢ cr f H (y :: l) = a * cr f F (y :: l) + b * cr f G (y :: l)
  | cons y l ih => simp only [cr]; rw [ih (ev y F) (ev y G) (ev y H) fun l => h _, h]; /-> ⊢ f y * (a * F l + b * G l) - (a * cr f (ev y F) l + b * cr f (ev y G) l) = a * (f y * F l - cr f (ev y F) l) + b * (f y * G l - cr f (ev y G) l) -/ ring
theorem Anti.ev {F : List X → ℂ} (h : Anti F) (y) : Anti (ev y F) := fun k => h (y :: k)
theorem Anti.cre {F : List X → ℂ} (h : Anti F) (f) : Anti (cr f F) := by
  intro k x y l
  --> k : List X;  x y : X;  l : List X  ⊢ cr f F (k ++ x :: y :: l) = -cr f F (k ++ y :: x :: l)
  induction k generalizing F with
  | nil =>
    --> ⊢ cr f F ([] ++ x :: y :: l) = -cr f F ([] ++ y :: x :: l)
    simp only [List.nil_append, cr]
    --> ⊢ f x * F (y :: l) - (f y * Fock.ev x F l - cr f (Fock.ev y (Fock.ev x F)) l) = -(f y * F (x :: l) - (f x * Fock.ev y F l - cr f (Fock.ev x (Fock.ev y F)) l))
    rw [cr_lin f (-1) 0 (Fock.ev x (Fock.ev y F)) 0 _ fun l => by simpa [Fock.ev] using h [] x y l]; simp only [Fock.ev]; /-> ⊢ f x * F (y :: l) - (f y * F (x :: l) - (-1 * cr f (Fock.ev x (Fock.ev y F)) l + 0 * cr f 0 l)) = -(f y * F (x :: l) - (f x * F (y :: l) - cr f (Fock.ev x (Fock.ev y F)) l)) -/ ring
  --> z : X;  ih : ∀ {F : List X → ℂ}, Anti F → cr f F (k ++ x :: y :: l) = -cr f F (k ++ y :: x :: l)
  --> ⊢ cr f F (z :: k ++ x :: y :: l) = -cr f F (z :: k ++ y :: x :: l)
  | cons z k ih => simp only [List.cons_append, cr]; rw [ih (h.ev z), h]; /-> ⊢ f z * -F (k ++ y :: x :: l) - -cr f (Fock.ev z F) (k ++ y :: x :: l) = -(f z * F (k ++ y :: x :: l) - cr f (Fock.ev z F) (k ++ y :: x :: l)) -/ ring
theorem cr_zero (f : X → ℂ) (F : List X → ℂ) (l : List X) (h : ∀ k : List X, k.length + 1 = l.length → F k = 0) : cr f F l = 0 := by
  induction l generalizing F with
  --> h : ∀ (k : List X), k.length + 1 = [].length → F k = 0  ⊢ cr f F [] = 0
  | nil => rfl
  --> y : X;  ih : ∀ (F : List X → ℂ), (∀ (k : List X), k.length + 1 = l.length → F k = 0) → cr f F l = 0
  --> h : ∀ (k : List X), k.length + 1 = (y :: l).length → F k = 0  ⊢ cr f F (y :: l) = 0
  | cons y l ih => rw [cr, h l rfl, ih (ev y F) fun k hk => h _ (by simpa using hk)]; /-> ⊢ f y * 0 - 0 = 0 -/ simp
variable [MeasureSpace X] [SigmaFinite (volume : Measure X)] [Wt X]
open Wt
def an (f : X → ℂ) (F : List X → ℂ) (l : List X) : ℂ := ∫ y, conj (f y) * F (y :: l)
def D1 (f : X → ℂ) := Measurable f ∧ ∃ C, ∀ y, ‖f y‖ ≤ C * w y
def Dn {n} (F : (Fin n → X) → ℂ) := Measurable F ∧ ∃ C, ∀ x, ‖F x‖ ≤ C * ∏ i, w (x i)
def Dom (F : List X → ℂ) := ∀ n, Dn fun x : Fin n → X => F (List.ofFn x)
@[fun_prop] theorem meas_cons {Y : Type} [MeasurableSpace Y] {n} {f : Y → X} {g : Y → Fin n → X} (hf : Measurable f) (hg : Measurable g) :
    Measurable fun y => (Fin.cons (f y) (g y) : Fin (n + 1) → X) := by
  refine measurable_pi_lambda _ fun i => ?_
  cases i using Fin.cases <;> simp <;> fun_prop
theorem nmul {a b : ℂ} {c d : ℝ} (h : ‖a‖ ≤ c) (k : ‖b‖ ≤ d) : ‖a * b‖ ≤ c * d := norm_mul_le_of_le h k
theorem ncmul {a b : ℂ} {c d : ℝ} (h : ‖a‖ ≤ c) (k : ‖b‖ ≤ d) : ‖conj a * b‖ ≤ c * d := nmul (by simpa) k
theorem mconj {Y : Type} [MeasurableSpace Y] {f : Y → ℂ} (h : Measurable f) : Measurable fun y => conj (f y) := Complex.continuous_conj.measurable.comp h
variable {F G : List X → ℂ} {f g : X → ℂ}
theorem Dn.int {n} {F G : (Fin n → X) → ℂ} (h : Dn F) (k : Dn G) : Integrable fun x => conj (F x) * G x := by
  obtain ⟨m, C, h⟩ := h; obtain ⟨m', D, k⟩ := k
  --> m : Measurable F;  C : ℝ;  h : ∀ (x : Fin n → X), ‖F x‖ ≤ C * ∏ i, w (x i);  m' : Measurable G;  D : ℝ
  --> k : ∀ (x : Fin n → X), ‖G x‖ ≤ D * ∏ i, w (x i)
  refine ((Integrable.fintype_prod fun _ : Fin n => Wt.int (X := X)).const_mul (C * D)).mono' ((mconj m).mul m').aestronglyMeasurable (.of_forall fun x => ?_)
  --> x : Fin n → X  ⊢ ‖(starRingEnd ℂ) (F x) * G x‖ ≤ C * D * ∏ i, w (x i) * w (x i)
  exact (ncmul (h x) (k x)).trans_eq (by rw [prod_mul_distrib]; /-> ⊢ (C * ∏ i, w (x i)) * (D * ∏ i, w (x i)) = C * D * ((∏ x_1, w (x x_1)) * ∏ x_1, w (x x_1)) -/ ring)
theorem Dom.cons (h : Dom F) (n) : Measurable (fun p : X × (Fin n → X) => F (p.1 :: List.ofFn p.2)) ∧ ∃ C, ∀ y (x : Fin n → X), ‖F (y :: List.ofFn x)‖ ≤ C * w y * ∏ i, w (x i) := by
  obtain ⟨m, C, h⟩ := h (n + 1)
  --> m : Measurable fun x => F (List.ofFn x);  C : ℝ
  --> h : ∀ (x : Fin (n + 1) → X), ‖(fun x => F (List.ofFn x)) x‖ ≤ C * ∏ i, w (x i)
  exact ⟨by simpa [Function.comp_def] using m.comp (meas_cons measurable_fst measurable_snd), C, fun y x => by simpa [Fin.prod_univ_succ, mul_assoc] using h (Fin.cons y x)⟩
theorem Dom.ev (h : Dom F) (y) : Dom (ev y F) := fun n => by
  --> ⊢ Dn fun x => Fock.ev y F (List.ofFn x)
  obtain ⟨m, C, h⟩ := h.cons n
  --> m : Measurable fun p => F (p.1 :: List.ofFn p.2);  C : ℝ
  --> h : ∀ (y : X) (x : Fin n → X), ‖F (y :: List.ofFn x)‖ ≤ C * w y * ∏ i, w (x i)
  exact ⟨m.comp measurable_prodMk_left, _, h y⟩
theorem exl (l : List X) : ∃ n, ∃ x : Fin n → X, List.ofFn x = l := ⟨_, _, List.ofFn_get l⟩
theorem Dom.int (h : Dom F) (hf : D1 f) (l) : Integrable fun y => conj (f y) * F (y :: l) := by
  obtain ⟨n, x, rfl⟩ := exl l
  --> n : ℕ;  x : Fin n → X  ⊢ Integrable (fun y => (starRingEnd ℂ) (f y) * F (y :: List.ofFn x)) volume
  obtain ⟨m, C, h⟩ := h.cons n; obtain ⟨m', D, k⟩ := hf
  --> m : Measurable fun p => F (p.1 :: List.ofFn p.2);  C : ℝ
  --> h : ∀ (y : X) (x : Fin n → X), ‖F (y :: List.ofFn x)‖ ≤ C * w y * ∏ i, w (x i);  m' : Measurable f
  --> D : ℝ;  k : ∀ (y : X), ‖f y‖ ≤ D * w y
  refine (Wt.int.const_mul (C * D * ∏ i, w (x i))).mono' ((mconj m').mul (m.comp measurable_prodMk_right)).aestronglyMeasurable (.of_forall fun y => ?_)
  --> y : X  ⊢ ‖(starRingEnd ℂ) (f y) * F (y :: List.ofFn x)‖ ≤ (C * D * ∏ i, w (x i)) * (w y * w y)
  exact (ncmul (k y) (h y x)).trans_eq (by ring)
theorem Dom.ann (h : Dom F) (hf : D1 f) : Dom (an f F) := fun n => by
  --> ⊢ Dn fun x => an f F (List.ofFn x)
  obtain ⟨m, C, h⟩ := h.cons n; obtain ⟨m', D, k⟩ := hf
  --> m : Measurable fun p => F (p.1 :: List.ofFn p.2);  C : ℝ
  --> h : ∀ (y : X) (x : Fin n → X), ‖F (y :: List.ofFn x)‖ ≤ C * w y * ∏ i, w (x i);  m' : Measurable f
  --> D : ℝ;  k : ∀ (y : X), ‖f y‖ ≤ D * w y
  refine ⟨(((mconj m').comp measurable_fst).mul m).stronglyMeasurable.integral_prod_left'.measurable, C * D * ∫ y : X, w y * w y, fun x => ?_⟩
  --> x : Fin n → X  ⊢ ‖(fun x => an f F (List.ofFn x)) x‖ ≤ (C * D * ∫ (y : X), w y * w y) * ∏ i, w (x i)
  refine (norm_integral_le_of_norm_le (Wt.int.const_mul (C * D * ∏ i, w (x i))) (.of_forall fun y => (ncmul (k y) (h y x)).trans_eq (by ring))).trans_eq ?_
  --> ⊢ ∫ (x_1 : X), (C * D * ∏ i, w (x i)) * (w x_1 * w x_1) = (C * D * ∫ (y : X), w y * w y) * ∏ i, w (x i)
  rw [integral_const_mul]; /-> ⊢ (C * D * ∏ i, w (x i)) * ∫ (a : X), w a * w a = (C * D * ∫ (y : X), w y * w y) * ∏ i, w (x i) -/ ring
theorem cr_eq (n) (x : Fin (n + 1) → X) : cr f F (List.ofFn x) = ∑ i : Fin (n + 1), (-1) ^ i.1 * (f (x i) * F (List.ofFn fun j => x (i.succAbove j))) := by
  induction n generalizing F with
  --> x : Fin (0 + 1) → X
  | zero => simp [cr]
  --> ih : ∀ {F : List X → ℂ} (x : Fin (n + 1) → X), cr f F (List.ofFn x) = ∑ i, (-1) ^ ↑i * (f (x i) * F (List.ofFn fun j => x (i.succAbove j)))
  --> x : Fin (n + 1 + 1) → X
  | succ n ih => rw [List.ofFn_succ, cr, ih, Fin.sum_univ_succ (n := n + 1)]; /-> ⊢ f (x 0) * F (List.ofFn fun i => x i.succ) - ∑ i, (-1) ^ ↑i * (f (x i.succ) * ev (x 0) F (List.ofFn fun j => x (i.succAbove j).succ)) = (-1) ^ ↑0 * (f (x 0) * F (List.ofFn fun j => x (Fin.succAbove 0 j))) + ∑ i, (-1) ^ ↑i.succ * (f (x i.succ) * F (List.ofFn fun j => x (i.succ.succAbove j))) -/ simp [ev, pow_succ, sub_eq_add_neg]
theorem Dom.cre (h : Dom F) (hf : D1 f) : Dom (cr f F) := by
  rintro (_ | n)
  --> ⊢ Dn fun x => cr f F (List.ofFn x)
  · exact ⟨by simp [cr], 0, by simp [cr]⟩
  --> n : ℕ  ⊢ Dn fun x => cr f F (List.ofFn x)
  obtain ⟨m, C, h⟩ := h n; obtain ⟨m', D, k⟩ := hf
  --> m : Measurable fun x => F (List.ofFn x);  C : ℝ
  --> h : ∀ (x : Fin n → X), ‖(fun x => F (List.ofFn x)) x‖ ≤ C * ∏ i, w (x i);  m' : Measurable f;  D : ℝ
  --> k : ∀ (y : X), ‖f y‖ ≤ D * w y
  simp only [cr_eq]
  --> ⊢ Dn fun x => ∑ i, (-1) ^ ↑i * (f (x i) * F (List.ofFn fun j => x (i.succAbove j)))
  refine ⟨Finset.measurable_sum _ fun i _ => measurable_const.mul ((m'.comp (measurable_pi_apply i)).mul (m.comp (f := fun (x : Fin (n + 1) → X) j => x (i.succAbove j)) (by fun_prop))), ∑ i : Fin (n + 1), D * C, fun x => ?_⟩
  --> x : Fin (n + 1) → X  ⊢ ‖(fun x => …) x‖ ≤ (∑ i, D * C) * ∏ i, w (x i)
  rw [sum_mul]; refine norm_sum_le_of_le _ fun i _ => (nmul (c := 1) (by simp) (nmul (k _) (h _))).trans_eq ?_
  --> i : Fin (n + 1);  x✝ : i ∈ univ
  --> ⊢ 1 * (D * w (x i) * (C * ∏ i_1, w (x (i.succAbove i_1)))) = D * C * ∏ i, w (x i)
  rw [Fin.prod_univ_succAbove _ i]; /-> ⊢ 1 * (D * w (x i) * (C * ∏ i_1, w (x (i.succAbove i_1)))) = D * C * (w (x i) * ∏ i_1, w (x (i.succAbove i_1))) -/ ring
theorem cr_int (u : X → ℂ) (H : X → List X → ℂ) (h : ∀ l, HasI (fun y => u y * H y l) (G l)) (l) : HasI (fun y => u y * cr g (H y) l) (cr g G l) := by
  induction l generalizing H G with
  --> ⊢ HasI (fun y => u y * cr g (H y) []) (cr g G [])
  | nil => simp [cr, HasI]
  --> z : X
  --> ih : ∀ {G : List X → ℂ} (H : X → List X → ℂ), (∀ (l : List X), HasI (fun y => u y * H y l) (G l)) → HasI (fun y => u y * cr g (H y) l) (cr g G l)
  --> ⊢ HasI (fun y => u y * cr g (H y) (z :: l)) (cr g G (z :: l))
  | cons z l ih => exact (((h l).mul (g z)).sub (ih (G := ev z G) (fun y => ev z (H y)) fun l => h _)).cg (fun y => by rw [cr]; ring) rfl
theorem an_cr (h : Dom F) (hf : D1 f) {c} (hc : HasI (fun y => conj (f y) * g y) c) (l) : an f (cr g F) l = c * F l - cr g (an f F) l :=
  (((hc.mul (F l)).sub (cr_int (g := g) (G := an f F) (fun y => conj (f y)) (fun y => ev y F) (fun l => (h.int hf l).hasI) l)).cg (fun y => by rw [cr]; ring) (by ring)).2
theorem an_an (h : Dom F) (a : Anti F) (hf : D1 f) (hg : D1 g) (l) : an f (an g F) l = - an g (an f F) l := by
  obtain ⟨n, x, rfl⟩ := exl l
  --> n : ℕ;  x : Fin n → X  ⊢ an f (an g F) (List.ofFn x) = -an g (an f F) (List.ofFn x)
  obtain ⟨m, C, h⟩ := h (n + 2); obtain ⟨mf, D, kf⟩ := hf; obtain ⟨mg, E, kg⟩ := hg
  --> m : Measurable fun x => F (List.ofFn x);  C : ℝ
  --> h : ∀ (x : Fin (n + 2) → X), ‖(fun x => F (List.ofFn x)) x‖ ≤ C * ∏ i, w (x i);  mf : Measurable f
  --> D : ℝ;  kf : ∀ (y : X), ‖f y‖ ≤ D * w y;  mg : Measurable g;  E : ℝ;  kg : ∀ (y : X), ‖g y‖ ≤ E * w y
  simp only [an, ← integral_const_mul, ← integral_neg]
  --> ⊢ ∫ (y : X) (a : X), (starRingEnd ℂ) (f y) * ((starRingEnd ℂ) (g a) * F (a :: y :: List.ofFn x)) = ∫ (a : X) (a_1 : X), -((starRingEnd ℂ) (g a) * ((starRingEnd ℂ) (f a_1) * F (a_1 :: a :: List.ofFn x)))
  rw [integral_integral_swap]
  --> ⊢ ∫ (y : X) (x_1 : X), (starRingEnd ℂ) (f x_1) * ((starRingEnd ℂ) (g y) * F (y :: x_1 :: List.ofFn x)) = …
  · congr 1; ext y; congr 1; ext z; have := a [] y z (List.ofFn x); simp only [List.nil_append] at this; rw [this]; /-> y z : X;  this : F (y :: z :: List.ofFn x) = -F (z :: y :: List.ofFn x)  ⊢ (starRingEnd ℂ) (f z) * ((starRingEnd ℂ) (g y) * -F (z :: y :: List.ofFn x)) = -((starRingEnd ℂ) (g y) * ((starRingEnd ℂ) (f z) * F (z :: y :: List.ofFn x))) -/ ring
  --> ⊢ Integrable (Function.uncurry fun y a => …) (volume.prod volume)
  have m2 : Measurable fun p : X × X => F (p.2 :: p.1 :: List.ofFn x) := by
    simpa [Function.comp_def] using m.comp (meas_cons (measurable_snd (α := X)) (meas_cons measurable_fst (measurable_const (a := x))))
  refine ((Wt.int.mul_prod Wt.int).const_mul (C * D * E * ∏ i, w (x i))).mono'
    (((mconj mf).comp measurable_fst).mul (((mconj mg).comp measurable_snd).mul m2)).aestronglyMeasurable (.of_forall fun p => ?_)
  --> p : X × X
  --> ⊢ ‖Function.uncurry (fun y a => …) p‖ ≤ (C * D * E * ∏ i, w (x i)) * (w p.1 * w p.1 * (w p.2 * w p.2))
  have := h (Fin.cons p.2 (Fin.cons p.1 x))
  --> this : ‖(fun x => F (List.ofFn x)) (Fin.cons p.2 (Fin.cons p.1 x))‖ ≤ C * ∏ i, w (Fin.cons p.2 (Fin.cons p.1 x) i)
  simp only [List.ofFn_succ, Fin.prod_univ_succ, Fin.cons_zero, Fin.cons_succ] at this
  --> this : ‖F (p.2 :: p.1 :: List.ofFn fun i => x i)‖ ≤ C * (w p.2 * (w p.1 * ∏ x_1, w (x x_1)))
  exact (ncmul (kf _) (ncmul (kg _) this)).trans_eq (by ring)
def II (n : ℕ) (F G : List X → ℂ) : ℂ := ∫ x : Fin n → X, conj (F (List.ofFn x)) * G (List.ofFn x)
theorem II_succ (h : Dom F) (k : Dom G) (n) : HasI (fun y => II n (ev y F) (ev y G)) (II (n + 1) F G) :=
  ((h (n + 1)).int (k _)).hasI.cons.left.cg (by simp [II, ev]) rfl
theorem II_step (h : Dom F) (k : Dom G) (hf : D1 f) (n) : II (n + 1) (cr f F) G = II n F (an f G) - ∫ y, II n (cr f (ev y F)) (ev y G) := by
  have d : Dn fun x : Fin (n + 1) → X => f (x 0) * F (List.ofFn fun i : Fin n => x i.succ) := by
    obtain ⟨m, C, h⟩ := h n; obtain ⟨m', D, k⟩ := hf
    --> m : Measurable fun x => F (List.ofFn x);  C : ℝ
    --> h : ∀ (x : Fin n → X), ‖(fun x => F (List.ofFn x)) x‖ ≤ C * ∏ i, w (x i);  m' : Measurable f;  D : ℝ
    --> k : ∀ (y : X), ‖f y‖ ≤ D * w y
    exact ⟨(m'.comp (measurable_pi_apply 0)).mul (m.comp (f := fun (x : Fin (n + 1) → X) (j : Fin n) => x j.succ) (by fun_prop)), D * C,
      fun x => (nmul (k _) (h _)).trans_eq (by rw [Fin.prod_univ_succ]; /-> x : Fin (n + 1) → X  ⊢ D * w (x 0) * (C * ∏ i, w (x i.succ)) = D * C * (w (x 0) * ∏ i, w (x i.succ)) -/ ring)⟩
  have a := (d.int (k _)).hasI.cons
  --> a : HasI (fun p => (starRingEnd ℂ) (f (Fin.cons p.1 p.2 0) * F (List.ofFn fun i => Fin.cons p.1 p.2 i.succ)) * G (List.ofFn (Fin.cons p.1 p.2))) (∫ (x : Fin (n + 1) → X), (starRingEnd ℂ) (f (x 0) * F (List.ofFn fun i => x i.succ)) * G (List.ofFn x))
  have b := a.right.eq ((h n).int (k.ann hf n)).hasI fun x => by
    --> x : Fin n → X
    --> ⊢ ∫ (x_1 : X), (starRingEnd ℂ) (f (Fin.cons (x_1, x).1 (x_1, x).2 0) * F (List.ofFn fun i => Fin.cons (x_1, x).1 (x_1, x).2 i.succ)) * G (List.ofFn (Fin.cons (x_1, x).1 (x_1, x).2)) = (starRingEnd ℂ) (F (List.ofFn x)) * an f G (List.ofFn x)
    simp only [an, ← integral_const_mul]; congr 1; ext y; simp; /-> y : X  ⊢ (starRingEnd ℂ) (f y) * (starRingEnd ℂ) (F (List.ofFn fun i => x i)) * G (y :: List.ofFn fun i => x i) = (starRingEnd ℂ) (F (List.ofFn x)) * ((starRingEnd ℂ) (f y) * G (y :: List.ofFn x)) -/ ring
  --> b : ∫ (x : Fin (n + 1) → X), (starRingEnd ℂ) (f (x 0) * F (List.ofFn fun i => x i.succ)) * G (List.ofFn x) = ∫ (x : Fin n → X), (starRingEnd ℂ) (F (List.ofFn x)) * an f G (List.ofFn x)
  rw [b] at a
  --> a : HasI … (∫ (x : Fin n → X), (starRingEnd ℂ) (F (List.ofFn x)) * an f G (List.ofFn x))
  rw [((a.left.sub (II_succ (h.cre hf) k n)).cg (g := fun y => II n (cr f (ev y F)) (ev y G)) (fun y => ?_) rfl).2]; /-> ⊢ II (n + 1) (cr f F) G = II n F (an f G) - ((∫ (x : Fin n → X), (starRingEnd ℂ) (F (List.ofFn x)) * an f G (List.ofFn x)) - II (n + 1) (cr f F) G) -/ simp [II]
  --> y : X
  --> ⊢ II n (cr f (ev y F)) (ev y G) = (∫ (y_1 : Fin n → X), (starRingEnd ℂ) (f (Fin.cons (y, y_1).1 (y, y_1).2 0) * F (List.ofFn fun i => Fin.cons (y, y_1).1 (y, y_1).2 i.succ)) * G (List.ofFn (Fin.cons (y, y_1).1 (y, y_1).2))) - II n (ev y (cr f F)) (ev y G)
  rw [eq_sub_iff_add_eq, II, II, ← integral_add (((h.ev y).cre hf n).int (k.ev y n)) (((h.cre hf).ev y n).int (k.ev y n))]
  --> ⊢ ∫ (a : Fin n → X), (starRingEnd ℂ) (cr f (ev y F) (List.ofFn a)) * ev y G (List.ofFn a) + (starRingEnd ℂ) (ev y (cr f F) (List.ofFn a)) * ev y G (List.ofFn a) = ∫ (y_1 : Fin n → X), …
  congr 1; ext x; simp [ev, cr]; /-> x : Fin n → X  ⊢ (starRingEnd ℂ) (cr f (ev y F) (List.ofFn x)) * G (y :: List.ofFn x) + ((starRingEnd ℂ) (f y) * (starRingEnd ℂ) (F (List.ofFn x)) - (starRingEnd ℂ) (cr f (ev y F) (List.ofFn x))) * G (y :: List.ofFn x) = (starRingEnd ℂ) (f y) * (starRingEnd ℂ) (F (List.ofFn fun i => x i)) * G (y :: List.ofFn fun i => x i) -/ ring
theorem II_adj (h : Dom F) (k : Dom G) (a : Anti G) (hf : D1 f) (n) : II (n + 1) (cr f F) G = (n + 1) * II n F (an f G) := by
  induction n generalizing F G with
  --> ⊢ II (0 + 1) (cr f F) G = (↑0 + 1) * II 0 F (an f G)
  | zero => rw [II_step h k hf]; /-> ⊢ II 0 F (an f G) - ∫ (y : X), II 0 (cr f (ev y F)) (ev y G) = (↑0 + 1) * II 0 F (an f G) -/ simp [II, cr]
  | succ n ih =>
    --> ih : ∀ {F G : List X → ℂ}, Dom F → Dom G → Anti G → II (n + 1) (cr f F) G = (↑n + 1) * II n F (an f G)
    --> ⊢ II (n + 1 + 1) (cr f F) G = (↑(n + 1) + 1) * II (n + 1) F (an f G)
    have e (y) : II n (ev y F) (an f (ev y G)) = - II n (ev y F) (ev y (an f G)) := by
      have := a [] y; simp only [List.nil_append] at this; /-> this : ∀ (y_1 : X) (l : List X), G (y :: y_1 :: l) = -G (y_1 :: y :: l) -/ simp [II, an, ev, this, integral_neg]
    rw [II_step h k hf]; simp only [ih (h.ev _) (k.ev _) (a.ev _), e, integral_const_mul, integral_neg, (II_succ h (k.ann hf) n).2]; push_cast; /-> ⊢ II (n + 1) F (an f G) - (↑n + 1) * -II (n + 1) F (an f G) = (↑n + 1 + 1) * II (n + 1) F (an f G) -/ ring
variable (X) in
def Sp : Submodule ℝ (List X → ℂ) where
  carrier := {F | Dom F ∧ Anti F ∧ ∃ N, ∀ l : List X, N ≤ l.length → F l = 0}
  zero_mem' := ⟨fun n => ⟨measurable_const, 0, by simp⟩, by simp [Anti], by simp⟩
  add_mem' := by
    --> ⊢ ∀ {a b : List X → ℂ}, a ∈ {F | Dom F ∧ Anti F ∧ ∃ N, ∀ (l : List X), N ≤ l.length → F l = 0} → b ∈ {F | Dom F ∧ Anti F ∧ ∃ N, ∀ (l : List X), N ≤ l.length → F l = 0} → a + b ∈ {F | Dom F ∧ Anti F ∧ ∃ N, ∀ (l : List X), N ≤ l.length → F l = 0}
    rintro F G ⟨a, b, N, c⟩ ⟨a', b', N', c'⟩
    --> a : Dom F;  b : Anti F;  N : ℕ;  c : ∀ (l : List X), N ≤ l.length → F l = 0;  a' : Dom G;  b' : Anti G
    --> N' : ℕ;  c' : ∀ (l : List X), N' ≤ l.length → G l = 0
    --> ⊢ F + G ∈ {F | Dom F ∧ Anti F ∧ ∃ N, ∀ (l : List X), N ≤ l.length → F l = 0}
    refine ⟨fun n => ?_, fun k x y l => by simp [b k x y, b' k x y, add_comm], N + N', fun l h => by simp [c l (by omega), c' l (by omega)]⟩
    --> n : ℕ  ⊢ Dn fun x => (F + G) (List.ofFn x)
    obtain ⟨m, C, h⟩ := a n; obtain ⟨m', D, k⟩ := a' n
    --> m : Measurable fun x => F (List.ofFn x);  C : ℝ
    --> h : ∀ (x : Fin n → X), ‖(fun x => F (List.ofFn x)) x‖ ≤ C * ∏ i, w (x i)
    --> m' : Measurable fun x => G (List.ofFn x);  D : ℝ
    --> k : ∀ (x : Fin n → X), ‖(fun x => G (List.ofFn x)) x‖ ≤ D * ∏ i, w (x i)
    exact ⟨m.add m', C + D, fun x => (norm_add_le_of_le (h x) (k x)).trans_eq (by ring)⟩
  smul_mem' := by
    --> ⊢ ∀ (c : ℝ) {x : List X → ℂ}, x ∈ {F | Dom F ∧ Anti F ∧ ∃ N, ∀ (l : List X), N ≤ l.length → F l = 0} → c • x ∈ {F | Dom F ∧ Anti F ∧ ∃ N, ∀ (l : List X), N ≤ l.length → F l = 0}
    rintro r F ⟨a, b, N, c⟩
    --> r : ℝ;  a : Dom F;  b : Anti F;  N : ℕ;  c : ∀ (l : List X), N ≤ l.length → F l = 0
    --> ⊢ r • F ∈ {F | Dom F ∧ Anti F ∧ ∃ N, ∀ (l : List X), N ≤ l.length → F l = 0}
    refine ⟨fun n => ?_, fun k x y l => by simp [b k x y], N, fun l h => by simp [c l h]⟩
    --> n : ℕ  ⊢ Dn fun x => (r • F) (List.ofFn x)
    obtain ⟨m, C, h⟩ := a n
    --> m : Measurable fun x => F (List.ofFn x);  C : ℝ
    --> h : ∀ (x : Fin n → X), ‖(fun x => F (List.ofFn x)) x‖ ≤ C * ∏ i, w (x i)
    simp only [Pi.smul_apply, Complex.real_smul]
    --> ⊢ Dn fun x => ↑r * F (List.ofFn x)
    exact ⟨measurable_const.mul m, ‖(r : ℂ)‖ * C, fun x => (nmul le_rfl (h x)).trans_eq (by ring)⟩
def core (X : Type) [MeasureSpace X] [SigmaFinite (volume : Measure X)] [Wt X] (K : ℕ) : PreInnerProductSpace.Core ℝ (Sp X) where
  inner F G := ∑' n : ℕ, (K / n.factorial : ℝ) * (II n F.1 G.1).re
  conj_inner_symm F G := by
    --> ⊢ (starRingEnd ℝ) (∑' (n : ℕ), ↑K / ↑n.factorial * (II n ↑G ↑F).re) = ∑' (n : ℕ), ↑K / ↑n.factorial * (II n ↑F ↑G).re
    simp only [conj_trivial]; congr 1; ext n; congr 1; rw [← Complex.conj_re, II, ← integral_conj]; /-> n : ℕ  ⊢ (∫ (x : Fin n → X), (starRingEnd ℂ) ((starRingEnd ℂ) (↑G (List.ofFn x)) * ↑F (List.ofFn x))).re = (II n ↑F ↑G).re -/ simp [II, mul_comm]
  re_inner_nonneg F := tsum_nonneg fun n => mul_nonneg (by positivity) (((F.2.1 n).int (F.2.1 n)).hasI.re.nonneg fun x => by rw [← cinner']; /-> ⊢ 0 ≤ ⟪↑F (List.ofFn x), ↑F (List.ofFn x)⟫ -/ exact real_inner_self_nonneg)
  add_left F G H := by
    --> ⊢ ∑' (n : ℕ), ↑K / ↑n.factorial * (II n ↑(F + G) ↑H).re = ∑' (n : ℕ), ↑K / ↑n.factorial * (II n ↑F ↑H).re + ∑' (n : ℕ), ↑K / ↑n.factorial * (II n ↑G ↑H).re
    have s (F : Sp X) : Summable fun n : ℕ => (K / n.factorial : ℝ) * (II n F.1 H.1).re := by
      obtain ⟨N, h⟩ := H.2.2.2
      --> N : ℕ;  h : ∀ (l : List X), N ≤ l.length → ↑H l = 0
      refine summable_of_ne_finset_zero (s := range N) fun n hn => ?_
      --> n : ℕ;  hn : n ∉ range N  ⊢ ↑K / ↑n.factorial * (II n ↑F ↑H).re = 0
      simp at hn; /-> hn : N ≤ n -/ simp [II, h, hn]
    rw [← (s F).tsum_add (s G)]; congr 1; ext n
    --> n : ℕ  ⊢ … = ↑K / ↑n.factorial * (II n ↑F ↑H).re + ↑K / ↑n.factorial * (II n ↑G ↑H).re
    rw [← mul_add, ← Complex.add_re, II, II, II, ← integral_add ((F.2.1 n).int (H.2.1 n)) ((G.2.1 n).int (H.2.1 n))]; /-> ⊢ ↑K / ↑n.factorial * (∫ (x : Fin n → X), (starRingEnd ℂ) (↑(F + G) (List.ofFn x)) * ↑H (List.ofFn x)).re = ↑K / ↑n.factorial * (∫ (a : Fin n → X), (starRingEnd ℂ) (↑F (List.ofFn a)) * ↑H (List.ofFn a) + (starRingEnd ℂ) (↑G (List.ofFn a)) * ↑H (List.ofFn a)).re -/ simp [add_mul]
  smul_left F G r := by
    --> ⊢ ∑' (n : ℕ), ↑K / ↑n.factorial * (II n ↑(r • F) ↑G).re = (starRingEnd ℝ) r * ∑' (n : ℕ), ↑K / ↑n.factorial * (II n ↑F ↑G).re
    rw [← tsum_mul_left]; congr 1; ext n; simp [II, mul_assoc, integral_const_mul]; /-> n : ℕ  ⊢ ↑K / ↑n.factorial * (r * (∫ (a : Fin n → X), (starRingEnd ℂ) (↑F (List.ofFn a)) * ↑G (List.ofFn a)).re) = r * (↑K / ↑n.factorial * (∫ (x : Fin n → X), (starRingEnd ℂ) (↑F (List.ofFn x)) * ↑G (List.ofFn x)).re) -/ ring
def anL (hf : D1 f) : Sp X →ₗ[ℝ] Sp X where
  toFun F := ⟨an f F, F.2.1.ann hf, fun k x y l => by
      --> ⊢ an f (↑F) (k ++ x :: y :: l) = -an f (↑F) (k ++ y :: x :: l)
      have := fun z => F.2.2.1 (z :: k) x y l
      --> this : ∀ (z : X), ↑F (z :: k ++ x :: y :: l) = -↑F (z :: k ++ y :: x :: l)
      simp only [List.cons_append] at this; /-> this : ∀ (z : X), ↑F (z :: (k ++ x :: y :: l)) = -↑F (z :: (k ++ y :: x :: l)) -/ simp [an, this, integral_neg],
    F.2.2.2.imp fun N h l hl => by simp [an, fun y => h (y :: l) (Nat.le_succ_of_le hl)]⟩
  map_add' F G := by ext l; /-> l : List X  ⊢ ↑⟨an f ↑(F + G), ⋯⟩ l = ↑(⟨an f ↑F, ⋯⟩ + ⟨an f ↑G, ⋯⟩) l -/ simp [an, mul_add, integral_add (F.2.1.int hf l) (G.2.1.int hf l)]
  map_smul' r F := by ext l; /-> l : List X  ⊢ ↑⟨an f ↑(r • F), ⋯⟩ l = ↑((RingHom.id ℝ) r • ⟨an f ↑F, ⋯⟩) l -/ simp [an, ← integral_const_mul, mul_left_comm]
def crL (hf : D1 f) : Sp X →ₗ[ℝ] Sp X where
  toFun F := ⟨cr f F, F.2.1.cre hf, F.2.2.1.cre f, F.2.2.2.elim fun N h => ⟨N + 1, fun l hl => cr_zero _ _ _ fun k hk => h k (by omega)⟩⟩
  map_add' F G := by ext l; /-> l : List X  ⊢ ↑⟨cr f ↑(F + G), ⋯⟩ l = ↑(⟨cr f ↑F, ⋯⟩ + ⟨cr f ↑G, ⋯⟩) l -/ simpa using cr_lin f 1 1 F G (F + G) (by simp) l
  map_smul' r F := by ext l; /-> l : List X  ⊢ ↑⟨cr f ↑(r • F), ⋯⟩ l = ↑((RingHom.id ℝ) r • ⟨cr f ↑F, ⋯⟩) l -/ simpa using cr_lin f r 0 F F (r • F.1) (by simp) l
def A1 {n} (f : X → ℂ) (P : (Fin (n + 1) → X) → ℂ) (x : Fin n → X) := ∫ y, conj (f y) * P (Fin.cons y x)
def mkCAR {H : Type} [AddCommGroup H] [Module ℝ H] (k : PreInnerProductSpace.Core ℝ H) (O : ℕ → ℕ → ℝ) (a c : ℕ → H →ₗ[ℝ] H) (v : H)
    (h1 : ∀ p x y, k.inner (c p x) y = k.inner x (a p y)) (h2 : ∀ p q x, a p (a q x) = - a q (a p x)) (h3 : ∀ p q x, a p (c q x) = O p q • x - c q (a p x)) : CAR O :=
  @CAR.mk O H (InnerProductSpace.Core.toSeminormedAddCommGroup (𝕜 := ℝ)) (InnerProductSpace.ofCore k) a c v h1 h2 h3
theorem fock [Inhabited X] (φ : ℕ → X → ℂ) (hφ : ∀ p, D1 (φ p)) (O : ℕ → ℕ → ℝ) (hO : ∀ p q, HasI (fun y => conj (φ p y) * φ q y) (O p q : ℂ))
    {n} (P : (Fin (n + 2) → X) → ℂ) (hP : Dn P) (ha : ∀ i j, i ≠ j → ∀ x, P (x ∘ Equiv.swap i j) = - P x) : ∃ C : CAR O,
    HasI (fun x => ‖P x‖ ^ 2) C.g0 ∧ (∀ p q, HasI (fun x => (n + 2) * ⟪A1 (φ p) P x, A1 (φ q) P x⟫) (C.g1 p q)) ∧
    ∀ p q r s, HasI (fun x => (n + 2) * (n + 1) * ⟪A1 (φ q) (A1 (φ p) P) x, A1 (φ s) (A1 (φ r) P) x⟫) (C.g2 p q r s) := by
  let F (l : List X) := if l.length = n + 2 then P fun i => l.getD i default else 0
  have e (x : Fin (n + 2) → X) : F (List.ofFn x) = P x := by
    simp only [F, List.length_ofFn, if_true]; congr 1; ext i; /-> i : Fin (n + 2)  ⊢ (List.ofFn x).getD (↑i) default = x i -/ rw [List.getD_eq_getElem _ _ (by rw [List.length_ofFn]; exact i.2), List.getElem_ofFn]
  have z (l : List X) (h : l.length ≠ n + 2) : F l = 0 := if_neg h
  have hF : F ∈ Sp X := by
    refine ⟨fun k => ?_, fun k x y l => ?_, n + 3, fun l h => z l (by omega)⟩
    --> k : ℕ  ⊢ Dn fun x => F (List.ofFn x)
    · by_cases h : k = n + 2
      --> h : k = n + 2
      · subst h; simpa only [e] using hP
      --> h : ¬k = n + 2
      · exact ⟨by simp [z, h], 0, by simp [z, h]⟩
    --> k : List X;  x y : X;  l : List X  ⊢ F (k ++ x :: y :: l) = -F (k ++ y :: x :: l)
    · simp only [F, List.length_append, List.length_cons]; split_ifs with h; swap; /-> h : ¬k.length + (l.length + 1 + 1) = n + 2  ⊢ 0 = -0 -/ simp
      --> h : k.length + (l.length + 1 + 1) = n + 2
      --> ⊢ (P fun i => (k ++ x :: y :: l).getD (↑i) default) = -P fun i => (k ++ y :: x :: l).getD (↑i) default
      rw [← ha ⟨k.length, by omega⟩ ⟨k.length + 1, by omega⟩ (by simp)]; congr 1; ext ⟨i, hi⟩
      --> i : ℕ;  hi : i < n + 2
      --> ⊢ (k ++ x :: y :: l).getD (↑⟨i, hi⟩) default = ((fun i => …) ∘ ⇑(Equiv.swap ⟨k.length, ⋯⟩ ⟨k.length + 1, ⋯⟩)) ⟨i, hi⟩
      simp only [Function.comp, Equiv.swap_apply_def, Fin.mk.injEq, List.getD_eq_getElem?_getD]; congr 1
      --> ⊢ (k ++ x :: y :: l)[i]? = (k ++ y :: x :: l)[↑(if i = k.length then ⟨k.length + 1, ⋯⟩ else if i = k.length + 1 then ⟨k.length, ⋯⟩ else ⟨i, hi⟩)]?
      split_ifs with h1 h2
      --> h1 : i = k.length  ⊢ (k ++ x :: y :: l)[i]? = (k ++ y :: x :: l)[↑⟨k.length + 1, ⋯⟩]?
      · simp [h1]
      --> h1 : ¬i = k.length;  h2 : i = k.length + 1
      --> ⊢ (k ++ x :: y :: l)[i]? = (k ++ y :: x :: l)[↑⟨k.length, ⋯⟩]?
      · simp [h2]
      --> h1 : ¬i = k.length;  h2 : ¬i = k.length + 1  ⊢ (k ++ x :: y :: l)[i]? = (k ++ y :: x :: l)[↑⟨i, hi⟩]?
      · simp only [List.getElem?_append, List.getElem?_cons]; /-> ⊢ (if i < k.length then k[i]? else if i - k.length = 0 then some x else if i - k.length - 1 = 0 then some y else l[i - k.length - 1 - 1]?) = if i < k.length then k[i]? else if i - k.length = 0 then some y else if i - k.length - 1 = 0 then some x else l[i - k.length - 1 - 1]? -/ split_ifs <;> first | rfl | omega
  clear_value F
  let k := core X (n + 2).factorial
  have key (m) (G H : Sp X) (h : ∀ l : List X, l.length ≠ m → G.1 l = 0) (c : ℝ) (hc : (n + 2).factorial = c * m.factorial) :
      HasI (fun x : Fin m → X => c * ⟪G.1 (List.ofFn x), H.1 (List.ofFn x)⟫) (k.inner G H) := by
    refine (((G.2.1 m).int (H.2.1 m)).hasI.re.mul c).cg (fun x => by rw [cinner']) ((tsum_eq_single m fun j hj => by simp [II, h, hj]).trans ?_)
    --> ⊢ ↑(n + 2).factorial / ↑m.factorial * (II m ↑G ↑H).re = c * (∫ (x : Fin m → X), (starRingEnd ℂ) (↑G (List.ofFn x)) * ↑H (List.ofFn x)).re
    rw [hc, mul_div_cancel_right₀ _ (by positivity)]; /-> ⊢ c * (II m ↑G ↑H).re = c * (∫ (x : Fin m → X), (starRingEnd ℂ) (↑G (List.ofFn x)) * ↑H (List.ofFn x)).re -/ rfl
  have e1 (f) (x : Fin (n + 1) → X) : an f F (List.ofFn x) = A1 f P x := by simp only [an, A1, ← e, List.ofFn_cons]
  have e2 (f g) (x : Fin n → X) : an g (an f F) (List.ofFn x) = A1 g (A1 f P) x := by rw [an, A1]; /-> ⊢ ∫ (y : X), (starRingEnd ℂ) (g y) * an f F (y :: List.ofFn x) = ∫ (y : X), (starRingEnd ℂ) (g y) * A1 f P (Fin.cons y x) -/ simp only [← e1, List.ofFn_cons]
  refine ⟨mkCAR k O (fun p => anL (hφ p)) (fun p => crL (hφ p)) ⟨F, hF⟩ (fun p G H => ?_) (fun p q G => ?_) (fun p q G => ?_), ?_, fun p q => ?_, fun p q r s => ?_⟩
  --> p : ℕ;  G H : ↥(Sp X)  ⊢ ⟪(crL ⋯) G, H⟫ = ⟪G, (anL ⋯) H⟫
  · change ∑' j : ℕ, _ * (II j (cr _ _) _).re = ∑' j : ℕ, _ * (II j _ (an _ _)).re
    --> ⊢ ∑' (j : ℕ), ↑(n + 2).factorial / ↑j.factorial * (II j (cr (φ p) ↑G) ↑H).re = ∑' (j : ℕ), ↑(n + 2).factorial / ↑j.factorial * (II j (↑G) (an (φ p) ↑H)).re
    rw [← Nat.succ_injective.tsum_eq]
    --> ⊢ ∑' (c : ℕ), ↑(n + 2).factorial / ↑c.succ.factorial * (II c.succ (cr (φ p) ↑G) ↑H).re = …
    · congr 1; ext j; rw [II_adj G.2.1 H.2.1 H.2.2.1 (hφ p), Nat.factorial_succ j]; simp; /-> j : ℕ  ⊢ ↑(n + 2).factorial / ((↑j + 1) * ↑j.factorial) * ((↑j + 1) * (II j (↑G) (an (φ p) ↑H)).re) = … -/ field_simp
    --> ⊢ (Function.support fun j => …) ⊆ Set.range Nat.succ
    · rintro (_ | j) h
      --> h : 0 ∈ Function.support fun j => ↑(n + 2).factorial / ↑j.factorial * (II j (cr (φ p) ↑G) ↑H).re
      --> ⊢ 0 ∈ Set.range Nat.succ
      · simp [II, cr] at h
      --> j : ℕ
      --> h : j + 1 ∈ Function.support fun j => ↑(n + 2).factorial / ↑j.factorial * (II j (cr (φ p) ↑G) ↑H).re
      --> ⊢ j + 1 ∈ Set.range Nat.succ
      · exact ⟨j, rfl⟩
  --> p q : ℕ;  G : ↥(Sp X)  ⊢ (anL ⋯) ((anL ⋯) G) = -(anL ⋯) ((anL ⋯) G)
  · ext l; /-> l : List X  ⊢ ↑((anL ⋯) ((anL ⋯) G)) l = ↑(-(anL ⋯) ((anL ⋯) G)) l -/ exact an_an G.2.1 G.2.2.1 (hφ p) (hφ q) l
  --> p q : ℕ;  G : ↥(Sp X)  ⊢ (anL ⋯) ((crL ⋯) G) = O p q • G - (crL ⋯) ((anL ⋯) G)
  · ext l; /-> l : List X  ⊢ ↑((anL ⋯) ((crL ⋯) G)) l = ↑(O p q • G - (crL ⋯) ((anL ⋯) G)) l -/ exact (an_cr G.2.1 (hφ p) (hO p q) l).trans (by simp [crL, anL])
  --> ⊢ HasI (fun x => ‖P x‖ ^ 2) (mkCAR k O (fun p => anL ⋯) (fun p => crL ⋯) ⟨F, hF⟩ ⋯ ⋯ ⋯).g0
  · exact (key (n + 2) ⟨F, hF⟩ ⟨F, hF⟩ z 1 (by simp)).cg (by simp only [e, real_inner_self_eq_norm_sq]; simp) rfl
  --> p q : ℕ  ⊢ HasI … ((mkCAR k O (fun p => anL ⋯) (fun p => crL ⋯) ⟨F, hF⟩ ⋯ ⋯ ⋯).g1 p q)
  · exact (key (n + 1) (anL (hφ p) ⟨F, hF⟩) (anL (hφ q) ⟨F, hF⟩) (fun l h => by simp [anL, an, z, h]) (n + 2) (by rw [Nat.factorial_succ]; push_cast; ring)).cg
      (fun x => by rw [← e1, ← e1]; rfl) rfl
  --> p q r s : ℕ  ⊢ HasI … ((mkCAR k O (fun p => anL ⋯) (fun p => crL ⋯) ⟨F, hF⟩ ⋯ ⋯ ⋯).g2 p q r s)
  · exact (key n (anL (hφ q) (anL (hφ p) ⟨F, hF⟩)) (anL (hφ s) (anL (hφ r) ⟨F, hF⟩)) (fun l h => by simp [anL, an, z, h]) ((n + 2) * (n + 1))
      (by rw [Nat.factorial_succ, Nat.factorial_succ]; push_cast; ring)).cg (fun x => by rw [← e2, ← e2]; rfl) rfl
end Fock
end

/-! ## One-electron functions and the magnetic kinetic energy -/
noncomputable section
open Finset MeasureTheory
open scoped RealInnerProductSpace ComplexConjugate ContDiff
section
variable {E F : Type*} [NormedAddCommGroup E] [NormedSpace ℝ E] [NormedAddCommGroup F] [NormedSpace ℝ F] {v : E}
def HD (v : E) (f f' : E → F) := ∀ x, HasDerivAt (fun t : ℝ => f (x + t • v)) (f' x) 0
theorem HD.of {f : E → F} (h : ContDiff ℝ ∞ f) (v) : HD v f fun x => fderiv ℝ f x v := fun x =>
  (h.differentiable (by simp) x).hasFDerivAt.hasLineDerivAt v
theorem HD.eq {f f' : E → F} (k : HD v f f') (h : ContDiff ℝ ∞ f) (x) : fderiv ℝ f x v = f' x := (HD.of h v x).unique (k x)
theorem HD.cg {f f' g' : E → F} (k : HD v f f') (h : ∀ x, g' x = f' x) : HD v f g' := by rwa [funext h]
theorem HD.const (c : F) : HD v (fun _ => c) fun _ => 0 := fun _ => hasDerivAt_const _ _
theorem HD.lin (L : E →L[ℝ] F) : HD v L fun _ => L v := fun _ => L.hasFDerivAt.hasLineDerivAt v
theorem HD.add {f f' g g' : E → F} (h : HD v f f') (k : HD v g g') : HD v (fun x => f x + g x) fun x => f' x + g' x := fun x => (h x).add (k x)
theorem HD.sub {f f' g g' : E → F} (h : HD v f f') (k : HD v g g') : HD v (fun x => f x - g x) fun x => f' x - g' x := fun x => (h x).sub (k x)
theorem HD.sum {α : Type*} (s : Finset α) {f f' : α → E → F} (h : ∀ i, HD v (f i) (f' i)) : HD v (fun x => ∑ i ∈ s, f i x) fun x => ∑ i ∈ s, f' i x :=
  fun x => HasDerivAt.fun_sum fun i _ => h i x
theorem HD.mul {K : Type*} [NormedCommRing K] [NormedAlgebra ℝ K] {f f' g g' : E → K} (h : HD v f f') (k : HD v g g') :
    HD v (fun x => f x * g x) fun x => f' x * g x + f x * g' x := fun x => ((h x).mul (k x)).congr_deriv (by simp)
theorem HD.pow {K : Type*} [NormedCommRing K] [NormedAlgebra ℝ K] {f f' : E → K} (h : HD v f f') (n : ℕ) :
    HD v (fun x => f x ^ n) fun x => n * f x ^ (n - 1) * f' x := fun x => ((h x).fun_pow n).congr_deriv (by simp)
theorem HD.cexp {f f' : E → ℂ} (h : HD v f f') : HD v (fun x => Complex.exp (f x)) fun x => Complex.exp (f x) * f' x := fun x => (h x).cexp.congr_deriv (by simp)
theorem HD.exp {f f' : E → ℝ} (h : HD v f f') : HD v (fun x => Real.exp (f x)) fun x => Real.exp (f x) * f' x := fun x => (h x).exp.congr_deriv (by simp)
theorem HD.div {f f' g g' : E → ℝ} (h : HD v f f') (k : HD v g g') (z : ∀ x, g x ≠ 0) : HD v (fun x => f x / g x) fun x => (f' x * g x - f x * g' x) / g x ^ 2 :=
  fun x => ((h x).div (k x) (z _)).congr_deriv (by simp)
theorem HD.ofR {f f' : E → ℝ} (h : HD v f f') : HD v (fun x => (f x : ℂ)) fun x => (f' x : ℂ) := fun x => (h x).ofReal_comp
theorem HD.cj {f f' : E → ℂ} (h : HD v f f') : HD v (fun x => conj (f x)) fun x => conj (f' x) := fun x => (h x).star
theorem HD.inn {f f' g g' : E → ℂ} (h : HD v f f') (k : HD v g g') : HD v (fun x => ⟪f x, g x⟫) fun x => ⟪f x, g' x⟫ + ⟪f' x, g x⟫ :=
  fun x => ((h x).inner ℝ (k x)).congr_deriv (by simp only [zero_smul, add_zero])
theorem HD.int [MeasureSpace E] [BorelSpace E] [FiniteDimensional ℝ E] [(volume : Measure E).IsAddHaarMeasure] {f f' : E → F} (h : HD v f f')
    (a : Integrable f) (b : Integrable f') : HasI f' 0 := by
  refine ⟨b, ?_⟩
  --> ⊢ ∫ (x : E), f' x = 0
  simpa using integral_bilinear_hasLineDerivAt_right_eq_neg_left_of_integrable (μ := volume) (f := fun _ : E => (1 : ℝ)) (f' := fun _ => 0) (g := f) (g' := f') (v := v)
    (B := ContinuousLinearMap.lsmul ℝ ℝ) (by simp) (by simpa) (by simpa) (fun x _ => HD.const (v := v) (1 : ℝ) x) (fun x _ => h x)
abbrev ee (k : Fin 3) : Space := EuclideanSpace.single k 1
def pd (k : Fin 3) (f : Space → F) (x : Space) := fderiv ℝ f x (ee k)
theorem smooth_d {f : E → F} (h : ContDiff ℝ ∞ f) (v) : ContDiff ℝ ∞ fun x => fderiv ℝ f x v := (h.fderiv_right (by simp)).clm_apply contDiff_const
theorem HD.co (k j : Fin 3) : HD (ee k) (fun x : Space => x j) fun _ => if j = k then (1 : ℝ) else 0 :=
  (HD.lin (EuclideanSpace.proj j : Space →L[ℝ] ℝ)).cg (by simp)
@[fun_prop] theorem smooth_ofR {f : E → ℝ} (h : ContDiff ℝ ∞ f) : ContDiff ℝ ∞ fun x => (f x : ℂ) := Complex.ofRealCLM.contDiff.comp h
end
inductive Nice : (Space → ℂ) → Prop
  | test {f} : ContDiff ℝ ∞ f → HasCompactSupport f → Nice f
  | gauss (a : Fin 3 → ℝ) (b : Fin 3 → ℂ) : (∀ k, 0 < a k) → Nice fun x => Complex.exp (∑ k, (b k * x k - a k * (x k : ℂ) ^ 2))
  | add {f g} : Nice f → Nice g → Nice fun x => f x + g x
  | mul {f g} : Nice f → Nice g → Nice fun x => f x * g x
  | cm {f} : Nice f → ∀ c : ℂ, Nice fun x => c * f x
  | xm {f} : Nice f → ∀ k : Fin 3, Nice fun x => x k * f x
  | cj {f} : Nice f → Nice fun x => conj (f x)
namespace Nice
variable {f g : Space → ℂ}
theorem cg (h : Nice f) (e : ∀ x, g x = f x) : Nice g := by rwa [funext e]
theorem zero : Nice fun _ => 0 := test contDiff_const HasCompactSupport.zero
theorem sum {α : Type*} (s : Finset α) {f : α → Space → ℂ} (h : ∀ i ∈ s, Nice (f i)) : Nice fun x => ∑ i ∈ s, f i x :=
  (Finset.sum_induction f Nice (fun _ _ => add) zero h).cg (by simp)
theorem sm (h : Nice f) : ContDiff ℝ ∞ f := by
  induction h with
  --> a✝ : Nice f✝;  h : ContDiff ℝ ∞ f✝  ⊢ ContDiff ℝ ∞ fun x => (starRingEnd ℂ) (f✝ x)
  | cj _ h => exact Complex.conjCLE.contDiff.comp h
  | _ => fun_prop
theorem hd (h : Nice f) (k) : HD (ee k) f (pd k f) := HD.of h.sm _
theorem d (h : Nice f) (k) : Nice (pd k f) := by
  induction h with
  --> a : ContDiff ℝ ∞ f✝;  b : HasCompactSupport f✝  ⊢ Nice (pd k f✝)
  | test a b => exact test (smooth_d a _) (b.fderiv_apply ℝ _)
  | gauss a b h =>
    --> a : Fin 3 → ℝ;  b : Fin 3 → ℂ;  h : ∀ (k : Fin 3), 0 < a k
    --> ⊢ Nice (pd k fun x => Complex.exp (∑ k, (b k * ↑(x.ofLp k) - ↑(a k) * ↑(x.ofLp k) ^ 2)))
    have G := gauss a b h
    --> G : Nice fun x => Complex.exp (∑ k, (b k * ↑(x.ofLp k) - ↑(a k) * ↑(x.ofLp k) ^ 2))
    refine ((G.cm (b k)).add ((G.xm k).cm (-2 * a k))).cg fun x => ?_
    --> x : Space
    --> ⊢ pd k (fun x => …) x = b k * Complex.exp (∑ k, (b k * ↑(x.ofLp k) - ↑(a k) * ↑(x.ofLp k) ^ 2)) + -2 * ↑(a k) * (↑(x.ofLp k) * Complex.exp (∑ k, (b k * ↑(x.ofLp k) - ↑(a k) * ↑(x.ofLp k) ^ 2)))
    rw [pd, (HD.sum univ fun j => ((HD.const (b j)).mul (HD.co k j).ofR).sub ((HD.const (a j : ℂ)).mul ((HD.co k j).ofR.pow 2))).cexp.eq G.sm]
    --> ⊢ Complex.exp (∑ i, (b i * ↑(x.ofLp i) - ↑(a i) * ↑(x.ofLp i) ^ 2)) * ∑ i, (0 * ↑(x.ofLp i) + b i * ↑(if i = k then 1 else 0) - (0 * ↑(x.ofLp i) ^ 2 + ↑(a i) * (↑2 * ↑(x.ofLp i) ^ (2 - 1) * ↑(if i = k then 1 else 0)))) = …
    generalize Complex.exp _ = e
    --> e : ℂ  ⊢ e * … = b k * e + -2 * ↑(a k) * (↑(x.ofLp k) * e)
    rw [sum_eq_single k (by simp +contextual) (by simp)]; simp; /-> ⊢ e * (b k - ↑(a k) * (2 * ↑(x.ofLp k))) = b k * e + -(2 * ↑(a k) * (↑(x.ofLp k) * e)) -/ ring
  --> a : Nice f✝;  b : Nice g✝;  c : Nice (pd k f✝);  d : Nice (pd k g✝)
  --> ⊢ Nice (pd k fun x => f✝ x + g✝ x)
  | add a b c d => exact (c.add d).cg (((a.hd k).add (b.hd k)).eq (a.add b).sm)
  --> a : Nice f✝;  b : Nice g✝;  c : Nice (pd k f✝);  d : Nice (pd k g✝)
  --> ⊢ Nice (pd k fun x => f✝ x * g✝ x)
  | mul a b c d => exact ((c.mul b).add (a.mul d)).cg (((a.hd k).mul (b.hd k)).eq (a.mul b).sm)
  --> a : Nice f✝;  c : ℂ;  d : Nice (pd k f✝)  ⊢ Nice (pd k fun x => c * f✝ x)
  | cm a c d => exact ((a.cm _).add (d.cm c)).cg (((HD.const c).mul (a.hd k)).eq (a.cm c).sm)
  --> a : Nice f✝;  j : Fin 3;  d : Nice (pd k f✝)  ⊢ Nice (pd k fun x => ↑(x.ofLp j) * f✝ x)
  | xm a j d => exact ((a.cm _).add (d.xm j)).cg (((HD.co k j).ofR.mul (a.hd k)).eq (a.xm j).sm)
  --> a : Nice f✝;  d : Nice (pd k f✝)  ⊢ Nice (pd k fun x => (starRingEnd ℂ) (f✝ x))
  | cj a d => exact d.cj.cg ((a.hd k).cj.eq a.cj.sm)
theorem decay (h : Nice f) : ∀ n : ℕ, ∃ C, ∀ x, (1 + ‖x‖) ^ n * ‖f x‖ ≤ C := by
  induction h with
  | @test f a b =>
    --> a : ContDiff ℝ ∞ f;  b : HasCompactSupport f
    intro n; have := a.continuous
    --> n : ℕ;  this : Continuous f
    obtain ⟨C, h⟩ := Continuous.bddAbove_range_of_hasCompactSupport (f := fun x => (1 + ‖x‖) ^ n * ‖f x‖) (by fun_prop) b.norm.mul_left
    --> C : ℝ;  h : C ∈ upperBounds (Set.range fun x => (1 + ‖x‖) ^ n * ‖f x‖)
    exact ⟨C, fun x => h ⟨x, rfl⟩⟩
  | gauss a b h =>
    --> a : Fin 3 → ℝ;  b : Fin 3 → ℂ;  h : ∀ (k : Fin 3), 0 < a k
    --> ⊢ ∀ (n : ℕ), ∃ C, ∀ (x : Space), (1 + ‖x‖) ^ n * ‖(fun x => Complex.exp (∑ k, (b k * ↑(x.ofLp k) - ↑(a k) * ↑(x.ofLp k) ^ 2))) x‖ ≤ C
    refine fun n => ⟨Real.exp (∑ k, (n ^ 2 + (b k).re ^ 2) / (2 * a k)), fun x => ?_⟩
    --> n : ℕ;  x : Space  ⊢ … ≤ Real.exp (∑ k, (↑n ^ 2 + (b k).re ^ 2) / (2 * a k))
    have : 1 + ‖x‖ ≤ Real.exp (∑ k, |x k|) := by
      have : ‖x‖ ≤ ∑ k, |x k| := le_of_sq_le_sq (by rw [EuclideanSpace.norm_sq_eq]; exact sum_sq_le_sq_sum_of_nonneg (by simp)) (by positivity)
      linarith [Real.add_one_le_exp (∑ k, |x k|)]
    grw [this]; rw [Complex.norm_exp, ← Real.exp_nat_mul, ← Real.exp_add, Complex.re_sum, mul_sum, ← sum_add_distrib]; gcongr with k
    --> k : Fin 3;  a✝ : k ∈ univ
    --> ⊢ ↑n * |x.ofLp k| + (b k * ↑(x.ofLp k) - ↑(a k) * ↑(x.ofLp k) ^ 2).re ≤ (↑n ^ 2 + (b k).re ^ 2) / (2 * a k)
    rw [le_div_iff₀ (by linarith [h k]), ← Complex.ofReal_pow]; simp only [Complex.sub_re, Complex.re_mul_ofReal, Complex.ofReal_re]
    --> ⊢ (↑n * |x.ofLp k| + ((b k).re * x.ofLp k - a k * x.ofLp k ^ 2)) * (2 * a k) ≤ ↑n ^ 2 + (b k).re ^ 2
    have := sq_nonneg (n - a k * |x k|); rw [sub_sq, mul_pow, sq_abs] at this
    --> this : 0 ≤ ↑n ^ 2 - 2 * ↑n * (a k * |x.ofLp k|) + a k ^ 2 * x.ofLp k ^ 2
    nlinarith [sq_nonneg ((b k).re - a k * x k)]
  | add _ _ c d =>
    --> a✝¹ : Nice f✝;  a✝ : Nice g✝;  c : ∀ (n : ℕ), ∃ C, ∀ (x : Space), (1 + ‖x‖) ^ n * ‖f✝ x‖ ≤ C
    --> d : ∀ (n : ℕ), ∃ C, ∀ (x : Space), (1 + ‖x‖) ^ n * ‖g✝ x‖ ≤ C
    --> ⊢ ∀ (n : ℕ), ∃ C, ∀ (x : Space), (1 + ‖x‖) ^ n * ‖(fun x => f✝ x + g✝ x) x‖ ≤ C
    intro n; obtain ⟨C, c⟩ := c n; obtain ⟨D, d⟩ := d n
    --> n : ℕ;  C : ℝ;  c : ∀ (x : Space), (1 + ‖x‖) ^ n * ‖f✝ x‖ ≤ C;  D : ℝ
    --> d : ∀ (x : Space), (1 + ‖x‖) ^ n * ‖g✝ x‖ ≤ D
    exact ⟨C + D, fun x => by grw [norm_add_le]; /-> x : Space  ⊢ (1 + ‖x‖) ^ n * (‖f✝ x‖ + ‖g✝ x‖) ≤ C + D -/ linarith [c x, d x]⟩
  | @mul f g _ _ c d =>
    --> g : Space → ℂ;  a✝ : Nice g;  c : ∀ (n : ℕ), ∃ C, ∀ (x : Space), (1 + ‖x‖) ^ n * ‖f x‖ ≤ C
    --> d : ∀ (n : ℕ), ∃ C, ∀ (x : Space), (1 + ‖x‖) ^ n * ‖g x‖ ≤ C
    --> ⊢ ∀ (n : ℕ), ∃ C, ∀ (x : Space), (1 + ‖x‖) ^ n * ‖(fun x => f x * g x) x‖ ≤ C
    intro n; obtain ⟨C, c⟩ := c n; obtain ⟨D, d⟩ := d 0
    --> n : ℕ;  C : ℝ;  c : ∀ (x : Space), (1 + ‖x‖) ^ n * ‖f x‖ ≤ C;  D : ℝ
    --> d : ∀ (x : Space), (1 + ‖x‖) ^ 0 * ‖g x‖ ≤ D
    exact ⟨C * D, fun x => by rw [norm_mul, ← mul_assoc]; /-> x : Space  ⊢ (1 + ‖x‖) ^ n * ‖f x‖ * ‖g x‖ ≤ C * D -/ exact mul_le_mul (c x) (by simpa using d x) (by positivity) (le_trans (by positivity) (c x))⟩
  | cm _ c d =>
    --> a✝ : Nice f✝;  c : ℂ;  d : ∀ (n : ℕ), ∃ C, ∀ (x : Space), (1 + ‖x‖) ^ n * ‖f✝ x‖ ≤ C
    --> ⊢ ∀ (n : ℕ), ∃ C, ∀ (x : Space), (1 + ‖x‖) ^ n * ‖(fun x => c * f✝ x) x‖ ≤ C
    intro n; obtain ⟨D, d⟩ := d n
    --> n : ℕ;  D : ℝ;  d : ∀ (x : Space), (1 + ‖x‖) ^ n * ‖f✝ x‖ ≤ D
    exact ⟨‖c‖ * D, fun x => by rw [norm_mul, mul_left_comm]; /-> x : Space  ⊢ ‖c‖ * ((1 + ‖x‖) ^ n * ‖f✝ x‖) ≤ ‖c‖ * D -/ grw [d x]⟩
  | xm _ k d =>
    --> a✝ : Nice f✝;  k : Fin 3;  d : ∀ (n : ℕ), ∃ C, ∀ (x : Space), (1 + ‖x‖) ^ n * ‖f✝ x‖ ≤ C
    --> ⊢ ∀ (n : ℕ), ∃ C, ∀ (x : Space), (1 + ‖x‖) ^ n * ‖(fun x => ↑(x.ofLp k) * f✝ x) x‖ ≤ C
    intro n; obtain ⟨D, d⟩ := d (n + 1)
    --> n : ℕ;  D : ℝ;  d : ∀ (x : Space), (1 + ‖x‖) ^ (n + 1) * ‖f✝ x‖ ≤ D
    exact ⟨D, fun x => le_trans (by rw [norm_mul, pow_succ, mul_assoc, Complex.norm_real]; gcongr; linarith [PiLp.norm_apply_le x k]) (d x)⟩
  --> a✝ : Nice f✝;  d : ∀ (n : ℕ), ∃ C, ∀ (x : Space), (1 + ‖x‖) ^ n * ‖f✝ x‖ ≤ C
  --> ⊢ ∀ (n : ℕ), ∃ C, ∀ (x : Space), (1 + ‖x‖) ^ n * ‖(fun x => (starRingEnd ℂ) (f✝ x)) x‖ ≤ C
  | cj _ d => simpa using d
theorem dom (h : Nice f) (n : ℕ) : ∃ C, ∀ x, ‖f x‖ ≤ C * ((1 + ‖x‖) ^ n)⁻¹ :=
  (h.decay n).imp fun C h x => by rw [le_mul_inv_iff₀ (by positivity), mul_comm]; /-> ⊢ (1 + ‖x‖) ^ n * ‖f x‖ ≤ C -/ exact h x
theorem wint : Integrable fun x : Space => ((1 + ‖x‖) ^ 4)⁻¹ := …  -- left out, as it's much like another proof
theorem int (h : Nice f) : Integrable f := by
  obtain ⟨C, c⟩ := h.dom 4
  --> C : ℝ;  c : ∀ (x : Space), ‖f x‖ ≤ C * ((1 + ‖x‖) ^ 4)⁻¹
  exact (wint.const_mul C).mono' h.sm.continuous.aestronglyMeasurable (.of_forall c)
theorem ibp {f'} {k} (h : Nice f) (d : HD (ee k) f f') : HasI f' 0 := ((h.hd k).int h.int (h.d k).int).cg (fun x => (d.eq h.sm x).symm) rfl
end Nice
def NS : Submodule ℂ (Space → ℂ) where
  carrier := {f | Nice f}
  zero_mem' := Nice.zero
  add_mem' := Nice.add
  smul_mem' c _ h := Nice.cm h c
def NF : Type := NS
instance : AddCommGroup NF := inferInstanceAs (AddCommGroup NS)
instance : Module ℂ NF := inferInstanceAs (Module ℂ NS)
def NF.f (u : NF) : Space → ℂ := Subtype.val u
theorem NF.n (u : NF) : Nice u.f := Subtype.prop u
def Nice.mk {f} (h : Nice f) : NF := ⟨f, h⟩
@[simp] theorem Nice.mk_f {f} (h : Nice f) : h.mk.f = f := rfl
@[ext] theorem NF.ext {u v : NF} (h : ∀ x, u.f x = v.f x) : u = v := Subtype.ext (funext h)
@[simp] theorem NF.add_f (u v : NF) (x) : (u + v).f x = u.f x + v.f x := rfl
@[simp] theorem NF.sub_f (u v : NF) (x) : (u - v).f x = u.f x - v.f x := rfl
@[simp] theorem NF.smul_f (c : ℂ) (u : NF) (x) : (c • u).f x = c * u.f x := rfl
@[simp] theorem NF.zero_f (x) : (0 : NF).f x = 0 := rfl
@[simp] theorem NF.sum_f {α : Type*} (s : Finset α) (u : α → NF) (x) : (∑ i ∈ s, u i).f x = ∑ i ∈ s, (u i).f x :=
  map_sum (AddMonoidHom.mk' (fun u : NF => u.f x) fun _ _ => rfl) _ _
@[reducible] def NF.core : PreInnerProductSpace.Core ℂ NF where
  inner u v := ∫ x, conj (u.f x) * v.f x
  conj_inner_symm u v := by rw [← integral_conj]; /-> ⊢ ∫ (x : Space), (starRingEnd ℂ) ((starRingEnd ℂ) (v.f x) * u.f x) = ∫ (x : Space), (starRingEnd ℂ) (u.f x) * v.f x -/ simp [mul_comm]
  re_inner_nonneg u := (u.n.cj.mul u.n).int.hasI.re.nonneg fun x => by rw [← cinner']; /-> ⊢ 0 ≤ ⟪u.f x, u.f x⟫ -/ exact real_inner_self_nonneg
  add_left u v w := by rw [← integral_add (u.n.cj.mul w.n).int (v.n.cj.mul w.n).int]; /-> ⊢ ∫ (x : Space), (starRingEnd ℂ) ((u + v).f x) * w.f x = ∫ (a : Space), (starRingEnd ℂ) (u.f a) * w.f a + (starRingEnd ℂ) (v.f a) * w.f a -/ simp [add_mul]
  smul_left u v c := by simp [mul_assoc, integral_const_mul]
instance : SeminormedAddCommGroup NF := @InnerProductSpace.Core.toSeminormedAddCommGroup ℂ NF _ _ _ NF.core
instance : InnerProductSpace ℂ NF := InnerProductSpace.ofCore NF.core
notation "⟦" u ", " v "⟧" => inner ℂ u v
theorem NF.ip (u v : NF) : HasI (fun x => conj (u.f x) * v.f x) ⟦u, v⟧ := (u.n.cj.mul v.n).int.hasI
theorem NF.nrm (u : NF) : HasI (fun x => ‖u.f x‖ ^ 2) ⟦u, u⟧.re := (u.ip u).re.cg (fun x => by rw [← cinner', real_inner_self_eq_norm_sq]) rfl
def Av (r : Space) : Space := !₂[-1.3 * r 1 / 2, 1.3 * r 0 / 2, 0]
def Dk (k : Fin 3) (f : Space → ℂ) (x : Space) := pd k f x + Complex.I * (Av x k : ℝ) * f x
theorem Nice.dk {f} (h : Nice f) (k) : Nice (Dk k f) := by
  refine (h.d k).add ?_
  --> ⊢ Nice fun x => Complex.I * ↑((Av x).ofLp k) * f x
  fin_cases k
  --> ⊢ Nice fun x => Complex.I * ↑((Av x).ofLp ((fun i => i) ⟨0, ⋯⟩)) * f x
  · exact ((h.xm 1).cm (-0.65 * Complex.I)).cg fun x => by norm_num [Av]; /-> x : Space  ⊢ Complex.I * (-(13 / 10 * ↑(x.ofLp 1)) / 2) * f x = -(13 / 20 * Complex.I * (↑(x.ofLp 1) * f x)) -/ ring
  --> ⊢ Nice fun x => Complex.I * ↑((Av x).ofLp ((fun i => i) ⟨1, ⋯⟩)) * f x
  · exact ((h.xm 0).cm (0.65 * Complex.I)).cg fun x => by norm_num [Av]; /-> x : Space  ⊢ Complex.I * (13 / 10 * ↑(x.ofLp 0) / 2) * f x = 13 / 20 * Complex.I * (↑(x.ofLp 0) * f x) -/ ring
  --> ⊢ Nice fun x => Complex.I * ↑((Av x).ofLp ((fun i => i) ⟨2, ⋯⟩)) * f x
  · exact Nice.zero.cg fun x => by simp [Av]
def DL (k : Fin 3) : NF →ₗ[ℂ] NF where
  toFun u := (u.n.dk k).mk
  map_add' u v := by
    --> ⊢ ⋯.mk = ⋯.mk + ⋯.mk
    ext x; have : pd k (u + v).f x = _ := ((u.n.hd k).add (v.n.hd k)).eq (u + v).n.sm x
    --> x : Space;  this : pd k (u + v).f x = pd k u.f x + pd k v.f x  ⊢ ⋯.mk.f x = (⋯.mk + ⋯.mk).f x
    simp [Dk, this]; /-> ⊢ pd k u.f x + pd k v.f x + Complex.I * ↑((Av x).ofLp k) * (u.f x + v.f x) = pd k u.f x + Complex.I * ↑((Av x).ofLp k) * u.f x + (pd k v.f x + Complex.I * ↑((Av x).ofLp k) * v.f x) -/ ring
  map_smul' c u := by
    --> ⊢ ⋯.mk = (RingHom.id ℂ) c • ⋯.mk
    ext x; have : pd k (c • u).f x = _ := ((HD.const c).mul (u.n.hd k)).eq (c • u).n.sm x
    --> x : Space;  this : pd k (c • u).f x = 0 * u.f x + c * pd k u.f x
    --> ⊢ ⋯.mk.f x = ((RingHom.id ℂ) c • ⋯.mk).f x
    simp [Dk, this]; /-> ⊢ c * pd k u.f x + Complex.I * ↑((Av x).ofLp k) * (c * u.f x) = c * (pd k u.f x + Complex.I * ↑((Av x).ofLp k) * u.f x) -/ ring
@[simp] theorem DL_f (k u) : (DL k u).f = Dk k u.f := rfl
theorem DL_skew (k u v) : ⟦DL k u, v⟧ = - ⟦u, DL k v⟧ := by
  rw [eq_neg_iff_add_eq_zero]
  --> ⊢ ⟦(DL k) u, v⟧ + ⟦u, (DL k) v⟧ = 0
  exact ((NF.ip _ _).add (NF.ip _ _)).eq ((u.n.cj.mul v.n).ibp ((u.n.hd k).cj.mul (v.n.hd k))) fun x => by simp [Dk]; /-> x : Space  ⊢ ((starRingEnd ℂ) (pd k u.f x) + -(Complex.I * ↑((Av x).ofLp k) * (starRingEnd ℂ) (u.f x))) * v.f x + (starRingEnd ℂ) (u.f x) * (pd k v.f x + Complex.I * ↑((Av x).ofLp k) * v.f x) = (starRingEnd ℂ) (pd k u.f x) * v.f x + (starRingEnd ℂ) (u.f x) * pd k v.f x -/ ring
def TL : NF →ₗ[ℂ] NF := ((-1 / 2 : ℝ) : ℂ) • ∑ k, DL k ∘ₗ DL k
theorem TL_ap (u) : TL u = ((-1 / 2 : ℝ) : ℂ) • ∑ k, DL k (DL k u) := by simp only [TL, LinearMap.smul_apply, LinearMap.sum_apply, LinearMap.comp_apply]
theorem TL_ip (u v) : ⟦u, TL v⟧ = ∑ k, ⟦DL k u, DL k v⟧ / 2 := by
  rw [TL_ap, inner_smul_right, inner_sum, mul_sum]; scs k; rw [DL_skew]; push_cast; /-> k : Fin 3;  x✝ : k ∈ univ  ⊢ -1 / 2 * ⟦u, (DL k) ((DL k) v)⟧ = -⟦u, (DL k) ((DL k) v)⟧ / 2 -/ ring
theorem TL_sym : TL.IsSymmetric := fun u v => by rw [← inner_conj_symm, TL_ip, TL_ip]; /-> ⊢ (starRingEnd ℂ) (∑ k, ⟦(DL k) v, (DL k) u⟧ / 2) = ∑ k, ⟦(DL k) u, (DL k) v⟧ / 2 -/ simp [map_ofNat]
def kin (f : Space → ℂ) (x : Space) : ℝ := ∑ k, ‖Dk k f x‖ ^ 2 / 2
theorem NF.kin (u : NF) : HasI (kin u.f) ⟦u, TL u⟧.re :=
  (HasI.sum univ fun k _ => (DL k u).nrm.mul 2⁻¹).cg (fun x => by simp [_root_.kin, div_eq_inv_mul]) (by rw [TL_ip, Complex.re_sum]; scs k; rw [Complex.div_ofNat_re]; /-> k : Fin 3;  x✝ : k ∈ univ  ⊢ ⟦(DL k) u, (DL k) u⟧.re / 2 = 2⁻¹ * ⟦(DL k) u, (DL k) u⟧.re -/ ring)
def Mult (V : Space → ℝ) := Continuous V ∧ ∀ f, Nice f → Nice fun x => V x * f x
def Mult.L {V} (h : Mult V) : NF →ₗ[ℂ] NF where
  toFun u := (h.2 _ u.n).mk
  map_add' u v := by ext; simp only [Nice.mk_f, NF.add_f]; /-> x✝ : Space  ⊢ ↑(V x✝) * (u.f x✝ + v.f x✝) = ↑(V x✝) * u.f x✝ + ↑(V x✝) * v.f x✝ -/ ring
  map_smul' c u := by ext; simp only [Nice.mk_f, NF.smul_f, RingHom.id_apply]; /-> x✝ : Space  ⊢ ↑(V x✝) * (c * u.f x✝) = c * (↑(V x✝) * u.f x✝) -/ ring
@[simp] theorem Mult.L_f {V} (h : Mult V) (u x) : (h.L u).f x = V x * u.f x := rfl
theorem Mult.sym {V} (h : Mult V) : h.L.IsSymmetric := fun u v => (NF.ip _ _).eq (NF.ip _ _) fun x => by simp; /-> ⊢ ↑(V x) * (starRingEnd ℂ) (u.f x) * v.f x = (starRingEnd ℂ) (u.f x) * (↑(V x) * v.f x) -/ ring
theorem Mult.ip {V} (h : Mult V) (u : NF) : HasI (fun x => V x * ‖u.f x‖ ^ 2) ⟦u, h.L u⟧.re := (NF.ip _ _).re.cg (fun x => by rw [cnorm]; simp; ring) rfl
def gs (a : ℝ) (x : Space) := Real.exp (-a * ‖x‖ ^ 2)
@[fun_prop] theorem gs_cont (a) : Continuous (gs a) := by unfold gs; fun_prop
theorem gs_nice {a} (h : 0 < a) (R : Space) : Nice fun x => gs a (x - R) :=
  ((Nice.gauss (fun _ => a) (fun k => 2 * a * R k) fun _ => h).cm (gs a R)).cg fun x => by
    --> ⊢ ↑(gs a (x - R)) = ↑(gs a R) * Complex.exp (∑ k, (2 * ↑a * ↑(R.ofLp k) * ↑(x.ofLp k) - ↑a * ↑(x.ofLp k) ^ 2))
    simp only [gs, snorm3, Fin.sum_univ_three, PiLp.sub_apply]; push_cast; rw [← Complex.exp_add]; congr 1; /-> ⊢ -↑a * ((↑(x.ofLp 0) - ↑(R.ofLp 0)) ^ 2 + (↑(x.ofLp 1) - ↑(R.ofLp 1)) ^ 2 + (↑(x.ofLp 2) - ↑(R.ofLp 2)) ^ 2) = -↑a * (↑(R.ofLp 0) ^ 2 + ↑(R.ofLp 1) ^ 2 + ↑(R.ofLp 2) ^ 2) + (2 * ↑a * ↑(R.ofLp 0) * ↑(x.ofLp 0) - ↑a * ↑(x.ofLp 0) ^ 2 + (2 * ↑a * ↑(R.ofLp 1) * ↑(x.ofLp 1) - ↑a * ↑(x.ofLp 1) ^ 2) + (2 * ↑a * ↑(R.ofLp 2) * ↑(x.ofLp 2) - ↑a * ↑(x.ofLp 2) ^ 2)) -/ ring
theorem Mult.gs (n) (c a : ℕ → ℝ) (R : ℕ → Space) (h : ∀ i < n, 0 < a i) : Mult fun x => Σ< i : n, c i * gs (a i) (x - R i) :=
  ⟨by fun_prop, fun f hf => ((Nice.sum (range n) fun i hi => (gs_nice (h i (mem_range.1 hi)) (R i)).cm (c i)).mul hf).cg (by simp)⟩
def CC (n : ℕ) (c : ℕ → ℝ) (g : ℕ → NF) : NF := Σ< i : n, (c i : ℂ) • g i
theorem CC_f (n c g x) : (CC n c g).f x = Σ< i : n, c i * (g i).f x := by simp only [CC, NF.sum_f, NF.smul_f]
theorem CC_map (L : NF →ₗ[ℂ] NF) (n c g) : L (CC n c g) = CC n c fun i => L (g i) := by simp only [CC, map_sum, map_smul]
theorem CC_l (n c g f) : ⟦CC n c g, f⟧ = LC n c fun i => ⟦g i, f⟧ := by simp only [CC, LC, sum_inner, inner_smul_left]; /-> ⊢ ∑ x ∈ range n, (starRingEnd ℂ) ↑(c x) * ⟦g x, f⟧ = ∑ x ∈ range n, c x • ⟦g x, f⟧ -/ simp
def IP (u v : NF) (r : ℝ) := ⟦u, v⟧ = r
theorem IP.s {u v r} (h : IP u v r) : IP v u r := by unfold IP at *; rw [← inner_conj_symm, h]; /-> h : ⟦u, v⟧ = ↑r  ⊢ (starRingEnd ℂ) ↑r = ↑r -/ simp
theorem IP.l {n c g v} {r : ℕ → ℝ} (h : ∀ i < n, IP (g i) v (r i)) : IP (CC n c g) v (Σ< i : n, c i * r i) := by
  unfold IP at *; rw [CC_l, LC]; push_cast; sc i hi; rw [h i (mem_range.1 hi)]; /-> h : ∀ i < n, ⟦g i, v⟧ = ↑(r i);  i : ℕ;  hi : i ∈ range n  ⊢ c i • ↑(r i) = ↑(c i) * ↑(r i) -/ simp
theorem IP.r {n c g v} {r : ℕ → ℝ} (h : ∀ i < n, IP v (g i) (r i)) : IP v (CC n c g) (Σ< i : n, c i * r i) := (IP.l fun i hi => (h i hi).s).s
theorem IP.add {u v w r s} (h : IP u v r) (k : IP u w s) : IP u (v + w) (r + s) := by unfold IP at *; rw [inner_add_right, h, k]; /-> h : ⟦u, v⟧ = ↑r;  k : ⟦u, w⟧ = ↑s  ⊢ ↑r + ↑s = ↑(r + s) -/ simp
theorem IP.addl {u v w r s} (h : IP v u r) (k : IP w u s) : IP (v + w) u (r + s) := (h.s.add k.s).s
theorem IP.sub {u v w r s} (h : IP u v r) (k : IP u w s) : IP u (v - w) (r - s) := by unfold IP at *; rw [inner_sub_right, h, k]; /-> h : ⟦u, v⟧ = ↑r;  k : ⟦u, w⟧ = ↑s  ⊢ ↑r - ↑s = ↑(r - s) -/ simp
theorem IP.cg {u v r s} (h : IP u v r) (e : s = r) : IP u v s := e ▸ h
theorem IP.eq {u v r s} (h : IP u v r) (k : IP u v s) : r = s := Complex.ofReal_injective (h.symm.trans k)
end

/-! ## Gaussian integrals -/
noncomputable section
open Finset MeasureTheory
open scoped RealInnerProductSpace ComplexConjugate ContDiff
open Complex (I)
local notation "cexp" => Complex.exp
def mom (m v : ℝ) : ℕ → ℝ
  | 0 => 1
  | 1 => m
  | n + 2 => m * mom m v (n + 1) + (n + 1) * v * mom m v n
theorem mom_succ (m v n) : mom m v (n + 1) = m * mom m v n + n * v * mom m v (n - 1) := by cases n <;> simp [mom]
theorem mom_scale (v u : ℝ) (n) : mom 0 (v * u ^ 2) n = mom 0 v n * u ^ n := by
  induction n using Nat.twoStepInduction <;> simp [mom, *]; /-> a✝¹ : mom 0 (v * u ^ 2) n✝ = mom 0 v n✝ * u ^ n✝;  a✝ : mom 0 (v * u ^ 2) (n✝ + 1) = mom 0 v (n✝ + 1) * u ^ (n✝ + 1)  ⊢ (↑n✝ + 1) * (v * u ^ 2) * (mom 0 v n✝ * u ^ n✝) = (↑n✝ + 1) * v * mom 0 v n✝ * u ^ (n✝ + 2) -/ ring
theorem mom_odd (v : ℝ) (n) (h : n % 2 = 1) : mom 0 v n = 0 := by
  induction n using Nat.twoStepInduction <;> simp_all [mom]
def gf (z : ℂ) (p b c : ℝ) (n : ℕ) (t : ℝ) : ℂ := (z * t - c) ^ n * cexp (b * (z * t) - p * t ^ 2)
theorem gf_int (z : ℂ) {p} (hp : 0 < p) (b c n) : Integrable (gf z p b c n) := by
  induction n generalizing p with
  --> ⊢ Integrable (gf z p b c 0) volume
  | zero => exact (integrable_cexp_quadratic (b := p) (by simpa) (b * z) 0).congr (.of_forall fun t => by simp [gf]; /-> t : ℝ  ⊢ cexp (-(↑p * ↑t ^ 2) + ↑b * z * ↑t) = cexp (↑b * (z * ↑t) - ↑p * ↑t ^ 2) -/ ring_nf)
  | succ n ih =>
    --> ih : ∀ {p : ℝ}, 0 < p → Integrable (gf z p b c n) volume  ⊢ Integrable (gf z p b c (n + 1)) volume
    refine ((ih (half_pos hp)).bdd_mul (f := fun t : ℝ => (z * t - c) * (Real.exp (-(p / 2 * t ^ 2)) : ℝ)) (c := ‖z‖ * (1 + 2 / p) + ‖(c : ℂ)‖)
      (Continuous.aestronglyMeasurable (by fun_prop)) (.of_forall fun t => ?_)).congr (.of_forall fun t => ?_)
    --> t : ℝ  ⊢ ‖(z * ↑t - ↑c) * ↑(Real.exp (-(p / 2 * t ^ 2)))‖ ≤ ‖z‖ * (1 + 2 / p) + ‖↑c‖
    · have a := Real.add_one_le_exp (p / 2 * t ^ 2)
      --> a : p / 2 * t ^ 2 + 1 ≤ Real.exp (p / 2 * t ^ 2)
      have a0 : 0 ≤ p / 2 * t ^ 2 := by positivity
      have a1 : |t| ≤ (1 + 2 / p) * Real.exp (p / 2 * t ^ 2) := by
        grw [← a]; have : 2 / p * (p / 2 * t ^ 2) = t ^ 2 := by field_simp
        --> ⊢ |t| ≤ (1 + 2 / p) * (p / 2 * t ^ 2 + 1)
        nlinarith [sq_abs t, sq_nonneg (|t| - 1), abs_nonneg t, div_pos two_pos hp]
      rw [norm_mul, Complex.norm_real, Real.norm_of_nonneg (Real.exp_pos _).le, Real.exp_neg, mul_inv_le_iff₀ (Real.exp_pos _)]
      --> ⊢ ‖z * ↑t - ↑c‖ ≤ (‖z‖ * (1 + 2 / p) + ‖↑c‖) * Real.exp (p / 2 * t ^ 2)
      grw [norm_sub_le]; rw [norm_mul, Complex.norm_real t, Real.norm_eq_abs]; grw [a1]; /-> ⊢ ‖z‖ * ((1 + 2 / p) * Real.exp (p / 2 * t ^ 2)) + ‖↑c‖ ≤ (‖z‖ * (1 + 2 / p) + ‖↑c‖) * Real.exp (p / 2 * t ^ 2) -/ nlinarith [norm_nonneg (c : ℂ)]
    --> t : ℝ
    --> ⊢ (fun x => (z * ↑x - ↑c) * ↑(Real.exp (-(p / 2 * x ^ 2))) * gf z (p / 2) b c n x) t = gf z p b c (n + 1) t
    · simp only [gf]; push_cast; rw [mul_mul_mul_comm, ← Complex.exp_add, ← pow_succ']; /-> ⊢ (z * ↑t - ↑c) ^ (n + 1) * cexp (-(↑p / 2 * ↑t ^ 2) + (↑b * (z * ↑t) - ↑p / 2 * ↑t ^ 2)) = (z * ↑t - ↑c) ^ (n + 1) * cexp (↑b * (z * ↑t) - ↑p * ↑t ^ 2) -/ ring_nf
theorem gf_I {z : ℂ} {s p : ℝ} (hz : z ^ 2 = s) (hp : 0 < p) (b c n) :
    HasI (gf z p b c n) ((√(Real.pi / p) * Real.exp (s * b ^ 2 / (4 * p)) * mom (s * b / (2 * p) - c) (s / (2 * p)) n : ℝ) : ℂ) := by
  have p0 : (p : ℂ) ≠ 0 := by simpa using hp.ne'
  induction n using Nat.strong_induction_on with | _ n ih
  --> ih : ∀ m < n, HasI (gf z p b c m) ↑(√(Real.pi / p) * Real.exp (s * b ^ 2 / (4 * p)) * mom (s * b / (2 * p) - c) (s / (2 * p)) m)
  rcases n with _ | n
  --> ih : ∀ m < 0, HasI (gf z p b c m) ↑(√(Real.pi / p) * Real.exp (s * b ^ 2 / (4 * p)) * mom (s * b / (2 * p) - c) (s / (2 * p)) m)
  --> ⊢ HasI (gf z p b c 0) ↑(… * mom (s * b / (2 * p) - c) (s / (2 * p)) 0)
  · refine ⟨gf_int z hp .., ?_⟩
    --> ⊢ ∫ (x : ℝ), gf z p b c 0 x = …
    convert integral_cexp_quadratic (b := -p) (by simpa) (b * z) 0 using 1
    --> ⊢ ∫ (x : ℝ), gf z p b c 0 x = ∫ (x : ℝ), cexp (-↑p * ↑x ^ 2 + ↑b * z * ↑x + 0)
    · congr 1; ext t; simp [gf]; /-> t : ℝ  ⊢ cexp (↑b * (z * ↑t) - ↑p * ↑t ^ 2) = cexp (-(↑p * ↑t ^ 2) + ↑b * z * ↑t) -/ ring_nf
    --> ⊢ … = (↑Real.pi / - -↑p) ^ (1 / 2) * cexp (0 - (↑b * z) ^ 2 / (4 * -↑p))
    · rw [mom, mul_one, Complex.ofReal_mul, Real.sqrt_eq_rpow, Complex.ofReal_cpow (by positivity)]; push_cast; rw [neg_neg, ← hz]; congr 2; field_simp; /-> ⊢ z ^ 2 * ↑b ^ 2 = 4 * ↑p * 0 - -(z ^ 2 * ↑b ^ 2) -/ ring
  --> ih : ∀ m < n + 1, …
  --> ⊢ HasI (gf z p b c (n + 1)) ↑(… * mom (s * b / (2 * p) - c) (s / (2 * p)) (n + 1))
  have h := ((ih n (by omega)).mul (s * b / (2 * p) - c)).add ((ih (n - 1) (by omega)).mul (n * (s / (2 * p))))
  --> h : HasI (fun x => (↑s * ↑b / (2 * ↑p) - ↑c) * gf z p b c n x + ↑n * (↑s / (2 * ↑p)) * gf z p b c (n - 1) x) ((↑s * ↑b / (2 * ↑p) - ↑c) * ↑(√(Real.pi / p) * Real.exp (s * b ^ 2 / (4 * p)) * mom (s * b / (2 * p) - c) (s / (2 * p)) n) + ↑n * (↑s / (2 * ↑p)) * ↑(√(Real.pi / p) * Real.exp (s * b ^ 2 / (4 * p)) * mom (s * b / (2 * p) - c) (s / (2 * p)) (n - 1)))
  have k := h.sub (gf_int z hp b c (n + 1)).hasI
  --> k : HasI (fun x => (↑s * ↑b / (2 * ↑p) - ↑c) * gf z p b c n x + ↑n * (↑s / (2 * ↑p)) * gf z p b c (n - 1) x - gf z p b c (n + 1) x) ((↑s * ↑b / (2 * ↑p) - ↑c) * ↑(√(Real.pi / p) * Real.exp (s * b ^ 2 / (4 * p)) * mom (s * b / (2 * p) - c) (s / (2 * p)) n) + ↑n * (↑s / (2 * ↑p)) * ↑(√(Real.pi / p) * Real.exp (s * b ^ 2 / (4 * p)) * mom (s * b / (2 * p) - c) (s / (2 * p)) (n - 1)) - ∫ (x : ℝ), gf z p b c (n + 1) x)
  refine ⟨gf_int z hp .., ?_⟩
  --> ⊢ ∫ (x : ℝ), gf z p b c (n + 1) x = …
  have := k.2.symm.trans (integral_eq_zero_of_hasDerivAt_of_integrable (fun t => ?_) k.1 ((gf_int z hp b c n).const_mul (z / (2 * p))))
  --> this : (↑s * ↑b / (2 * ↑p) - ↑c) * ↑(√(Real.pi / p) * Real.exp (s * b ^ 2 / (4 * p)) * mom (s * b / (2 * p) - c) (s / (2 * p)) n) + ↑n * (↑s / (2 * ↑p)) * ↑(√(Real.pi / p) * Real.exp (s * b ^ 2 / (4 * p)) * mom (s * b / (2 * p) - c) (s / (2 * p)) (n - 1)) - ∫ (x : ℝ), gf z p b c (n + 1) x = 0
  · rw [mom_succ]; push_cast at this ⊢; linear_combination -this
  --> t : ℝ
  --> ⊢ HasDerivAt (fun x => z / (2 * ↑p) * gf z p b c n x) ((↑s * ↑b / (2 * ↑p) - ↑c) * gf z p b c n t + ↑n * (↑s / (2 * ↑p)) * gf z p b c (n - 1) t - gf z p b c (n + 1) t) t
  have d := (hasDerivAt_id' t).ofReal_comp
  --> d : HasDerivAt (fun y => ↑y) (↑1) t
  refine (((((d.const_mul z).sub_const (c : ℂ)).fun_pow n).fun_mul (((d.const_mul z).const_mul (b : ℂ)).fun_sub ((d.fun_pow 2).const_mul (p : ℂ))).cexp).const_mul (z / (2 * p))).congr_deriv ?_
  --> ⊢ z / (2 * ↑p) * (↑n * (z * ↑t - ↑c) ^ (n - 1) * (z * ↑1) * cexp (↑b * (z * ↑t) - ↑p * ↑t ^ 2) + (z * ↑t - ↑c) ^ n * (cexp (↑b * (z * ↑t) - ↑p * ↑t ^ 2) * (↑b * (z * ↑1) - ↑p * (↑2 * ↑t ^ (2 - 1) * ↑1)))) = … - gf z p b c (n + 1) t
  simp only [gf, ← hz, pow_succ _ n]; push_cast; generalize cexp _ = e; field_simp; /-> e : ℂ  ⊢ z * e * (z * ↑n * (z * ↑t - ↑c) ^ (n - 1) + (z * ↑t - ↑c) ^ n * (z * ↑b - 2 * ↑p * ↑t)) = e * ((z * ↑t - ↑c) ^ n * (z ^ 2 * ↑b - 2 * ↑p * ↑c) + z ^ 2 * ↑n * (z * ↑t - ↑c) ^ (n - 1) - 2 * ↑p * (z * ↑t - ↑c) * (z * ↑t - ↑c) ^ n) -/ ring
def N2 (s p q g b1 b2 : ℝ) := √(Real.pi / (p - g * g / q)) * √(Real.pi / q) * Real.exp (s * ((b1 + g / q * b2) ^ 2 / (p - g * g / q) + b2 ^ 2 / q) / 4)
def M2 (s p q g b1 b2 : ℝ) (i j : ℕ) := Σ< t : (j + 1), (j.choose t : ℝ) * (g / q) ^ t * mom (s / (2 * (p - g * g / q)) * (b1 + g / q * b2)) (s / (2 * (p - g * g / q))) (i + t) * mom (s / (2 * q) * b2) (s / (2 * q)) (j - t)
def gf2 (z : ℂ) (p q g b1 b2 : ℝ) (i j : ℕ) (x : ℝ × ℝ) : ℂ := (z * x.1) ^ i * (z * x.2) ^ j * cexp (b1 * (z * x.1) + b2 * (z * x.2) - p * x.1 ^ 2 - q * x.2 ^ 2 + 2 * g * x.1 * x.2)
theorem gf2_I {z : ℂ} {s p q g : ℝ} (hz : z ^ 2 = s) (hq : 0 < q) (hp : 0 < p - g * g / q) (b1 b2 i j) :
    HasI (gf2 z p q g b1 b2 i j) ((N2 s p q g b1 b2 * M2 s p q g b1 b2 i j : ℝ) : ℂ) := by
  have sh {f h : ℝ → ℂ} {a b} (hf : HasI f a) (hh : HasI h b) (k : ℝ) : HasI (fun x : ℝ × ℝ => f x.1 * h (x.2 - k * x.1)) (a * b) := by
    let e : ℝ × ℝ ≃ᵐ ℝ × ℝ := ⟨⟨fun x => (x.1, x.2 - k * x.1), fun x => (x.1, x.2 + k * x.1), fun x => by simp, fun x => by simp⟩, by dsimp; fun_prop, by dsimp; /-> ⊢ Measurable fun x => (x.1, x.2 + k * x.1) -/ fun_prop⟩
    exact HasI.comp (f := fun x : ℝ × ℝ => f x.1 * h x.2) ⟨hf.1.mul_prod hh.1, by rw [← hf.2, ← hh.2]; exact integral_prod_mul f h⟩ e
      ((MeasurePreserving.id volume).skew_product (g := fun x y : ℝ => y - k * x) (by fun_prop) (.of_forall fun x => (measurePreserving_sub_right volume _).map_eq))
  have q0 : (q : ℂ) ≠ 0 := by simpa using hq.ne'
  refine (HasI.sum (range (j + 1)) fun t _ => (sh (gf_I hz hp (b1 + g / q * b2) 0 (i + t)) (gf_I hz hq b2 0 (j - t)) (g / q)).mul (((j.choose t : ℝ) * (g / q) ^ t : ℝ) : ℂ)).cg (fun x => ?_) ?_
  --> x : ℝ × ℝ
  --> ⊢ gf2 z p q g b1 b2 i j x = ∑ i_1 ∈ range (j + 1), ↑(↑(j.choose i_1) * (g / q) ^ i_1) * (gf z (p - g * g / q) (b1 + g / q * b2) 0 (i + i_1) x.1 * gf z q b2 0 (j - i_1) (x.2 - g / q * x.1))
  · have : (z * x.2) ^ j = (g / q * (z * x.1) + z * (x.2 - g / q * x.1)) ^ j := by congr 1; /-> ⊢ z * ↑x.2 = ↑g / ↑q * (z * ↑x.1) + z * (↑x.2 - ↑g / ↑q * ↑x.1) -/ ring
    rw [gf2, this, add_pow, mul_sum, sum_mul]; scs t; simp only [gf]; push_cast
    --> t : ℕ;  x✝ : t ∈ range (j + 1)  ⊢ (long)
    rw [mul_mul_mul_comm _ (cexp _), ← Complex.exp_add, ← mul_assoc _ _ (cexp _)]; congr 1
    --> ⊢ (z * ↑x.1) ^ i * ((↑g / ↑q * (z * ↑x.1)) ^ t * (z * (↑x.2 - ↑g / ↑q * ↑x.1)) ^ (j - t) * ↑(j.choose t)) = ↑(j.choose t) * (↑g / ↑q) ^ t * ((z * ↑x.1 - 0) ^ (i + t) * (z * (↑x.2 - ↑g / ↑q * ↑x.1) - 0) ^ (j - t))
    · rw [sub_zero, sub_zero, mul_pow (g / q : ℂ), pow_add]; generalize z * x.1 = u; generalize (z * (x.2 - g / q * x.1)) = v; generalize (g / q : ℂ) = k; /-> u v k : ℂ  ⊢ u ^ i * (k ^ t * u ^ t * v ^ (j - t) * ↑(j.choose t)) = ↑(j.choose t) * k ^ t * (u ^ i * u ^ t * v ^ (j - t)) -/ ring
    --> ⊢ cexp (↑b1 * (z * ↑x.1) + ↑b2 * (z * ↑x.2) - ↑p * ↑x.1 ^ 2 - ↑q * ↑x.2 ^ 2 + 2 * ↑g * ↑x.1 * ↑x.2) = cexp ((↑b1 + ↑g / ↑q * ↑b2) * (z * ↑x.1) - (↑p - ↑g * ↑g / ↑q) * ↑x.1 ^ 2 + (↑b2 * (z * (↑x.2 - ↑g / ↑q * ↑x.1)) - ↑q * (↑x.2 - ↑g / ↑q * ↑x.1) ^ 2))
    · congr 1; field_simp; /-> ⊢ ↑q * (z * (↑b1 * ↑x.1 + ↑b2 * ↑x.2) - ↑x.1 ^ 2 * ↑p - ↑x.2 ^ 2 * ↑q + ↑x.1 * ↑x.2 * 2 * ↑g) = ↑x.1 * (z * (↑b1 * ↑q + ↑b2 * ↑g) - ↑x.1 * (↑p * ↑q - ↑g ^ 2)) + (↑x.2 * ↑q - ↑x.1 * ↑g) * (z * ↑b2 - (↑x.2 * ↑q - ↑x.1 * ↑g)) -/ ring
  --> ⊢ … = ∑ i_1 ∈ range (j + 1), ↑(↑(j.choose i_1) * (g / q) ^ i_1) * (↑(√(Real.pi / (p - g * g / q)) * Real.exp (s * (b1 + g / q * b2) ^ 2 / (4 * (p - g * g / q))) * mom (s * (b1 + g / q * b2) / (2 * (p - g * g / q)) - 0) (s / (2 * (p - g * g / q))) (i + i_1)) * ↑(√(Real.pi / q) * Real.exp (s * b2 ^ 2 / (4 * q)) * mom (s * b2 / (2 * q) - 0) (s / (2 * q)) (j - i_1)))
  · simp only [← Complex.ofReal_mul, ← Complex.ofReal_sum]; congr 1; rw [M2, mul_sum]; scs t
    --> t : ℕ;  x✝ : t ∈ range (j + 1)
    --> ⊢ N2 s p q g b1 b2 * (↑(j.choose t) * (g / q) ^ t * mom (s / (2 * (p - g * g / q)) * (b1 + g / q * b2)) (s / (2 * (p - g * g / q))) (i + t) * mom (s / (2 * q) * b2) (s / (2 * q)) (j - t)) = ↑(j.choose t) * (g / q) ^ t * (… * mom … (s / (2 * (p - g * g / q))) (i + t) * (… * mom (s * b2 / (2 * q) - 0) (s / (2 * q)) (j - t)))
    rw [N2, show s * ((b1 + g / q * b2) ^ 2 / (p - g * g / q) + b2 ^ 2 / q) / 4 = s * (b1 + g / q * b2) ^ 2 / (4 * (p - g * g / q)) + s * b2 ^ 2 / (4 * q) by
      generalize p - g * g / q = r; ring, Real.exp_add]
    --> ⊢ √(Real.pi / (p - g * g / q)) * √(Real.pi / q) * (… * Real.exp (s * b2 ^ 2 / (4 * q))) * (↑(j.choose t) * (g / q) ^ t * mom (s / (2 * (p - g * g / q)) * (b1 + g / q * b2)) (s / (2 * (p - g * g / q))) (i + t) * mom (s / (2 * q) * b2) (s / (2 * q)) (j - t)) = ↑(j.choose t) * (g / q) ^ t * (√(Real.pi / (p - g * g / q)) * Real.exp (s * (b1 + g / q * b2) ^ 2 / (4 * (p - g * g / q))) * … * …)
    simp only [sub_zero, div_mul_eq_mul_div s]; /-> ⊢ … * (↑(j.choose t) * (g / q) ^ t * mom (s * (b1 + g / q * b2) / (2 * (p - g * g / q))) (s / (2 * (p - g * g / q))) (i + t) * mom (s * b2 / (2 * q)) (s / (2 * q)) (j - t)) = ↑(j.choose t) * (g / q) ^ t * (… * mom (s * (b1 + g / q * b2) / (2 * (p - g * g / q))) (s / (2 * (p - g * g / q))) (i + t) * (… * mom (s * b2 / (2 * q)) (s / (2 * q)) (j - t))) -/ ac_rfl
theorem HasI.sp {f g h : ℝ → ℂ} {a b c} (hf : HasI f a) (hg : HasI g b) (hh : HasI h c) : HasI (fun x : Space => f (x 0) * g (x 1) * h (x 2)) (a * b * c) :=
  ((HasI.pi (f := ![f, g, h]) (a := ![a, b, c]) fun i => by fin_cases i <;> assumption).comp _
    (EuclideanSpace.volume_preserving_symm_measurableEquiv_toLp (Fin 3))).cg (by simp [Fin.prod_univ_three]) (by simp [Fin.prod_univ_three])
theorem HasI.sp2 {f g h : ℝ × ℝ → ℂ} {a b c} (hf : HasI f a) (hg : HasI g b) (hh : HasI h c) :
    HasI (fun x : Space × Space => f (x.1 0, x.2 0) * g (x.1 1, x.2 1) * h (x.1 2, x.2 2)) (a * b * c) := by
  have e := EuclideanSpace.volume_preserving_symm_measurableEquiv_toLp (Fin 3)
  --> e : MeasurePreserving (⇑(MeasurableEquiv.toLp 2 (Fin 3 → ℝ)).symm) volume volume
  exact (((HasI.pi (f := ![f, g, h]) (a := ![a, b, c]) fun i => by fin_cases i <;> assumption).comp _
    (volume_measurePreserving_arrowProdEquivProdArrow ℝ ℝ (Fin 3)).symm).comp (MeasurableEquiv.prodCongr (MeasurableEquiv.toLp 2 _).symm (MeasurableEquiv.toLp 2 _).symm) (e.prod e)).cg
    (fun x => by rw [Fin.prod_univ_three]; rfl) (by simp [Fin.prod_univ_three])
def mono (a b c : ℕ) (x : Space) : ℂ := (x 0 : ℂ) ^ a * (I * x 1) ^ b * (x 2 : ℂ) ^ c
def ax (X : ℝ) : Space := !₂[X, 0, 0]
@[simp] theorem ax0 (X) : ax X 0 = X := rfl
@[simp] theorem ax1 (X) : ax X 1 = 0 := rfl
@[simp] theorem ax2 (X) : ax X 2 = 0 := rfl
theorem ax_zero : ax 0 = 0 := by ext i; /-> i : Fin 3  ⊢ (ax 0).ofLp i = WithLp.ofLp 0 i -/ fin_cases i <;> simp
theorem ax_dist (a b) : ‖ax a - ax b‖ = |a - b| := by rw [← sq_eq_sq₀ (by simp) (by simp), snorm3]; /-> ⊢ (ax a - ax b).ofLp 0 ^ 2 + (ax a - ax b).ofLp 1 ^ 2 + (ax a - ax b).ofLp 2 ^ 2 = |a - b| ^ 2 -/ simp
def G3 (p z bx bY d : ℝ) (x : Space) : ℂ := cexp (d + bx * x 0 + bY * (I * x 1) - p * (x 0 ^ 2 + x 1 ^ 2) - z * x 2 ^ 2)
theorem G3_mul (p z a b d p' z' a' b' d' x) : G3 p z a b d x * G3 p' z' a' b' d' x = G3 (p + p') (z + z') (a + a') (b + b') (d + d') x := by
  simp only [G3, ← Complex.exp_add]; push_cast; congr 1; /-> ⊢ ↑d + ↑a * ↑(x.ofLp 0) + ↑b * (I * ↑(x.ofLp 1)) - ↑p * (↑(x.ofLp 0) ^ 2 + ↑(x.ofLp 1) ^ 2) - ↑z * ↑(x.ofLp 2) ^ 2 + (↑d' + ↑a' * ↑(x.ofLp 0) + ↑b' * (I * ↑(x.ofLp 1)) - ↑p' * (↑(x.ofLp 0) ^ 2 + ↑(x.ofLp 1) ^ 2) - ↑z' * ↑(x.ofLp 2) ^ 2) = ↑d + ↑d' + (↑a + ↑a') * ↑(x.ofLp 0) + (↑b + ↑b') * (I * ↑(x.ofLp 1)) - (↑p + ↑p') * (↑(x.ofLp 0) ^ 2 + ↑(x.ofLp 1) ^ 2) - (↑z + ↑z') * ↑(x.ofLp 2) ^ 2 -/ ring
theorem G3_cj (p z a b d x) : conj (G3 p z a b d x) = G3 p z a (-b) d x := by simp [G3, ← Complex.exp_conj]
theorem gs_G3 (a X x) : (gs a (x - ax X) : ℂ) = G3 a a (2 * a * X) 0 (-a * X ^ 2) x := by
  simp only [gs, G3, snorm3, PiLp.sub_apply, ax0, ax1, ax2]; push_cast; congr 1; /-> ⊢ -↑a * ((↑(x.ofLp 0) - ↑X) ^ 2 + (↑(x.ofLp 1) - 0) ^ 2 + (↑(x.ofLp 2) - 0) ^ 2) = -↑a * ↑X ^ 2 + 2 * ↑a * ↑X * ↑(x.ofLp 0) + 0 * (I * ↑(x.ofLp 1)) - ↑a * (↑(x.ofLp 0) ^ 2 + ↑(x.ofLp 1) ^ 2) - ↑a * ↑(x.ofLp 2) ^ 2 -/ ring
theorem mono_cm (a b c a' b' c' x) : conj (mono a b c x) * mono a' b' c' x = (-1) ^ b * mono (a + a') (b + b') (c + c') x := by
  simp only [mono, map_mul, map_pow, Complex.conj_ofReal, Complex.conj_I, neg_mul]; rw [neg_pow]; /-> ⊢ ↑(x.ofLp 0) ^ a * ((-1) ^ b * (I * ↑(x.ofLp 1)) ^ b) * ↑(x.ofLp 2) ^ c * (↑(x.ofLp 0) ^ a' * (I * ↑(x.ofLp 1)) ^ b' * ↑(x.ofLp 2) ^ c') = (-1) ^ b * (↑(x.ofLp 0) ^ (a + a') * (I * ↑(x.ofLp 1)) ^ (b + b') * ↑(x.ofLp 2) ^ (c + c')) -/ ring
theorem G3_I {p z : ℝ} (hp : 0 < p) (hz : 0 < z) (bx bY d X a b c) : HasI (fun x => mono a b c (x - ax X) * G3 p z bx bY d x)
    ((mom (bx / (2 * p) - X) (1 / (2 * p)) a * mom (-bY / (2 * p)) (-1 / (2 * p)) b * (Real.pi / p * √(Real.pi / z) * Real.exp (d + (bx ^ 2 - bY ^ 2) / (4 * p)) * mom 0 (1 / (2 * z)) c) : ℝ) : ℂ) := by
  refine (((gf_I (z := 1) (s := 1) (by simp) hp bx X a).sp (gf_I (z := I) (s := -1) (by simp) hp bY 0 b) (gf_I (z := 1) (s := 1) (by simp) hz 0 0 c)).mul (Real.exp d : ℝ)).cg (fun x => ?_) ?_
  --> x : Space
  --> ⊢ … = ↑(Real.exp d) * (gf 1 p bx X a (x.ofLp 0) * gf I p bY 0 b (x.ofLp 1) * gf 1 z 0 0 c (x.ofLp 2))
  · rw [G3, show (d + bx * x 0 + bY * (I * x 1) - p * (x 0 ^ 2 + x 1 ^ 2) - z * x 2 ^ 2 : ℂ) = d + (bx * x 0 - p * x 0 ^ 2) + (bY * (I * x 1) - p * x 1 ^ 2) + -(z * x 2 ^ 2) by ring]
    --> ⊢ mono a b c (x - ax X) * cexp (↑d + (↑bx * ↑(x.ofLp 0) - ↑p * ↑(x.ofLp 0) ^ 2) + (↑bY * (I * ↑(x.ofLp 1)) - ↑p * ↑(x.ofLp 1) ^ 2) + -(↑z * ↑(x.ofLp 2) ^ 2)) = …
    simp [gf, mono, Complex.exp_add]; /-> ⊢ (↑(x.ofLp 0) - ↑X) ^ a * (I * ↑(x.ofLp 1)) ^ b * ↑(x.ofLp 2) ^ c * (cexp ↑d * cexp … * cexp … * cexp (-(↑z * ↑(x.ofLp 2) ^ 2))) = cexp ↑d * ((↑(x.ofLp 0) - ↑X) ^ a * cexp (↑bx * ↑(x.ofLp 0) - ↑p * ↑(x.ofLp 0) ^ 2) * ((I * ↑(x.ofLp 1)) ^ b * cexp (↑bY * (I * ↑(x.ofLp 1)) - ↑p * ↑(x.ofLp 1) ^ 2)) * (↑(x.ofLp 2) ^ c * cexp (-(↑z * ↑(x.ofLp 2) ^ 2)))) -/ ring
  --> ⊢ … = ↑(Real.exp d) * (↑(√(Real.pi / p) * Real.exp (1 * bx ^ 2 / (4 * p)) * mom (1 * bx / (2 * p) - X) (1 / (2 * p)) a) * ↑(√(Real.pi / p) * Real.exp (-1 * bY ^ 2 / (4 * p)) * mom (-1 * bY / (2 * p) - 0) (-1 / (2 * p)) b) * ↑(√(Real.pi / z) * Real.exp (1 * 0 ^ 2 / (4 * z)) * mom (1 * 0 / (2 * z) - 0) (1 / (2 * z)) c))
  · simp only [← Complex.ofReal_mul]; congr 1
    --> ⊢ … * … = Real.exp d * (… * … * … * …)
    rw [show d + (bx ^ 2 - bY ^ 2) / (4 * p) = d + bx ^ 2 / (4 * p) + -bY ^ 2 / (4 * p) by ring]
    --> ⊢ … * (Real.pi / p * √(Real.pi / z) * Real.exp (d + bx ^ 2 / (4 * p) + -bY ^ 2 / (4 * p)) * mom 0 (1 / (2 * z)) c) = …
    nth_rewrite 1 [← Real.mul_self_sqrt (div_pos Real.pi_pos hp).le]
    --> ⊢ … * (√(Real.pi / p) * √(Real.pi / p) * √(Real.pi / z) * … * mom 0 (1 / (2 * z)) c) = …
    generalize √(Real.pi / p) = u; generalize √(Real.pi / z) = v
    --> u v : ℝ
    --> ⊢ … * (u * u * v * … * mom 0 (1 / (2 * z)) c) = Real.exp d * (u * Real.exp (1 * bx ^ 2 / (4 * p)) * … * (u * Real.exp (-1 * bY ^ 2 / (4 * p)) * …) * (v * Real.exp (1 * 0 ^ 2 / (4 * z)) * …))
    simp [Real.exp_add]; /-> ⊢ mom (bx / (2 * p) - X) (p⁻¹ * 2⁻¹) a * … * (u * u * v * (Real.exp d * Real.exp (bx ^ 2 / (4 * p)) * Real.exp (-bY ^ 2 / (4 * p))) * mom 0 (z⁻¹ * 2⁻¹) c) = Real.exp d * (u * Real.exp (bx ^ 2 / (4 * p)) * mom (bx / (2 * p) - X) (p⁻¹ * 2⁻¹) a * (u * Real.exp (-bY ^ 2 / (4 * p)) * mom (-bY / (2 * p)) (-1 / (2 * p)) b) * (v * mom 0 (z⁻¹ * 2⁻¹) c)) -/ ring
theorem G3_nice {p z : ℝ} (hp : 0 < p) (hz : 0 < z) (bx bY d X a b c) : Nice fun x => mono a b c (x - ax X) * G3 p z bx bY d x := by
  have s {f} (h : Nice f) (u v : ℂ) (k) (n : ℕ) : Nice fun x => (u * x k - v) ^ n * f x := by
    induction n with
    --> ⊢ Nice fun x => (u * ↑(x.ofLp k) - v) ^ 0 * f x
    | zero => simpa
    --> ih : Nice fun x => (u * ↑(x.ofLp k) - v) ^ n * f x
    --> ⊢ Nice fun x => (u * ↑(x.ofLp k) - v) ^ (n + 1) * f x
    | succ n ih => exact (((ih.xm k).cm u).add (ih.cm (-v))).cg fun x => by ring
  have g : Nice (G3 p z bx bY d) := ((Nice.gauss ![p, p, z] ![bx, bY * I, 0] fun k => by fin_cases k <;> assumption).cm (cexp d)).cg fun x => by
    --> x : Space
    --> ⊢ G3 p z bx bY d x = cexp ↑d * cexp (∑ k, (![↑bx, ↑bY * I, 0] k * ↑(x.ofLp k) - ↑(![p, p, z] k) * ↑(x.ofLp k) ^ 2))
    rw [G3, ← Complex.exp_add, Fin.sum_univ_three]; congr 1; simp; /-> ⊢ ↑d + ↑bx * ↑(x.ofLp 0) + ↑bY * (I * ↑(x.ofLp 1)) - ↑p * (↑(x.ofLp 0) ^ 2 + ↑(x.ofLp 1) ^ 2) - ↑z * ↑(x.ofLp 2) ^ 2 = ↑d + (↑bx * ↑(x.ofLp 0) - ↑p * ↑(x.ofLp 0) ^ 2 + (↑bY * I * ↑(x.ofLp 1) - ↑p * ↑(x.ofLp 1) ^ 2) + -(↑z * ↑(x.ofLp 2) ^ 2)) -/ ring
  exact (s (s (s g 1 0 2 c) I 0 1 b) 1 X 0 a).cg fun x => by simp [mono, mul_assoc]
theorem G6_I {p q z w g : ℝ} (hq : 0 < q) (hp : 0 < p - g * g / q) (hw : 0 < w) (hz : 0 < z - g * g / w) (bx bY cx cY a b c a' b' c') :
    HasI (fun x : Space × Space => mono a b c x.1 * mono a' b' c' x.2 * (G3 p z bx bY 0 x.1 * G3 q w cx cY 0 x.2 * cexp (2 * g * (x.1 0 * x.2 0 + x.1 1 * x.2 1 + x.1 2 * x.2 2))))
    ((N2 1 p q g bx cx * M2 1 p q g bx cx a a' * (N2 (-1) p q g bY cY * M2 (-1) p q g bY cY b b') * (N2 1 z w g 0 0 * M2 1 z w g 0 0 c c') : ℝ) : ℂ) := by
  refine ((gf2_I (z := 1) (s := 1) (by simp) hq hp bx cx a a').sp2 (gf2_I (z := I) (s := -1) (by simp) hq hp bY cY b b') (gf2_I (z := 1) (s := 1) (by simp) hw hz 0 0 c c')).cg (fun x => ?_) (by simp only [Complex.ofReal_mul])
  --> x : Space × Space
  --> ⊢ … = gf2 1 p q g bx cx a a' (x.1.ofLp 0, x.2.ofLp 0) * gf2 I p q g bY cY b b' (x.1.ofLp 1, x.2.ofLp 1) * gf2 1 z w g 0 0 c c' (x.1.ofLp 2, x.2.ofLp 2)
  simp only [gf2, G3]; rw [mul_mul_mul_comm _ (cexp _) _ (cexp _), mul_mul_mul_comm _ (cexp _ * cexp _) _ (cexp _)]; simp only [← Complex.exp_add]; congr 1
  --> ⊢ mono a b c x.1 * mono a' b' c' x.2 = (1 * ↑(x.1.ofLp 0)) ^ a * (1 * ↑(x.2.ofLp 0)) ^ a' * ((I * ↑(x.1.ofLp 1)) ^ b * (I * ↑(x.2.ofLp 1)) ^ b') * ((1 * ↑(x.1.ofLp 2)) ^ c * (1 * ↑(x.2.ofLp 2)) ^ c')
  · simp only [mono]; /-> ⊢ ↑(x.1.ofLp 0) ^ a * (I * ↑(x.1.ofLp 1)) ^ b * ↑(x.1.ofLp 2) ^ c * (↑(x.2.ofLp 0) ^ a' * (I * ↑(x.2.ofLp 1)) ^ b' * ↑(x.2.ofLp 2) ^ c') = … -/ ring
  · congr 1; push_cast; ring
theorem schur_pos {p q g h : ℝ} (hp : 0 < p) (hq : 0 < q) (hg : 0 ≤ g) (e : h * h = g * g) : 0 < p + g - h * h / (q + g) := by
  have : g * g / (q + g) ≤ g := by rw [div_le_iff₀ (by positivity)]; /-> ⊢ g * g ≤ g * (q + g) -/ nlinarith
  rw [e]; /-> ⊢ 0 < p + g - g * g / (q + g) -/ linarith
def Gs (p z X : ℝ) := G3 p z (2 * p * X) (-0.65 * X) (-p * X ^ 2)
open Classical in
def prim (p z X C : ℝ) (a b c : ℕ) : NF := if h : 0 < p ∧ 0 < z then (G3_nice h.1 h.2 (2 * p * X) (-0.65 * X) (-p * X ^ 2) C a b c).mk else 0
theorem prim_f {p z : ℝ} (hp : 0 < p) (hz : 0 < z) (X C a b c) : (prim p z X C a b c).f = fun x => mono a b c (x - ax C) * Gs p z X x := by
  simp only [prim, hp, hz, and_self, dite_true, Nice.mk_f, Gs]
theorem prim_D {p z : ℝ} (hp : 0 < p) (hz : 0 < z) (X C : ℝ) (a b c : ℕ) : let P := prim p z X C
    DL 0 (P a b c) = (a : ℂ) • P (a - 1) b c - (2 * p : ℂ) • P (a + 1) b c + (2 * p * (X - C) : ℂ) • P a b c - (0.65 : ℂ) • P a (b + 1) c ∧
    DL 1 (P a b c) = I • ((b : ℂ) • P a (b - 1) c + (2 * p : ℂ) • P a (b + 1) c + (0.65 : ℂ) • P (a + 1) b c - (0.65 * (X - C) : ℂ) • P a b c) ∧
    DL 2 (P a b c) = (c : ℂ) • P a b (c - 1) - (2 * z : ℂ) • P a b (c + 1) := by
  have sm := (prim p z X C a b c).n.sm
  --> sm : ContDiff ℝ ∞ (prim p z X C a b c).f
  have x (k j) := (HD.co k j).ofR
  --> x : ∀ (k j : Fin 3), HD (ee k) (fun x => ↑(x.ofLp j)) fun x => ↑(if j = k then 1 else 0)
  have K (k) (r : ℝ) := HD.const (v := ee k) (r : ℂ)
  --> K : ∀ (k : Fin 3) (r : ℝ), HD (ee k) (fun x => ↑r) fun x => 0
  have h (k) := (((((x k 0).sub (K k C)).pow a).mul (((HD.const I).mul (x k 1)).pow b)).mul ((x k 2).pow c)).mul
    (((((K k (-p * X ^ 2)).add ((K k (2 * p * X)).mul (x k 0))).add ((K k (-0.65 * X)).mul ((HD.const I).mul (x k 1)))).sub ((K k p).mul (((x k 0).pow 2).add ((x k 1).pow 2)))).sub ((K k z).mul ((x k 2).pow 2))).cexp
  simp only [prim_f hp hz, mono, Gs, G3, PiLp.sub_apply, ax0, ax1, ax2, sub_zero, Complex.ofReal_sub] at sm
  --> sm : ContDiff ℝ ∞ fun x => (↑(x.ofLp 0) - ↑C) ^ a * (I * ↑(x.ofLp 1)) ^ b * ↑(x.ofLp 2) ^ c * cexp (↑(-p * X ^ 2) + ↑(2 * p * X) * ↑(x.ofLp 0) + ↑(-0.65 * X) * (I * ↑(x.ofLp 1)) - ↑p * (↑(x.ofLp 0) ^ 2 + ↑(x.ofLp 1) ^ 2) - ↑z * ↑(x.ofLp 2) ^ 2)
  refine ⟨?_, ?_, ?_⟩ <;> ext y <;>
    simp only [DL_f, Dk, pd, NF.sub_f, NF.add_f, NF.smul_f, prim_f hp hz, mono, Gs, G3, PiLp.sub_apply, ax0, ax1, ax2, sub_zero, Complex.ofReal_sub] <;>
    rw [(h _).eq sm] <;> generalize cexp _ = e <;> simp only [pow_succ _ a, pow_succ _ b, pow_succ _ c] <;>
    generalize (I * y 1) ^ b = u <;> generalize (I * y 1) ^ (b - 1) = v <;> simp [Av] <;> norm_num <;> ring_nf <;> simp only [Complex.I_sq] <;> ring
def tca (t : ℕ) : ℕ := [2, 0, 4, 2, 2, 2, 2, 1, 3, 1, 3, 2].getD t 0
def tcb (t : ℕ) : ℕ := [2, 2, 2, 0, 4, 2, 2, 3, 1, 2, 2, 1].getD t 0
def tcc (t : ℕ) : ℕ := [2, 2, 2, 2, 2, 0, 4, 2, 2, 2, 2, 2].getD t 0
def tco (p z d a b c : ℝ) (t : ℕ) : ℝ := [p * (2 * a + 2 * b + 2) + z * (2 * c + 1) + (0.21125 - 2 * p ^ 2) * d ^ 2, a * (1 - a) / 2, 0.21125 - 2 * p ^ 2,
  b * (b - 1) / 2, 2 * p ^ 2 - 0.21125, c * (1 - c) / 2, -2 * z ^ 2, 0.65 * a, 0.65 * b, -2 * a * p * d, (4 * p ^ 2 - 0.4225) * d, -0.65 * b * d].getD t 0
theorem prim_T {p z : ℝ} (hp : 0 < p) (hz : 0 < z) (X C : ℝ) (a b c : ℕ) : TL (prim p z X C a b c) =
    CC 12 (tco p z (X - C) a b c) fun t => prim p z X C (a + tca t - 2) (b + tcb t - 2) (c + tcc t - 2) := by
  have h := prim_D hp hz X C
  --> h : ∀ (a b c : ℕ), have P := prim p z X C; (DL 0) (P a b c) = ↑a • P (a - 1) b c - (2 * ↑p) • P (a + 1) b c + (2 * ↑p * (↑X - ↑C)) • P a b c - 0.65 • P a (b + 1) c ∧ (DL 1) (P a b c) = I • (↑b • P a (b - 1) c + (2 * ↑p) • P a (b + 1) c + 0.65 • P (a + 1) b c - (0.65 * (↑X - ↑C)) • P a b c) ∧ (DL 2) (P a b c) = ↑c • P a b (c - 1) - (2 * ↑z) • P a b (c + 1)
  generalize prim p z X C = P at *
  --> P : ℕ → ℕ → ℕ → NF;  h : ∀ (a b c : ℕ), have P := P; …
  --> ⊢ TL (P a b c) = CC 12 (tco p z (X - C) ↑a ↑b ↑c) fun t => P (a + tca t - 2) (b + tcb t - 2) (c + tcc t - 2)
  simp only [] at h
  --> h : ∀ (a b c : ℕ), …
  simp only [TL_ap, Fin.sum_univ_three, h, map_add, map_sub, map_smul, CC, sum_range_succ, sum_range_zero]
  ext x; simp only [NF.sub_f, NF.add_f, NF.smul_f, NF.zero_f]
  --> x : Space  ⊢ (long)
  have e (a : ℕ) : a + 0 - 2 = a - 1 - 1 ∧ a + 1 - 2 = a - 1 ∧ a + 3 - 2 = a + 1 ∧ a + 4 - 2 = a + 1 + 1 := by omega
  simp only [tca, tcb, tcc, tco, List.getD_cons_succ, List.getD_cons_zero, Nat.add_sub_cancel, e]
  have e1 (a : ℕ) (F : ℕ → ℂ) : a * F (a - 1 + 1) = a * F a := by cases a <;> simp
  have e2 (a : ℕ) : a * ((a - 1 : ℕ) : ℂ) = a * (a - 1) := by cases a <;> simp
  push_cast
  linear_combination (norm := skip) p * e1 a (fun a => (P a b c).f x) + p * e1 b (fun b => (P a b c).f x) + z * e1 c (fun c => (P a b c).f x)
    - (P (a - 1 - 1) b c).f x / 2 * e2 a + (P a (b - 1 - 1) c).f x / 2 * e2 b - (P a b (c - 1 - 1)).f x / 2 * e2 c
  ring_nf; simp only [Complex.I_sq]; ring
end

/-! ## The angular momentum gap on the sphere -/
noncomputable section
open Finset MeasureTheory
open scoped RealInnerProductSpace ContDiff
abbrev S2 := Metric.sphere (0 : Space) 1
instance : MeasureSpace S2 := ⟨(volume : Measure Space).toSphere⟩
instance : IsFiniteMeasure (volume : Measure S2) := inferInstanceAs (IsFiniteMeasure (volume : Measure Space).toSphere)
theorem sint {f : S2 → ℝ} (h : Continuous f) : Integrable f := h.integrable_of_hasCompactSupport (.of_compactSpace _)
@[fun_prop] theorem scont {f : ℝ → S2 → ℝ} (h : Continuous fun p : ℝ × S2 => f p.1 p.2) : Continuous fun r => ∫ o, f r o := by
  simpa using continuous_parametric_integral_of_continuous (μ := volume) (f := f) h isCompact_univ
def pol (f : Space → ℝ) (r : ℝ) := r ^ 2 * ∫ o : S2, f (r • o.1)
@[fun_prop] theorem pol_cont {f} (h : Continuous f) : Continuous (pol f) := (continuous_pow 2).mul (scont (by fun_prop))
theorem polar {f : Space → ℝ} {c} (h : HasI f c) : IntegrableOn (pol f) (Set.Ioi 0) ∧ ∫ r in Set.Ioi 0, pol f r = c := by
  have m := (volume : Measure Space).measurePreserving_homeomorphUnitSphereProd
  --> m : MeasurePreserving (⇑(homeomorphUnitSphereProd Space)) (Measure.comap Subtype.val volume) (volume.toSphere.prod (Measure.volumeIoiPow (Module.finrank ℝ Space - 1)))
  simp only [finrank_euclideanSpace, Fintype.card_fin] at m
  --> m : MeasurePreserving (⇑(homeomorphUnitSphereProd Space)) (Measure.comap Subtype.val volume) (volume.toSphere.prod (Measure.volumeIoiPow (3 - 1)))
  let F (p : S2 × Set.Ioi (0 : ℝ)) := f (p.2.1 • p.1.1)
  have e : F ∘ homeomorphUnitSphereProd Space = f ∘ Subtype.val := by
    ext ⟨x, hx⟩; have : x ≠ 0 := hx; /-> x : Space;  hx : x ∈ {0}ᶜ  ⊢ (F ∘ ⇑(homeomorphUnitSphereProd Space)) ⟨x, hx⟩ = (f ∘ Subtype.val) ⟨x, hx⟩ -/ simp [F, smul_smul, this]
  have z := (measurableSet_singleton (0 : Space)).compl
  --> z : MeasurableSet {0}ᶜ
  have i := (m.integrable_comp_emb (g := F) (Homeomorph.measurableEmbedding _)).1 (by rw [e, ← integrableOn_iff_comap_subtypeVal z]; /-> ⊢ IntegrableOn f {0}ᶜ volume -/ exact h.1.integrableOn)
  --> i : Integrable F (volume.toSphere.prod (Measure.volumeIoiPow (3 - 1)))
  have j := m.integral_comp (Homeomorph.measurableEmbedding _) F
  --> j : ∫ (x : ↑{0}ᶜ), F ((homeomorphUnitSphereProd Space) x) ∂Measure.comap Subtype.val volume = ∫ (y : ↑(Metric.sphere 0 1) × ↑(Set.Ioi 0)), F y ∂volume.toSphere.prod (Measure.volumeIoiPow (3 - 1))
  rw [show (fun x => F (homeomorphUnitSphereProd Space x)) = fun x => f x.1 from e, integral_subtype_comap z, restrict_compl_singleton, h.2, integral_prod_symm _ i] at j
  --> j : c = ∫ (y : ↑(Set.Ioi 0)), ∫ (x : ↑S2), F (x, y) ∂volume.toSphere ∂Measure.volumeIoiPow (3 - 1)
  have k := i.integral_prod_right
  --> k : Integrable (fun y => ∫ (x : ↑S2), F (x, y) ∂volume.toSphere) (Measure.volumeIoiPow (3 - 1))
  rw [Measure.volumeIoiPow] at j k
  --> j : c = ∫ (y : ↑(Set.Ioi 0)), … ∂(Measure.comap Subtype.val volume).withDensity fun r => ENNReal.ofReal (↑r ^ (3 - 1))
  --> k : Integrable … ((Measure.comap Subtype.val volume).withDensity fun r => ENNReal.ofReal (↑r ^ (3 - 1)))
  rw [integrable_withDensity_iff_integrable_smul' (by fun_prop) (by simp)] at k
  --> k : Integrable (fun x => (ENNReal.ofReal (↑x ^ (3 - 1))).toReal • ∫ (x_1 : ↑S2), F (x_1, x) ∂volume.toSphere) (Measure.comap Subtype.val volume)
  rw [integral_withDensity_eq_integral_toReal_smul (by fun_prop) (by simp)] at j
  --> j : c = ∫ (x : ↑(Set.Ioi 0)), (ENNReal.ofReal (↑x ^ (3 - 1))).toReal • ∫ (x_1 : ↑S2), F (x_1, x) ∂volume.toSphere ∂Measure.comap Subtype.val volume
  simp only [Nat.reduceSub, ENNReal.toReal_ofReal (sq_nonneg _)] at j k
  --> j : c = ∫ (x : ↑(Set.Ioi 0)), ↑x ^ 2 • … ∂Measure.comap Subtype.val volume
  --> k : Integrable (fun x => ↑x ^ 2 • ∫ (x_1 : ↑S2), F (x_1, x) ∂volume.toSphere) (Measure.comap Subtype.val volume)
  exact ⟨(integrableOn_iff_comap_subtypeVal measurableSet_Ioi).2 k, (integral_subtype_comap measurableSet_Ioi _).symm.trans j.symm⟩
theorem HD.nsq (k : Fin 3) : HD (ee k) (fun x : Space => ‖x‖ ^ 2) fun x => 2 * x k := by
  simp only [snorm3]; /-> ⊢ HD (ee k) (fun x => x.ofLp 0 ^ 2 + x.ofLp 1 ^ 2 + x.ofLp 2 ^ 2) fun x => 2 * x.ofLp k -/ exact ((((HD.co k 0).pow 2).add ((HD.co k 1).pow 2)).add ((HD.co k 2).pow 2)).cg fun x => by fin_cases k <;> simp
@[fun_prop] theorem smooth_nsq : ContDiff ℝ ∞ fun x : Space => ‖x‖ ^ 2 := contDiff_norm_sq ℝ
def Lr (i j : Fin 3) (f : Space → ℝ) (x : Space) := x i * pd j f x - x j * pd i f x
theorem Lr_sm {f} (h : ContDiff ℝ ∞ f) (i j) : ContDiff ℝ ∞ (Lr i j f) :=
  (ContDiff.mul (by fun_prop) (smooth_d h _)).sub (ContDiff.mul (by fun_prop) (smooth_d h _))
theorem Lr_int {f} (h : ContDiff ℝ ∞ f) (i j) : ∫ o : S2, Lr i j f o = 0 := by
  have c := (Lr_sm h i j).continuous
  --> c : Continuous (Lr i j f)
  let m (r : ℝ) := ∫ o : S2, Lr i j f (r • o.1)
  have cm : Continuous m := scont (by fun_prop)
  suffices m 1 = 0 by simpa [m]
  by_contra h1
  --> h1 : ¬m 1 = 0  ⊢ False
  obtain ⟨δ, d0, d1⟩ := Metric.eventually_nhds_iff.1 (continuousAt_const.eventually_lt (f := fun _ => (0 : ℝ)) (g := fun t => m √t * m 1) (x₀ := 1) (by fun_prop) (by simpa))
  --> δ : ℝ;  d0 : δ > 0;  d1 : ∀ ⦃y : ℝ⦄, dist y 1 < δ → 0 < m √y * m 1
  let g : ContDiffBump (1 : ℝ) := ⟨δ / 2, δ, by positivity, by linarith⟩
  have g1 : ContDiff ℝ ∞ fun x : Space => g (‖x‖ ^ 2) := g.contDiff.comp smooth_nsq
  have g2 : HasCompactSupport fun x : Space => g (‖x‖ ^ 2) := .intro (isCompact_closedBall 0 (1 + δ)) fun x hx => g.zero_of_le_dist (by
    --> x : Space;  hx : x ∉ Metric.closedBall 0 (1 + δ)  ⊢ g.rOut ≤ dist (‖x‖ ^ 2) 1
    simp at hx; /-> hx : 1 + δ < ‖x‖ -/ exact le_abs.2 (.inl (show δ ≤ _ by nlinarith)))
  have g3 (k) : HD (ee k) (fun x : Space => g (‖x‖ ^ 2)) fun x => deriv g (‖x‖ ^ 2) * (2 * x k) := fun x =>
    (HasDerivAt.comp_of_eq 0 ((g.contDiff (n := 1)).differentiable (by simp) (‖x‖ ^ 2)).hasDerivAt (HD.nsq k x) (by simp) :)
  have a (i j) := ((Nice.test (smooth_ofR (g1.mul (ContDiff.mul (f := fun x : Space => x i) (by fun_prop) h))) (g2.mul_right.comp_left Complex.ofReal_zero)).ibp ((g3 j).mul ((HD.co j i).mul (HD.of h _))).ofR).re
  --> a : ∀ (i j : Fin 3), HasI (fun x => (↑(deriv (↑g) (‖x‖ ^ 2) * (2 * x.ofLp j) * (x.ofLp i * f x) + ↑g (‖x‖ ^ 2) * ((if i = j then 1 else 0) * f x + x.ofLp i * (fderiv ℝ f x) (ee j)))).re) (Complex.re 0)
  have b := polar (((a i j).sub (a j i)).cg (g := fun x => g (‖x‖ ^ 2) * Lr i j f x) (b := 0) (fun x => by simp only [Complex.ofReal_re, Lr, pd, eq_comm (a := i)]; ring) (by simp))
  --> b : IntegrableOn (pol fun x => ↑g (‖x‖ ^ 2) * Lr i j f x) (Set.Ioi 0) volume ∧ ∫ (r : ℝ) in Set.Ioi 0, pol (fun x => ↑g (‖x‖ ^ 2) * Lr i j f x) r = 0
  have e (r) : pol (fun x => g (‖x‖ ^ 2) * Lr i j f x) r * m 1 = r ^ 2 * (g (r ^ 2) * (m r * m 1)) := by
    simp [pol, norm_smul, integral_const_mul, m, mul_assoc]
  have b1 := b.1.mul_const (m 1)
  --> b1 : Integrable (fun x => pol (fun x => ↑g (‖x‖ ^ 2) * Lr i j f x) x * m 1) (volume.restrict (Set.Ioi 0))
  have b2 := congrArg (· * m 1) b.2
  --> b2 : (∫ (r : ℝ) in Set.Ioi 0, pol (fun x => ↑g (‖x‖ ^ 2) * Lr i j f x) r) * m 1 = 0 * m 1
  simp only [← integral_mul_const, e, zero_mul] at b1 b2
  --> b1 : Integrable (fun x => x ^ 2 * (↑g (x ^ 2) * (m x * m 1))) (volume.restrict (Set.Ioi 0))
  --> b2 : ∫ (a : ℝ) in Set.Ioi 0, a ^ 2 * (↑g (a ^ 2) * (m a * m 1)) = 0
  have := g.continuous
  --> this : Continuous ↑g
  have z := Measure.eqOn_open_of_ae_eq ((setIntegral_eq_zero_iff_of_nonneg_ae (ae_restrict_of_forall_mem measurableSet_Ioi fun r hr => mul_nonneg (sq_nonneg _) (by
    --> r : ℝ;  hr : r ∈ Set.Ioi 0  ⊢ 0 ≤ ↑g (r ^ 2) * (m r * m 1)
    by_cases k : dist (r ^ 2) 1 < δ
    --> k : dist (r ^ 2) 1 < δ
    · exact mul_nonneg g.nonneg (by simpa [Real.sqrt_sq (le_of_lt hr)] using (d1 k).le)
    --> k : ¬dist (r ^ 2) 1 < δ
    · simp [g.zero_of_le_dist (not_lt.1 k)])) b1).1 b2) isOpen_Ioi (Continuous.continuousOn (by clear_value m; fun_prop)) continuousOn_const (x := 1) (by simp)
  --> z : (fun r => r ^ 2 * (↑g (r ^ 2) * (m r * m 1))) 1 = 0 1
  simp only [g.one_of_mem_closedBall (Metric.mem_closedBall_self g.rIn_pos.le), one_pow, one_mul, Pi.zero_apply] at z
  --> z : m 1 * m 1 = 0
  exact h1 (mul_self_eq_zero.1 z)
def SS : Submodule ℝ (Space → ℝ) where
  carrier := {f | ContDiff ℝ ∞ f}
  zero_mem' := show ContDiff ℝ ∞ fun _ : Space => (0 : ℝ) from contDiff_const
  add_mem' {f g} (a : ContDiff ℝ ∞ f) (b : ContDiff ℝ ∞ g) := a.add b
  smul_mem' c f (h : ContDiff ℝ ∞ f) := h.const_smul c
def SF : Type := SS
instance : AddCommGroup SF := inferInstanceAs (AddCommGroup SS)
instance : Module ℝ SF := inferInstanceAs (Module ℝ SS)
namespace SF
def f (u : SF) : Space → ℝ := Subtype.val u
theorem n (u : SF) : ContDiff ℝ ∞ u.f := Subtype.prop u
@[fun_prop] theorem c (u : SF) : Continuous u.f := u.n.continuous
def mk (f : Space → ℝ) (h : ContDiff ℝ ∞ f) : SF := ⟨f, h⟩
@[simp] theorem mk_f (f h) : (mk f h).f = f := rfl
@[ext] theorem ext {u v : SF} (h : ∀ x, u.f x = v.f x) : u = v := Subtype.ext (funext h)
@[simp] theorem add_f (u v : SF) (x) : (u + v).f x = u.f x + v.f x := rfl
@[simp] theorem sub_f (u v : SF) (x) : (u - v).f x = u.f x - v.f x := rfl
@[simp] theorem smul_f (c : ℝ) (u : SF) (x) : (c • u).f x = c * u.f x := rfl
theorem LC_f (n c) (u : ℕ → SF) (x) : (LC n c u).f x = Σ< i : n, c i * (u i).f x :=
  map_sum (AddMonoidHom.mk' (fun u : SF => u.f x) fun _ _ => rfl) _ _
@[reducible] def core : PreInnerProductSpace.Core ℝ SF where
  inner u v := ∫ x : S2, u.f x * v.f x
  conj_inner_symm u v := by simp [mul_comm]
  re_inner_nonneg u := integral_nonneg fun _ => mul_self_nonneg _
  add_left u v w := by rw [← integral_add (sint (by fun_prop)) (sint (by fun_prop))]; /-> ⊢ ∫ (x : ↑S2), (u + v).f ↑x * w.f ↑x = ∫ (a : ↑S2), u.f ↑a * w.f ↑a + v.f ↑a * w.f ↑a -/ simp [add_mul]
  smul_left u v c := by simp [mul_assoc, integral_const_mul]
instance : SeminormedAddCommGroup SF := @InnerProductSpace.Core.toSeminormedAddCommGroup ℝ SF _ _ _ core
instance : InnerProductSpace ℝ SF := InnerProductSpace.ofCore core
theorem ip (u v : SF) : HasI (fun x : S2 => u.f x * v.f x) ⟪u, v⟫ := (sint (by fun_prop)).hasI
theorem nrm (u : SF) : HasI (fun x : S2 => u.f x ^ 2) (‖u‖ ^ 2) := (ip u u).cg (fun _ => sq _) (real_inner_self_eq_norm_sq _).symm
def L (i j : Fin 3) : SF →ₗ[ℝ] SF where
  toFun u := mk _ (Lr_sm u.n i j)
  map_add' u v := by
    --> ⊢ mk (Lr i j (u + v).f) ⋯ = mk (Lr i j u.f) ⋯ + mk (Lr i j v.f) ⋯
    ext x; have this (k) : pd k (u + v).f x = _ := ((HD.of u.n _).add (HD.of v.n _)).eq (u + v).n x
    --> x : Space;  this : ∀ (k : Fin 3), pd k (u + v).f x = (fderiv ℝ u.f x) (ee k) + (fderiv ℝ v.f x) (ee k)
    --> ⊢ (mk (Lr i j (u + v).f) ⋯).f x = (mk (Lr i j u.f) ⋯ + mk (Lr i j v.f) ⋯).f x
    simp only [mk_f, add_f, Lr, this]; unfold pd; /-> ⊢ x.ofLp i * ((fderiv ℝ u.f x) (ee j) + (fderiv ℝ v.f x) (ee j)) - x.ofLp j * ((fderiv ℝ u.f x) (ee i) + (fderiv ℝ v.f x) (ee i)) = x.ofLp i * (fderiv ℝ u.f x) (ee j) - x.ofLp j * (fderiv ℝ u.f x) (ee i) + (x.ofLp i * (fderiv ℝ v.f x) (ee j) - x.ofLp j * (fderiv ℝ v.f x) (ee i)) -/ ring
  map_smul' c u := by
    --> ⊢ mk (Lr i j (c • u).f) ⋯ = (RingHom.id ℝ) c • mk (Lr i j u.f) ⋯
    ext x; have this (k) : pd k (c • u).f x = _ := ((HD.const c).mul (HD.of u.n _)).eq (c • u).n x
    --> x : Space;  this : ∀ (k : Fin 3), pd k (c • u).f x = 0 * u.f x + c * (fderiv ℝ u.f x) (ee k)
    --> ⊢ (mk (Lr i j (c • u).f) ⋯).f x = ((RingHom.id ℝ) c • mk (Lr i j u.f) ⋯).f x
    simp only [mk_f, smul_f, Lr, this, RingHom.id_apply]; unfold pd; /-> ⊢ x.ofLp i * (0 * u.f x + c * (fderiv ℝ u.f x) (ee j)) - x.ofLp j * (0 * u.f x + c * (fderiv ℝ u.f x) (ee i)) = c * (x.ofLp i * (fderiv ℝ u.f x) (ee j) - x.ofLp j * (fderiv ℝ u.f x) (ee i)) -/ ring
@[simp] theorem L_f (i j u) : (L i j u).f = Lr i j u.f := rfl
theorem skew (i j u v) : ⟪L i j u, v⟫ = - ⟪u, L i j v⟫ := by
  rw [eq_neg_iff_add_eq_zero, ← ((ip _ _).add (ip _ _)).2, ← Lr_int (u.n.mul v.n) i j]; congr 1; ext x
  --> x : ↑S2
  --> ⊢ (fun x => ((L i j) u).f ↑x * v.f ↑x + u.f ↑x * ((L i j) v).f ↑x) x = Lr i j (fun x => u.f x * v.f x) ↑x
  simp only [L_f, Lr, pd, ((HD.of u.n _).mul (HD.of v.n _)).eq (u.n.mul v.n)]; /-> ⊢ ((↑x).ofLp i * (fderiv ℝ u.f ↑x) (ee j) - (↑x).ofLp j * (fderiv ℝ u.f ↑x) (ee i)) * v.f ↑x + u.f ↑x * ((↑x).ofLp i * (fderiv ℝ v.f ↑x) (ee j) - (↑x).ofLp j * (fderiv ℝ v.f ↑x) (ee i)) = (↑x).ofLp i * ((fderiv ℝ u.f ↑x) (ee j) * v.f ↑x + u.f ↑x * (fderiv ℝ v.f ↑x) (ee j)) - (↑x).ofLp j * ((fderiv ℝ u.f ↑x) (ee i) * v.f ↑x + u.f ↑x * (fderiv ℝ v.f ↑x) (ee i)) -/ ring
def D (u v : SF) := ⟪L 0 1 u, L 0 1 v⟫ + ⟪L 1 2 u, L 1 2 v⟫ + ⟪L 2 0 u, L 2 0 v⟫
def m (a b c : ℕ) : SF := mk (fun x => x 0 ^ a * x 1 ^ b * x 2 ^ c) (by fun_prop)
theorem Lm (a b c : ℕ) : L 0 1 (m a b c) = (b : ℝ) • m (a + 1) (b - 1) c - (a : ℝ) • m (a - 1) (b + 1) c ∧
    L 1 2 (m a b c) = (c : ℝ) • m a (b + 1) (c - 1) - (b : ℝ) • m a (b - 1) (c + 1) ∧ L 2 0 (m a b c) = (a : ℝ) • m (a - 1) b (c + 1) - (c : ℝ) • m (a + 1) b (c - 1) := by
  have this (k x) : pd k (m a b c).f x = _ := ((((HD.co k 0).pow a).mul ((HD.co k 1).pow b)).mul ((HD.co k 2).pow c)).eq (m a b c).n x
  --> this : ∀ (k : Fin 3) (x : Space), pd k (m a b c).f x = ((↑a * x.ofLp 0 ^ (a - 1) * if 0 = k then 1 else 0) * x.ofLp 1 ^ b + x.ofLp 0 ^ a * (↑b * x.ofLp 1 ^ (b - 1) * if 1 = k then 1 else 0)) * x.ofLp 2 ^ c + x.ofLp 0 ^ a * x.ofLp 1 ^ b * (↑c * x.ofLp 2 ^ (c - 1) * if 2 = k then 1 else 0)
  refine ⟨?_, ?_, ?_⟩ <;> ext x <;> simp only [L_f, Lr, this, sub_f, smul_f] <;> simp [m] <;> ring
theorem Dm (u) (a b c : ℕ) : D u (m a b c) = ⟪u, ((a + b + c) * (a + b + c + 1) : ℝ) • m a b c -
    ((a * (a - 1) : ℝ) • m (a - 2) b c + (b * (b - 1) : ℝ) • m a (b - 2) c + (c * (c - 1) : ℝ) • m a b (c - 2))⟫ := by
  simp only [D, skew, ← neg_add, ← inner_add_right, Lm, map_sub, map_smul]; rw [← neg_one_mul]
  refine ((ip _ _).mul _).eq (ip _ _) fun x => ?_
  --> x : ↑S2  ⊢ (long)
  have h := snorm3 x; rw [norm_eq_of_mem_sphere] at h
  --> h : 1 ^ 2 = (↑x).ofLp 0 ^ 2 + (↑x).ofLp 1 ^ 2 + (↑x).ofLp 2 ^ 2  ⊢ (long)
  simp only [add_f, sub_f, smul_f, m, mk_f]
  generalize x.1 0 = p at *; generalize x.1 1 = q at *; generalize x.1 2 = r at *; generalize u.f x = w
  --> p q r : ℝ;  h : 1 ^ 2 = p ^ 2 + q ^ 2 + r ^ 2;  w : ℝ  ⊢ (long)
  have e (a b : ℕ) (p q : ℝ) : b * ((b - 1 : ℕ) * (p ^ (a + 1 + 1) * q ^ (b - 1 - 1)) - (a + 1 : ℕ) * (p ^ (a + 1 - 1) * q ^ (b - 1 + 1)))
      - a * ((b + 1 : ℕ) * (p ^ (a - 1 + 1) * q ^ (b + 1 - 1)) - (a - 1 : ℕ) * (p ^ (a - 1 - 1) * q ^ (b + 1 + 1))) =
      b * (b - 1) * p ^ 2 * p ^ a * q ^ (b - 2) + a * (a - 1) * q ^ 2 * p ^ (a - 2) * q ^ b - (2 * a * b + a + b) * p ^ a * q ^ b := by
    rcases a with _ | a <;> rcases b with _ | b <;> simp only [Nat.add_sub_cancel, Nat.reduceSubDiff] <;> push_cast <;> ring
  have f (a : ℕ) (p : ℝ) : a * (a - 1) * p ^ (a - 2) * p ^ 2 = a * (a - 1) * p ^ a := by rcases a with _ | _ | a <;> simp; /-> ⊢ (↑a + 1 + 1) * (↑a + 1) * p ^ a * p ^ 2 = (↑a + 1 + 1) * (↑a + 1) * p ^ (a + 1 + 1) -/ ring
  linear_combination w * (a * (a - 1) * p ^ (a - 2) * q ^ b * r ^ c + b * (b - 1) * p ^ a * q ^ (b - 2) * r ^ c + c * (c - 1) * p ^ a * q ^ b * r ^ (c - 2)) * h
    - w * (r ^ c * e a b p q + p ^ a * e b c q r + q ^ b * e c a r p) + w * (q ^ b * r ^ c * f a p + p ^ a * r ^ c * f b q + p ^ a * q ^ b * f c r)
def P (N : ℕ) : Submodule ℝ SF := .span ℝ ((fun p : ℕ × ℕ × ℕ => m p.1 p.2.1 p.2.2) '' {p | p.1 + p.2.1 + p.2.2 < N})
theorem mP {a b c N} (h : a + b + c < N) : m a b c ∈ P N := Submodule.subset_span ⟨(a, b, c), h, rfl⟩
theorem Pm : Monotone P := fun _ _ h => Submodule.span_mono (Set.image_mono fun _ k => lt_of_lt_of_le k h)
theorem proj (u : SF) (N) : ∃ p ∈ P N, ∀ q ∈ P N, ⟪u - p, q⟫ = 0 := by
  have : FiniteDimensional ℝ (P N) := .span_of_finite _ (.image _ ((Set.finite_Iic (N, N, N)).subset fun ⟨a, b, c⟩ h => by simp at h ⊢; /-> x✝ : ℕ × ℕ × ℕ;  a b c : ℕ;  h : a + b + c < N  ⊢ a ≤ N ∧ b ≤ N ∧ c ≤ N -/ omega))
  obtain ⟨_, ⟨p, hp, rfl⟩, h⟩ := Submodule.HasOrthogonalProjection.exists_orthogonal (K := (P N).map (SeparationQuotient.mkCLM ℝ SF).toLinearMap) (.mk u)
  --> p : SF;  hp : p ∈ ↑(P N)
  --> h : SeparationQuotient.mk u - ↑(SeparationQuotient.mkCLM ℝ SF) p ∈ (Submodule.map (↑(SeparationQuotient.mkCLM ℝ SF)) (P N))ᗮ
  exact ⟨p, hp, fun q hq => (real_inner_comm _ _).trans (h _ ⟨q, hq, rfl⟩)⟩
theorem DP {N : ℕ} {q} (h : q ∈ P (N + 1)) : ∃ p ∈ P N, ∀ u, D u q = N * (N + 1) * ⟪u, q⟫ + ⟪u, p⟫ := by
  induction h using Submodule.span_induction with
  | mem q h =>
    --> h : q ∈ (fun p => m p.1 p.2.1 p.2.2) '' {p | p.1 + p.2.1 + p.2.2 < N + 1}
    obtain ⟨⟨a, b, c⟩, h : a + b + c < N + 1, rfl⟩ := h
    --> a b c : ℕ;  h : a + b + c < N + 1
    --> ⊢ ∃ p ∈ P N, ∀ (u : SF), u.D ((fun p => m p.1 p.2.1 p.2.2) (a, b, c)) = ↑N * (↑N + 1) * ⟪u, (fun p => m p.1 p.2.1 p.2.2) (a, b, c)⟫ + ⟪u, p⟫
    have s (a : ℕ) (v) (h : 2 ≤ a → v ∈ P N) : (a * (a - 1) : ℝ) • v ∈ P N := by
      rcases a with _ | _ | a; simp; simp; /-> h : 2 ≤ a + 1 + 1 → v ∈ P N  ⊢ (↑(a + 1 + 1) * (↑(a + 1 + 1) - 1)) • v ∈ P N -/ exact Submodule.smul_mem _ _ (h (by omega))
    refine ⟨((a + b + c) * (a + b + c + 1) - N * (N + 1) : ℝ) • m a b c - _, sub_mem ?_ (add_mem (add_mem (s a (m (a - 2) b c) fun _ => mP (by omega)) (s b (m a (b - 2) c) fun _ => mP (by omega))) (s c (m a b (c - 2)) fun _ => mP (by omega))), fun u => ?_⟩
    --> ⊢ ((↑a + ↑b + ↑c) * (↑a + ↑b + ↑c + 1) - ↑N * (↑N + 1)) • m a b c ∈ P N
    · by_cases k : N = a + b + c; simp [k]; /-> k : ¬N = a + b + c -/ exact Submodule.smul_mem _ _ (mP (by omega))
    --> u : SF
    --> ⊢ … = … + ⟪u, ((↑a + ↑b + ↑c) * (↑a + ↑b + ↑c + 1) - ↑N * (↑N + 1)) • m a b c - ((↑a * (↑a - 1)) • m (a - 2) b c + (↑b * (↑b - 1)) • m a (b - 2) c + (↑c * (↑c - 1)) • m a b (c - 2))⟫
    · simp only [Dm, inner_sub_right, real_inner_smul_right]; /-> ⊢ (↑a + ↑b + ↑c) * (↑a + ↑b + ↑c + 1) * ⟪u, m a b c⟫ - ⟪u, … + (↑c * (↑c - 1)) • m a b (c - 2)⟫ = ↑N * (↑N + 1) * ⟪u, m a b c⟫ + (((↑a + ↑b + ↑c) * (↑a + ↑b + ↑c + 1) - ↑N * (↑N + 1)) * ⟪u, m a b c⟫ - ⟪u, (↑a * (↑a - 1)) • m (a - 2) b c + (↑b * (↑b - 1)) • m a (b - 2) c + (↑c * (↑c - 1)) • m a b (c - 2)⟫) -/ ring
  --> ⊢ ∃ p ∈ P N, ∀ (u : SF), u.D 0 = ↑N * (↑N + 1) * ⟪u, 0⟫ + ⟪u, p⟫
  | zero => exact ⟨0, zero_mem _, by simp [D]⟩
  | add x y _ _ a b =>
    --> x y : SF
    --> hx✝ : x ∈ Submodule.span ℝ ((fun p => m p.1 p.2.1 p.2.2) '' {p | p.1 + p.2.1 + p.2.2 < N + 1})
    --> hy✝ : y ∈ Submodule.span ℝ ((fun p => m p.1 p.2.1 p.2.2) '' {p | p.1 + p.2.1 + p.2.2 < N + 1})
    --> a : ∃ p ∈ P N, ∀ (u : SF), u.D x = ↑N * (↑N + 1) * ⟪u, x⟫ + ⟪u, p⟫
    --> b : ∃ p ∈ P N, ∀ (u : SF), u.D y = ↑N * (↑N + 1) * ⟪u, y⟫ + ⟪u, p⟫
    --> ⊢ ∃ p ∈ P N, ∀ (u : SF), u.D (x + y) = ↑N * (↑N + 1) * ⟪u, x + y⟫ + ⟪u, p⟫
    obtain ⟨p, hp, a⟩ := a; obtain ⟨q, hq, b⟩ := b
    --> p : SF;  hp : p ∈ P N;  a : ∀ (u : SF), u.D x = ↑N * (↑N + 1) * ⟪u, x⟫ + ⟪u, p⟫;  hq : q ∈ P N
    --> b : ∀ (u : SF), u.D y = ↑N * (↑N + 1) * ⟪u, y⟫ + ⟪u, q⟫
    exact ⟨_, add_mem hp hq, fun u => by simp only [D, map_add, inner_add_right] at *; linarith [a u, b u]⟩
  | smul r x _ a =>
    --> r : ℝ;  x : SF
    --> hx✝ : x ∈ Submodule.span ℝ ((fun p => m p.1 p.2.1 p.2.2) '' {p | p.1 + p.2.1 + p.2.2 < N + 1})
    --> a : ∃ p ∈ P N, ∀ (u : SF), u.D x = ↑N * (↑N + 1) * ⟪u, x⟫ + ⟪u, p⟫
    --> ⊢ ∃ p ∈ P N, ∀ (u : SF), u.D (r • x) = ↑N * (↑N + 1) * ⟪u, r • x⟫ + ⟪u, p⟫
    obtain ⟨p, hp, a⟩ := a
    --> p : SF;  hp : p ∈ P N;  a : ∀ (u : SF), u.D x = ↑N * (↑N + 1) * ⟪u, x⟫ + ⟪u, p⟫
    exact ⟨_, Submodule.smul_mem _ r hp, fun u => by simp only [D, map_smul, real_inner_smul_right] at *; /-> a : ∀ (u : SF), ⟪(L 0 1) u, (L 0 1) x⟫ + ⟪(L 1 2) u, (L 1 2) x⟫ + ⟪(L 2 0) u, (L 2 0) x⟫ = ↑N * (↑N + 1) * ⟪u, x⟫ + ⟪u, p⟫;  u : SF  ⊢ r * ⟪(L 0 1) u, (L 0 1) x⟫ + r * ⟪(L 1 2) u, (L 1 2) x⟫ + r * ⟪(L 2 0) u, (L 2 0) x⟫ = ↑N * (↑N + 1) * (r * ⟪u, x⟫) + r * ⟪u, p⟫ -/ linear_combination r * a u⟩
theorem one : HasI (fun _ : S2 => (1 : ℝ)) (4 * Real.pi) := by
  refine ⟨integrable_const _, ?_⟩
  --> ⊢ ∫ (x : ↑S2), (fun x => 1) x = 4 * Real.pi
  rw [integral_const, show (volume : Measure S2) = (volume : Measure Space).toSphere from rfl, Measure.toSphere_real_apply_univ, Measure.real, EuclideanSpace.volume_ball_fin_three]
  --> ⊢ (↑(Module.finrank ℝ Space) * (ENNReal.ofReal 1 ^ 3 * ENNReal.ofReal (Real.pi * 4 / 3)).toReal) • 1 = 4 * Real.pi
  simp; rw [ENNReal.toReal_ofReal (by positivity)]; /-> ⊢ 3 * (Real.pi * 4 / 3) = 4 * Real.pi -/ ring
theorem dense (u : SF) {ε : ℝ} (h : 0 < ε) : ∃ N, ∃ p ∈ P N, ‖u - p‖ ^ 2 ≤ ε := by
  let X (k : Fin 3) : C(S2, ℝ) := ⟨fun x => x.1 k, by fun_prop⟩
  obtain ⟨⟨_, g, rfl⟩, hg⟩ := ContinuousMap.exists_mem_subalgebra_near_continuous_of_separatesPoints (MvPolynomial.aeval (R := ℝ) X).range (fun x y h => by
    --> x y : ↑S2;  h : x ≠ y  ⊢ ∃ f ∈ (fun f => ⇑f) '' ↑(MvPolynomial.aeval X).range, f x ≠ f y
    obtain ⟨k, hk⟩ : ∃ k, x.1 k ≠ y.1 k := by contrapose! h; ext k; /-> h : ∀ (k : Fin 3), (↑x).ofLp k = (↑y).ofLp k;  k : Fin 3  ⊢ (↑x).ofLp k = (↑y).ofLp k -/ exact h k
    exact ⟨_, ⟨X k, ⟨MvPolynomial.X k, by simp⟩, rfl⟩, hk⟩) (fun x => u.f x) (by fun_prop) √(ε / (4 * Real.pi)) (by positivity)
  --> g : MvPolynomial (Fin 3) ℝ
  --> hg : ∀ (x : ↑S2), ‖↑⟨(MvPolynomial.aeval X).toRingHom g, ⋯⟩ x - u.f ↑x‖ < √(ε / (4 * Real.pi))
  obtain ⟨N, p, hp, e⟩ : ∃ N, ∃ p ∈ P N, ∀ x : S2, p.f x = MvPolynomial.aeval X g x := by
    clear hg
    induction g using MvPolynomial.induction_on' with
    --> s : Fin 3 →₀ ℕ;  a : ℝ
    --> ⊢ ∃ N, ∃ p ∈ P N, ∀ (x : ↑S2), p.f ↑x = ((MvPolynomial.aeval X) ((MvPolynomial.monomial s) a)) x
    | monomial s a => exact ⟨_, a • m (s 0) (s 1) (s 2), Submodule.smul_mem _ _ (mP (Nat.lt_succ_self _)), fun x => by simp [MvPolynomial.aeval_monomial, Fin.prod_univ_three, m, X]⟩
    | add _ _ a b =>
      --> a : ∃ N, ∃ p ∈ P N, ∀ (x : ↑S2), p.f ↑x = ((MvPolynomial.aeval X) p✝) x
      --> b : ∃ N, ∃ p ∈ P N, ∀ (x : ↑S2), p.f ↑x = ((MvPolynomial.aeval X) q✝) x
      --> ⊢ ∃ N, ∃ p ∈ P N, ∀ (x : ↑S2), p.f ↑x = ((MvPolynomial.aeval X) (p✝ + q✝)) x
      obtain ⟨N, p, hp, a⟩ := a; obtain ⟨K, q, hq, b⟩ := b
      --> N : ℕ;  p : SF;  hp : p ∈ P N;  a : ∀ (x : ↑S2), p.f ↑x = ((MvPolynomial.aeval X) p✝) x;  K : ℕ
      --> q : SF;  hq : q ∈ P K;  b : ∀ (x : ↑S2), q.f ↑x = ((MvPolynomial.aeval X) q✝) x
      exact ⟨N + K, p + q, add_mem (Pm (by omega) hp) (Pm (by omega) hq), fun x => by simp [a, b]⟩
  refine ⟨N, p, hp, ((nrm _).le (one.mul (ε / (4 * Real.pi))) fun x => ?_).trans_eq (by field_simp)⟩
  --> x : ↑S2  ⊢ (u - p).f ↑x ^ 2 ≤ ε / (4 * Real.pi) * 1
  rw [sub_f, e, mul_one, ← sq_abs, abs_sub_comm]; /-> ⊢ |((MvPolynomial.aeval X) g) x - u.f ↑x| ^ 2 ≤ ε / (4 * Real.pi) -/ exact ((Real.lt_sqrt (abs_nonneg _)).1 (hg x)).le
theorem gap (u : SF) : ∃ p : ℕ → SF, (∀ N, p N ∈ P N) ∧ ∀ K, Σ< N : K, 2 * (N + 1 : ℝ) * ‖u - p (N + 1)‖ ^ 2 ≤ D u u := by
  choose p h1 h2 using proj u
  --> p : ℕ → SF;  h1 : ∀ (N : ℕ), p N ∈ P N;  h2 : ∀ (N : ℕ), ∀ q ∈ P N, ⟪u - p N, q⟫ = 0
  let e (N) := ‖u - p N‖ ^ 2
  let d (N) := D (u - p N) (u - p N)
  have py (N q) (hq : q ∈ P N) : ‖u - q‖ ^ 2 = e N + ‖p N - q‖ ^ 2 := by
    rw [← sub_add_sub_cancel u (p N) q, norm_add_sq_real, h2 N _ (sub_mem (h1 N) hq)]; /-> ⊢ ‖u - p N‖ ^ 2 + 2 * 0 + ‖p N - q‖ ^ 2 = e N + ‖p N - q‖ ^ 2 -/ simp [e]
  have st (N : ℕ) : e (N + 1) ≤ e N ∧ d N - d (N + 1) = N * (N + 1) * (e N - e (N + 1)) := by
    have a := Pm N.le_succ (h1 N)
    --> a : p N ∈ P N.succ
    have hq := sub_mem (h1 (N + 1)) a
    --> hq : p (N + 1) - p N ∈ P (N + 1)
    obtain ⟨r, hr, k⟩ := DP hq
    --> r : SF;  hr : r ∈ P N
    --> k : ∀ (u : SF), u.D (p (N + 1) - p N) = ↑N * (↑N + 1) * ⟪u, p (N + 1) - p N⟫ + ⟪u, r⟫
    rw [show e N = _ from py (N + 1) _ a]; refine ⟨by simp, ?_⟩
    --> ⊢ d N - d (N + 1) = ↑N * (↑N + 1) * (e (N + 1) + ‖p (N + 1) - p N‖ ^ 2 - e (N + 1))
    have z := h2 N r hr
    --> z : ⟪u - p N, r⟫ = 0
    simp only [d]; rw [← sub_add_sub_cancel u (p (N + 1)) (p N)] at z ⊢
    --> z : ⟪u - p (N + 1) + (p (N + 1) - p N), r⟫ = 0
    --> ⊢ (u - p (N + 1) + (p (N + 1) - p N)).D (u - p (N + 1) + (p (N + 1) - p N)) - (u - p (N + 1)).D (u - p (N + 1)) = …
    have k1 := k (u - p (N + 1)); have k2 := k (p (N + 1) - p N)
    --> k1 : (u - p (N + 1)).D (p (N + 1) - p N) = ↑N * (↑N + 1) * ⟪u - p (N + 1), p (N + 1) - p N⟫ + ⟪u - p (N + 1), r⟫
    --> k2 : (p (N + 1) - p N).D (p (N + 1) - p N) = ↑N * (↑N + 1) * ⟪p (N + 1) - p N, p (N + 1) - p N⟫ + ⟪p (N + 1) - p N, r⟫
    rw [inner_add_left] at z; rw [h2 _ _ hq] at k1; rw [h2 (N + 1) r (Pm N.le_succ hr)] at k1 z
    --> z : 0 + ⟪p (N + 1) - p N, r⟫ = 0;  k1 : (u - p (N + 1)).D (p (N + 1) - p N) = ↑N * (↑N + 1) * 0 + 0
    generalize p (N + 1) - p N = q at *; generalize u - p (N + 1) = v at *
    --> q : SF;  hq : q ∈ P (N + 1);  k : ∀ (u : SF), u.D q = ↑N * (↑N + 1) * ⟪u, q⟫ + ⟪u, r⟫
    --> z : 0 + ⟪q, r⟫ = 0;  k2 : q.D q = ↑N * (↑N + 1) * ⟪q, q⟫ + ⟪q, r⟫;  v : SF
    --> k1 : v.D q = ↑N * (↑N + 1) * 0 + 0
    --> ⊢ (v + q).D (v + q) - v.D v = ↑N * (↑N + 1) * (e (N + 1) + ‖q‖ ^ 2 - e (N + 1))
    simp only [D, real_inner_self_eq_norm_sq, map_add, norm_add_sq_real] at k1 k2 ⊢; linarith
  have lo (N : ℕ) : N * (N + 1) * e N ≤ d N := by
    have a (K) (h : N ≤ K) : N * (N + 1) * (e N - e K) ≤ d N - d K := by
      induction K, h using Nat.le_induction with
      --> ⊢ ↑N * (↑N + 1) * (e N - e N) ≤ d N - d N
      | base => simp
      --> ih : ↑N * (↑N + 1) * (e N - e K) ≤ d N - d K  ⊢ ↑N * (↑N + 1) * (e N - e (K + 1)) ≤ d N - d (K + 1)
      | succ K h ih => linarith [(st K).2, mul_le_mul_of_nonneg_right (show (N * (N + 1) : ℝ) ≤ K * (K + 1) by gcongr) (sub_nonneg.2 (st K).1)]
    refine le_of_forall_pos_le_add fun ε hε => ?_
    --> ε : ℝ;  hε : 0 < ε  ⊢ ↑N * (↑N + 1) * e N ≤ d N + ε
    obtain ⟨δ, d0, d1⟩ := exists_pos_mul_lt hε (N * (N + 1) : ℝ)
    --> δ : ℝ;  d0 : 0 < δ;  d1 : ↑N * (↑N + 1) * δ < ε
    obtain ⟨K, q, hq, k⟩ := dense u d0
    --> K : ℕ;  q : SF;  hq : q ∈ P K;  k : ‖u - q‖ ^ 2 ≤ δ
    rw [py (N + K) q (Pm (by omega) hq)] at k
    --> k : e (N + K) + ‖p (N + K) - q‖ ^ 2 ≤ δ
    have : 0 ≤ d (N + K) := by simp only [d, D, real_inner_self_eq_norm_sq]; /-> ⊢ 0 ≤ ‖(L 0 1) (u - p (N + K))‖ ^ 2 + ‖(L 1 2) (u - p (N + K))‖ ^ 2 + ‖(L 2 0) (u - p (N + K))‖ ^ 2 -/ positivity
    linarith [a (N + K) (by omega), mul_le_mul_of_nonneg_left (le_of_add_le_of_nonneg_left k (sq_nonneg _)) (show (0 : ℝ) ≤ N * (N + 1) by positivity)]
  refine ⟨p, h1, fun K => ?_⟩
  --> K : ℕ
  have : D u u = Σ< N : K, 2 * (N + 1 : ℝ) * e (N + 1) + d K - K * (K + 1) * e K := by
    induction K with
    --> ⊢ u.D u = ∑ N ∈ range 0, 2 * (↑N + 1) * e (N + 1) + d 0 - ↑0 * (↑0 + 1) * e 0
    | zero => have := h1 0; simp [P] at this; /-> this : p 0 = 0 -/ simp [d, this]
    --> ih : u.D u = ∑ N ∈ range K, 2 * (↑N + 1) * e (N + 1) + d K - ↑K * (↑K + 1) * e K
    --> ⊢ u.D u = ∑ N ∈ range (K + 1), 2 * (↑N + 1) * e (N + 1) + d (K + 1) - ↑(K + 1) * (↑(K + 1) + 1) * e (K + 1)
    | succ K ih => rw [sum_range_succ]; push_cast; /-> ⊢ u.D u = ∑ x ∈ range K, 2 * (↑x + 1) * e (x + 1) + 2 * (↑K + 1) * e (K + 1) + d (K + 1) - (↑K + 1) * (↑K + 1 + 1) * e (K + 1) -/ linarith [(st K).2]
  linarith [lo K]
structure Harm (K H : ℕ) (Y : ℕ → SF) (l : ℕ → ℕ) (N : ℕ → ℝ) : Prop where
  pos : ∀ h < H, 0 < N h
  lt : ∀ h < H, l h < K
  orth : ∀ h < H, ∀ g < H, ⟪Y h, Y g⟫ = if h = g then N h else 0
  span : ∀ a b c, a + b + c < K → ∃ x : ℕ → ℝ, (∀ h < H, a + b + c < l h → x h = 0) ∧ ‖m a b c - LC H x Y‖ = 0
  hom : ∀ h < H, ∀ (r : ℝ) x, (Y h).f (r • x) = r ^ l h * (Y h).f x
variable {K H : ℕ} {Y : ℕ → SF} {l : ℕ → ℕ} {N : ℕ → ℝ}
theorem orthn (o : ∀ h < H, ∀ g < H, ⟪Y h, Y g⟫ = if h = g then N h else 0) (u x) :
    ‖u - LC H x Y‖ ^ 2 = ‖u‖ ^ 2 - Σ< h : H, x h * (2 * ⟪Y h, u⟫ - x h * N h) := by
  rw [norm_sub_sq_real, real_inner_comm, ← real_inner_self_eq_norm_sq (LC ..), LC_inner, LC_inner, sub_add, mul_sum, ← sum_sub_distrib]; congr 1
  --> ⊢ ∑ x_1 ∈ range H, (2 * (x x_1 * ⟪Y x_1, u⟫) - x x_1 * ⟪Y x_1, LC H x Y⟫) = …
  sc h hh; rw [inner_LC, sum_congr rfl fun g hg => by rw [o h (mem_range.1 hh) g (mem_range.1 hg)]]; simp [mem_range.1 hh]; /-> h : ℕ;  hh : h ∈ range H  ⊢ 2 * (x h * ⟪Y h, u⟫) - x h * (x h * N h) = x h * (2 * ⟪Y h, u⟫ - x h * N h) -/ ring
theorem Harm.gap (A : Harm K H Y l N) (u : SF) : K * (K + 1) * ‖u‖ ^ 2 - Σ< h : H, (K * (K + 1) - l h * (l h + 1) : ℝ) * (⟪Y h, u⟫ ^ 2 / N h) ≤ D u u := by
  obtain ⟨p, h1, h2⟩ := SF.gap u
  --> p : ℕ → SF;  h1 : ∀ (N : ℕ), p N ∈ P N
  --> h2 : ∀ (K : ℕ), ∑ N ∈ range K, 2 * (↑N + 1) * ‖u - p (N + 1)‖ ^ 2 ≤ u.D u
  refine le_trans ?_ (h2 K)
  --> ⊢ … ≤ ∑ N ∈ range K, 2 * (↑N + 1) * ‖u - p (N + 1)‖ ^ 2
  have s (n) (hn : n < K) {q} (h : q ∈ P (n + 1)) : ∃ x : ℕ → ℝ, (∀ h < H, n < l h → x h = 0) ∧ ‖q - LC H x Y‖ ≤ 0 := by
    induction h using Submodule.span_induction with
    | mem q h =>
      --> h : q ∈ (fun p => m p.1 p.2.1 p.2.2) '' {p | p.1 + p.2.1 + p.2.2 < n + 1}
      obtain ⟨⟨a, b, c⟩, h : a + b + c < n + 1, rfl⟩ := h
      --> a b c : ℕ;  h : a + b + c < n + 1
      --> ⊢ ∃ x, (∀ h < H, n < l h → x h = 0) ∧ ‖(fun p => m p.1 p.2.1 p.2.2) (a, b, c) - LC H x Y‖ ≤ 0
      exact (A.span a b c (by omega)).imp fun x k => ⟨fun g hg _ => k.1 g hg (by omega), k.2.le⟩
    --> ⊢ ∃ x, (∀ h < H, n < l h → x h = 0) ∧ ‖0 - LC H x Y‖ ≤ 0
    | zero => exact ⟨0, by simp [LC]⟩
    | add _ _ _ _ a b =>
      --> hx✝ : x✝ ∈ Submodule.span ℝ ((fun p => m p.1 p.2.1 p.2.2) '' {p | p.1 + p.2.1 + p.2.2 < n + 1})
      --> hy✝ : y✝ ∈ Submodule.span ℝ ((fun p => m p.1 p.2.1 p.2.2) '' {p | p.1 + p.2.1 + p.2.2 < n + 1})
      --> a : ∃ x, (∀ h < H, n < l h → x h = 0) ∧ ‖x✝ - LC H x Y‖ ≤ 0
      --> b : ∃ x, (∀ h < H, n < l h → x h = 0) ∧ ‖y✝ - LC H x Y‖ ≤ 0
      --> ⊢ ∃ x, (∀ h < H, n < l h → x h = 0) ∧ ‖x✝ + y✝ - LC H x Y‖ ≤ 0
      obtain ⟨x, hx, a⟩ := a; obtain ⟨y, hy, b⟩ := b
      --> x : ℕ → ℝ;  hx : ∀ h < H, n < l h → x h = 0;  a : ‖x✝ - LC H x Y‖ ≤ 0;  y : ℕ → ℝ
      --> hy : ∀ h < H, n < l h → y h = 0;  b : ‖y✝ - LC H y Y‖ ≤ 0
      exact ⟨x + y, by simp +contextual [hx, hy], by simpa [LC, add_smul, sum_add_distrib, add_sub_add_comm] using norm_add_le_of_le a b⟩
    | smul r _ _ a =>
      --> r : ℝ
      --> hx✝ : x✝ ∈ Submodule.span ℝ ((fun p => m p.1 p.2.1 p.2.2) '' {p | p.1 + p.2.1 + p.2.2 < n + 1})
      --> a : ∃ x, (∀ h < H, n < l h → x h = 0) ∧ ‖x✝ - LC H x Y‖ ≤ 0
      --> ⊢ ∃ x, (∀ h < H, n < l h → x h = 0) ∧ ‖r • x✝ - LC H x Y‖ ≤ 0
      obtain ⟨x, hx, a⟩ := a
      --> x : ℕ → ℝ;  hx : ∀ h < H, n < l h → x h = 0;  a : ‖x✝ - LC H x Y‖ ≤ 0
      exact ⟨r • x, by simp +contextual [hx], by simpa [LC, mul_smul, ← smul_sum, ← smul_sub, norm_smul] using mul_le_mul_of_nonneg_left a (abs_nonneg r)⟩
  have t (a) (h : a ≤ K) (z : ℝ) : Σ< n : K, 2 * (n + 1 : ℝ) * (if n < a then 0 else z) = (K * (K + 1) - a * (a + 1)) * z := by
    clear s A
    induction K, h using Nat.le_induction with
    --> ⊢ (∑ n ∈ range a, 2 * (↑n + 1) * if n < a then 0 else z) = (↑a * (↑a + 1) - ↑a * (↑a + 1)) * z
    | base => rw [sum_eq_zero] <;> simp +contextual
    --> ih : (∑ n ∈ range K, 2 * (↑n + 1) * if n < a then 0 else z) = (↑K * (↑K + 1) - ↑a * (↑a + 1)) * z
    --> ⊢ (∑ n ∈ range (K + 1), 2 * (↑n + 1) * if n < a then 0 else z) = (↑(K + 1) * (↑(K + 1) + 1) - ↑a * (↑a + 1)) * z
    | succ K h ih => rw [sum_range_succ, ih, if_neg (by omega)]; push_cast; /-> ⊢ (↑K * (↑K + 1) - ↑a * (↑a + 1)) * z + 2 * (↑K + 1) * z = ((↑K + 1) * (↑K + 1 + 1) - ↑a * (↑a + 1)) * z -/ ring
  trans Σ< n : K, 2 * (n + 1 : ℝ) * (‖u‖ ^ 2 - Σ< h : H, if n < l h then 0 else ⟪Y h, u⟫ ^ 2 / N h)
  --> ⊢ … ≤ ∑ n ∈ range K, 2 * (↑n + 1) * (‖u‖ ^ 2 - ∑ h ∈ range H, if n < l h then 0 else ⟪Y h, u⟫ ^ 2 / N h)
  · simp only [mul_sub, sum_sub_distrib, mul_sum]; rw [sum_comm, sum_congr rfl fun h hh => t _ (A.lt h (mem_range.1 hh)).le _]
    --> ⊢ … ≤ ∑ x ∈ range K, 2 * (↑x + 1) * ‖u‖ ^ 2 - ∑ h ∈ range H, (↑K * (↑K + 1) - ↑(l h) * (↑(l h) + 1)) * (⟪Y h, u⟫ ^ 2 / N h)
    have := t 0 (by omega) (‖u‖ ^ 2); simp at this; /-> this : ∑ x ∈ range K, 2 * (↑x + 1) * ‖u‖ ^ 2 = ↑K * (↑K + 1) * ‖u‖ ^ 2 -/ rw [this]
  --> ⊢ ∑ n ∈ range K, 2 * (↑n + 1) * (‖u‖ ^ 2 - ∑ h ∈ range H, if n < l h then 0 else ⟪Y h, u⟫ ^ 2 / N h) ≤ …
  refine sum_le_sum fun n hn => mul_le_mul_of_nonneg_left ?_ (by positivity)
  --> n : ℕ;  hn : n ∈ range K
  --> ⊢ (‖u‖ ^ 2 - ∑ h ∈ range H, if n < l h then 0 else ⟪Y h, u⟫ ^ 2 / N h) ≤ ‖u - p (n + 1)‖ ^ 2
  obtain ⟨x, a, b⟩ := s n (mem_range.1 hn) (h1 _)
  --> x : ℕ → ℝ;  a : ∀ h < H, n < l h → x h = 0;  b : ‖p (n + 1) - LC H x Y‖ ≤ 0
  trans ‖u - LC H x Y‖ ^ 2
  --> ⊢ (‖u‖ ^ 2 - ∑ h ∈ range H, if n < l h then 0 else ⟪Y h, u⟫ ^ 2 / N h) ≤ ‖u - LC H x Y‖ ^ 2
  · rw [orthn A.orth]; gcongr with h hh; rw [mem_range] at hh; split_ifs with k
    --> h : ℕ;  hh : h < H;  k : n < l h  ⊢ x h * (2 * ⟪Y h, u⟫ - x h * N h) ≤ 0
    · simp [a h hh k]
    --> h : ℕ;  hh : h < H;  k : ¬n < l h  ⊢ x h * (2 * ⟪Y h, u⟫ - x h * N h) ≤ ⟪Y h, u⟫ ^ 2 / N h
    · rw [le_div_iff₀ (A.pos h hh)]; /-> ⊢ x h * (2 * ⟪Y h, u⟫ - x h * N h) * N h ≤ ⟪Y h, u⟫ ^ 2 -/ nlinarith [sq_nonneg (⟪Y h, u⟫ - x h * N h)]
  --> ⊢ ‖u - LC H x Y‖ ^ 2 ≤ ‖u - p (n + 1)‖ ^ 2
  · gcongr; /-> ⊢ ‖u - LC H x Y‖ ≤ ‖u - p (n + 1)‖ -/ linarith [norm_sub_le_norm_sub_add_norm_sub u (p (n + 1)) (LC H x Y)]
theorem moments (n : ℕ) (s : ℕ → ℕ → ℕ → ℝ) (h0 : s 0 0 0 ≠ 0) (h : ∀ a b c : ℕ, a + b + c < n → (a + b + c) * (a + b + c + 1) * s a b c =
    a * (a - 1) * s (a - 2) b c + b * (b - 1) * s a (b - 2) c + c * (c - 1) * s a b (c - 2)) (a b c d e f) (k : a + d + (b + e) + (c + f) < n) :
    ⟪m a b c, m d e f⟫ = 4 * Real.pi / s 0 0 0 * s (a + d) (b + e) (c + f) := by
  rw [(ip _ _).eq (ip (m 0 0 0) (m (a + d) (b + e) (c + f))) fun x => by simp only [m, mk_f]; /-> x : ↑S2  ⊢ (↑x).ofLp 0 ^ a * (↑x).ofLp 1 ^ b * (↑x).ofLp 2 ^ c * ((↑x).ofLp 0 ^ d * (↑x).ofLp 1 ^ e * (↑x).ofLp 2 ^ f) = (↑x).ofLp 0 ^ 0 * (↑x).ofLp 1 ^ 0 * (↑x).ofLp 2 ^ 0 * ((↑x).ofLp 0 ^ (a + d) * (↑x).ofLp 1 ^ (b + e) * (↑x).ofLp 2 ^ (c + f)) -/ ring]
  --> ⊢ ⟪m 0 0 0, m (a + d) (b + e) (c + f)⟫ = 4 * Real.pi / s 0 0 0 * s (a + d) (b + e) (c + f)
  generalize a + d = a, b + e = b, c + f = c at k
  --> k : a + b + c < n  ⊢ ⟪m 0 0 0, m a b c⟫ = 4 * Real.pi / s 0 0 0 * s a b c
  induction' ht : a + b + c using Nat.strong_induction_on with t ih generalizing a b c
  --> t : ℕ
  --> ih : ∀ m < t, ∀ (a b c : ℕ), a + b + c < n → a + b + c = m → ⟪SF.m 0 0 0, SF.m a b c⟫ = 4 * Real.pi / s 0 0 0 * s a b c
  --> ht : a + b + c = t
  by_cases z : t = 0
  --> z : t = 0
  · obtain ⟨rfl, rfl, rfl⟩ : a = 0 ∧ b = 0 ∧ c = 0 := by omega
    --> ⊢ ⟪m 0 0 0, m 0 0 0⟫ = 4 * Real.pi / s 0 0 0 * s 0 0 0
    rw [div_mul_cancel₀ _ h0]; /-> ⊢ ⟪m 0 0 0, m 0 0 0⟫ = 4 * Real.pi -/ exact (ip _ _).eq one (by simp [m])
  --> z : ¬t = 0
  have d := Dm (m 0 0 0) a b c
  --> d : (m 0 0 0).D (m a b c) = ⟪m 0 0 0, ((↑a + ↑b + ↑c) * (↑a + ↑b + ↑c + 1)) • m a b c - ((↑a * (↑a - 1)) • m (a - 2) b c + (↑b * (↑b - 1)) • m a (b - 2) c + (↑c * (↑c - 1)) • m a b (c - 2))⟫
  rw [show D (m 0 0 0) (m a b c) = 0 by simp [D, Lm 0 0 0]] at d
  --> d : 0 = ⟪m 0 0 0, ((↑a + ↑b + ↑c) * (↑a + ↑b + ↑c + 1)) • m a b c - ((↑a * (↑a - 1)) • m (a - 2) b c + (↑b * (↑b - 1)) • m a (b - 2) c + (↑c * (↑c - 1)) • m a b (c - 2))⟫
  simp only [inner_sub_right, inner_add_right, real_inner_smul_right] at d
  --> d : 0 = (↑a + ↑b + ↑c) * (↑a + ↑b + ↑c + 1) * ⟪m 0 0 0, m a b c⟫ - (↑a * (↑a - 1) * ⟪m 0 0 0, m (a - 2) b c⟫ + ↑b * (↑b - 1) * ⟪m 0 0 0, m a (b - 2) c⟫ + ↑c * (↑c - 1) * ⟪m 0 0 0, m a b (c - 2)⟫)
  have r (a : ℕ) {x y : ℝ} (h : 2 ≤ a → x = y) : a * (a - 1) * x = a * (a - 1) * y := by
    rcases a with _ | _ | a; simp; simp; /-> h : 2 ≤ a + 1 + 1 → x = y  ⊢ ↑(a + 1 + 1) * (↑(a + 1 + 1) - 1) * x = ↑(a + 1 + 1) * (↑(a + 1 + 1) - 1) * y -/ rw [h (by omega)]
  have : (0 : ℝ) < a + b + c := by norm_cast; /-> ⊢ 0 < a + b + c -/ omega
  refine mul_left_cancel₀ (a := ((a + b + c) * (a + b + c + 1) : ℝ)) (by positivity) ?_
  --> ⊢ (↑a + ↑b + ↑c) * (↑a + ↑b + ↑c + 1) * ⟪m 0 0 0, m a b c⟫ = (↑a + ↑b + ↑c) * (↑a + ↑b + ↑c + 1) * (4 * Real.pi / s 0 0 0 * s a b c)
  linear_combination -d - 4 * Real.pi / s 0 0 0 * h a b c k + r a (fun _ => ih _ (by omega) (a - 2) b c (by omega) rfl)
    + r b (fun _ => ih _ (by omega) a (b - 2) c (by omega) rfl) + r c (fun _ => ih _ (by omega) a b (c - 2) (by omega) rfl)
end SF
end

/-! ## Radial finite-element lower bounds -/
noncomputable section
open Finset MeasureTheory Filter Topology
def tl (g r : ℝ) : ℕ → ℝ
  | 0 => √Real.pi / (2 * √g) * (1 - Numerics.erf (√g * r))
  | 1 => Real.exp (-g * r ^ 2) / (2 * g)
  | n + 2 => ((n + 1) * tl g r n + r ^ (n + 1) * Real.exp (-g * r ^ 2)) / (2 * g)
theorem tl_d {g : ℝ} (h : 0 < g) (n r) : HasDerivAt (fun r => tl g r n) (-(r ^ n * Real.exp (-g * r ^ 2))) r := by
  have e := ((hasDerivAt_pow 2 r).const_mul (-g)).exp
  --> e : HasDerivAt (fun x => Real.exp (-g * x ^ 2)) (Real.exp (-g * r ^ 2) * (-g * (↑2 * r ^ (2 - 1)))) r
  induction n using Nat.twoStepInduction with
  | zero =>
    --> ⊢ HasDerivAt (fun r => tl g r 0) (-(r ^ 0 * Real.exp (-g * r ^ 2))) r
    have c : Continuous fun t : ℝ => Real.exp (-t ^ 2) := by fun_prop
    refine (((((c.integral_hasStrictDerivAt 0 _).hasDerivAt.comp r ((hasDerivAt_id' r).const_mul √g)).const_mul (2 / √Real.pi)).const_sub 1).const_mul (√Real.pi / (2 * √g))).congr_deriv ?_
    --> ⊢ √Real.pi / (2 * √g) * -(2 / √Real.pi * (Real.exp (-(√g * r) ^ 2) * (√g * 1))) = -(r ^ 0 * Real.exp (-g * r ^ 2))
    rw [mul_pow, Real.sq_sqrt h.le]; /-> ⊢ √Real.pi / (2 * √g) * -(2 / √Real.pi * (Real.exp (-(g * r ^ 2)) * (√g * 1))) = -(r ^ 0 * Real.exp (-g * r ^ 2)) -/ field_simp
  --> ⊢ HasDerivAt (fun r => tl g r 1) (-(r ^ 1 * Real.exp (-g * r ^ 2))) r
  | one => exact (e.div_const _).congr_deriv (by simp; /-> ⊢ -(Real.exp (-(g * r ^ 2)) * (g * (2 * r))) / (2 * g) = -(r * Real.exp (-(g * r ^ 2))) -/ field_simp)
  --> a : HasDerivAt (fun r => tl g r n) (-(r ^ n * Real.exp (-g * r ^ 2))) r
  --> a✝ : HasDerivAt (fun r => tl g r (n + 1)) (-(r ^ (n + 1) * Real.exp (-g * r ^ 2))) r
  --> ⊢ HasDerivAt (fun r => tl g r (n + 2)) (-(r ^ (n + 2) * Real.exp (-g * r ^ 2))) r
  | more n a _ => exact (((a.const_mul _).fun_add ((hasDerivAt_pow _ r).fun_mul e)).div_const _).congr_deriv (by generalize Real.exp _ = x; simp; field_simp; /-> x : ℝ  ⊢ x * (-((↑n + 1) * r ^ n) + ((↑n + 1) * r ^ n + -(r ^ (n + 1) * g * 2 * r))) = -(x * g * 2 * r ^ (n + 2)) -/ ring)
theorem tl_i {g : ℝ} (h : 0 < g) (n : ℕ) : Integrable fun r : ℝ => r ^ n * Real.exp (-g * r ^ 2) := by
  simpa using integrable_rpow_mul_exp_neg_mul_sq h (s := n) (by linarith [n.cast_nonneg (α := ℝ)])
theorem tl_I {g : ℝ} (h : 0 < g) (n : ℕ) (R) : ∫ r in Set.Ioi R, r ^ n * Real.exp (-g * r ^ 2) = tl g R n := by
  have e (n : ℕ) : Tendsto (fun r : ℝ => r ^ n * Real.exp (-g * r ^ 2)) atTop (𝓝 0) := by
    rw [tendsto_zero_iff_norm_tendsto_zero]
    --> ⊢ Tendsto (fun x => ‖x ^ n * Real.exp (-g * x ^ 2)‖) atTop (𝓝 0)
    simpa using (tendsto_rpow_abs_mul_exp_neg_mul_sq_cocompact h n).mono_left atTop_le_cocompact
  have t : Tendsto (fun r => tl g r n) atTop (𝓝 0) := by
    induction n using Nat.twoStepInduction with
    | zero =>
      --> ⊢ Tendsto (fun r => tl g r 0) atTop (𝓝 0)
      have := intervalIntegral_tendsto_integral_Ioi 0 (integrable_exp_neg_mul_sq one_pos).integrableOn (tendsto_id.const_mul_atTop (Real.sqrt_pos.2 h))
      --> this : Tendsto (fun i => ∫ (x : ℝ) in 0..√g * id i, Real.exp (-1 * x ^ 2)) atTop (𝓝 (∫ (x : ℝ) in Set.Ioi 0, Real.exp (-1 * x ^ 2) ∂volume))
      rw [integral_gaussian_Ioi] at this
      --> this : Tendsto (fun i => ∫ (x : ℝ) in 0..√g * id i, Real.exp (-1 * x ^ 2)) atTop (𝓝 (√(Real.pi / 1) / 2))
      simpa [tl, Numerics.erf, (Real.sqrt_pos.2 Real.pi_pos).ne'] using ((this.const_mul (2 / √Real.pi)).const_sub 1).const_mul (√Real.pi / (2 * √g))
    --> ⊢ Tendsto (fun r => tl g r 1) atTop (𝓝 0)
    | one => simpa [tl] using (e 0).div_const (2 * g)
    --> a : Tendsto (fun r => tl g r n) atTop (𝓝 0);  a✝ : Tendsto (fun r => tl g r (n + 1)) atTop (𝓝 0)
    --> ⊢ Tendsto (fun r => tl g r (n + 2)) atTop (𝓝 0)
    | more n a _ => simpa [tl] using ((a.const_mul (n + 1 : ℝ)).add (e (n + 1))).div_const (2 * g)
  simpa [integral_neg] using integral_Ioi_of_hasDerivAt_of_tendsto' (a := R) (fun r _ => tl_d h n r) (tl_i h n).neg.integrableOn t
theorem cell {a b p w : ℝ} (ha : 0 ≤ a) (hab : a < b) (hp : 0 ≤ p) (hw : 0 < w + p / (b - a) ^ 2) {c c' G G0 G1 G2 : ℝ → ℝ} (hc : ∀ t, HasDerivAt c (c' t) t) (hc' : Continuous c')
    (hG : Continuous G) (h0 : ∀ t, HasDerivAt G0 (-G t) t) (h1 : ∀ t, HasDerivAt G1 (-(t * G t)) t) (h2 : ∀ t, HasDerivAt G2 (-G t ^ 2) t) :
    let k := 1 / (w + p / (b - a) ^ 2)
    let q := p / (b - a) ^ 2 * k
    (p / (b - a) + q * w * (b - a) / 3 + p / a) * (a * c a) ^ 2 + (q * w * (b - a) / 3 - 2 * (p / (b - a))) * (a * c a) * (b * c b) + (p / (b - a) + q * w * (b - a) / 3 - p / b) * (b * c b) ^ 2
      - 2 * (q / (b - a) * (b * (G0 a - G0 b) - (G1 a - G1 b)) * (a * c a) + q / (b - a) * (G1 a - G1 b - a * (G0 a - G0 b)) * (b * c b)) - k * (G2 a - G2 b)
      ≤ ∫ t in a..b, (t ^ 2 * (p * c' t ^ 2 + w * c t ^ 2) - 2 * (G t * t * c t)) := by
  intro k q
  --> k q : ℝ  ⊢ (long)
  have D : 0 < b - a := by linarith
  have cc : Continuous c := continuous_iff_continuousAt.2 fun t => (hc t).continuousAt
  have k1 : k * (w + p / (b - a) ^ 2) = 1 := one_div_mul_cancel hw.ne'
  have k0 : 0 ≤ k := by positivity
  clear_value k
  obtain ⟨s, hs⟩ : ∃ s, s = 1 / (b - a) ^ 2 := ⟨_, rfl⟩
  obtain ⟨v, hv⟩ : ∃ v, v = (b * c b - a * c a) / (b - a) := ⟨_, rfl⟩
  obtain ⟨z, hz⟩ : ∃ z, z = a * c a - a * v := ⟨_, rfl⟩
  have hq : q = p * s * k := by simp only [q, hs]; /-> ⊢ p / (b - a) ^ 2 * k = p * (1 / (b - a) ^ 2) * k -/ ring
  have s0 : 0 ≤ s := by rw [hs]; /-> ⊢ 0 ≤ 1 / (b - a) ^ 2 -/ positivity
  rw [div_eq_mul_one_div p, ← hs] at k1
  --> k1 : k * (w + p * s) = 1  ⊢ (long)
  clear_value q
  have i := hasDerivAt_id' (𝕜 := ℝ)
  --> i : ∀ (x : ℝ), HasDerivAt (fun x => x) 1 x  ⊢ (long)
  have u (t) := (i t).fun_mul (hc t)
  --> u : ∀ (t : ℝ), HasDerivAt (fun i => i * c i) (1 * c t + t * c' t) t  ⊢ (long)
  have d (t) := ((((((((u t).const_mul (2 * v)).fun_sub ((i t).const_mul (v ^ 2))).fun_sub ((u t).fun_mul (hc t))).fun_sub
    (((((i t).const_mul 2).sub_const (a + b)).fun_mul (((u t).fun_sub (((i t).const_mul v).const_add z)).fun_pow 2)).const_mul s)).const_mul p).fun_add
    (((((i t).const_mul (z ^ 2)).fun_add (((i t).fun_pow 2).const_mul (z * v))).fun_add (((i t).fun_pow 3).const_mul (v ^ 2 / 3))).const_mul (q * w))).fun_add
    ((((h0 t).const_mul z).fun_add ((h1 t).const_mul v)).const_mul (2 * q))).fun_add ((h2 t).const_mul k)
  refine le_trans (le_of_eq ?_) (intervalIntegral.sub_le_integral_of_hasDeriv_right_of_le hab.le (fun t _ => (d t).continuousAt.continuousWithinAt)
    (fun t _ => (d t).hasDerivWithinAt) (Continuous.integrableOn_Icc (by fun_prop)) fun t ht => ?_)
  · have e (a : ℝ) : p / a * (a * c a) ^ 2 = p * a * c a ^ 2 := by by_cases h : a = 0; simp [h]; /-> h : ¬a = 0 -/ field_simp
    rw [add_mul _ (p / a), sub_mul _ (p / b), e, e]; clear d; subst hz hv hs; field_simp; /-> k1 : k * (w + p * (1 / (b - a) ^ 2)) = 1;  hq : q = p * (1 / (b - a) ^ 2) * k;  s0 : 0 ≤ 1 / (b - a) ^ 2  ⊢ (long) -/ ring
  --> t : ℝ;  ht : t ∈ Set.Ioo a b
  --> ⊢ p * (2 * v * (1 * c t + t * c' t) - v ^ 2 * 1 - ((1 * c t + t * c' t) * c t + t * c t * c' t) - s * (2 * 1 * (t * c t - (z + v * t)) ^ 2 + (2 * t - (a + b)) * (↑2 * (t * c t - (z + v * t)) ^ (2 - 1) * (1 * c t + t * c' t - v * 1)))) + q * w * (z ^ 2 * 1 + z * v * (↑2 * t ^ (2 - 1) * 1) + v ^ 2 / 3 * (↑3 * t ^ (3 - 1) * 1)) + 2 * q * (z * -G t + v * -(t * G t)) + k * -G t ^ 2 ≤ …
  · clear d
    have x1 : s * (2 * t - (a + b)) ^ 2 ≤ 1 := by rw [hs, one_div, inv_mul_le_one₀ (by positivity)]; /-> ⊢ (2 * t - (a + b)) ^ 2 ≤ (b - a) ^ 2 -/ nlinarith [ht.1, ht.2]
    have x2 := mul_nonneg hp (sq_nonneg (c t + t * c' t - v + s * (2 * t - (a + b)) * (t * c t - (z + v * t))))
    --> x2 : 0 ≤ p * (c t + t * c' t - v + s * (2 * t - (a + b)) * (t * c t - (z + v * t))) ^ 2
    have x3 := mul_nonneg (mul_nonneg (mul_nonneg hp s0) (sub_nonneg.2 x1)) (sq_nonneg (t * c t - (z + v * t)))
    --> x3 : 0 ≤ p * s * (1 - s * (2 * t - (a + b)) ^ 2) * (t * c t - (z + v * t)) ^ 2
    have x4 := mul_nonneg k0 (sq_nonneg ((w + p * s) * (t * c t) - (p * s * (z + v * t) + G t)))
    --> x4 : 0 ≤ k * ((w + p * s) * (t * c t) - (p * s * (z + v * t) + G t)) ^ 2
    simp only [Nat.reduceSub, Nat.cast_ofNat, hq]
    --> ⊢ p * (… - s * (2 * 1 * (t * c t - (z + v * t)) ^ 2 + (2 * t - (a + b)) * (2 * (t * c t - (z + v * t)) ^ 1 * (1 * c t + t * c' t - v * 1)))) + p * s * k * w * (z ^ 2 * 1 + z * v * (2 * t ^ 1 * 1) + v ^ 2 / 3 * (3 * t ^ 2 * 1)) + 2 * (p * s * k) * (z * -G t + v * -(t * G t)) + k * -G t ^ 2 ≤ …
    linear_combination x2 + x3 + x4 + ((w + p * s) * (t * c t) ^ 2 - 2 * (t * c t) * (p * s * (z + v * t) + G t) + p * s * (z + v * t) ^ 2) * k1
def RG (m l : ℕ) (a y : ℕ → ℝ) (t : ℝ) := Σ< i : m, y i * (t ^ (l + 1) * Real.exp (-a i * t ^ 2))
@[fun_prop] theorem RG_c (m l a y) : Continuous (RG m l a y) := by unfold RG; /-> ⊢ Continuous fun t => ∑ i ∈ range m, y i * (t ^ (l + 1) * Real.exp (-a i * t ^ 2)) -/ fun_prop
theorem RG_sq (m l a y t) : RG m l a y t ^ 2 = Σ< i : m, Σ< j : m, y i * y j * (t ^ (2 * l + 2) * Real.exp (-(a i + a j) * t ^ 2)) := by
  rw [sq, RG, sum_mul_sum]; scs i j; rw [neg_add, add_mul (-a i), Real.exp_add]; /-> i : ℕ;  x✝¹ : i ∈ range m;  j : ℕ;  x✝ : j ∈ range m  ⊢ y i * (t ^ (l + 1) * Real.exp (-a i * t ^ 2)) * (y j * (t ^ (l + 1) * Real.exp (-a j * t ^ 2))) = y i * y j * (t ^ (2 * l + 2) * (Real.exp (-a i * t ^ 2) * Real.exp (-a j * t ^ 2))) -/ ring
theorem RG_i {m a} (h : ∀ i < m, 0 < a i) (l y) : Integrable fun t => RG m l a y t ^ 2 := by
  simp only [RG_sq]
  --> ⊢ Integrable (fun t => ∑ i ∈ range m, ∑ j ∈ range m, y i * y j * (t ^ (2 * l + 2) * Real.exp (-(a i + a j) * t ^ 2))) volume
  exact integrable_finset_sum _ fun i hi => integrable_finset_sum _ fun j hj => (tl_i (add_pos (h i (mem_range.1 hi)) (h j (mem_range.1 hj))) _).const_mul _
def Radial (n : ℕ) (r p w : ℕ → ℝ) (wi : ℝ) (l m : ℕ) (a : ℕ → ℝ) (Λ : ℕ → ℕ → ℝ) := ∀ c c' : ℝ → ℝ, (∀ t, HasDerivAt c (c' t) t) → Continuous c' → ∀ d : ℕ → ℝ, ∃ y : ℕ → ℝ,
  Σ< i : m, Σ< j : m, Λ i j * (d i * d j) - 2 * Σ< i : m, y i * d i + (∫ t in Set.Ioi (r n), RG m l a y t ^ 2) / wi ≤
    Σ< k : n, ∫ t in r k..r (k + 1), (t ^ 2 * (p k * c' t ^ 2 + w k * c t ^ 2) - 2 * (RG m l a y t * t * c t))
section
variable (n : ℕ) (r p w : ℕ → ℝ) (wi : ℝ) (l m : ℕ) (a : ℕ → ℝ) (Λ Y : ℕ → ℕ → ℝ)
def rK (k : ℕ) := 1 / (w k + p k / (r (k + 1) - r k) ^ 2)
def rQ (k : ℕ) := p k / (r (k + 1) - r k) ^ 2 * rK r p w k
def rI (g : ℝ) (k : ℕ) := tl g (r k) l - tl g (r (k + 1)) l
def rC (i j : ℕ) := Σ< k : n, rK r p w k * rI r (2 * l + 2) (a i + a j) k + tl (a i + a j) (r n) (2 * l + 2) / wi
def rBL (i k : ℕ) := rQ r p w k / (r (k + 1) - r k) * (r (k + 1) * rI r (l + 1) (a i) k - rI r (l + 2) (a i) k)
def rBR (i k : ℕ) := rQ r p w k / (r (k + 1) - r k) * (rI r (l + 2) (a i) k - r k * rI r (l + 1) (a i) k)
def rJ (i v : ℕ) := (if v = n + 1 + i then 1 else 0) - (if v < n then rBL r p w l a i v else 0) - (if 0 < v ∧ v ≤ n then rBR r p w l a i (v - 1) else 0)
def rP (k : ℕ) := p k / (r (k + 1) - r k)
def rW (k : ℕ) := rQ r p w k * w k * (r (k + 1) - r k) / 3
def rM (v u : ℕ) := (if v < n then (if u = v then (if v = 0 then 1e30 else rP r p v + rW r p w v + p v / r v) else 0) + (if u = v + 1 then rW r p w v - 2 * rP r p v else 0) else 0)
  + (if 0 < v ∧ v ≤ n then (if u = v then rP r p (v - 1) + rW r p w (v - 1) - p (v - 1) / r v else 0) else 0)
  - (if n < v then (if n < u then Λ (v - (n + 1)) (u - (n + 1)) else 0) else 0) + Σ< i : m, Y i v * (2 * rJ n r p w l a i u - Σ< j : m, rC n r p w wi l a i j * Y j u)
theorem radial (r0 : r 0 = 0) (hr : ∀ k < n, 0 ≤ r k ∧ r k < r (k + 1) ∧ 0 ≤ p k ∧ 0 < w k + p k / (r (k + 1) - r k) ^ 2) (ha : ∀ i < m, 0 < a i)
    (h : Numerics.psd (n + 1 + m) (rM n r p w wi l m a Λ Y)) : Radial n r p w wi l m a Λ := by
  intro c c' hc hc' d
  --> c c' : ℝ → ℝ;  hc : ∀ (t : ℝ), HasDerivAt c (c' t) t;  hc' : Continuous c';  d : ℕ → ℝ
  --> ⊢ ∃ y, ∑ i ∈ range m, ∑ j ∈ range m, Λ i j * (d i * d j) - 2 * ∑ i ∈ range m, y i * d i + (∫ (t : ℝ) in Set.Ioi (r n), RG m l a y t ^ 2) / wi ≤ ∑ k ∈ range n, ∫ (t : ℝ) in r k..r (k + 1), t ^ 2 * (p k * c' t ^ 2 + w k * c t ^ 2) - 2 * (RG m l a y t * t * c t)
  obtain ⟨z, z1, z2⟩ : ∃ z : ℕ → ℝ, (∀ v ≤ n, z v = r v * c (r v)) ∧ ∀ i, z (n + 1 + i) = d i :=
    ⟨fun v => if v ≤ n then r v * c (r v) else d (v - (n + 1)), by simp +contextual, fun i => by simp; /-> i : ℕ  ⊢ n + 1 + i ≤ n → r (n + 1 + i) * c (r (n + 1 + i)) = d i -/ omega⟩
  obtain ⟨y, hy⟩ : ∃ y : ℕ → ℝ, ∀ i, y i = Σ< v : (n + 1 + m), Y i v * z v := ⟨_, fun _ => rfl⟩
  use y
  --> ⊢ ∑ i ∈ range m, ∑ j ∈ range m, Λ i j * (d i * d j) - 2 * ∑ i ∈ range m, y i * d i + (∫ (t : ℝ) in Set.Ioi (r n), RG m l a y t ^ 2) / wi ≤ ∑ k ∈ range n, ∫ (t : ℝ) in r k..r (k + 1), t ^ 2 * (p k * c' t ^ 2 + w k * c t ^ 2) - 2 * (RG m l a y t * t * c t)
  have A {i} (hi : i ∈ range m) := ha i (mem_range.1 hi)
  --> A : ∀ {i : ℕ}, i ∈ range m → 0 < a i
  have s1 (f : ℕ → ℝ) : Σ< v : (n + 1 + m), (if v < n then f v else 0) = Σ< k : n, f k := sum_lt (by omega) f
  have s2 (f : ℕ → ℝ) : Σ< v : (n + 1 + m), (if 0 < v ∧ v ≤ n then f v else 0) = Σ< k : n, f (k + 1) := by
    rw [add_right_comm, sum_range_succ', ← sum_lt (n.le_add_right m)]; /-> ⊢ ((∑ k ∈ range (n + m), if 0 < k + 1 ∧ k + 1 ≤ n then f (k + 1) else 0) + if 0 < 0 ∧ 0 ≤ n then f 0 else 0) = ∑ i ∈ range (n + m), if i < n then f (i + 1) else 0 -/ simp
  have s3 (f : ℕ → ℝ) : Σ< v : (n + 1 + m), (if n < v then f v else 0) = Σ< i : m, f (n + 1 + i) := by
    rw [sum_range_add, sum_eq_zero fun v hv => if_neg (by simp at hv; omega), zero_add]; scs i; /-> i : ℕ;  x✝ : i ∈ range m  ⊢ (if n < n + 1 + i then f (n + 1 + i) else 0) = f (n + 1 + i) -/ exact if_pos (by omega)
  have e1 (i) (hi : i ∈ range m) : Σ< v : (n + 1 + m), rJ n r p w l a i v * z v = d i - Σ< k : n, (rBL r p w l a i k * z k + rBR r p w l a i k * z (k + 1)) := by
    simp only [rJ, sub_mul, ite_mul, zero_mul, sum_sub_distrib, s1, s2]; simp [mem_range.1 hi, z2, sum_add_distrib]; /-> ⊢ d i - ∑ k ∈ range n, rBL r p w l a i k * z k - ∑ x ∈ range n, rBR r p w l a i x * z (x + 1) = d i - (∑ x ∈ range n, rBL r p w l a i x * z x + ∑ x ∈ range n, rBR r p w l a i x * z (x + 1)) -/ ring
  have e2 : Σ< v : (n + 1 + m), Σ< u : (n + 1 + m), z v * (Σ< i : m, Y i v * (2 * rJ n r p w l a i u - Σ< j : m, rC n r p w wi l a i j * Y j u)) * z u =
      2 * Σ< i : m, y i * d i - Σ< k : n, 2 * Σ< i : m, y i * (rBL r p w l a i k * z k + rBR r p w l a i k * z (k + 1)) - Σ< i : m, Σ< j : m, y i * y j * rC n r p w wi l a i j := by
    trans Σ< i : m, y i * (2 * Σ< v : (n + 1 + m), rJ n r p w l a i v * z v - Σ< j : m, y j * rC n r p w wi l a i j)
    --> ⊢ … = ∑ i ∈ range m, y i * (2 * ∑ v ∈ range (n + 1 + m), rJ n r p w l a i v * z v - ∑ j ∈ range m, y j * rC n r p w wi l a i j)
    · conv_lhs => simp only [mul_sum, sum_mul]
      --> ⊢ ∑ x ∈ range (n + 1 + m), ∑ x_1 ∈ range (n + 1 + m), ∑ i ∈ range m, z x * (Y i x * (2 * rJ n r p w l a i x_1 - ∑ j ∈ range m, rC n r p w wi l a i j * Y j x_1)) * z x_1 = …
      rw [← rot3]; scs i; rw [hy, sum_mul]; scs v; simp only [hy, sum_mul]; rw [sum_comm (s := range m)]
      --> i : ℕ;  x✝¹ : i ∈ range m;  v : ℕ;  x✝ : v ∈ range (n + 1 + m)
      --> ⊢ ∑ c ∈ range (n + 1 + m), z v * (Y i v * (2 * rJ n r p w l a i c - ∑ j ∈ range m, rC n r p w wi l a i j * Y j c)) * z c = Y i v * z v * (… - ∑ y ∈ range (n + 1 + m), ∑ x ∈ range m, Y x y * z y * rC n r p w wi l a i x)
      simp only [mul_sub, sub_mul, sum_sub_distrib, mul_sum, sum_mul]; congr 1; scs u; ring; scs u j; /-> u : ℕ;  x✝¹ : u ∈ range (n + 1 + m);  j : ℕ;  x✝ : j ∈ range m  ⊢ z v * (Y i v * (rC n r p w wi l a i j * Y j u)) * z u = Y i v * z v * (Y j u * z u * rC n r p w wi l a i j) -/ ring
    --> ⊢ ∑ i ∈ range m, y i * (2 * ∑ v ∈ range (n + 1 + m), rJ n r p w l a i v * z v - ∑ j ∈ range m, y j * rC n r p w wi l a i j) = …
    · rw [← mul_sum, sum_comm (s := range n), mul_sum, mul_sum, ← sum_sub_distrib, ← sum_sub_distrib]; sc i hi; simp only [e1 i hi, mul_assoc, ← mul_sum]; /-> i : ℕ;  hi : i ∈ range m  ⊢ y i * (2 * (d i - ∑ k ∈ range n, …) - ∑ j ∈ range m, y j * rC n r p w wi l a i j) = 2 * (y i * d i) - 2 * (y i * ∑ k ∈ range n, (rBL r p w l a i k * z k + rBR r p w l a i k * z (k + 1))) - y i * ∑ i_1 ∈ range m, y i_1 * rC n r p w wi l a i i_1 -/ ring
  have e3 : Σ< i : m, Σ< j : m, y i * y j * rC n r p w wi l a i j = Σ< k : n, rK r p w k * Σ< i : m, Σ< j : m, y i * y j * rI r (2 * l + 2) (a i + a j) k + (∫ t in Set.Ioi (r n), RG m l a y t ^ 2) / wi := by
    have I {i} (hi : i ∈ range m) (j) (hj : j ∈ range m) := ((tl_i (add_pos (A hi) (A hj)) (2 * l + 2)).const_mul (y i * y j)).restrict (s := Set.Ioi (r n))
    --> I : ∀ {i : ℕ}, i ∈ range m → ∀ j ∈ range m, Integrable (fun x => y i * y j * (x ^ (2 * l + 2) * Real.exp (-(a i + a j) * x ^ 2))) (volume.restrict (Set.Ioi (r n)))
    simp only [RG_sq, mul_sum]; rw [rot3, integral_finset_sum _ fun i hi => integrable_finset_sum _ (I hi), sum_div, ← sum_add_distrib]; sc i hi
    --> i : ℕ;  hi : i ∈ range m
    --> ⊢ … = ∑ c ∈ range m, ∑ a_1 ∈ range n, rK r p w a_1 * (y i * y c * rI r (2 * l + 2) (a i + a c) a_1) + (∫ (a_1 : ℝ) in Set.Ioi (r n), ∑ i_1 ∈ range m, y i * y i_1 * (a_1 ^ (2 * l + 2) * Real.exp (-(a i + a i_1) * a_1 ^ 2))) / wi
    rw [integral_finset_sum _ (I hi), sum_div, ← sum_add_distrib]; sc j hj
    --> j : ℕ;  hj : j ∈ range m
    --> ⊢ y i * y j * rC n r p w wi l a i j = ∑ a_1 ∈ range n, rK r p w a_1 * (y i * y j * rI r (2 * l + 2) (a i + a j) a_1) + (∫ (a_1 : ℝ) in Set.Ioi (r n), y i * y j * (a_1 ^ (2 * l + 2) * Real.exp (-(a i + a j) * a_1 ^ 2))) / wi
    rw [integral_const_mul, tl_I (add_pos (A hi) (A hj)), rC, mul_add, mul_sum, mul_div_assoc]; congr 1; scs k; /-> k : ℕ;  x✝ : k ∈ range n  ⊢ y i * y j * (rK r p w k * rI r (2 * l + 2) (a i + a j) k) = rK r p w k * (y i * y j * rI r (2 * l + 2) (a i + a j) k) -/ ring
  have H := h z
  simp only [rM, mul_add (z _), mul_sub (z _), add_mul _ _ (z _), sub_mul _ _ (z _), sum_add_distrib, sum_sub_distrib] at H
  rw [e2, e3] at H
  simp only [mul_ite, ite_mul, mul_zero, zero_mul, sum_ite_irrel, sum_const_zero, s1, s2, s3, z2, Nat.add_sub_cancel_left, Nat.add_sub_cancel, mul_add (z _), add_mul (ite ..)] at H
  rw [show Σ< i : m, Σ< j : m, d i * Λ i j * d j = Σ< i : m, Σ< j : m, Λ i j * (d i * d j) by scs i j; ring] at H
  have fin {f1 f2 f3 f4 F : ℕ → ℝ} {L D T : ℝ} (H : 0 ≤ Σ< k : n, f1 k + Σ< k : n, f2 k - L + (D - Σ< k : n, f3 k - (Σ< k : n, f4 k + T))) (K : ∀ k ∈ range n, f1 k + f2 k - f3 k - f4 k ≤ F k) :
      L - D + T ≤ Σ< k : n, F k := by
    have := sum_le_sum K; simp only [sum_add_distrib, sum_sub_distrib] at this; /-> this : ∑ x ∈ range n, f1 x + ∑ x ∈ range n, f2 x - ∑ x ∈ range n, f3 x - ∑ x ∈ range n, f4 x ≤ ∑ i ∈ range n, F i -/ linarith
  refine fin H fun k hk => ?_
  --> k : ℕ;  hk : k ∈ range n  ⊢ (long)
  clear H e1 e2 e3 fin
  rw [mem_range] at hk; obtain ⟨r1, r2, r3, r4⟩ := hr k hk
  --> hk : k < n;  r1 : 0 ≤ r k;  r2 : r k < r (k + 1);  r3 : 0 ≤ p k
  --> r4 : 0 < w k + p k / (r (k + 1) - r k) ^ 2  ⊢ (long)
  refine le_trans (le_of_eq ?_) (cell r1 r2 r3 r4 hc hc' (RG_c m l a y)
    (fun t => (HasDerivAt.fun_sum fun i hi => (tl_d (A hi) (l + 1) t).const_mul (y i)).congr_deriv (by simp [RG]))
    (fun t => (HasDerivAt.fun_sum fun i hi => (tl_d (A hi) (l + 2) t).const_mul (y i)).congr_deriv (by rw [RG, mul_sum, ← sum_neg_distrib]; scs i; /-> t : ℝ;  i : ℕ;  x✝ : i ∈ range m  ⊢ y i * -(t ^ (l + 2) * Real.exp (-a i * t ^ 2)) = -(t * (y i * (t ^ (l + 1) * Real.exp (-a i * t ^ 2)))) -/ ring))
    (fun t => (HasDerivAt.fun_sum fun i hi => HasDerivAt.fun_sum fun j hj => (tl_d (add_pos (A hi) (A hj)) (2 * l + 2) t).const_mul (y i * y j)).congr_deriv (by simp [RG_sq])))
  congr 1; congr 1
  · simp only [sum_add_distrib, sum_ite_eq', mem_range, show k < n + 1 + m by omega, show k + 1 < n + 1 + m by omega, if_true, z1 k hk.le, z1 (k + 1) hk, rP, rW, rQ, rK]
    split_ifs with k0
    --> k0 : k = 0  ⊢ (long)
    · rw [show r k * c (r k) = 0 by simp [k0, r0]]; ring
    --> k0 : ¬k = 0  ⊢ (long)
    · ring
  · congr 1; simp only [← sum_sub_distrib, mul_sum, sum_mul, ← sum_add_distrib]; scs i; simp only [rBL, rBR, rI, rQ, rK, z1 k hk.le, z1 (k + 1) hk]; /-> i : ℕ;  x✝ : i ∈ range m  ⊢ (long) -/ ring
  --> ⊢ rK r p w k * ∑ i ∈ range m, ∑ j ∈ range m, y i * y j * rI r (2 * l + 2) (a i + a j) k = 1 / (w k + p k / (r (k + 1) - r k) ^ 2) * (∑ i ∈ range m, ∑ i_1 ∈ range m, y i * y i_1 * tl (a i + a i_1) (r k) (2 * l + 2) - ∑ i ∈ range m, ∑ i_1 ∈ range m, y i * y i_1 * tl (a i + a i_1) (r (k + 1)) (2 * l + 2))
  · simp only [rK, rI, mul_sub, sum_sub_distrib]
end
end

/-! ## Hardy's inequality and cutoffs -/
noncomputable section
open Finset MeasureTheory Filter Topology
open scoped RealInnerProductSpace ContDiff ComplexConjugate
abbrev Cf (N : ℕ) := Fin N → Space
variable {N : ℕ}
instance : (volume : Measure (Cf N)).IsAddHaarMeasure := Measure.pi.isAddHaarMeasure _
def DD (ψ : Cf N → ℂ) (i : Fin N) (k : Fin 3) (x : Cf N) := fderiv ℝ ψ x (Pi.single i (ee k)) + Complex.I * (Av (x i) k : ℝ) * ψ x
def KK (ψ : Cf N → ℂ) (i : Fin N) (x : Cf N) : ℝ := ∑ k, ‖DD ψ i k x‖ ^ 2 / 2
theorem KK0 (ψ : Cf N → ℂ) (i x) : 0 ≤ KK ψ i x := by unfold KK; /-> ⊢ 0 ≤ ∑ k, ‖DD ψ i k x‖ ^ 2 / 2 -/ positivity
def Test (ψ : Cf N → ℂ) := ContDiff ℝ ∞ ψ ∧ HasCompactSupport ψ
@[fun_prop] theorem Av_c : Continuous Av := by unfold Av; /-> ⊢ Continuous fun r => !₂[-1.3 * r.ofLp 1 / 2, 1.3 * r.ofLp 0 / 2, 0] -/ fun_prop
variable {ψ : Cf N → ℂ}
theorem DD_c (h : ContDiff ℝ ∞ ψ) (i k) : Continuous (DD ψ i k) := (smooth_d h _).continuous.add (.mul (by fun_prop) h.continuous)
theorem Test.int (h : Test ψ) {f : Cf N → ℝ} (c : Continuous f) (z : ∀ x, ψ x = 0 → fderiv ℝ ψ x = 0 → f x = 0) : Integrable f := …  -- left out, as it's much like another proof
theorem Test.iK (h : Test ψ) (i) : Integrable (KK ψ i) := h.int (by have := DD_c h.1; unfold KK; fun_prop) (by simp +contextual [KK, DD])
theorem Test.iV (h : Test ψ) {V : Cf N → ℝ} (c : Continuous V) : Integrable fun x => V x * ‖ψ x‖ ^ 2 := h.int (c.mul (h.1.continuous.norm.pow 2)) (by simp +contextual)
theorem Test.i1 (h : Test ψ) : Integrable fun x => ‖ψ x‖ ^ 2 := by simpa using h.iV (V := fun _ => 1) continuous_const
theorem hardy (h : Test ψ) (i : Fin N) (y : Cf N → Space) (cy : Continuous y) (hy : ∀ x v, y (x + Pi.single i v) = y x + v) :
    ∃ c, HasI (fun x => 1 / ‖y x‖ ^ 2 * ‖ψ x‖ ^ 2) c ∧ c ≤ 8 * ∫ x, KK ψ i x := by
  have c1 := h.1.continuous
  --> c1 : Continuous ψ
  have K := (h.iK i).hasI.mul 8
  --> K : HasI (fun x => 8 * KK ψ i x) (8 * ∫ (x : Cf N), KK ψ i x)
  have st {ε : ℝ} (he : 0 < ε) : ∫⁻ x, .ofReal (‖y x‖ ^ 2 / (‖y x‖ ^ 2 + ε) ^ 2 * ‖ψ x‖ ^ 2) ≤ .ofReal (8 * ∫ x, KK ψ i x) := by
    obtain ⟨t, ht⟩ : ∃ t : Cf N → ℝ, t = fun x => ‖y x‖ ^ 2 + ε := ⟨_, rfl⟩
    have t0 (x) : 0 < t x := by rw [ht]; /-> ⊢ 0 < (fun x => ‖y x‖ ^ 2 + ε) x -/ positivity
    have t1 (x) := (t0 x).ne'
    --> t1 : ∀ (x : Cf N), t x ≠ 0
    have t2 (x) := pow_ne_zero 2 (t1 x)
    --> t2 : ∀ (x : Cf N), t x ^ 2 ≠ 0
    have ct : Continuous t := by rw [ht]; /-> ⊢ Continuous fun x => ‖y x‖ ^ 2 + ε -/ fun_prop
    have dy (k j) : HD (Pi.single i (ee k)) (fun x => y x j) fun _ => if j = k then 1 else 0 := fun x => by
      --> k j : Fin 3;  x : Fin N → Space
      --> ⊢ HasDerivAt (fun t => (fun x => (y x).ofLp j) (x + t • Pi.single i (ee k))) ((fun x => if j = k then 1 else 0) x) 0
      simpa only [← Pi.single_smul', hy] using HD.co k j (y x)
    --> dy : ∀ (k j : Fin 3), HD (Pi.single i (ee k)) (fun x => (y x).ofLp j) fun x => if j = k then 1 else 0
    have dt (k) : HD (Pi.single i (ee k)) t fun x => 2 * y x k := by
      simp only [ht, snorm3]; /-> ⊢ HD (Pi.single i (ee k)) (fun x => (y x).ofLp 0 ^ 2 + (y x).ofLp 1 ^ 2 + (y x).ofLp 2 ^ 2 + ε) fun x => 2 * (y x).ofLp k -/ exact (((((dy k 0).pow 2).add ((dy k 1).pow 2)).add ((dy k 2).pow 2)).add (HD.const ε)).cg fun x => by fin_cases k <;> simp
    have d (k) := (((dy k k).div (dt k) t1).mul ((HD.of h.1 _).inn (HD.of h.1 _))).int (h.int (by fun_prop (disch := assumption)) (by simp +contextual))
      (h.int (.add (by fun_prop (disch := assumption)) (.mul (by fun_prop (disch := assumption)) ((c1.inner (smooth_d h.1 _).continuous).add ((smooth_d h.1 _).continuous.inner c1)))) (by simp +contextual))
    --> d : ∀ (k : Fin 3), HasI (fun x => ((if k = k then 1 else 0) * t x - (y x).ofLp k * (2 * (y x).ofLp k)) / t x ^ 2 * ⟪ψ x, ψ x⟫ + (y x).ofLp k / t x * (⟪ψ x, (fderiv ℝ ψ x) (Pi.single i (ee k))⟫ + ⟪(fderiv ℝ ψ x) (Pi.single i (ee k)), ψ x⟫)) 0
    have j := h.iV (V := fun x => ‖y x‖ ^ 2 / t x ^ 2) (by fun_prop (disch := assumption))
    --> j : Integrable (fun x => ‖y x‖ ^ 2 / t x ^ 2 * ‖ψ x‖ ^ 2) volume
    simp only [← congrFun ht]
    --> ⊢ ∫⁻ (x : Cf N), ENNReal.ofReal (‖y x‖ ^ 2 / t x ^ 2 * ‖ψ x‖ ^ 2) ≤ ENNReal.ofReal (8 * ∫ (x : Cf N), KK ψ i x)
    rw [← ofReal_integral_eq_lintegral_ofReal j (.of_forall fun x => by simp only [Pi.zero_apply]; /-> x : Cf N  ⊢ 0 ≤ ‖y x‖ ^ 2 / t x ^ 2 * ‖ψ x‖ ^ 2 -/ positivity)]
    --> ⊢ ENNReal.ofReal (∫ (x : Cf N), ‖y x‖ ^ 2 / t x ^ 2 * ‖ψ x‖ ^ 2) ≤ ENNReal.ofReal (8 * ∫ (x : Cf N), KK ψ i x)
    refine ENNReal.ofReal_le_ofReal ((j.hasI.le (K.add ((HasI.sum univ fun k _ => d k).mul 2)) fun x => ?_).trans_eq (by simp))
    --> x : Cf N
    --> ⊢ ‖y x‖ ^ 2 / t x ^ 2 * ‖ψ x‖ ^ 2 ≤ 8 * KK ψ i x + 2 * ∑ i_1, (((if i_1 = i_1 then 1 else 0) * t x - (y x).ofLp i_1 * (2 * (y x).ofLp i_1)) / t x ^ 2 * ⟪ψ x, ψ x⟫ + (y x).ofLp i_1 / t x * (⟪ψ x, (fderiv ℝ ψ x) (Pi.single i (ee i_1))⟫ + ⟪(fderiv ℝ ψ x) (Pi.single i (ee i_1)), ψ x⟫))
    have a (k) := sq_nonneg ‖(2 : ℝ) • DD ψ i k x + (y x k / t x) • ψ x‖
    --> a : ∀ (k : Fin 3), 0 ≤ ‖2 • DD ψ i k x + ((y x).ofLp k / t x) • ψ x‖ ^ 2
    have b (k) : ⟪DD ψ i k x, ψ x⟫ = ⟪fderiv ℝ ψ x (Pi.single i (ee k)), ψ x⟫ := by simp only [cinner]; simp [DD]; /-> ⊢ (((fderiv ℝ ψ x) (Pi.single i (ee k))).re + -((Av (x i)).ofLp k * (ψ x).im)) * (ψ x).re + (((fderiv ℝ ψ x) (Pi.single i (ee k))).im + (Av (x i)).ofLp k * (ψ x).re) * (ψ x).im = ((fderiv ℝ ψ x) (Pi.single i (ee k))).re * (ψ x).re + ((fderiv ℝ ψ x) (Pi.single i (ee k))).im * (ψ x).im -/ ring
    simp only [norm_add_sq_real, norm_smul, real_inner_smul_left, real_inner_smul_right, b, mul_pow, Real.norm_eq_abs, sq_abs] at a
    --> a : ∀ (k : Fin 3), 0 ≤ 2 ^ 2 * ‖DD ψ i k x‖ ^ 2 + 2 * ((y x).ofLp k / t x * (2 * ⟪(fderiv ℝ ψ x) (Pi.single i (ee k)), ψ x⟫)) + ((y x).ofLp k / t x) ^ 2 * ‖ψ x‖ ^ 2
    have c : ‖y x‖ ^ 2 / t x ^ 2 ≤ t x / t x ^ 2 := by gcongr; /-> ⊢ ‖y x‖ ^ 2 ≤ t x -/ simp [ht, he.le]
    have c := mul_le_mul_of_nonneg_right c (sq_nonneg ‖ψ x‖)
    --> c : ‖y x‖ ^ 2 / t x ^ 2 * ‖ψ x‖ ^ 2 ≤ t x / t x ^ 2 * ‖ψ x‖ ^ 2
    simp only [KK, Fin.sum_univ_three, if_true, real_inner_self_eq_norm_sq, ← real_inner_comm (ψ x) (fderiv ℝ ψ x _), snorm3] at c ⊢
    --> c : ((y x).ofLp 0 ^ 2 + (y x).ofLp 1 ^ 2 + (y x).ofLp 2 ^ 2) / t x ^ 2 * ‖ψ x‖ ^ 2 ≤ t x / t x ^ 2 * ‖ψ x‖ ^ 2
    --> ⊢ (long)
    linear_combination a 0 + a 1 + a 2 + 6 * c
  have K0 := K.nonneg fun x => by have := KK0 ψ i x; /-> x : Cf N;  this : 0 ≤ KK ψ i x  ⊢ 0 ≤ 8 * KK ψ i x -/ positivity
  --> K0 : 0 ≤ 8 * ∫ (x : Cf N), KK ψ i x
  have L : ∫⁻ x, .ofReal (1 / ‖y x‖ ^ 2 * ‖ψ x‖ ^ 2) ≤ .ofReal (8 * ∫ x, KK ψ i x) := by
    refine le_of_tendsto' (lintegral_tendsto_of_tendsto_of_monotone (f := fun (n : ℕ) x => .ofReal (‖y x‖ ^ 2 / (‖y x‖ ^ 2 + 1 / (n + 1)) ^ 2 * ‖ψ x‖ ^ 2))
      (fun n => by fun_prop) (.of_forall fun x a b k => by dsimp only; gcongr) (.of_forall fun x => ENNReal.tendsto_ofReal (.mul_const _ ?_))) fun n => st (by positivity)
    --> x : Cf N  ⊢ Tendsto (fun n => ‖y x‖ ^ 2 / (‖y x‖ ^ 2 + 1 / (↑n + 1)) ^ 2) atTop (𝓝 (1 / ‖y x‖ ^ 2))
    by_cases z : ‖y x‖ = 0
    --> z : ‖y x‖ = 0
    · simp [z]
    --> z : ¬‖y x‖ = 0
    · convert (tendsto_const_nhds (x := ‖y x‖ ^ 2)).div (((tendsto_one_div_add_atTop_nhds_zero_nat (𝕜 := ℝ)).const_add (‖y x‖ ^ 2)).pow 2) (by positivity) using 2
      --> ⊢ ‖y x‖ ^ 2 / (‖y x‖ ^ 2 + 1 / (↑x✝ + 1)) ^ 2 = ((fun x_1 => ‖y x‖ ^ 2) / fun x_1 => (‖y x‖ ^ 2 + 1 / (↑x_1 + 1)) ^ 2) x✝
      · rfl
      --> ⊢ 1 / ‖y x‖ ^ 2 = ‖y x‖ ^ 2 / (‖y x‖ ^ 2 + 0) ^ 2
      rw [add_zero]; /-> ⊢ 1 / ‖y x‖ ^ 2 = ‖y x‖ ^ 2 / (‖y x‖ ^ 2) ^ 2 -/ field_simp
  have p : 0 ≤ᵐ[volume] fun x => 1 / ‖y x‖ ^ 2 * ‖ψ x‖ ^ 2 := .of_forall fun x => by simp only [Pi.zero_apply]; /-> x : Cf N  ⊢ 0 ≤ 1 / ‖y x‖ ^ 2 * ‖ψ x‖ ^ 2 -/ positivity
  have j : Integrable fun x => 1 / ‖y x‖ ^ 2 * ‖ψ x‖ ^ 2 := ⟨Measurable.aestronglyMeasurable (by fun_prop), (hasFiniteIntegral_iff_ofReal p).2 (L.trans_lt ENNReal.ofReal_lt_top)⟩
  exact ⟨_, j.hasI, by rwa [← ofReal_integral_eq_lintegral_ofReal j p, ENNReal.ofReal_le_ofReal_iff K0] at L⟩
theorem hardy1 (h : Test ψ) (i : Fin N) (R : Space) : ∃ c, HasI (fun x => 1 / ‖x i - R‖ ^ 2 * ‖ψ x‖ ^ 2) c ∧ c ≤ 8 * ∫ x, KK ψ i x :=
  hardy h i _ (by fun_prop) fun x v => by simp; /-> ⊢ x i + v - R = x i - R + v -/ abel
theorem hardy2 (h : Test ψ) (i j : Fin N) (k : j ∈ Iio i) : ∃ c, HasI (fun x => 1 / ‖x i - x j‖ ^ 2 * ‖ψ x‖ ^ 2) c ∧ c ≤ 8 * ∫ x, KK ψ i x :=
  hardy h i _ (by fun_prop) fun x v => by simp [(mem_Iio.1 k).ne]; /-> ⊢ x i + v - x j = x i - x j + v -/ abel
theorem ae_lin (L : Cf N →ₗ[ℝ] Space) (h : Function.Surjective L) (R) : ∀ᵐ x, 0 < ‖L x - R‖ := by
  obtain ⟨z, rfl⟩ := h R
  --> z : Cf N  ⊢ ∀ᵐ (x : Cf N), 0 < ‖L x - L z‖
  have := Measure.addHaar_submodule volume (LinearMap.ker L) (by
    --> ⊢ L.ker ≠ ⊤
    obtain ⟨v, hv⟩ := h (ee 0); intro k; rw [LinearMap.ker_eq_top] at k; /-> v : Cf N;  hv : L v = ee 0;  k : L = 0  ⊢ False -/ simpa [k] using congrArg (· 0) hv)
  --> this : volume ↑L.ker = 0
  rw [← measure_preimage_add_right volume (-z)] at this
  --> this : volume ((fun h => h + -z) ⁻¹' ↑L.ker) = 0
  exact measure_mono_null (fun x => by simp [sub_eq_add_neg]) this
theorem ae1 (R : Space) : ∀ᵐ x : Cf N, ∀ i, 0 < ‖x i - R‖ := ae_all_iff.2 fun i => ae_lin (.proj i) (fun v => ⟨fun _ => v, rfl⟩) R
theorem ae2 : ∀ᵐ x : Cf N, ∀ i, ∀ j ∈ Iio i, 0 < ‖x i - x j‖ := by
  simp only [ae_all_iff]; intro i j h
  --> i j : Fin N;  h : j ∈ Iio i  ⊢ ∀ᵐ (a : Cf N), 0 < ‖a i - a j‖
  simpa using ae_lin (N := N) (.proj i - .proj j) (fun v => ⟨Pi.single i v, by simp [(mem_Iio.1 h).ne]⟩) 0
theorem Test.iP (h : Test ψ) (up nu) : Integrable fun x => (molecule N up nu).potential x * ‖ψ x‖ ^ 2 := by
  have c1 := h.1.continuous
  --> c1 : Continuous ψ
  have a {y : Cf N → Space} {P : ℝ → Prop} (k : ∃ c, HasI (fun x => 1 / ‖y x‖ ^ 2 * ‖ψ x‖ ^ 2) c ∧ P c) (cy : Continuous y) (z : ℝ) : Integrable fun x => z / ‖y x‖ * ‖ψ x‖ ^ 2 := by
    obtain ⟨c, k, _⟩ := k
    --> c : ℝ;  k : HasI (fun x => 1 / ‖y x‖ ^ 2 * ‖ψ x‖ ^ 2) c;  right✝ : P c
    refine (k.add (h.i1.hasI.mul (|z| ^ 2))).1.mono' (Measurable.aestronglyMeasurable (by fun_prop)) (.of_forall fun x => ?_)
    --> x : Cf N  ⊢ ‖z / ‖y x‖ * ‖ψ x‖ ^ 2‖ ≤ 1 / ‖y x‖ ^ 2 * ‖ψ x‖ ^ 2 + |z| ^ 2 * ‖ψ x‖ ^ 2
    simp only [norm_mul, norm_pow, norm_norm, norm_div, ← add_mul]; gcongr
    --> ⊢ ‖z‖ / ‖y x‖ ≤ 1 / ‖y x‖ ^ 2 + |z| ^ 2
    rw [Real.norm_eq_abs]; /-> ⊢ |z| / ‖y x‖ ≤ 1 / ‖y x‖ ^ 2 + |z| ^ 2 -/ linear_combination (sq_nonneg (1 / ‖y x‖ - |z|) + sq_nonneg (1 / ‖y x‖) + sq_nonneg |z|) / 2
  simp only [molecule, coulomb, add_mul, sum_mul, sub_mul]
  --> ⊢ Integrable (fun x => ∑ x_1, (∑ i < x_1, 1 / ‖x x_1 - x i‖ * ‖ψ x‖ ^ 2 - (List.map (fun n => n.1 / ‖x x_1 - n.2‖) nu).sum * ‖ψ x‖ ^ 2) + nuclearRepulsion nu * ‖ψ x‖ ^ 2) volume
  refine .add (integrable_finset_sum _ fun i _ => .sub (integrable_finset_sum _ fun j hj => a (hardy2 h i j hj) (by fun_prop) 1) ?_) (h.i1.const_mul _)
  --> i : Fin N;  x✝ : i ∈ univ
  --> ⊢ Integrable (fun x => (List.map (fun n => n.1 / ‖x i - n.2‖) nu).sum * ‖ψ x‖ ^ 2) volume
  induction nu with
  --> ⊢ Integrable (fun x => (List.map (fun n => n.1 / ‖x i - n.2‖) []).sum * ‖ψ x‖ ^ 2) volume
  | nil => simp
  --> n : ℝ × Space;  l : List (ℝ × Space)
  --> ih : Integrable (fun x => (List.map (fun n => n.1 / ‖x i - n.2‖) l).sum * ‖ψ x‖ ^ 2) volume
  --> ⊢ Integrable (fun x => (List.map (fun n => n.1 / ‖x i - n.2‖) (n :: l)).sum * ‖ψ x‖ ^ 2) volume
  | cons n l ih => simp only [List.map_cons, List.sum_cons, add_mul]; /-> ⊢ Integrable (fun x => n.1 / ‖x i - n.2‖ * ‖ψ x‖ ^ 2 + (List.map (fun n => n.1 / ‖x i - n.2‖) l).sum * ‖ψ x‖ ^ 2) volume -/ exact (a (hardy1 h i _) (by fun_prop) _).add ih
def En (c : ℝ) (V : Cf N → ℝ) (ψ : Cf N → ℂ) := ∫ x, (c * ∑ i, KK ψ i x + V x * ‖ψ x‖ ^ 2)
theorem En_le (h : Test ψ) {V W : Cf N → ℝ} (iV : Integrable fun x => V x * ‖ψ x‖ ^ 2) (iW : Integrable fun x => W x * ‖ψ x‖ ^ 2) (R : ℕ → Space) (e : ℕ → ℝ) {f c d : ℝ}
    (he : ∀ A < 3, 0 ≤ e A) (hf : 0 ≤ f) (hc : c + 8 * (Σ< A : 3, e A + N * f) ≤ d)
    (le : ∀ x : Cf N, (∀ A i, 0 < ‖x i - R A‖) → (∀ i, ∀ j ∈ Iio i, 0 < ‖x i - x j‖) → V x ≤ W x + ∑ i, (Σ< A : 3, e A * (1 / ‖x i - R A‖ ^ 2) + ∑ j ∈ Iio i, f * (1 / ‖x i - x j‖ ^ 2))) :
    En c V ψ ≤ En d W ψ := by
  choose a a1 a2 using hardy1 h
  --> a : Fin N → Space → ℝ
  --> a1 : ∀ (i : Fin N) (R : Space), HasI (fun x => 1 / ‖x i - R‖ ^ 2 * ‖ψ x‖ ^ 2) (a i R)
  --> a2 : ∀ (i : Fin N) (R : Space), a i R ≤ 8 * ∫ (x : Cf N), KK ψ i x
  choose! b b1 b2 using hardy2 h
  --> b : Fin N → Fin N → ℝ
  --> b1 : ∀ (i j : Fin N), j ∈ Iio i → HasI (fun x => 1 / ‖x i - x j‖ ^ 2 * ‖ψ x‖ ^ 2) (b i j)
  --> b2 : ∀ (i j : Fin N), j ∈ Iio i → b i j ≤ 8 * ∫ (x : Cf N), KK ψ i x
  have K := HasI.sum univ fun i _ => (h.iK i).hasI
  --> K : HasI (fun x => ∑ i, KK ψ i x) (∑ i, ∫ (x : Cf N), KK ψ i x)
  have K0 (i) : 0 ≤ ∫ x, KK ψ i x := integral_nonneg (KK0 ψ i)
  rw [En, En, ((K.mul c).add iV.hasI).2, ((K.mul d).add iW.hasI).2]
  --> ⊢ (c * ∑ i, ∫ (x : Cf N), KK ψ i x) + ∫ (x : Cf N), V x * ‖ψ x‖ ^ 2 ≤ (d * ∑ i, ∫ (x : Cf N), KK ψ i x) + ∫ (x : Cf N), W x * ‖ψ x‖ ^ 2
  have I := iW.hasI.add (HasI.sum univ fun i _ => (HasI.sum (range 3) fun A _ => (a1 i (R A)).mul (e A)).add (HasI.sum _ fun j hj => (b1 i j hj).mul f))
  --> I : HasI (fun x => W x * ‖ψ x‖ ^ 2 + ∑ i, (∑ i_1 ∈ range 3, e i_1 * (1 / ‖x i - R i_1‖ ^ 2 * ‖ψ x‖ ^ 2) + ∑ i_1 < i, f * (1 / ‖x i - x i_1‖ ^ 2 * ‖ψ x‖ ^ 2))) ((∫ (x : Cf N), W x * ‖ψ x‖ ^ 2) + ∑ i, (∑ i_1 ∈ range 3, e i_1 * a i (R i_1) + ∑ i_1 < i, f * b i i_1))
  have := (integral_mono_ae iV I.1 (by
    --> ⊢ (fun x => V x * ‖ψ x‖ ^ 2) ≤ᵐ[volume] fun x => W x * ‖ψ x‖ ^ 2 + ∑ i, (∑ i_1 ∈ range 3, e i_1 * (1 / ‖x i - R i_1‖ ^ 2 * ‖ψ x‖ ^ 2) + ∑ i_1 < i, f * (1 / ‖x i - x i_1‖ ^ 2 * ‖ψ x‖ ^ 2))
    filter_upwards [ae_all_iff.2 fun A => ae1 (N := N) (R A), ae2] with x h1 h2
    --> x : Cf N;  h1 : ∀ (i : ℕ) (i_1 : Fin N), 0 < ‖x i_1 - R i‖
    --> h2 : ∀ (i j : Fin N), j ∈ Iio i → 0 < ‖x i - x j‖  ⊢ V x * ‖ψ x‖ ^ 2 ≤ …
    simpa only [add_mul, sum_mul, mul_assoc] using mul_le_mul_of_nonneg_right (le x h1 h2) (sq_nonneg ‖ψ x‖))).trans I.2.le
  --> this : ∫ (x : Cf N), V x * ‖ψ x‖ ^ 2 ≤ (∫ (x : Cf N), W x * ‖ψ x‖ ^ 2) + ∑ i, (∑ i_1 ∈ range 3, e i_1 * a i (R i_1) + ∑ i_1 < i, f * b i i_1)
  grw [this]; rw [add_left_comm, add_comm]; gcongr ?_ + _
  --> ⊢ (c * ∑ i, ∫ (x : Cf N), KK ψ i x) + ∑ i, (∑ i_1 ∈ range 3, e i_1 * a i (R i_1) + ∑ i_1 < i, f * b i i_1) ≤ d * ∑ i, ∫ (x : Cf N), KK ψ i x
  rw [mul_sum, mul_sum, ← sum_add_distrib]; refine sum_le_sum fun i _ => ?_
  --> i : Fin N;  x✝ : i ∈ univ  ⊢ (c * ∫ (x : Cf N), KK ψ i x) + … ≤ d * ∫ (x : Cf N), KK ψ i x
  have k := K0 i
  --> k : 0 ≤ ∫ (x : Cf N), KK ψ i x
  have x1 := sum_le_sum fun A hA => mul_le_mul_of_nonneg_left (a2 i (R A)) (he A (mem_range.1 hA))
  --> x1 : ∑ i_1 ∈ range 3, e i_1 * a i (R i_1) ≤ ∑ i_1 ∈ range 3, e i_1 * (8 * ∫ (x : Cf N), KK ψ i x)
  have x2 := (sum_le_sum fun j hj => mul_le_mul_of_nonneg_left (b2 i j hj) hf).trans (sum_le_univ_sum_of_nonneg fun _ => by positivity)
  --> x2 : ∑ i_1 < i, f * b i i_1 ≤ ∑ x, f * (8 * ∫ (x : Cf N), KK ψ i x)
  rw [← sum_mul] at x1; rw [sum_const, card_univ, Fintype.card_fin, nsmul_eq_mul] at x2
  --> x1 : ∑ i_1 ∈ range 3, e i_1 * a i (R i_1) ≤ (∑ i ∈ range 3, e i) * (8 * ∫ (x : Cf N), KK ψ i x)
  --> x2 : ∑ i_1 < i, f * b i i_1 ≤ ↑N * (f * (8 * ∫ (x : Cf N), KK ψ i x))
  linarith [mul_le_mul_of_nonneg_right hc k]
theorem cutoff (h : ContDiff ℝ ∞ ψ) {V : Cf N → ℝ} (cV : Continuous V) {c : ℝ} (i1 : Integrable fun x => ‖ψ x‖ ^ 2) (iK : Integrable fun x => ∑ i, KK ψ i x)
    (iV : Integrable fun x => V x * ‖ψ x‖ ^ 2) (H : ∀ g : Cf N → ℝ, (∀ x (π : Equiv.Perm (Fin N)), g (x ∘ π) = g x) → Test (fun x => g x * ψ x) → 0 ≤ En c V fun x => g x * ψ x) : 0 ≤ En c V ψ := by
  obtain ⟨g, sg, cg, g0, gb, gp⟩ : ∃ g : Cf N → ℝ, ContDiff ℝ ∞ g ∧ HasCompactSupport g ∧ g 0 = 1 ∧ (∀ x, ‖g x‖ ≤ 1) ∧ ∀ x (π : Equiv.Perm (Fin N)), g (x ∘ π) = g x := by
    let b : ContDiffBump (0 : Space) := ⟨1, 2, one_pos, one_lt_two⟩
    refine ⟨fun x => ∏ i, b (x i), contDiff_prod fun i _ => b.contDiff.comp (by fun_prop), .intro (isCompact_univ_pi fun _ => b.hasCompactSupport) fun x h => ?_,
      prod_eq_one fun _ _ => b.one_of_mem_closedBall (Metric.mem_closedBall_self b.rIn_pos.le), fun x => ?_, fun x π => Equiv.prod_comp π fun i => b (x i)⟩
    --> x : Cf N;  h : x ∉ Set.univ.pi fun x => tsupport ↑b  ⊢ ∏ i, ↑b (x i) = 0
    · simp only [Set.mem_univ_pi, not_forall] at h; obtain ⟨i, h⟩ := h; /-> i : Fin N;  h : x i ∉ tsupport ↑b -/ exact prod_eq_zero (mem_univ i) (image_eq_zero_of_notMem_tsupport h)
    --> x : Cf N  ⊢ ‖(fun x => ∏ i, ↑b (x i)) x‖ ≤ 1
    · rw [Real.norm_of_nonneg (prod_nonneg fun _ _ => b.nonneg)]; /-> ⊢ ∏ i, ↑b (x i) ≤ 1 -/ exact prod_le_one (fun _ _ => b.nonneg) fun _ _ => b.le_one
  obtain ⟨B, hB⟩ := (cg.fderiv ℝ).exists_bound_of_continuous (sg.continuous_fderiv (by simp))
  --> B : ℝ;  hB : ∀ (x : Cf N), ‖fderiv ℝ g x‖ ≤ B
  let φ (t : ℝ) (x : Cf N) : ℂ := g (t • x) * ψ x
  have s1 (t : ℝ) : ContDiff ℝ ∞ fun x => g (t • x) := sg.comp (by fun_prop)
  have s2 (t) : ContDiff ℝ ∞ (φ t) := (smooth_ofR (s1 t)).mul h
  have e (t i k x) : DD (φ t) i k x = g (t • x) * DD ψ i k x + (t * fderiv ℝ g (t • x) (Pi.single i (ee k)) : ℝ) * ψ x := by
    rw [DD, ((HD.of (s1 t) _).ofR.mul (HD.of h _)).eq (s2 t), fderiv_comp_smul]; simp [DD, φ]; /-> ⊢ ↑t * ↑((fderiv ℝ g (t • x)) (Pi.single i (ee k))) * ψ x + ↑(g (t • x)) * (fderiv ℝ ψ x) (Pi.single i (ee k)) + Complex.I * ↑((Av (x i)).ofLp k) * (↑(g (t • x)) * ψ x) = ↑(g (t • x)) * ((fderiv ℝ ψ x) (Pi.single i (ee k)) + Complex.I * ↑((Av (x i)).ofLp k) * ψ x) + ↑t * ↑((fderiv ℝ g (t • x)) (Pi.single i (ee k))) * ψ x -/ ring
  refine ge_of_tendsto (x := 𝓝[>] (0 : ℝ)) (f := fun t => En c V (φ t)) ?_ (eventually_nhdsWithin_of_forall fun t ht =>
    H (fun x => g (t • x)) (fun x π => gp (t • x) π) ⟨s2 t, ((cg.comp_smul (ne_of_gt ht)).comp_left Complex.ofReal_zero).mul_right⟩)
  --> ⊢ Tendsto (fun t => En c V (φ t)) (𝓝[>] 0) (𝓝 (En c V ψ))
  refine tendsto_integral_filter_of_dominated_convergence _ (.of_forall fun t => Continuous.aestronglyMeasurable ?_) ?_
    ((((iK.hasI.mul 2).add (HasI.sum univ fun (i : Fin N) _ => HasI.sum univ fun k _ => i1.hasI.mul ((B * ‖(Pi.single i (ee k) : Cf N)‖) ^ 2))).mul ‖c‖).add iV.norm.hasI).1 (.of_forall fun x => ?_)
  --> t : ℝ  ⊢ Continuous fun x => c * ∑ i, KK (φ t) i x + V x * ‖φ t x‖ ^ 2
  · have := DD_c (s2 t); have := (s2 t).continuous; clear_value φ; unfold KK; /-> this✝ : ∀ (i : Fin N) (k : Fin 3), Continuous (DD (φ t) i k);  this : Continuous (φ t)  ⊢ Continuous fun x => c * ∑ i, ∑ k, ‖DD (φ t) i k x‖ ^ 2 / 2 + V x * ‖φ t x‖ ^ 2 -/ fun_prop
  --> ⊢ ∀ᶠ (n : ℝ) in 𝓝[>] 0, ∀ᵐ (a : Cf N), ‖c * ∑ i, KK (φ n) i a + V a * ‖φ n a‖ ^ 2‖ ≤ ‖c‖ * (2 * ∑ i, KK ψ i a + ∑ i, ∑ i_1, (B * ‖Pi.single i (ee i_1)‖) ^ 2 * ‖ψ a‖ ^ 2) + ‖V a * ‖ψ a‖ ^ 2‖
  · filter_upwards [Ioo_mem_nhdsGT one_pos] with t ht
    --> t : ℝ;  ht : t ∈ Set.Ioo 0 1  ⊢ ∀ᵐ (a : Cf N), ‖c * ∑ i, KK (φ t) i a + V a * ‖φ t a‖ ^ 2‖ ≤ …
    refine .of_forall fun x => ?_
    --> x : Cf N
    --> ⊢ ‖c * ∑ i, KK (φ t) i x + V x * ‖φ t x‖ ^ 2‖ ≤ ‖c‖ * (2 * ∑ i, KK ψ i x + ∑ i, ∑ i_1, (B * ‖Pi.single i (ee i_1)‖) ^ 2 * ‖ψ x‖ ^ 2) + ‖V x * ‖ψ x‖ ^ 2‖
    have g1 : ‖(g (t • x) : ℂ)‖ ≤ 1 := by rw [Complex.norm_real]; /-> ⊢ ‖g (t • x)‖ ≤ 1 -/ exact gb _
    refine norm_add_le_of_le (norm_mul_le_of_le le_rfl ?_) ?_
    --> ⊢ ‖∑ i, KK (φ t) i x‖ ≤ 2 * ∑ i, KK ψ i x + ∑ i, ∑ i_1, (B * ‖Pi.single i (ee i_1)‖) ^ 2 * ‖ψ x‖ ^ 2
    · rw [Real.norm_of_nonneg (sum_nonneg fun i _ => KK0 ..)]; simp only [KK, mul_sum, ← sum_add_distrib, e]; gcongr with i _ k _
      --> i : Fin N;  a✝¹ : i ∈ univ;  k : Fin 3;  a✝ : k ∈ univ
      --> ⊢ ‖↑(g (t • x)) * DD ψ i k x + ↑(t * (fderiv ℝ g (t • x)) (Pi.single i (ee k))) * ψ x‖ ^ 2 / 2 ≤ 2 * (‖DD ψ i k x‖ ^ 2 / 2) + (B * ‖Pi.single i (ee k)‖) ^ 2 * ‖ψ x‖ ^ 2
      have g2 : ‖((t * fderiv ℝ g (t • x) (Pi.single i (ee k)) : ℝ) : ℂ)‖ ≤ 1 * (B * ‖(Pi.single i (ee k) : Cf N)‖) := by
        rw [Complex.norm_real]; /-> ⊢ ‖t * (fderiv ℝ g (t • x)) (Pi.single i (ee k))‖ ≤ 1 * (B * ‖Pi.single i (ee k)‖) -/ exact norm_mul_le_of_le ((Real.norm_of_nonneg ht.1.le).trans_le ht.2.le) (ContinuousLinearMap.le_of_opNorm_le _ (hB _) _)
      grw [norm_add_le_of_le (norm_mul_le_of_le g1 le_rfl) (norm_mul_le_of_le g2 le_rfl)]
      --> ⊢ (1 * ‖DD ψ i k x‖ + 1 * (B * ‖Pi.single i (ee k)‖) * ‖ψ x‖) ^ 2 / 2 ≤ …
      nlinarith only [sq_nonneg (‖DD ψ i k x‖ - B * ‖(Pi.single i (ee k) : Cf N)‖ * ‖ψ x‖)]
    --> ⊢ ‖V x * ‖φ t x‖ ^ 2‖ ≤ ‖V x * ‖ψ x‖ ^ 2‖
    · simp only [φ, norm_mul, norm_pow, norm_norm]; /-> ⊢ ‖V x‖ * (‖↑(g (t • x))‖ * ‖ψ x‖) ^ 2 ≤ ‖V x‖ * ‖ψ x‖ ^ 2 -/ grw [g1, one_mul]
  --> x : Cf N
  --> ⊢ Tendsto (fun n => c * ∑ i, KK (φ n) i x + V x * ‖φ n x‖ ^ 2) (𝓝[>] 0) (𝓝 (c * ∑ i, KK ψ i x + V x * ‖ψ x‖ ^ 2))
  · simp only [KK, e]; simp only [φ]
    --> ⊢ Tendsto (fun n => c * ∑ i, ∑ x_1, ‖↑(g (n • x)) * DD ψ i x_1 x + ↑(n * (fderiv ℝ g (n • x)) (Pi.single i (ee x_1))) * ψ x‖ ^ 2 / 2 + V x * ‖↑(g (n • x)) * ψ x‖ ^ 2) (𝓝[>] 0) (𝓝 (c * ∑ i, ∑ k, ‖DD ψ i k x‖ ^ 2 / 2 + V x * ‖ψ x‖ ^ 2))
    have := sg.continuous; have := sg.continuous_fderiv (by simp)
    --> this✝ : Continuous g;  this : Continuous (fderiv ℝ g)
    generalize fderiv ℝ g = g' at *; clear e s2 φ; generalize (g : Cf N → ℝ) = f at *
    --> g' : Cf N → Cf N →L[ℝ] ℝ;  hB : ∀ (x : Cf N), ‖g' x‖ ≤ B;  this✝ : Continuous g';  f : Cf N → ℝ
    --> sg : ContDiff ℝ ∞ f;  cg : HasCompactSupport f;  g0 : f 0 = 1;  gb : ∀ (x : Cf N), ‖f x‖ ≤ 1
    --> gp : ∀ (x : Fin N → Space) (π : Equiv.Perm (Fin N)), f (x ∘ ⇑π) = f x
    --> s1 : ∀ (t : ℝ), ContDiff ℝ ∞ fun x => f (t • x);  this : Continuous f
    --> ⊢ Tendsto (fun n => c * ∑ i, ∑ x_1, ‖↑(f (n • x)) * DD ψ i x_1 x + ↑(n * (g' (n • x)) (Pi.single i (ee x_1))) * ψ x‖ ^ 2 / 2 + V x * ‖↑(f (n • x)) * ψ x‖ ^ 2) (𝓝[>] 0) …
    exact (Continuous.tendsto' (by fun_prop) _ _ (by simp [g0])).mono_left nhdsWithin_le_nhds
end

/-! ## One-centre inequalities -/
noncomputable section
open Finset MeasureTheory
open scoped RealInnerProductSpace ContDiff ComplexConjugate
theorem sderiv {f g : ℝ → S2 → ℝ} (hf : Continuous fun p : ℝ × S2 => f p.1 p.2) (hg : Continuous fun p : ℝ × S2 => g p.1 p.2)
    (h : ∀ o t, HasDerivAt (fun t => f t o) (g t o) t) (t) : HasDerivAt (fun t => ∫ o, f t o) (∫ o, g t o) t := by
  obtain ⟨C, hC⟩ := ((isCompact_closedBall t 1).prod isCompact_univ).exists_bound_of_continuousOn hg.continuousOn
  --> C : ℝ;  hC : ∀ x ∈ Metric.closedBall t 1 ×ˢ Set.univ, ‖g x.1 x.2‖ ≤ C
  have a (t) : Integrable (f t) := sint (hf.comp (.prodMk_right t))
  have b (t) : Integrable (g t) := sint (hg.comp (.prodMk_right t))
  exact (hasDerivAt_integral_of_dominated_loc_of_deriv_le (F := f) (F' := g) (bound := fun _ => C) (Metric.closedBall_mem_nhds t one_pos) (.of_forall fun t => (a t).1) (a t) (b t).1
    (.of_forall fun o x hx => hC (x, o) ⟨hx, trivial⟩) (integrable_const _) (.of_forall fun o x _ => h o x)).2
theorem sswap {f : ℝ → S2 → ℝ} (hf : Continuous fun p : ℝ × S2 => f p.1 p.2) {a b : ℝ} (h : a ≤ b) {g : ℝ → ℝ} (e : ∀ t, HasI (f t) (g t)) :
    HasI (fun o => ∫ t in a..b, f t o) (∫ t in a..b, g t) := by
  have : Integrable (Function.uncurry f) ((volume.restrict (Set.Icc a b)).prod volume) := by
    rw [Measure.restrict_prod_eq_prod_univ]; /-> ⊢ Integrable (Function.uncurry f) ((volume.prod volume).restrict (Set.Icc a b ×ˢ Set.univ)) -/ exact hf.continuousOn.integrableOn_compact (isCompact_Icc.prod isCompact_univ)
  simp only [intervalIntegral.integral_of_le h, ← integral_Icc_eq_integral_Ioc, ← (e _).2]
  --> ⊢ HasI (fun o => ∫ (t : ℝ) in Set.Icc a b, f t o ∂volume) (∫ (t : ℝ) in Set.Icc a b, ∫ (x : ↑S2), f t x ∂volume)
  exact ⟨this.integral_prod_right, (integral_integral_swap this).symm⟩
theorem psplit {f : Space → ℝ} {c} (h : HasI f c) (hf : Continuous f) {r : ℕ → ℝ} {n} (r0 : r 0 = 0) (rn : 0 ≤ r n) :
    IntegrableOn (pol f) (Set.Ioi (r n)) ∧ c = Σ< k : n, (∫ t in r k..r (k + 1), pol f t) + ∫ t in Set.Ioi (r n), pol f t := by
  obtain ⟨a, b⟩ := polar h
  --> a : IntegrableOn (pol f) (Set.Ioi 0) volume;  b : ∫ (r : ℝ) in Set.Ioi 0, pol f r = c
  have i := a.mono_set (Set.Ioi_subset_Ioi rn)
  --> i : IntegrableOn (pol f) (Set.Ioi (r n)) volume
  exact ⟨i, by rw [intervalIntegral.sum_integral_adjacent_intervals fun _ _ => (pol_cont hf).intervalIntegrable _ _, r0, intervalIntegral.integral_interval_add_Ioi a i, b]⟩
def ang (o g : Fin 3 → ℝ) := (o 0 * g 1 - o 1 * g 0) ^ 2 + (o 1 * g 2 - o 2 * g 1) ^ 2 + (o 2 * g 0 - o 0 * g 2) ^ 2
namespace SF
def dd (k : Fin 3) (F : SF) : SF := mk (pd k F.f) (smooth_d F.n _)
@[fun_prop] theorem n' (u : SF) : ContDiff ℝ ∞ u.f := u.n
def scl (F : SF) (t : ℝ) : SF := mk (fun x => F.f (t • x)) (by fun_prop)
def dr (F : SF) (t : ℝ) : SF := mk (fun x => ∑ k, x k * (F.dd k).f (t • x)) (by fun_prop)
def den (F : SF) (p q w t : ℝ) (o : S2) := t ^ 2 * (p * (∑ k, o.1 k * (F.dd k).f (t • o.1)) ^ 2 + q * (t ^ 2 * ang (fun k => o.1 k) fun k => (F.dd k).f (t • o.1)) + w * F.f (t • o.1) ^ 2)
theorem den_c (F : SF) (p q w) : Continuous fun x : ℝ × S2 => F.den p q w x.1 x.2 := by unfold den ang; fun_prop
theorem den_I (F : SF) (p q w t) : HasI (F.den p q w t) (t ^ 2 * (p * ‖F.dr t‖ ^ 2 + q * D (F.scl t) (F.scl t) + w * ‖F.scl t‖ ^ 2)) := by
  refine ((((nrm (F.dr t)).mul p).add (HasI.mul ((((ip _ _).add (ip _ _)).add (ip _ _)).cg (fun o => ?_) rfl) q)).add ((nrm (F.scl t)).mul w)).mul _
  --> o : ↑S2
  --> ⊢ (t ^ 2 * ang (fun k => (↑o).ofLp k) fun k => (dd k F).f (t • ↑o)) = ((L 0 1) (F.scl t)).f ↑o * ((L 0 1) (F.scl t)).f ↑o + ((L 1 2) (F.scl t)).f ↑o * ((L 1 2) (F.scl t)).f ↑o + ((L 2 0) (F.scl t)).f ↑o * ((L 2 0) (F.scl t)).f ↑o
  have e (k x) : pd k (F.scl t).f x = t * (F.dd k).f (t • x) := by change fderiv ℝ (fun x => F.f (t • x)) x _ = t * fderiv ℝ F.f _ _; rw [fderiv_comp_smul]; /-> ⊢ (t • fderiv ℝ F.f (t • x)) (ee k) = t * (fderiv ℝ F.f (t • x)) (ee k) -/ rfl
  simp only [L_f, Lr, e, ang]; ring
variable {K H n : ℕ} {Y : ℕ → SF} {l m : ℕ → ℕ} {N r p q w : ℕ → ℝ} {wi : ℝ} {a : ℕ → ℕ → ℝ} {Λ : ℕ → ℕ → ℕ → ℝ}
theorem thmA (A : Harm K H Y l N) (r0 : r 0 = 0) (rn : 0 ≤ r n) (hr : ∀ k < n, r k ≤ r (k + 1) ∧ 0 ≤ q k) (hw : 0 < wi) (mK : m K = 0) (ha : ∀ j ≤ K, ∀ i < m j, 0 < a j i)
    (R : ∀ j ≤ K, Radial n r p (fun k => w k + q k * (j * (j + 1))) wi j (m j) (a j) (Λ j)) (F : SF) (hF : Integrable fun x => F.f x ^ 2) (d : ℕ → ℕ → ℝ)
    (hd : ∀ h < H, ∀ i < m (l h), HasI (fun x => (Y h).f x * gs (a (l h) i) x * F.f x) (d h i)) :
    Σ< h : H, (Σ< i : (m (l h)), Σ< j : (m (l h)), Λ (l h) i j * (d h i * d h j)) / N h ≤
      Σ< k : n, (∫ t in r k..r (k + 1), ∫ o, F.den (p k) (q k) (w k) t o) + ∫ t in Set.Ioi (r n), wi * pol (fun x => F.f x ^ 2) t := by
  have D1 (o : S2) (t) : HasDerivAt (fun t => (F.scl t).f o) ((F.dr t).f o) t := by
    refine ((F.n.differentiable (by simp) _).hasFDerivAt.comp_hasDerivAt t ((hasDerivAt_id' t).smul_const o.1)).congr_deriv ?_
    --> ⊢ (fderiv ℝ F.f (t • ↑o)) (1 • ↑o) = (F.dr t).f ↑o
    change _ = ∑ k, o.1 k * fderiv ℝ F.f (t • o.1) (ee k); simp only [one_smul, ← smul_eq_mul, ← map_smul, ← map_sum]; congr 1; ext k; /-> k : Fin 3  ⊢ (↑o).ofLp k = (∑ x, (↑o).ofLp x • ee x).ofLp k -/ simp [Pi.single_apply]
  have C1 : Continuous fun x : ℝ × S2 => (F.scl x.1).f x.2 := by simp only [scl, mk_f]; /-> ⊢ Continuous fun x => F.f (x.1 • ↑x.2) -/ fun_prop
  have C2 : Continuous fun x : ℝ × S2 => (F.dr x.1).f x.2 := by simp only [dr, mk_f]; /-> ⊢ Continuous fun x => ∑ x_1, (↑x.2).ofLp x_1 * (dd x_1 F).f (x.1 • ↑x.2) -/ fun_prop
  obtain ⟨c, hc⟩ : ∃ c : ℕ → ℝ → ℝ, c = fun h t => ⟪Y h, F.scl t⟫ := ⟨_, rfl⟩
  obtain ⟨c', hc'⟩ : ∃ c : ℕ → ℝ → ℝ, c = fun h t => ⟪Y h, F.dr t⟫ := ⟨_, rfl⟩
  have D2 (h t) : HasDerivAt (c h) (c' h t) t := by
    subst hc hc'; /-> ⊢ HasDerivAt ((fun h t => ⟪Y h, F.scl t⟫) h) ((fun h t => ⟪Y h, F.dr t⟫) h t) t -/ exact sderiv (f := fun t o => (Y h).f o * (F.scl t).f o) (g := fun t o => (Y h).f o * (F.dr t).f o) (.mul (by fun_prop) C1) (.mul (by fun_prop) C2) (fun o t => (D1 o t).const_mul _) t
  have C3 (h) : Continuous (c h) := continuous_iff_continuousAt.2 fun t => (D2 h t).continuousAt
  have C4 (h) : Continuous (c' h) := by subst hc'; /-> D2 : ∀ (h : ℕ) (t : ℝ), HasDerivAt (c h) ((fun h t => ⟪Y h, F.dr t⟫) h t) t  ⊢ Continuous ((fun h t => ⟪Y h, F.dr t⟫) h) -/ exact scont (f := fun t o => (Y h).f o * (F.dr t).f o) (.mul (by fun_prop) C2)
  have C5 : Continuous fun t => ‖F.scl t‖ ^ 2 := by simp only [← (nrm _).2]; /-> ⊢ Continuous fun t => ∫ (x : ↑S2), (F.scl t).f ↑x ^ 2 -/ exact scont (C1.pow 2)
  have C6 : Continuous fun t => ‖F.dr t‖ ^ 2 := by simp only [← (nrm _).2]; /-> ⊢ Continuous fun t => ∫ (x : ↑S2), (F.dr t).f ↑x ^ 2 -/ exact scont (C2.pow 2)
  have py (u : SF) : HasI (fun o : S2 => (u.f o - Σ< h : H, ⟪Y h, u⟫ / N h * (Y h).f o) ^ 2) (‖u‖ ^ 2 - Σ< h : H, ⟪Y h, u⟫ ^ 2 / N h) :=
    (nrm (u - LC H (fun h => ⟪Y h, u⟫ / N h) Y)).cg (by simp [LC_f]) (by rw [orthn A.orth]; congr 1; sc h hh; have := A.pos h (mem_range.1 hh); field_simp; /-> u : SF;  h : ℕ;  hh : h ∈ range H;  this : 0 < N h  ⊢ ⟪Y h, u⟫ ^ 2 = ⟪Y h, u⟫ ^ 2 * (2 - 1) -/ ring)
  have rem : 0 ≤ Σ< k : n, ∫ t in r k..r (k + 1), t ^ 2 * (p k * (‖F.dr t‖ ^ 2 - Σ< h : H, c' h t ^ 2 / N h) + (w k + q k * (K * (K + 1))) * (‖F.scl t‖ ^ 2 - Σ< h : H, c h t ^ 2 / N h)) := by
    refine (HasI.sum _ fun k hk => sswap (f := fun t o => t ^ 2 * (p k * ((F.dr t).f o - Σ< h : H, c' h t / N h * (Y h).f o) ^ 2 + (w k + q k * (K * (K + 1))) * ((F.scl t).f o - Σ< h : H, c h t / N h * (Y h).f o) ^ 2))
      (by simp only [scl, dr, mk_f]; fun_prop) (hr k (mem_range.1 hk)).1 fun t => by subst hc hc'; exact (((py _).mul _).add ((py _).mul _)).mul _).nonneg fun o => ?_
    --> o : ↑S2
    --> ⊢ 0 ≤ ∑ i ∈ range n, ∫ (t : ℝ) in r i..r (i + 1), t ^ 2 * (p i * ((F.dr t).f ↑o - ∑ h ∈ range H, c' h t / N h * (Y h).f ↑o) ^ 2 + (w i + q i * (↑K * (↑K + 1))) * ((F.scl t).f ↑o - ∑ h ∈ range H, c h t / N h * (Y h).f ↑o) ^ 2)
    obtain ⟨y, hy⟩ := R K le_rfl _ _ (fun t => (D1 o t).fun_sub (HasDerivAt.fun_sum (u := range H) fun h _ => ((D2 h t).div_const (N h)).mul_const ((Y h).f o))) (by simp only [dr, mk_f]; fun_prop) 0
    --> y : ℕ → ℝ
    simpa [mK, RG] using hy
  have ch (h) (hh : h ∈ range H) : ∃ T : ℝ → ℝ, IntegrableOn T (Set.Ioi (r n)) ∧ (∀ t, T t ≤ wi * t ^ 2 * c h t ^ 2) ∧ Σ< i : (m (l h)), Σ< j : (m (l h)), Λ (l h) i j * (d h i * d h j) ≤
      Σ< k : n, (∫ t in r k..r (k + 1), t ^ 2 * (p k * c' h t ^ 2 + (w k + q k * (l h * (l h + 1))) * c h t ^ 2)) + ∫ t in Set.Ioi (r n), T t := by
    rw [mem_range] at hh
    --> hh : h < H
    obtain ⟨y, hy⟩ := R _ (A.lt h hh).le _ _ (D2 h) (C4 h) (d h)
    --> y : ℕ → ℝ
    --> hy : ∑ i ∈ range (m (l h)), ∑ j ∈ range (m (l h)), Λ (l h) i j * (d h i * d h j) - 2 * ∑ i ∈ range (m (l h)), y i * d h i + (∫ (t : ℝ) in Set.Ioi (r n), RG (m (l h)) (l h) (a (l h)) y t ^ 2) / wi ≤ ∑ k ∈ range n, ∫ (t : ℝ) in r k..r (k + 1), t ^ 2 * (p k * c' h t ^ 2 + (fun k => w k + q k * (↑(l h) * (↑(l h) + 1))) k * c h t ^ 2) - 2 * (RG (m (l h)) (l h) (a (l h)) y t * t * c h t)
    have s := psplit (HasI.sum (range (m (l h))) fun i hi => (hd h hh i (mem_range.1 hi)).mul (y i)) (by fun_prop) r0 rn
    --> s : IntegrableOn (pol fun x => ∑ i ∈ range (m (l h)), y i * ((Y h).f x * gs (a (l h) i) x * F.f x)) (Set.Ioi (r n)) volume ∧ ∑ i ∈ range (m (l h)), y i * d h i = (∑ k ∈ range n, ∫ (t : ℝ) in r k..r (k + 1), pol (fun x => ∑ i ∈ range (m (l h)), y i * ((Y h).f x * gs (a (l h) i) x * F.f x)) t) + ∫ (t : ℝ) in Set.Ioi (r n), pol (fun x => ∑ i ∈ range (m (l h)), y i * ((Y h).f x * gs (a (l h) i) x * F.f x)) t
    have e : pol (fun x => Σ< i : (m (l h)), y i * ((Y h).f x * gs (a (l h) i) x * F.f x)) = fun t => RG (m (l h)) (l h) (a (l h)) y t * t * c h t := by
      ext t; rw [pol, hc]; dsimp only; rw [← (ip _ _).2, ← integral_const_mul, ← integral_const_mul]; congr 1; ext o
      --> t : ℝ;  o : ↑S2
      --> ⊢ t ^ 2 * ∑ i ∈ range (m (l h)), y i * ((Y h).f (t • ↑o) * gs (a (l h) i) (t • ↑o) * F.f (t • ↑o)) = … * ((Y h).f ↑o * (F.scl t).f ↑o)
      simp only [RG, mul_sum, sum_mul]; scs i; simp [A.hom h hh, gs, norm_smul, scl]; /-> i : ℕ;  x✝ : i ∈ range (m (l h))  ⊢ t ^ 2 * (y i * (t ^ l h * (Y h).f ↑o * Real.exp (-(a (l h) i * t ^ 2)) * F.f (t • ↑o))) = y i * (t ^ (l h + 1) * Real.exp (-(a (l h) i * t ^ 2))) * t * ((Y h).f ↑o * F.f (t • ↑o)) -/ ring
    rw [e] at s
    --> s : IntegrableOn (fun t => RG (m (l h)) (l h) (a (l h)) y t * t * c h t) (Set.Ioi (r n)) volume ∧ ∑ i ∈ range (m (l h)), y i * d h i = (∑ k ∈ range n, ∫ (t : ℝ) in r k..r (k + 1), (fun t => RG (m (l h)) (l h) (a (l h)) y t * t * c h t) t) + ∫ (t : ℝ) in Set.Ioi (r n), (fun t => RG (m (l h)) (l h) (a (l h)) y t * t * c h t) t
    have g := ((RG_i (ha _ (A.lt h hh).le) (l h) y).div_const wi).restrict (s := Set.Ioi (r n))
    --> g : Integrable (fun x => RG (m (l h)) (l h) (a (l h)) y x ^ 2 / wi) (volume.restrict (Set.Ioi (r n)))
    refine ⟨fun t => 2 * (RG (m (l h)) (l h) (a (l h)) y t * t * c h t) - RG (m (l h)) (l h) (a (l h)) y t ^ 2 / wi, by exact (s.1.const_mul 2).sub' g, fun t => ?_, ?_⟩
    --> t : ℝ
    --> ⊢ (fun t => 2 * (RG (m (l h)) (l h) (a (l h)) y t * t * c h t) - RG (m (l h)) (l h) (a (l h)) y t ^ 2 / wi) t ≤ wi * t ^ 2 * c h t ^ 2
    · dsimp only; rw [sub_le_comm, le_div_iff₀ hw]; /-> ⊢ (… - wi * t ^ 2 * c h t ^ 2) * wi ≤ … -/ nlinarith only [sq_nonneg (RG (m (l h)) (l h) (a (l h)) y t - wi * t * c h t)]
    --> ⊢ … ≤ … + ∫ (t : ℝ) in Set.Ioi (r n), (fun t => 2 * (RG (m (l h)) (l h) (a (l h)) y t * t * c h t) - RG (m (l h)) (l h) (a (l h)) y t ^ 2 / wi) t
    rw [integral_sub (s.1.const_mul 2) g, integral_const_mul, integral_div]
    --> ⊢ … ≤ … + ((2 * ∫ (a_1 : ℝ) in Set.Ioi (r n), RG (m (l h)) (l h) (a (l h)) y a_1 * a_1 * c h a_1) - (∫ (a_1 : ℝ) in Set.Ioi (r n), RG (m (l h)) (l h) (a (l h)) y a_1 ^ 2) / wi)
    rw [sum_congr rfl fun k _ => intervalIntegral.integral_sub (Continuous.intervalIntegrable (by fun_prop) _ _) (Continuous.intervalIntegrable (by fun_prop) _ _)] at hy
    --> hy : … ≤ ∑ k ∈ range n, ((∫ (x : ℝ) in r k..r (k + 1), x ^ 2 * (p k * c' h x ^ 2 + … * c h x ^ 2)) - ∫ (x : ℝ) in r k..r (k + 1), 2 * (RG (m (l h)) (l h) (a (l h)) y x * x * c h x))
    simp only [sum_sub_distrib, intervalIntegral.integral_const_mul, ← mul_sum] at hy; /-> hy : … ≤ (∑ x ∈ range n, ∫ (x_1 : ℝ) in r x..r (x + 1), x_1 ^ 2 * (p x * c' h x_1 ^ 2 + (w x + q x * (↑(l h) * (↑(l h) + 1))) * c h x_1 ^ 2)) - 2 * ∑ i ∈ range n, ∫ (x : ℝ) in r i..r (i + 1), … * c h x -/ linarith only [hy, s.2]
  choose! T t1 t2 t3 using ch
  --> T : ℕ → ℝ → ℝ;  t1 : ∀ h ∈ range H, IntegrableOn (T h) (Set.Ioi (r n)) volume
  --> t2 : ∀ h ∈ range H, ∀ (t : ℝ), T h t ≤ wi * t ^ 2 * c h t ^ 2
  --> t3 : ∀ h ∈ range H, ∑ i ∈ range (m (l h)), ∑ j ∈ range (m (l h)), Λ (l h) i j * (d h i * d h j) ≤ (∑ k ∈ range n, ∫ (t : ℝ) in r k..r (k + 1), t ^ 2 * (p k * c' h t ^ 2 + (w k + q k * (↑(l h) * (↑(l h) + 1))) * c h t ^ 2)) + ∫ (t : ℝ) in Set.Ioi (r n), T h t
  refine (sum_le_sum fun h hh => div_le_div_of_nonneg_right (t3 h hh) (A.pos h (mem_range.1 hh)).le).trans ?_
  --> ⊢ ∑ i ∈ range H, ((∑ k ∈ range n, ∫ (t : ℝ) in r k..r (k + 1), t ^ 2 * (p k * c' i t ^ 2 + (w k + q k * (↑(l i) * (↑(l i) + 1))) * c i t ^ 2)) + ∫ (t : ℝ) in Set.Ioi (r n), T i t) / N i ≤ …
  simp only [add_div, sum_add_distrib, sum_div, ← integral_div, ← intervalIntegral.integral_div]; refine add_le_add ((le_add_of_nonneg_right rem).trans ?_) ?_
  --> ⊢ (∑ x ∈ range H, ∑ x_1 ∈ range n, ∫ (x_2 : ℝ) in r x_1..r (x_1 + 1), x_2 ^ 2 * (p x_1 * c' x x_2 ^ 2 + (w x_1 + q x_1 * (↑(l x) * (↑(l x) + 1))) * c x x_2 ^ 2) / N x) + ∑ k ∈ range n, ∫ (t : ℝ) in r k..r (k + 1), t ^ 2 * (p k * (‖F.dr t‖ ^ 2 - ∑ h ∈ range H, c' h t ^ 2 / N h) + (w k + q k * (↑K * (↑K + 1))) * (‖F.scl t‖ ^ 2 - ∑ h ∈ range H, c h t ^ 2 / N h)) ≤ ∑ k ∈ range n, …
  · rw [sum_comm, ← sum_add_distrib]; refine sum_le_sum fun k hk => ?_
    --> k : ℕ;  hk : k ∈ range n
    --> ⊢ (∑ x ∈ range H, ∫ (x_1 : ℝ) in r k..r (k + 1), x_1 ^ 2 * (p k * c' x x_1 ^ 2 + (w k + q k * (↑(l x) * (↑(l x) + 1))) * c x x_1 ^ 2) / N x) + … ≤ …
    obtain ⟨r1, q0⟩ := hr k (mem_range.1 hk)
    --> r1 : r k ≤ r (k + 1);  q0 : 0 ≤ q k
    have x1 : Continuous fun t => Σ< h : H, t ^ 2 * (p k * c' h t ^ 2 + (w k + q k * (l h * (l h + 1))) * c h t ^ 2) / N h := by fun_prop
    have x2 : Continuous fun t => t ^ 2 * (p k * (‖F.dr t‖ ^ 2 - Σ< h : H, c' h t ^ 2 / N h) + (w k + q k * (K * (K + 1))) * (‖F.scl t‖ ^ 2 - Σ< h : H, c h t ^ 2 / N h)) :=
      (continuous_pow 2).mul ((continuous_const.mul (C6.sub (by fun_prop))).add (continuous_const.mul (C5.sub (by fun_prop))))
    rw [← intervalIntegral.integral_finset_sum fun h _ => Continuous.intervalIntegrable (by fun_prop) _ _, ← intervalIntegral.integral_add (x1.intervalIntegrable _ _) (x2.intervalIntegrable _ _)]
    --> ⊢ ∫ (x : ℝ) in r k..r (k + 1), ∑ h ∈ range H, x ^ 2 * (p k * c' h x ^ 2 + (w k + q k * (↑(l h) * (↑(l h) + 1))) * c h x ^ 2) / N h + x ^ 2 * (p k * (‖F.dr x‖ ^ 2 - ∑ h ∈ range H, c' h x ^ 2 / N h) + (w k + q k * (↑K * (↑K + 1))) * (‖F.scl x‖ ^ 2 - ∑ h ∈ range H, c h x ^ 2 / N h)) ≤ …
    refine intervalIntegral.integral_mono_on r1 ((x1.add x2).intervalIntegrable _ _) ((scont (F.den_c ..)).intervalIntegrable _ _) fun t _ => ?_
    --> t : ℝ;  x✝ : t ∈ Set.Icc (r k) (r (k + 1))
    --> ⊢ ∑ h ∈ range H, t ^ 2 * (p k * c' h t ^ 2 + … * c h t ^ 2) / N h + t ^ 2 * (p k * (‖F.dr t‖ ^ 2 - ∑ h ∈ range H, c' h t ^ 2 / N h) + (w k + q k * (↑K * (↑K + 1))) * (‖F.scl t‖ ^ 2 - ∑ h ∈ range H, c h t ^ 2 / N h)) ≤ …
    have e : Σ< h : H, t ^ 2 * (p k * c' h t ^ 2 + (w k + q k * (l h * (l h + 1))) * c h t ^ 2) / N h = t ^ 2 * p k * Σ< h : H, c' h t ^ 2 / N h
        + t ^ 2 * (w k + q k * (K * (K + 1))) * Σ< h : H, c h t ^ 2 / N h - t ^ 2 * q k * Σ< h : H, (K * (K + 1) - l h * (l h + 1) : ℝ) * (⟪Y h, F.scl t⟫ ^ 2 / N h) := by
      simp only [mul_sum, ← sum_add_distrib, ← sum_sub_distrib, hc]; scs h; /-> h : ℕ;  x✝ : h ∈ range H  ⊢ t ^ 2 * (p k * c' h t ^ 2 + … * ⟪Y h, F.scl t⟫ ^ 2) / N h = t ^ 2 * p k * (c' h t ^ 2 / N h) + … * (⟪Y h, F.scl t⟫ ^ 2 / N h) - t ^ 2 * q k * (… * (⟪Y h, F.scl t⟫ ^ 2 / N h)) -/ ring
    rw [(F.den_I ..).2, e]; /-> ⊢ t ^ 2 * p k * ∑ h ∈ range H, c' h t ^ 2 / N h + t ^ 2 * (w k + q k * (↑K * (↑K + 1))) * ∑ h ∈ range H, c h t ^ 2 / N h - t ^ 2 * q k * ∑ h ∈ range H, (↑K * (↑K + 1) - ↑(l h) * (↑(l h) + 1)) * (⟪Y h, F.scl t⟫ ^ 2 / N h) + … ≤ t ^ 2 * (p k * ‖F.dr t‖ ^ 2 + q k * (F.scl t).D (F.scl t) + w k * ‖F.scl t‖ ^ 2) -/ linarith only [mul_le_mul_of_nonneg_left (A.gap (F.scl t)) (mul_nonneg (sq_nonneg t) q0)]
  --> ⊢ ∑ x ∈ range H, ∫ (a : ℝ) in Set.Ioi (r n), T x a / N x ≤ …
  · rw [← integral_finset_sum _ fun h hh => (t1 h hh).div_const _]
    --> ⊢ ∫ (a : ℝ) in Set.Ioi (r n), ∑ i ∈ range H, T i a / N i ∂volume ≤ …
    refine integral_mono (integrable_finset_sum _ fun h hh => (t1 h hh).div_const _) ((psplit hF.hasI (by fun_prop) r0 rn).1.const_mul _) fun t => ?_
    --> t : ℝ  ⊢ ∑ i ∈ range H, T i t / N i ≤ wi * pol (fun x => F.f x ^ 2) t
    refine (sum_le_sum fun h hh => div_le_div_of_nonneg_right (t2 h hh t) (A.pos h (mem_range.1 hh)).le).trans ?_
    --> ⊢ ∑ i ∈ range H, wi * t ^ 2 * c i t ^ 2 / N i ≤ wi * pol (fun x => F.f x ^ 2) t
    simp only [mul_div_assoc, ← mul_sum, pol, ← mul_assoc, hc]; gcongr
    --> ⊢ ∑ i ∈ range H, ⟪Y i, F.scl t⟫ ^ 2 / N i ≤ ∫ (o : ↑S2), F.f (t • ↑o) ^ 2
    exact (sub_nonneg.1 ((py _).nonneg fun _ => sq_nonneg _)).trans (nrm _).2.ge
end SF
def Pau (f : Space → ℂ) (x : Space) := (‖Dk 0 f x - Complex.I * Dk 1 f x‖ ^ 2 + ‖Dk 2 f x‖ ^ 2) / 2
def e00 (b : ℝ) (x g : Fin 3 → ℝ) (u : ℝ) := (g 0 ^ 2 + g 1 ^ 2 + g 2 ^ 2) / 2 + (0.65 + b) * u * (x 0 * g 1 - x 1 * g 0) + ((0.21125 + 0.65 * b) * (x 0 ^ 2 + x 1 ^ 2) - 0.65) * u ^ 2
def e0 (b : ℝ) (f : Space → ℂ) (x : Space) := e00 b (fun k => x k) (fun k => (pd k f x).re) (-(f x).im) + e00 b (fun k => x k) (fun k => (pd k f x).im) (f x).re
theorem gs_mult {b} (h : 0 ≤ b) : Mult (gs b) := ⟨gs_cont b, fun f hf => by
  --> ⊢ Nice fun x => ↑(gs b x) * f x
  rcases h.eq_or_lt with rfl | h
  --> h : 0 ≤ 0  ⊢ Nice fun x => ↑(gs 0 x) * f x
  · simpa [gs]
  --> h : 0 < b
  · simpa using (gs_nice h 0).mul hf⟩
theorem pau_int (u : NF) {V} (h : Mult V) : Integrable fun x => V x * Pau u.f x :=
  ((((h.ip (DL 0 u - Complex.I • DL 1 u)).add (h.ip (DL 2 u))).mul 2⁻¹).cg (fun x => by simp only [Pau, NF.sub_f, NF.smul_f, DL_f]; ring) rfl).1
theorem pau_e0 (u : NF) {b} (h : 0 ≤ b) : HasI (fun x => gs b x * (Pau u.f x - e0 b u.f x)) 0 := by
  have f := u.n
  --> f : Nice u.f
  have g := (gs_mult h).2 _ f.cj
  --> g : Nice fun x => ↑(gs b x) * (starRingEnd ℂ) (u.f x)
  have dg (k) := ((HD.const (-b)).mul (HD.nsq k)).exp.ofR.mul (f.hd k).cj
  --> dg : ∀ (k : Fin 3), HD (ee k) (fun x => ↑(Real.exp (-b * ‖x‖ ^ 2)) * (starRingEnd ℂ) (u.f x)) fun x => ↑(Real.exp (-b * ‖x‖ ^ 2) * (0 * ‖x‖ ^ 2 + -b * (2 * x.ofLp k))) * (starRingEnd ℂ) (u.f x) + ↑(Real.exp (-b * ‖x‖ ^ 2)) * (starRingEnd ℂ) (pd k u.f x)
  have j1 (i j) := (g.mul (f.d j)).ibp ((dg i).mul ((f.d j).hd i))
  --> j1 : ∀ (i j : Fin 3), HasI (fun x => (↑(Real.exp (-b * ‖x‖ ^ 2) * (0 * ‖x‖ ^ 2 + -b * (2 * x.ofLp i))) * (starRingEnd ℂ) (u.f x) + ↑(Real.exp (-b * ‖x‖ ^ 2)) * (starRingEnd ℂ) (pd i u.f x)) * pd j u.f x + ↑(Real.exp (-b * ‖x‖ ^ 2)) * (starRingEnd ℂ) (u.f x) * pd i (pd j u.f) x) 0
  have j2 (i) := ((g.mul f).xm i).ibp ((HD.co i i).ofR.mul ((dg i).mul (f.hd i)))
  --> j2 : ∀ (i : Fin 3), HasI (fun x => ↑(if i = i then 1 else 0) * (↑(gs b x) * (starRingEnd ℂ) (u.f x) * u.f x) + ↑(x.ofLp i) * ((↑(Real.exp (-b * ‖x‖ ^ 2) * (0 * ‖x‖ ^ 2 + -b * (2 * x.ofLp i))) * (starRingEnd ℂ) (u.f x) + ↑(Real.exp (-b * ‖x‖ ^ 2)) * (starRingEnd ℂ) (pd i u.f x)) * u.f x + ↑(Real.exp (-b * ‖x‖ ^ 2)) * (starRingEnd ℂ) (u.f x) * pd i u.f x)) 0
  refine ((((j1 0 1).sub (j1 1 0)).mul (-Complex.I)).re.mul 2⁻¹ |>.add (((j2 0).add (j2 1)).re.mul 0.325)).cg (fun x => ?_) (by simp)
  --> x : Space  ⊢ (long)
  have s : pd 0 (pd 1 u.f) x = pd 1 (pd 0 u.f) x := by
    have d := (f.sm.fderiv_right (m := 1) (by norm_cast)).differentiable (by simp) x
    --> d : DifferentiableAt ℝ (fderiv ℝ u.f) x
    unfold pd; /-> ⊢ (fderiv ℝ (fun x => (fderiv ℝ u.f x) (ee 1)) x) (ee 0) = (fderiv ℝ (fun x => (fderiv ℝ u.f x) (ee 0)) x) (ee 1) -/ simpa [fderiv_clm_apply d] using f.sm.contDiffAt.isSymmSndFDerivAt (x := x) (by simp; norm_cast) (ee 0) (ee 1)
  simp only [s, gs, Pau, e0, e00, cnorm, Dk]; generalize Real.exp _ = e; simp [Av]; /-> e : ℝ  ⊢ (long) -/ ring
theorem pau_kin (u : NF) : HasI (Pau u.f) (⟦u, TL u⟧.re - 0.65 * ⟦u, u⟧.re) :=
  ((pau_e0 u le_rfl).add (u.kin.sub (u.nrm.mul 0.65))).cg (fun x => by simp only [kin, Fin.sum_univ_three, e0, e00, cnorm, Dk]; simp [gs, Av]; ring) (by simp)
theorem e00_le (o : S2) (t b u : ℝ) (g : Fin 3 → ℝ) {η : ℝ} (h0 : 0 < η) (h1 : η ≤ 1) : 0 ≤ (0.65 + b) ^ 2 / (2 * η) - (0.21125 + 0.65 * b) ∧
    (∑ k, o.1 k * g k) ^ 2 / 2 + (1 - η) / 2 * ang (fun k => o.1 k) g - (((0.65 + b) ^ 2 / (2 * η) - (0.21125 + 0.65 * b)) * t ^ 2 + 0.65) * u ^ 2 ≤ e00 b (fun k => (t • o.1) k) g u := by
  have h := snorm3 o; rw [norm_eq_of_mem_sphere] at h
  --> h : 1 ^ 2 = (↑o).ofLp 0 ^ 2 + (↑o).ofLp 1 ^ 2 + (↑o).ofLp 2 ^ 2
  have a : 0 ≤ (0.65 + b) ^ 2 / (2 * η) - (0.21125 + 0.65 * b) := by grw [h1]; /-> ⊢ 0 ≤ (0.65 + b) ^ 2 / (2 * 1) - (0.21125 + 0.65 * b) -/ nlinarith [sq_nonneg b]
  refine ⟨a, ?_⟩
  --> ⊢ (∑ k, (↑o).ofLp k * g k) ^ 2 / 2 + (1 - η) / 2 * ang (fun k => (↑o).ofLp k) g - (((0.65 + b) ^ 2 / (2 * η) - (0.21125 + 0.65 * b)) * t ^ 2 + 0.65) * u ^ 2 ≤ e00 b (fun k => (t • ↑o).ofLp k) g u
  obtain ⟨k, hk⟩ : ∃ k, 0.65 + b = k * η := ⟨(0.65 + b) / η, by field_simp⟩
  rw [show (0.65 + b) ^ 2 / (2 * η) = k ^ 2 * η / 2 by rw [hk]; field_simp] at a ⊢
  --> a : 0 ≤ k ^ 2 * η / 2 - (0.21125 + 0.65 * b)
  --> ⊢ … - ((k ^ 2 * η / 2 - (0.21125 + 0.65 * b)) * t ^ 2 + 0.65) * u ^ 2 ≤ …
  simp only [e00, ang, Fin.sum_univ_three, PiLp.smul_apply, smul_eq_mul, hk]
  --> ⊢ ((↑o).ofLp 0 * g 0 + (↑o).ofLp 1 * g 1 + (↑o).ofLp 2 * g 2) ^ 2 / 2 + (1 - η) / 2 * (((↑o).ofLp 0 * g 1 - (↑o).ofLp 1 * g 0) ^ 2 + ((↑o).ofLp 1 * g 2 - (↑o).ofLp 2 * g 1) ^ 2 + ((↑o).ofLp 2 * g 0 - (↑o).ofLp 0 * g 2) ^ 2) - … ≤ (g 0 ^ 2 + g 1 ^ 2 + g 2 ^ 2) / 2 + k * η * u * (t * (↑o).ofLp 0 * g 1 - t * (↑o).ofLp 1 * g 0) + ((0.21125 + 0.65 * b) * ((t * (↑o).ofLp 0) ^ 2 + (t * (↑o).ofLp 1) ^ 2) - 0.65) * u ^ 2
  generalize o.1 0 = x at *; generalize o.1 1 = y at *; generalize o.1 2 = z at *
  --> x y z : ℝ;  h : 1 ^ 2 = x ^ 2 + y ^ 2 + z ^ 2
  --> ⊢ (x * g 0 + y * g 1 + z * g 2) ^ 2 / 2 + (1 - η) / 2 * ((x * g 1 - y * g 0) ^ 2 + (y * g 2 - z * g 1) ^ 2 + (z * g 0 - x * g 2) ^ 2) - … ≤ (g 0 ^ 2 + g 1 ^ 2 + g 2 ^ 2) / 2 + k * η * u * (t * x * g 1 - t * y * g 0) + ((0.21125 + 0.65 * b) * ((t * x) ^ 2 + (t * y) ^ 2) - 0.65) * u ^ 2
  have p1 := mul_nonneg a (sq_nonneg (t * u * z))
  --> p1 : 0 ≤ (k ^ 2 * η / 2 - (0.21125 + 0.65 * b)) * (t * u * z) ^ 2
  have p2 : 0 ≤ η / 2 * ((g 0 - (x * g 0 + y * g 1 + z * g 2) * x - k * t * u * y) ^ 2 + (g 1 - (x * g 0 + y * g 1 + z * g 2) * y + k * t * u * x) ^ 2 + (g 2 - (x * g 0 + y * g 1 + z * g 2) * z) ^ 2) := by positivity
  linear_combination p1 + p2 + ((k ^ 2 * η / 2 - (0.21125 + 0.65 * b)) * (t * u) ^ 2 + (1 - η) / 2 * (g 0 ^ 2 + g 1 ^ 2 + g 2 ^ 2) + η / 2 * (x * g 0 + y * g 1 + z * g 2) ^ 2) * h.symm
theorem thmB {K H n : ℕ} {Y : ℕ → SF} {l m : ℕ → ℕ} {N r p q w η : ℕ → ℝ} {wi θ b : ℝ} {a : ℕ → ℕ → ℝ} {Λ : ℕ → ℕ → ℕ → ℝ} {V : Space → ℝ}
    (A : SF.Harm K H Y l N) (r0 : r 0 = 0) (rn : 0 ≤ r n) (hr : ∀ k < n, 0 ≤ r k ∧ r k < r (k + 1) ∧ 0 < η k ∧ η k ≤ 1) (hw : 0 < wi) (mK : m K = 0) (ha : ∀ j ≤ K, ∀ i < m j, 0 < a j i)
    (R : ∀ j ≤ K, Radial n r p (fun k => w k + q k * (j * (j + 1))) wi j (m j) (a j) (Λ j)) (t0 : 0 ≤ θ) (b0 : 0 ≤ b) (b1 : b ≤ 1) (cV : Continuous V)
    (hp : ∀ k, p k = θ * Real.exp (-b * r (k + 1) ^ 2) / 2) (hq : ∀ k, q k = p k * (1 - η k) / r (k + 1) ^ 2)
    (hV : ∀ k < n, ∀ x, r k ≤ ‖x‖ → ‖x‖ ≤ r (k + 1) → w k ≤ V x - θ * Real.exp (-b * r k ^ 2) * (((0.65 + b) ^ 2 / (2 * η k) - (0.21125 + 0.65 * b)) * r (k + 1) ^ 2 + 0.65))
    (hT : ∀ x, r n ≤ ‖x‖ → wi ≤ V x - θ * Real.exp (-b * r n ^ 2) * (b ^ 2 / 2 * r n ^ 2 + 0.65))
    (u : NF) {E} (hE : HasI (fun x => θ * (gs b x * Pau u.f x) + V x * ‖u.f x‖ ^ 2) E) (d : ℕ → ℕ → ℂ)
    (hd : ∀ h < H, ∀ i < m (l h), HasI (fun x => ((Y h).f x * gs (a (l h) i) x : ℝ) * u.f x) (d h i)) : Σ< h : H, QF (m (l h)) (Λ (l h)) (d h) / N h ≤ E := by
  let F (L : ℂ →L[ℝ] ℝ) : SF := .mk (fun x => L (u.f x)) (L.contDiff.comp u.n.sm)
  have dF (L k x) : ((F L).dd k).f x = L (pd k u.f x) := HD.eq (f' := fun x => L (pd k u.f x)) (fun x => L.hasFDerivAt.comp_hasDerivAt 0 (u.n.hd k x)) (F L).n x
  have iF (L) : Integrable fun x => (F L).f x ^ 2 := (u.nrm.1.const_mul (‖L‖ ^ 2)).mono' ((F L).c.pow 2).aestronglyMeasurable (.of_forall fun x => by
    --> L : ℂ →L[ℝ] ℝ;  x : Space  ⊢ ‖(F L).f x ^ 2‖ ≤ ‖L‖ ^ 2 * ‖u.f x‖ ^ 2
    rw [norm_pow, ← mul_pow]; gcongr; /-> ⊢ ‖(F L).f x‖ ≤ ‖L‖ * ‖u.f x‖ -/ exact L.le_opNorm _)
  have q0 (k) (hk : k < n) : 0 ≤ q k := by rw [hq, hp]; have := sub_nonneg.2 (hr k hk).2.2.2; /-> this : 0 ≤ 1 - η k  ⊢ 0 ≤ θ * Real.exp (-b * r (k + 1) ^ 2) / 2 * (1 - η k) / r (k + 1) ^ 2 -/ positivity
  have T (L) := SF.thmA A r0 rn (fun k hk => ⟨(hr k hk).2.1.le, q0 k hk⟩) hw mK ha R (F L) (iF L) (fun h i => L (d h i)) fun h hh i hi =>
    HasI.cg ⟨L.integrable_comp (hd h hh i hi).1, L.integral_comp_comm (hd h hh i hi).1⟩ (fun x => by rw [← Complex.real_smul, map_smul]; rfl) (by rw [(hd h hh i hi).2])
  --> T : ∀ (L : ℂ →L[ℝ] ℝ), ∑ h ∈ range H, (∑ i ∈ range (m (l h)), ∑ j ∈ range (m (l h)), Λ (l h) i j * (L (d h i) * L (d h j))) / N h ≤ (∑ k ∈ range n, ∫ (t : ℝ) in r k..r (k + 1), ∫ (o : ↑S2), (F L).den (p k) (q k) (w k) t o) + ∫ (t : ℝ) in Set.Ioi (r n), wi * pol (fun x => (F L).f x ^ 2) t
  let e (x) := θ * gs b x * e0 b u.f x + V x * ‖u.f x‖ ^ 2
  have ce : Continuous e := by
    have := u.n.sm.continuous; have := fun k => (u.n.d k).sm.continuous; simp only [e, e0, e00]; /-> this✝ : Continuous u.f;  this : ∀ (k : Fin 3), Continuous (pd k u.f)  ⊢ (long) -/ fun_prop
  obtain ⟨s1, s2⟩ := psplit ((hE.sub ((pau_e0 u b0).mul θ)).cg (g := e) (b := E) (fun x => by simp only [e]; ring) (by simp)) ce r0 rn
  --> s1 : IntegrableOn (pol e) (Set.Ioi (r n)) volume
  --> s2 : E = (∑ k ∈ range n, ∫ (t : ℝ) in r k..r (k + 1), pol e t) + ∫ (t : ℝ) in Set.Ioi (r n), pol e t
  have nt {t : ℝ} (h : 0 ≤ t) (o : S2) : ‖t • o.1‖ = t := by simp [norm_smul, h]
  have an (o g) : 0 ≤ ang o g := by unfold ang; /-> ⊢ 0 ≤ (o 0 * g 1 - o 1 * g 0) ^ 2 + (o 1 * g 2 - o 2 * g 1) ^ 2 + (o 2 * g 0 - o 0 * g 2) ^ 2 -/ positivity
  refine le_trans (le_of_eq ?_) ((add_le_add (T Complex.reCLM) (T Complex.imCLM)).trans ?_)
  --> ⊢ … = ∑ h ∈ range H, (∑ i ∈ range (m (l h)), ∑ j ∈ range (m (l h)), Λ (l h) i j * (Complex.reCLM (d h i) * Complex.reCLM (d h j))) / N h + ∑ h ∈ range H, (∑ i ∈ range (m (l h)), ∑ j ∈ range (m (l h)), Λ (l h) i j * (Complex.imCLM (d h i) * Complex.imCLM (d h j))) / N h
  · simp only [QF, cinner, mul_add, sum_add_distrib, add_div]; /-> ⊢ ∑ x ∈ range H, (∑ x_1 ∈ range (m (l x)), ∑ x_2 ∈ range (m (l x)), Λ (l x) x_1 x_2 * ((d x x_1).re * (d x x_2).re)) / N x + ∑ x ∈ range H, (∑ x_1 ∈ range (m (l x)), ∑ x_2 ∈ range (m (l x)), Λ (l x) x_1 x_2 * ((d x x_1).im * (d x x_2).im)) / N x = … -/ rfl
  --> ⊢ ((∑ k ∈ range n, ∫ (t : ℝ) in r k..r (k + 1), ∫ (o : ↑S2), (F Complex.reCLM).den (p k) (q k) (w k) t o) + ∫ (t : ℝ) in Set.Ioi (r n), wi * pol (fun x => (F Complex.reCLM).f x ^ 2) t) + ((∑ k ∈ range n, ∫ (t : ℝ) in r k..r (k + 1), ∫ (o : ↑S2), (F Complex.imCLM).den (p k) (q k) (w k) t o) + ∫ (t : ℝ) in Set.Ioi (r n), wi * pol (fun x => (F Complex.imCLM).f x ^ 2) t) ≤ E
  clear T R hd hE
  rw [s2, add_add_add_comm, ← sum_add_distrib]; refine add_le_add (sum_le_sum fun k hk => ?_) ?_
  --> k : ℕ;  hk : k ∈ range n
  --> ⊢ (∫ (t : ℝ) in r k..r (k + 1), …) + … ≤ ∫ (t : ℝ) in r k..r (k + 1), pol e t
  · rw [mem_range] at hk; obtain ⟨r1, r2, h0, h1⟩ := hr k hk
    --> hk : k < n;  r1 : 0 ≤ r k;  r2 : r k < r (k + 1);  h0 : 0 < η k;  h1 : η k ≤ 1
    have c (L) := (scont ((F L).den_c (p k) (q k) (w k))).intervalIntegrable (μ := volume) (r k) (r (k + 1))
    --> c : ∀ (L : ℂ →L[ℝ] ℝ), IntervalIntegrable (fun r => ∫ (o : ↑S2), (F L).den (p k) (q k) (w k) r o) volume (r k) (r (k + 1))
    rw [← intervalIntegral.integral_add (c _) (c _)]
    --> ⊢ ∫ (x : ℝ) in r k..r (k + 1), (∫ (o : ↑S2), (F Complex.reCLM).den (p k) (q k) (w k) x o) + ∫ (o : ↑S2), (F Complex.imCLM).den (p k) (q k) (w k) x o ≤ …
    refine intervalIntegral.integral_mono_on r2.le ((c _).add (c _)) ((pol_cont ce).intervalIntegrable _ _) fun t ⟨t1, t2⟩ => ?_
    --> t : ℝ;  x✝ : t ∈ Set.Icc (r k) (r (k + 1));  t1 : r k ≤ t;  t2 : t ≤ r (k + 1)
    --> ⊢ (∫ (o : ↑S2), (F Complex.reCLM).den (p k) (q k) (w k) t o) + ∫ (o : ↑S2), (F Complex.imCLM).den (p k) (q k) (w k) t o ≤ pol e t
    refine ((SF.den_I ..).1.hasI.add (SF.den_I ..).1.hasI).le ((sint (f := fun o => e (t • o.1)) (ce.comp (by fun_prop))).hasI.mul _) fun o => ?_
    --> o : ↑S2
    --> ⊢ (F Complex.reCLM).den (p k) (q k) (w k) t o + (F Complex.imCLM).den (p k) (q k) (w k) t o ≤ t ^ 2 * e (t • ↑o)
    have t3 := r1.trans t1
    --> t3 : 0 ≤ t
    have v := hV k hk (t • o.1) (by rwa [nt t3]) (by rwa [nt t3])
    --> v : w k ≤ V (t • ↑o) - θ * Real.exp (-b * r k ^ 2) * (((0.65 + b) ^ 2 / (2 * η k) - (0.21125 + 0.65 * b)) * r (k + 1) ^ 2 + 0.65)
    have key (g z) : p k * (∑ k, o.1 k * g k) ^ 2 + q k * t ^ 2 * ang (fun k => o.1 k) g + w k * z ^ 2 ≤ θ * Real.exp (-b * t ^ 2) * e00 b (fun k => (t • o.1) k) g z + V (t • o.1) * z ^ 2 := by
      obtain ⟨x0, x1⟩ := e00_le o t b z g h0 h1
      --> x0 : 0 ≤ (0.65 + b) ^ 2 / (2 * η k) - (0.21125 + 0.65 * b)
      --> x1 : (∑ k, (↑o).ofLp k * g k) ^ 2 / 2 + (1 - η k) / 2 * ang (fun k => (↑o).ofLp k) g - (((0.65 + b) ^ 2 / (2 * η k) - (0.21125 + 0.65 * b)) * t ^ 2 + 0.65) * z ^ 2 ≤ e00 b (fun k => (t • ↑o).ofLp k) g z
      have y1 : p k ≤ θ * Real.exp (-b * t ^ 2) / 2 := by rw [hp, neg_mul, neg_mul]; /-> ⊢ θ * Real.exp (-(b * r (k + 1) ^ 2)) / 2 ≤ θ * Real.exp (-(b * t ^ 2)) / 2 -/ gcongr
      have y2 : q k * t ^ 2 ≤ θ * Real.exp (-b * t ^ 2) / 2 * (1 - η k) := by
        trans q k * r (k + 1) ^ 2; have := q0 k hk; /-> this : 0 ≤ q k  ⊢ q k * t ^ 2 ≤ q k * r (k + 1) ^ 2 -/ gcongr
        --> ⊢ q k * r (k + 1) ^ 2 ≤ θ * Real.exp (-b * t ^ 2) / 2 * (1 - η k)
        rw [hq, div_mul_cancel₀ _ (pow_pos (r1.trans_lt r2) 2).ne']; /-> ⊢ p k * (1 - η k) ≤ θ * Real.exp (-b * t ^ 2) / 2 * (1 - η k) -/ exact mul_le_mul_of_nonneg_right y1 (by linarith only [h1])
      generalize (0.65 + b) ^ 2 / (2 * η k) - (0.21125 + 0.65 * b) = C at v x0 x1
      --> C : ℝ;  v : w k ≤ V (t • ↑o) - θ * Real.exp (-b * r k ^ 2) * (C * r (k + 1) ^ 2 + 0.65);  x0 : 0 ≤ C
      --> x1 : … - (C * t ^ 2 + 0.65) * z ^ 2 ≤ …
      have y3 : w k ≤ V (t • o.1) - θ * Real.exp (-b * t ^ 2) * (C * t ^ 2 + 0.65) := v.trans (by rw [neg_mul, neg_mul]; /-> ⊢ V (t • ↑o) - θ * Real.exp (-(b * r k ^ 2)) * (C * r (k + 1) ^ 2 + 0.65) ≤ V (t • ↑o) - θ * Real.exp (-(b * t ^ 2)) * (C * t ^ 2 + 0.65) -/ gcongr)
      have := an (fun k => o.1 k) g
      --> this : 0 ≤ ang (fun k => (↑o).ofLp k) g
      grw [← x1, y1, y2, y3]; apply le_of_eq; /-> ⊢ θ * Real.exp (-b * t ^ 2) / 2 * (∑ k, (↑o).ofLp k * g k) ^ 2 + θ * Real.exp (-b * t ^ 2) / 2 * (1 - η k) * ang (fun k => (↑o).ofLp k) g + (V (t • ↑o) - θ * Real.exp (-b * t ^ 2) * (C * t ^ 2 + 0.65)) * z ^ 2 = θ * Real.exp (-b * t ^ 2) * ((∑ k, (↑o).ofLp k * g k) ^ 2 / 2 + (1 - η k) / 2 * ang (fun k => (↑o).ofLp k) g - (C * t ^ 2 + 0.65) * z ^ 2) + V (t • ↑o) * z ^ 2 -/ ring
    simp only [SF.den, dF, ← mul_add]; refine mul_le_mul_of_nonneg_left ?_ (sq_nonneg _)
    --> ⊢ p k * (∑ x, (↑o).ofLp x * Complex.reCLM (pd x u.f (t • ↑o))) ^ 2 + q k * (t ^ 2 * ang (fun k => (↑o).ofLp k) fun k => Complex.reCLM (pd k u.f (t • ↑o))) + w k * (F Complex.reCLM).f (t • ↑o) ^ 2 + (p k * (∑ x, (↑o).ofLp x * Complex.imCLM (pd x u.f (t • ↑o))) ^ 2 + q k * (t ^ 2 * ang (fun k => (↑o).ofLp k) fun k => Complex.imCLM (pd k u.f (t • ↑o))) + w k * (F Complex.imCLM).f (t • ↑o) ^ 2) ≤ e (t • ↑o)
    simp only [F, SF.mk_f, Complex.reCLM_apply, Complex.imCLM_apply, e, e0, gs, nt t3, cnorm]
    linarith only [key (fun k => (pd k u.f (t • o.1)).re) (-(u.f (t • o.1)).im), key (fun k => (pd k u.f (t • o.1)).im) (u.f (t • o.1)).re]
  --> ⊢ (∫ (t : ℝ) in Set.Ioi (r n), …) + … ≤ ∫ (t : ℝ) in Set.Ioi (r n), pol e t
  · have c (L) := (psplit (iF L).hasI ((F L).c.pow 2) r0 rn).1.const_mul wi
    --> c : ∀ (L : ℂ →L[ℝ] ℝ), Integrable (fun x => wi * pol (fun x => (F L).f x ^ 2) x) (volume.restrict (Set.Ioi (r n)))
    rw [← integral_add (c _) (c _)]
    --> ⊢ ∫ (a : ℝ) in Set.Ioi (r n), wi * pol … a + wi * pol … a ≤ ∫ (t : ℝ) in Set.Ioi (r n), pol e t
    refine setIntegral_mono_on ((c _).add (c _)) s1 measurableSet_Ioi fun t (t1 : _ < t) => ?_
    --> t : ℝ;  t1 : r n < t
    --> ⊢ wi * pol (fun x => (F Complex.reCLM).f x ^ 2) t + wi * pol (fun x => (F Complex.imCLM).f x ^ 2) t ≤ pol e t
    have z (L) : HasI (fun o : S2 => wi * (t ^ 2 * (F L).f (t • o.1) ^ 2)) (wi * pol (fun x => (F L).f x ^ 2) t) := ((SF.nrm ((F L).scl t)).1.hasI.mul _).mul _
    refine ((z _).add (z _)).le ((sint (f := fun o => e (t • o.1)) (ce.comp (by fun_prop))).hasI.mul _) fun o => ?_
    --> o : ↑S2
    --> ⊢ wi * (t ^ 2 * (F Complex.reCLM).f (t • ↑o) ^ 2) + wi * (t ^ 2 * (F Complex.imCLM).f (t • ↑o) ^ 2) ≤ t ^ 2 * e (t • ↑o)
    have t3 := rn.trans t1.le
    --> t3 : 0 ≤ t
    have key (g z) : wi * z ^ 2 ≤ θ * Real.exp (-b * t ^ 2) * e00 b (fun k => (t • o.1) k) g z + V (t • o.1) * z ^ 2 := by
      have x1 : -((b ^ 2 / 2 * t ^ 2 + 0.65) * z ^ 2) ≤ e00 b (fun k => (t • o.1) k) g z := by linarith only [(e00_le o t b z g one_pos le_rfl).2, sq_nonneg (∑ k, o.1 k * g k)]
      have y3 : wi ≤ V (t • o.1) - θ * Real.exp (-b * t ^ 2) * (b ^ 2 / 2 * t ^ 2 + 0.65) := by
        refine (hT (t • o.1) (by rw [nt t3]; exact t1.le)).trans (sub_le_sub_left ?_ _)
        --> ⊢ … ≤ θ * Real.exp (-b * r n ^ 2) * (b ^ 2 / 2 * r n ^ 2 + 0.65)
        rw [show -b * r n ^ 2 = -b * t ^ 2 + b * (t ^ 2 - r n ^ 2) by ring, Real.exp_add, ← mul_assoc, mul_assoc (θ * _)]
        --> ⊢ … ≤ θ * Real.exp (-b * t ^ 2) * (Real.exp (b * (t ^ 2 - r n ^ 2)) * (b ^ 2 / 2 * r n ^ 2 + 0.65))
        refine mul_le_mul_of_nonneg_left ?_ (by positivity)
        --> ⊢ b ^ 2 / 2 * t ^ 2 + 0.65 ≤ Real.exp (b * (t ^ 2 - r n ^ 2)) * (b ^ 2 / 2 * r n ^ 2 + 0.65)
        have : 0 ≤ b * (t ^ 2 - r n ^ 2) := mul_nonneg b0 (sub_nonneg.2 (by gcongr))
        grw [← Real.add_one_le_exp]; /-> ⊢ b ^ 2 / 2 * t ^ 2 + 0.65 ≤ (b * (t ^ 2 - r n ^ 2) + 1) * (b ^ 2 / 2 * r n ^ 2 + 0.65) -/ nlinarith only [mul_nonneg this (sq_nonneg (b * r n)), mul_nonneg this (sub_nonneg.2 b1), this]
      grw [← x1, y3]; apply le_of_eq; /-> ⊢ (V (t • ↑o) - θ * Real.exp (-b * t ^ 2) * (b ^ 2 / 2 * t ^ 2 + 0.65)) * z ^ 2 = θ * Real.exp (-b * t ^ 2) * -((b ^ 2 / 2 * t ^ 2 + 0.65) * z ^ 2) + V (t • ↑o) * z ^ 2 -/ ring
    simp only [F, SF.scl, SF.mk_f, Complex.reCLM_apply, Complex.imCLM_apply, e, e0, gs, nt t3, cnorm]
    --> ⊢ wi * (t ^ 2 * (u.f (t • ↑o)).re ^ 2) + wi * (t ^ 2 * (u.f (t • ↑o)).im ^ 2) ≤ t ^ 2 * (θ * Real.exp (-b * t ^ 2) * (e00 b (fun k => (t • ↑o).ofLp k) (fun k => (pd k u.f (t • ↑o)).re) (-(u.f (t • ↑o)).im) + e00 b (fun k => (t • ↑o).ofLp k) (fun k => (pd k u.f (t • ↑o)).im) (u.f (t • ↑o)).re) + V (t • ↑o) * ((u.f (t • ↑o)).re ^ 2 + (u.f (t • ↑o)).im ^ 2))
    linarith only [mul_le_mul_of_nonneg_left (add_le_add (key (fun k => (pd k u.f (t • o.1)).re) (-(u.f (t • o.1)).im)) (key (fun k => (pd k u.f (t • o.1)).im) (u.f (t • o.1)).re)) (sq_nonneg t)]
end

/-! ## Spin and symmetry -/
noncomputable section
open Finset MeasureTheory Equiv
open scoped RealInnerProductSpace ContDiff ComplexConjugate
instance : MeasureSpace (Fin 2) := ⟨.count⟩
instance : IsFiniteMeasure (volume : Measure (Fin 2)) := inferInstanceAs (IsFiniteMeasure Measure.count)
abbrev XS := Space × Fin 2
instance : SigmaFinite (volume : Measure XS) := inferInstance
instance (n : ℕ) : SigmaFinite (volume : Measure (Fin n → XS)) := Measure.pi.sigmaFinite _
instance : Fock.Wt XS := ⟨fun x => ((1 + ‖x.1‖) ^ 2)⁻¹, (Nice.wint.comp_fst (volume : Measure (Fin 2))).congr (.of_forall fun x => by dsimp only; /-> ⊢ ((1 + ‖x.1‖) ^ 4)⁻¹ = ((1 + ‖x.1‖) ^ 2)⁻¹ * ((1 + ‖x.1‖) ^ 2)⁻¹ -/ rw [← mul_inv, ← pow_add])⟩
section
variable {K : Type} [RCLike K] {N : ℕ}
theorem spin0 (s : Fin 2) : HasI (fun t : Fin 2 => if t = s then (1 : K) else 0) 1 := ⟨.of_finite, (integral_count _).trans (by simp)⟩
theorem HasI.prod {X Y : Type} [MeasureSpace X] [MeasureSpace Y] [SigmaFinite (volume : Measure X)] [SigmaFinite (volume : Measure Y)] {f : X → K} {g : Y → K} {a b}
    (h : HasI f a) (k : HasI g b) : HasI (fun x : X × Y => f x.1 * g x.2) (a * b) := ⟨h.1.mul_prod k.1, by rw [← h.2, ← k.2]; /-> ⊢ ∫ (x : X × Y), (fun x => f x.1 * g x.2) x = (∫ (x : X), f x) * ∫ (x : Y), g x -/ exact integral_prod_mul f g⟩
theorem spin1 {f : Fin 2 → Space → K} {a : Fin 2 → K} (h : ∀ s, HasI (f s) (a s)) : HasI (fun y : XS => f y.2 y.1) (∑ s, a s) :=
  (HasI.sum univ fun s _ => (h s).prod (spin0 s)).cg (by simp) (by simp)
theorem spinN {f : (Fin N → Fin 2) → Cf N → K} {a : (Fin N → Fin 2) → K} (h : ∀ s, HasI (f s) (a s)) : HasI (fun z : Fin N → XS => f (Prod.snd ∘ z) (Prod.fst ∘ z)) (∑ s, a s) :=
  ((HasI.sum univ fun s _ => (h s).prod (HasI.pi fun i => spin0 (s i))).comp _ (volume_measurePreserving_arrowProdEquivProdArrow Space (Fin 2) (Fin N))).cg
    (fun z => by simp [Fintype.prod_ite_zero, ← funext_iff]; rfl) (by simp)
def CS (F : Space × Space → K) := Continuous F ∧ HasCompactSupport F
theorem CS.int {F : Space × Space → K} (h : CS F) : Integrable F := h.1.integrable_of_hasCompactSupport h.2
theorem CS.mul {F G : Space × Space → K} (h : CS F) (c : Continuous G) : CS fun x => G x * F x := ⟨c.mul h.1, h.2.mul_left⟩
theorem CS.sq {F : Space × Space → ℂ} (h : CS F) : CS fun x => ‖F x‖ ^ 2 := ⟨h.1.norm.pow 2, h.2.comp_left (g := fun z => ‖z‖ ^ 2) (by simp)⟩
theorem hcs {X Y : Type} [TopologicalSpace X] [T2Space X] [TopologicalSpace Y] {f : Y → K} (h : HasCompactSupport f) (i : X → Y) (r : Y → X) (c : Continuous r) (e : ∀ x, r (i x) = x) :
    HasCompactSupport fun x => f (i x) := .intro (h.image c) fun x hx => image_eq_zero_of_notMem_tsupport fun k => hx ⟨_, k, e x⟩
theorem spin2 {W : Fin 2 → Fin 2 → Space × Space → K} (h : ∀ s t, CS (W s t)) : ∫ z : XS, ∫ y : XS, W y.2 z.2 (y.1, z.1) = ∑ s, ∑ t, ∫ x, W s t x := by
  rw [sum_comm]
  --> ⊢ ∫ (z : XS) (y : XS), W y.2 z.2 (y.1, z.1) = ∑ y, ∑ x, ∫ (x_1 : Space × Space), W x y x_1
  exact ((spin1 fun t => HasI.sum univ fun s _ => (h s t).int.hasI.right).cg (fun z => (spin1 (f := fun s y => W s z.2 (y, z.1)) fun s =>
    (((h s z.2).1.comp (.prodMk_left z.1)).integrable_of_hasCompactSupport (hcs (h s z.2).2 _ _ continuous_fst fun _ => rfl)).hasI).2) rfl).2
def e1 (c : ℝ) (V : Space → ℝ) (i : Fin N) (φ : Cf N → ℂ) := ∫ x, (c * KK φ i x + V (x i) * ‖φ x‖ ^ 2)
def e2 (u : Space × Space → ℝ) (i j : Fin N) (φ : Cf N → ℂ) := ∫ x, u (x i, x j) * ‖φ x‖ ^ 2
theorem pint (π : Perm (Fin N)) (f : Cf N → ℝ) : ∫ x : Cf N, f (x ∘ π) = ∫ x, f x :=
  (volume_measurePreserving_piCongrLeft (fun _ : Fin N => Space) π).symm.integral_comp' f
theorem e2p (u) (i j) (φ : Cf N → ℂ) (π : Perm (Fin N)) (a : ℂ) : e2 u (π i) (π j) (fun x => a * φ (x ∘ π)) = ‖a‖ ^ 2 * e2 u i j φ := by
  symm; rw [e2, ← pint π, ← integral_const_mul]; congr 1; ext x; simp; /-> x : Cf N  ⊢ ‖a‖ ^ 2 * (u (x (π i), x (π j)) * ‖φ (x ∘ ⇑π)‖ ^ 2) = u (x (π i), x (π j)) * (‖a‖ * ‖φ (x ∘ ⇑π)‖) ^ 2 -/ ring
theorem e1p (c V i) {φ : Cf N → ℂ} (h : Test φ) (π : Perm (Fin N)) (a : ℂ) : e1 c V (π i) (fun x => a * φ (x ∘ π)) = ‖a‖ ^ 2 * e1 c V i φ := by
  have d (k x) : DD (fun x => a * φ (x ∘ π)) (π i) k x = a * DD φ i k (x ∘ π) := by
    have e (x : Cf N) (t : ℝ) : (x + t • (Pi.single (π i) (ee k) : Cf N)) ∘ π = x ∘ π + t • (Pi.single i (ee k) : Cf N) := by funext j; /-> j : Fin N  ⊢ ((x + t • Pi.single (π i) (ee k)) ∘ ⇑π) j = (x ∘ ⇑π + t • Pi.single i (ee k)) j -/ simp [Pi.single_apply]
    rw [DD, HD.eq (v := (Pi.single (π i) (ee k) : Cf N)) (f := fun x => a * φ (x ∘ π)) (f' := fun x => a * fderiv ℝ φ (x ∘ π) (Pi.single i (ee k))) (fun x => by simp only [e]; /-> x : Fin N → Space  ⊢ HasDerivAt (fun t => a * φ (x ∘ ⇑π + t • Pi.single i (ee k))) (a * (fderiv ℝ φ (x ∘ ⇑π)) (Pi.single i (ee k))) 0 -/ exact (HD.of h.1 (Pi.single i (ee k)) (x ∘ π)).const_mul a)
      (contDiff_const.mul (h.1.comp (f := fun (x : Cf N) j => x (π j)) (by fun_prop))), DD]; simp; /-> ⊢ a * (fderiv ℝ φ (x ∘ ⇑π)) (Pi.single i (ee k)) + Complex.I * ↑((Av (x (π i))).ofLp k) * (a * φ (x ∘ ⇑π)) = a * ((fderiv ℝ φ (x ∘ ⇑π)) (Pi.single i (ee k)) + Complex.I * ↑((Av (x (π i))).ofLp k) * φ (x ∘ ⇑π)) -/ ring
  symm; rw [e1, ← pint π, ← integral_const_mul]; congr 1; ext x; simp [KK, d, Fin.sum_univ_three]; /-> x : Cf N  ⊢ ‖a‖ ^ 2 * (c * (‖DD φ i 0 (x ∘ ⇑π)‖ ^ 2 / 2 + ‖DD φ i 1 (x ∘ ⇑π)‖ ^ 2 / 2 + ‖DD φ i 2 (x ∘ ⇑π)‖ ^ 2 / 2) + V (x (π i)) * ‖φ (x ∘ ⇑π)‖ ^ 2) = c * ((‖a‖ * ‖DD φ i 0 (x ∘ ⇑π)‖) ^ 2 / 2 + (‖a‖ * ‖DD φ i 1 (x ∘ ⇑π)‖) ^ 2 / 2 + (‖a‖ * ‖DD φ i 2 (x ∘ ⇑π)‖) ^ 2 / 2) + V (x (π i)) * (‖a‖ * ‖φ (x ∘ ⇑π)‖) ^ 2 -/ ring
def Tot (c : ℝ) (V : Fin 2 → Space → ℝ) (u : Space × Space → ℝ) (s : Fin N → Fin 2) (φ : Cf N → ℂ) := ∑ i, e1 c (V (s i)) i φ + (∑ i, ∑ j, if i = j then 0 else e2 u i j φ) / 2
theorem Totp (c V u s) {φ : Cf N → ℂ} (h : Test φ) (π : Perm (Fin N)) (a : ℂ) : Tot c V u s (fun x => a * φ (x ∘ π)) = ‖a‖ ^ 2 * Tot c V u (s ∘ π) φ := by
  simp only [Tot, mul_add, ← mul_div_assoc, mul_sum]; congr 1
  --> ⊢ (∑ i, e1 c (V (s i)) i fun x => a * φ (x ∘ ⇑π)) = ∑ i, ‖a‖ ^ 2 * e1 c (V ((s ∘ ⇑π) i)) i φ
  · rw [← π.sum_comp]; simp only [e1p _ _ _ h]; rfl; /-> ⊢ {a | π a ≠ a} ⊆ ↑univ -/ simp
  --> ⊢ (∑ i, ∑ j, if i = j then 0 else e2 u i j fun x => a * φ (x ∘ ⇑π)) / 2 = (∑ x, ∑ i, ‖a‖ ^ 2 * if x = i then 0 else e2 u x i φ) / 2
  · congr 1; rw [← Equiv.sum_comp π]; scs i; rw [← Equiv.sum_comp π]; /-> i : Fin N;  x✝ : i ∈ univ  ⊢ (∑ i_1, if π i = π i_1 then 0 else e2 u (π i) (π i_1) fun x => a * φ (x ∘ ⇑π)) = ∑ i_1, ‖a‖ ^ 2 * if i = i_1 then 0 else e2 u i i_1 φ -/ simp [e2p]
def sg (π : Perm (Fin N)) : ℂ := (Perm.sign π : ℤ)
theorem sg_mul (a b : Perm (Fin N)) : sg (a * b) = sg a * sg b := by simp [sg]
theorem sg_pm (a : Perm (Fin N)) : sg a = 1 ∨ sg a = -1 := by rcases Int.units_eq_one_or (Perm.sign a) with h | h <;> simp [sg, h]
theorem sg_sq (a : Perm (Fin N)) : sg a * sg a = 1 := by rcases sg_pm a with h | h <;> simp [h]
theorem sg_swap {i j : Fin N} (h : i ≠ j) : sg (swap i j) = -1 := by simp [sg, h]
theorem spinor {ψ : Cf N → ℂ} (h : Test ψ) (s0 : Fin N → Fin 2) (ha : ∀ i j, i ≠ j → s0 i = s0 j → ∀ x, ψ (x ∘ swap i j) = - ψ x) :
    ∃ P : (Fin N → Fin 2) → Cf N → ℂ, (∀ s, Test (P s)) ∧ (∀ s (π : Perm (Fin N)), P s = fun x => sg π * P (s ∘ π) (x ∘ π)) ∧
      ∀ c V u, 0 ≤ ∑ s, Tot c V u s (P s) → 0 ≤ Tot c V u s0 ψ := by
  have a (π : Perm (Fin N)) : s0 ∘ π = s0 → ∀ x, sg π * ψ (x ∘ π) = ψ x := by
    induction' hn : π.support.card using Nat.strong_induction_on with n ih generalizing π
    --> n : ℕ
    --> ih : ∀ m < n, ∀ (π : Perm (Fin N)), #π.support = m → s0 ∘ ⇑π = s0 → ∀ (x : Fin N → Space), sg π * ψ (x ∘ ⇑π) = ψ x
    --> hn : #π.support = n
    intro k x
    --> k : s0 ∘ ⇑π = s0;  x : Fin N → Space
    by_cases z : π = 1; /-> z : π = 1 -/ simp [z, sg]
    --> z : ¬π = 1
    obtain ⟨i, hi⟩ : ∃ i, π i ≠ i := by contrapose! z; /-> z : ∀ (i : Fin N), π i = i  ⊢ π = 1 -/ exact Equiv.ext z
    have e : s0 i = s0 (π i) := (congrFun k i).symm
    have := ih _ (hn ▸ Perm.card_support_swap_mul hi) _ rfl (by funext j; exact (apply_swap_eq_self e _).trans (congrFun k j)) (x ∘ swap i (π i))
    --> this : sg (swap i (π i) * π) * ψ ((x ∘ ⇑(swap i (π i))) ∘ ⇑(swap i (π i) * π)) = ψ (x ∘ ⇑(swap i (π i)))
    rw [ha _ _ hi.symm e, sg_mul, sg_swap hi.symm] at this
    --> this : -1 * sg π * ψ ((x ∘ ⇑(swap i (π i))) ∘ ⇑(swap i (π i) * π)) = -ψ x
    simpa [Function.comp_def] using this
  let P (s : Fin N → Fin 2) (x : Cf N) := ∑ π : Perm (Fin N), if s ∘ π = s0 then sg π * ψ (x ∘ π) else 0
  have p1 (s) (π : Perm (Fin N)) : P s = fun x => sg π * P (s ∘ π) (x ∘ π) := by
    ext x; simp only [P]; rw [← Equiv.sum_comp (Equiv.mulLeft π), mul_sum]; scs t; /-> x : Cf N;  t : Perm (Fin N);  x✝ : t ∈ univ  ⊢ (if s ∘ ⇑((Equiv.mulLeft π) t) = s0 then sg ((Equiv.mulLeft π) t) * ψ (x ∘ ⇑((Equiv.mulLeft π) t)) else 0) = sg π * if (s ∘ ⇑π) ∘ ⇑t = s0 then sg t * ψ ((x ∘ ⇑π) ∘ ⇑t) else 0 -/ simp [sg_mul, mul_assoc, Function.comp_assoc]
  have p2 (s) : ∃ (π : Perm (Fin N)) (k : ℂ), P s = (fun x => k * ψ (x ∘ π)) ∧ (k = 0 ∨ s ∘ π = s0) ∧ (s = s0 → k ≠ 0) := by
    by_cases k : ∃ π : Perm (Fin N), s ∘ π = s0
    --> k : ∃ π, s ∘ ⇑π = s0
    · obtain ⟨π, k⟩ := k
      --> π : Perm (Fin N);  k : s ∘ ⇑π = s0
      refine ⟨π, sg π * (univ.filter fun π : Perm (Fin N) => s0 ∘ π = s0).card, ?_, .inr k, fun _ => mul_ne_zero (left_ne_zero_of_mul_eq_one (sg_sq _)) (Nat.cast_ne_zero.2 (card_ne_zero.2 ⟨1, by simp⟩))⟩
      --> ⊢ P s = fun x => sg π * ↑(#{π | s0 ∘ ⇑π = s0}) * ψ (x ∘ ⇑π)
      rw [p1 s π, k]; ext x; simp +contextual only [P, a]; /-> x : Fin N → Space  ⊢ (sg π * ∑ x_1, if s0 ∘ ⇑x_1 = s0 then ψ (x ∘ ⇑π) else 0) = sg π * ↑(#{π | s0 ∘ ⇑π = s0}) * ψ (x ∘ ⇑π) -/ simp [← sum_filter, mul_assoc]
    --> k : ¬∃ π, s ∘ ⇑π = s0
    · push_neg at k; /-> k : ∀ (π : Perm (Fin N)), s ∘ ⇑π ≠ s0 -/ exact ⟨1, 0, by simp [P, k], .inl rfl, fun e => (k 1 e).elim⟩
  clear_value P
  refine ⟨P, fun s => ?_, p1, fun c V u H => ?_⟩
  --> s : Fin N → Fin 2  ⊢ Test (P s)
  · obtain ⟨π, k, e, _⟩ := p2 s; rw [e]
    --> π : Perm (Fin N);  k : ℂ;  e : P s = fun x => k * ψ (x ∘ ⇑π)
    --> right✝ : (k = 0 ∨ s ∘ ⇑π = s0) ∧ (s = s0 → k ≠ 0)  ⊢ Test fun x => k * ψ (x ∘ ⇑π)
    exact ⟨contDiff_const.mul (h.1.comp (f := fun (x : Cf N) j => x (π j)) (by fun_prop)), (hcs h.2 (· ∘ π) (fun x j => x (π.symm j)) (by fun_prop) (by simp)).mul_left⟩
  --> c : ℝ;  V : Fin 2 → Space → ℝ;  u : Space × Space → ℝ;  H : 0 ≤ ∑ s, Tot c V u s (P s)
  contrapose! H
  --> H : Tot c V u s0 ψ < 0  ⊢ ∑ s, Tot c V u s (P s) < 0
  refine sum_neg' (fun s _ => ?_) ⟨s0, mem_univ _, ?_⟩
  --> s : Fin N → Fin 2;  x✝ : s ∈ univ  ⊢ Tot c V u s (P s) ≤ 0
  · obtain ⟨π, k, e, f, _⟩ := p2 s; rw [e, Totp _ _ _ _ h]
    --> π : Perm (Fin N);  k : ℂ;  e : P s = fun x => k * ψ (x ∘ ⇑π);  f : k = 0 ∨ s ∘ ⇑π = s0
    --> right✝ : s = s0 → k ≠ 0  ⊢ ‖k‖ ^ 2 * Tot c V u (s ∘ ⇑π) ψ ≤ 0
    rcases f with f | f <;> rw [f]; simp; /-> f : s ∘ ⇑π = s0  ⊢ ‖k‖ ^ 2 * Tot c V u s0 ψ ≤ 0 -/ exact mul_nonpos_of_nonneg_of_nonpos (sq_nonneg _) H.le
  --> ⊢ Tot c V u s0 (P s0) < 0
  · obtain ⟨π, k, e, f, g⟩ := p2 s0; have g := g rfl; rw [e, Totp _ _ _ _ h, f.resolve_left g]; /-> π : Perm (Fin N);  k : ℂ;  e : P s0 = fun x => k * ψ (x ∘ ⇑π);  f : k = 0 ∨ s0 ∘ ⇑π = s0;  g✝ : s0 = s0 → k ≠ 0;  g : k ≠ 0  ⊢ ‖k‖ ^ 2 * Tot c V u s0 ψ < 0 -/ exact mul_neg_of_pos_of_neg (by positivity) H
theorem Tot_sum {n} {P : (Fin (n + 2) → Fin 2) → Cf (n + 2) → ℂ} (h : ∀ s, Test (P s)) (e : ∀ s (π : Perm (Fin (n + 2))), P s = fun x => sg π * P (s ∘ π) (x ∘ π)) (c V u) :
    ∑ s, Tot c V u s (P s) = (n + 2) * ∑ s, e1 c (V (s 0)) 0 (P s) + (n + 2) * (n + 1) * (∑ s, e2 u 0 1 (P s)) / 2 := by
  have o (π : Perm (Fin (n + 2))) : ‖sg π‖ = 1 := by rcases sg_pm π with h | h <;> simp [h]
  have r (π : Perm (Fin (n + 2))) (f : (Fin (n + 2) → Fin 2) → ℝ) : ∑ s : Fin (n + 2) → Fin 2, f (s ∘ π) = ∑ s, f s := Equiv.sum_comp (π.symm.arrowCongr (.refl _)) f
  have a (i) : ∑ s, e1 c (V (s i)) i (P s) = ∑ s, e1 c (V (s 0)) 0 (P s) := by
    obtain ⟨π, rfl⟩ : ∃ π : Perm (Fin (n + 2)), π 0 = i := ⟨swap 0 i, by simp⟩
    --> ⊢ ∑ s, e1 c (V (s (π 0))) (π 0) (P s) = ∑ s, e1 c (V (s 0)) 0 (P s)
    symm; rw [← r π]; scs s; rw [e s π, e1p _ _ _ (h _), o]; /-> s : Fin (n + 2) → Fin 2;  x✝ : s ∈ univ  ⊢ e1 c (V ((s ∘ ⇑π) 0)) 0 (P (s ∘ ⇑π)) = 1 ^ 2 * e1 c (V (s (π 0))) 0 (P (s ∘ ⇑π)) -/ simp
  have b (i j) : (∑ s, if i = j then 0 else e2 u i j (P s)) = (1 - if i = j then 1 else 0) * ∑ s, e2 u 0 1 (P s) := by
    split_ifs with k; /-> k : i = j  ⊢ ∑ x, 0 = (1 - 1) * ∑ s, e2 u 0 1 (P s) -/ simp
    --> k : ¬i = j  ⊢ ∑ x, e2 u i j (P x) = (1 - 0) * ∑ s, e2 u 0 1 (P s)
    obtain ⟨π, rfl, rfl⟩ : ∃ π : Perm (Fin (n + 2)), π 0 = i ∧ π 1 = j := ⟨swap 0 i * swap 1 (swap 0 i j), by
      --> ⊢ (swap 0 i * swap 1 ((swap 0 i) j)) 0 = i
      rw [Perm.mul_apply, swap_apply_of_ne_of_ne (a := 1) (by simp) (by simpa [eq_comm (a := (0 : Fin _)), swap_apply_eq_iff] using Ne.symm k)]; simp, by simp⟩
    --> ⊢ ∑ x, e2 u (π 0) (π 1) (P x) = (1 - 0) * ∑ s, e2 u 0 1 (P s)
    symm; rw [sub_zero, one_mul, ← r π]; scs s; rw [e s π, e2p, o]; /-> s : Fin (n + 2) → Fin 2;  x✝ : s ∈ univ  ⊢ e2 u 0 1 (P (s ∘ ⇑π)) = 1 ^ 2 * e2 u 0 1 (P (s ∘ ⇑π)) -/ simp
  simp only [Tot, sum_add_distrib, ← sum_div]; rw [rot3, sum_comm]; simp only [a, b, ← sum_mul]; simp; ring_nf; /-> ⊢ True ∨ ∑ s, e2 u 0 1 (P s) = 0 -/ simp
end
def pf (χ : ℕ → NF) (F : Space × Space → ℂ) (p q : ℕ) := ∫ z, conj ((χ p).f z.1) * conj ((χ q).f z.2) * F z
def AtomOK (u : Space × Space → ℝ) (M : ℕ) (χ : ℕ → NF) (X : ℕ → ℕ → ℕ → ℝ) (c : ℝ) := Continuous u ∧ ∃ (n : ℕ) (G K : ℕ → ℕ → ℕ → ℕ → ℝ) (S : ℕ → ℕ → ℝ), n ≤ M ∧
  (∀ p < M, ∀ q < M, IP (χ p) (χ q) (S p q)) ∧
  (∀ F, CS F → 2 * (Σ< i : n, Σ< j : n, Σ< p : M, Σ< q : M, G i j p q * ⟪pf χ F p q, pf χ F i j⟫) - (S4 n fun i j k l => K i j k l * ⟪pf χ F i j, pf χ F k l⟫) ≤ ∫ z, u z * ‖F z‖ ^ 2) ∧
  ∀ O (C : CAR O), (∀ p < M * 2, ∀ q < M * 2, O p q = if p % 2 = q % 2 then S (p / 2) (q / 2) else 0) → Σ< σ : 2, Σ< p : M, Σ< q : M, X σ p q * C.g1 (p * 2 + σ) (q * 2 + σ) - c * C.g0 ≤
    (Σ< i : n, Σ< j : n, Σ< p : M, Σ< q : M, G i j p q * C.f2 p q i j) - (S4 n fun i j k l => K i j k l * C.f2 i j k l) / 2
def spo (u : NF) (s : Fin 2) (y : XS) : ℂ := u.f y.1 * if y.2 = s then 1 else 0
@[fun_prop] theorem NF.c (u : NF) : Continuous u.f := u.n.sm.continuous
theorem spo_D (u s) : Fock.D1 (spo u s) :=
  ⟨(u.c.measurable.comp measurable_fst).mul ((measurable_of_finite fun t => if t = s then (1 : ℂ) else 0).comp measurable_snd),
    (u.n.dom 2).imp fun C h y => le_trans (by unfold spo; split_ifs <;> simp) (h y.1)⟩
theorem spo_I (u s) (v : Fin 2 → NF) : HasI (fun y : XS => conj (spo u s y) * (v y.2).f y.1) ⟦u, v s⟧ :=
  ((u.ip (v s)).prod (spin0 s)).cg (fun y => by unfold spo; split_ifs <;> simp [*]) (by simp)
theorem spo_O {u v r} (h : IP u v r) (s t) : HasI (fun y : XS => conj (spo u s y) * spo v t y) ((if s = t then r else 0 : ℝ) : ℂ) :=
  (spo_I u s fun z => if z = t then v else 0).cg (fun y => by rw [spo.eq_1 v]; split_ifs <;> simp) (by split_ifs; exact h.symm; /-> h✝ : ¬s = t  ⊢ ↑0 = ⟦u, 0⟧ -/ simp)
end

/-! ## From one- and two-electron inequalities to many electrons -/
noncomputable section
open Finset MeasureTheory Equiv
open scoped RealInnerProductSpace ContDiff ComplexConjugate
theorem nbody {n : ℕ} {c : ℝ} {V : Fin 2 → Space → ℝ} (cV : ∀ s, Continuous (V s)) {u : ℕ → Space × Space → ℝ} {M : ℕ → ℕ} {χ : ℕ → ℕ → NF} {X : ℕ → ℕ → ℕ → ℕ → ℝ} {cA : ℕ → ℝ}
    (hA : ∀ A < 3, AtomOK (u A) (M A) (χ A) (X A) (cA A)) (nz : ℕ) (z : Fin 2 → ℕ → NF) (μ : ℝ)
    (h1 : ∀ (σ : Fin 2) (f : NF), μ * ⟦f, f⟧.re ≤ (∫ y, (c * kin f.f y + V σ y * ‖f.f y‖ ^ 2)) + Σ< A : 3, QF (M A) (X A σ) (fun p => ⟦χ A p, f⟧) + Σ< j : nz, ‖⟦z σ j, f⟧‖ ^ 2)
    (hμ : Σ< A : 3, cA A + ∑ σ, Σ< j : nz, ⟦z σ j, z σ j⟧.re ≤ (n + 2) * μ)
    {ψ : Cf (n + 2) → ℂ} (h : Test ψ) (s0 : Fin (n + 2) → Fin 2) (ha : ∀ i j, i ≠ j → s0 i = s0 j → ∀ x, ψ (x ∘ swap i j) = - ψ x) : 0 ≤ Tot c V (fun x => Σ< A : 3, u A x) s0 ψ := by
  obtain ⟨P, tP, eP, fin⟩ := spinor h s0 ha
  --> P : (Fin (n + 2) → Fin 2) → Cf (n + 2) → ℂ;  tP : ∀ (s : Fin (n + 2) → Fin 2), Test (P s)
  --> eP : ∀ (s : Fin (n + 2) → Fin 2) (π : Perm (Fin (n + 2))), P s = fun x => sg π * P (s ∘ ⇑π) (x ∘ ⇑π)
  --> fin : ∀ (c : ℝ) (V : Fin 2 → Space → ℝ) (u : Space × Space → ℝ), 0 ≤ ∑ s, Tot c V u s (P s) → 0 ≤ Tot c V u s0 ψ
  apply fin; rw [Tot_sum tP eP]; clear fin ha h ψ s0
  --> ⊢ 0 ≤ (↑n + 2) * ∑ s, e1 c (V (s 0)) 0 (P s) + ((↑n + 2) * (↑n + 1) * ∑ s, e2 (fun x => ∑ A ∈ range 3, u A x) 0 1 (P s)) / 2
  have cu : Continuous fun x => Σ< A : 3, u A x := continuous_finset_sum _ fun A h => (hA A (mem_range.1 h)).1
  let Q (z : Fin (n + 2) → XS) := P (Prod.snd ∘ z) (Prod.fst ∘ z)
  have dQ : Fock.Dn Q := by
    refine ⟨(measurable_from_prod_countable_left (f := fun p : Cf (n + 2) × (Fin (n + 2) → Fin 2) => P p.2 p.1) fun s => (tP s).1.continuous.measurable).comp (MeasurableEquiv.arrowProdEquivProdArrow Space (Fin 2) _).measurable, ?_⟩
    --> ⊢ ∃ C, ∀ (x : Fin (n + 2) → XS), ‖Q x‖ ≤ C * ∏ i, Fock.Wt.w (x i)
    obtain ⟨C, h⟩ := (Set.finite_univ.bddAbove_biUnion).2 fun s _ => Continuous.bddAbove_range_of_hasCompactSupport (f := fun x => ‖P s x‖ * ∏ i, (1 + ‖x i‖) ^ 2) ((tP s).1.continuous.norm.mul (by fun_prop)) (tP s).2.norm.mul_right
    --> C : ℝ;  h : C ∈ upperBounds (⋃ i ∈ Set.univ, Set.range fun x => ‖P i x‖ * ∏ i, (1 + ‖x i‖) ^ 2)
    refine ⟨C, fun x => ?_⟩
    --> x : Fin (n + 2) → XS
    simp only [Fock.Wt.w, prod_inv_distrib]; rw [le_mul_inv_iff₀ (by positivity)]; /-> ⊢ ‖Q x‖ * ∏ x_1, (1 + ‖(x x_1).1‖) ^ 2 ≤ C -/ exact h (Set.mem_biUnion (x := Prod.snd ∘ x) trivial ⟨Prod.fst ∘ x, rfl⟩)
  have aQ (i j) (k : i ≠ j) (x) : Q (x ∘ swap i j) = - Q x := by
    simp only [Q]; rw [eP (Prod.snd ∘ x) (swap i j), sg_swap k]; /-> ⊢ P (Prod.snd ∘ x ∘ ⇑(swap i j)) (Prod.fst ∘ x ∘ ⇑(swap i j)) = -(fun x_1 => -1 * P ((Prod.snd ∘ x) ∘ ⇑(swap i j)) (x_1 ∘ ⇑(swap i j))) (Prod.fst ∘ x) -/ simp [Function.comp_assoc]
  let sl (σ : Fin 2) (x : Fin (n + 1) → XS) : NF := (Nice.test (f := fun y => P (Fin.cons σ (Prod.snd ∘ x)) (Fin.cons y (Prod.fst ∘ x)))
    ((tP _).1.comp (contDiff_pi.2 fun i => by cases i using Fin.cases <;> simp <;> fun_prop)) (hcs (tP _).2 _ (· 0) (by fun_prop) (by simp))).mk
  let s2 (σ τ : Fin 2) (x : Fin n → XS) (y : Space × Space) := P (Fin.cons σ (Fin.cons τ (Prod.snd ∘ x))) (Fin.cons y.1 (Fin.cons y.2 (Prod.fst ∘ x)))
  have c2 (σ τ x) : CS (s2 σ τ x) := ⟨(tP _).1.continuous.comp (Continuous.finCons (A := fun _ => Space) continuous_fst (Continuous.finCons (A := fun _ => Space) continuous_snd continuous_const)), hcs (tP _).2 _ (fun x => (x 0, x 1)) (by fun_prop) (by simp)⟩
  have a1 (v σ x) : Fock.A1 (spo v σ) Q x = ⟦v, sl σ x⟧ := ((spo_I v σ fun σ => sl σ x).cg (fun y => by simp only [Q, Fin.comp_cons]; rfl) rfl).2
  have a2 (v : ℕ → NF) (p q σ τ x) : Fock.A1 (spo (v q) τ) (Fock.A1 (spo (v p) σ) Q) x = pf v (s2 σ τ x) p q := by
    refine (((((c2 σ τ x).mul (G := fun z => conj ((v p).f z.1) * conj ((v q).f z.2)) (by fun_prop)).int.hasI.right).prod (spin0 τ)).cg (fun y => ?_) (mul_one _).symm).2
    --> y : Space × Fin 2
    --> ⊢ (starRingEnd ℂ) (spo (v q) τ y) * Fock.A1 (spo (v p) σ) Q (Fin.cons y x) = (∫ (x_1 : Space), (starRingEnd ℂ) ((v p).f (x_1, y.1).1) * (starRingEnd ℂ) ((v q).f (x_1, y.1).2) * s2 σ τ x (x_1, y.1)) * if y.2 = τ then 1 else 0
    rw [a1, ← (NF.ip _ _).2, spo]; split_ifs with k; swap; /-> k : ¬y.2 = τ  ⊢ (starRingEnd ℂ) ((v q).f y.1 * 0) * ∫ (x_1 : Space), (fun x_2 => (starRingEnd ℂ) ((v p).f x_2) * (sl σ (Fin.cons y x)).f x_2) x_1 = … * 0 -/ simp
    --> k : y.2 = τ
    --> ⊢ (starRingEnd ℂ) ((v q).f y.1 * 1) * ∫ (x_1 : Space), (fun x_2 => (starRingEnd ℂ) ((v p).f x_2) * (sl σ (Fin.cons y x)).f x_2) x_1 = … * 1
    rw [mul_one, mul_one, ← integral_const_mul]; congr 1; ext w; simp only [sl, s2, Nice.mk_f, Fin.comp_cons, k]; /-> w : Space  ⊢ (starRingEnd ℂ) ((v q).f y.1) * ((starRingEnd ℂ) ((v p).f w) * P (Fin.cons σ (Fin.cons τ (Prod.snd ∘ x))) (Fin.cons w (Fin.cons y.1 (Prod.fst ∘ x)))) = (starRingEnd ℂ) ((v p).f w) * (starRingEnd ℂ) ((v q).f y.1) * P (Fin.cons σ (Fin.cons τ (Prod.snd ∘ x))) (Fin.cons w (Fin.cons y.1 (Prod.fst ∘ x))) -/ ring
  have I0 := spinN fun s => (tP s).i1.hasI
  --> I0 : HasI (fun z => ‖P (Prod.snd ∘ z) (Prod.fst ∘ z)‖ ^ 2) (∑ s, ∫ (x : Cf (n + 2)), ‖P s x‖ ^ 2)
  have I1 : HasI (fun x => ∑ σ, ⟦sl σ x, sl σ x⟧.re) _ := I0.cons.right.cg (fun x => ((spin1 fun σ => (sl σ x).nrm).cg (fun y => by simp only [Fin.comp_cons]; rfl) rfl).2.symm) rfl
  --> I1 : HasI (fun x => ∑ σ, ⟦sl σ x, sl σ x⟧.re) (∑ s, ∫ (x : Cf (n + 2)), ‖P s x‖ ^ 2)
  have I2 : HasI (fun x => ∑ σ, ∫ y, (c * kin (sl σ x).f y + V σ y * ‖(sl σ x).f y‖ ^ 2)) (∑ s, e1 c (V (s 0)) 0 (P s)) := by
    refine (spinN fun s => ((((tP s).iK 0).hasI.mul c).add ((tP s).iV (V := fun x => V (s 0) (x 0)) (by fun_prop)).hasI).1.hasI).cons.right.cg (fun x => ?_) rfl
    --> x : Fin (n + 1) → XS
    --> ⊢ … = ∫ (x_1 : XS), c * KK (P (Prod.snd ∘ Fin.cons (x_1, x).1 (x_1, x).2)) 0 (Prod.fst ∘ Fin.cons (x_1, x).1 (x_1, x).2) + V ((Prod.snd ∘ Fin.cons (x_1, x).1 (x_1, x).2) 0) ((Prod.fst ∘ Fin.cons (x_1, x).1 (x_1, x).2) 0) * ‖P (Prod.snd ∘ Fin.cons (x_1, x).1 (x_1, x).2) (Prod.fst ∘ Fin.cons (x_1, x).1 (x_1, x).2)‖ ^ 2
    have iv (σ) : Integrable fun y => V σ y * ‖(sl σ x).f y‖ ^ 2 := by
      have a := hcs (tP (Fin.cons σ (Prod.snd ∘ x))).2 (fun y : Space => (Fin.cons y (Prod.fst ∘ x) : Cf (n + 2))) (fun w => w 0) (continuous_apply 0) fun _ => rfl
      --> a : HasCompactSupport fun x_1 => P (Fin.cons σ (Prod.snd ∘ x)) (Fin.cons x_1 (Prod.fst ∘ x))
      have b : HasCompactSupport (sl σ x).f := a
      generalize sl σ x = w at b
      --> w : NF;  b : HasCompactSupport w.f  ⊢ Integrable (fun y => V σ y * ‖w.f y‖ ^ 2) volume
      have d := cV σ
      --> d : Continuous (V σ)
      exact Continuous.integrable_of_hasCompactSupport (by fun_prop) (b.mono fun y h k => h (by simp [k]))
    refine ((spin1 (f := fun σ y => c * kin (sl σ x).f y + V σ y * ‖(sl σ x).f y‖ ^ 2) fun σ => (((sl σ x).kin.mul c).add (iv σ).hasI).1.hasI).cg (fun y => ?_) rfl).2.symm
    --> y : XS
    --> ⊢ c * KK (P (Prod.snd ∘ Fin.cons (y, x).1 (y, x).2)) 0 (Prod.fst ∘ Fin.cons (y, x).1 (y, x).2) + V ((Prod.snd ∘ Fin.cons (y, x).1 (y, x).2) 0) ((Prod.fst ∘ Fin.cons (y, x).1 (y, x).2) 0) * ‖P (Prod.snd ∘ Fin.cons (y, x).1 (y, x).2) (Prod.fst ∘ Fin.cons (y, x).1 (y, x).2)‖ ^ 2 = c * kin (sl y.2 x).f y.1 + V y.2 y.1 * ‖(sl y.2 x).f y.1‖ ^ 2
    have e (k) : pd k (sl y.2 x).f y.1 = _ := HD.eq (f' := fun w => fderiv ℝ (P (Fin.cons y.2 (Prod.snd ∘ x))) (Fin.cons w (Prod.fst ∘ x)) (Pi.single 0 (ee k))) (fun w => by
      --> k : Fin 3;  w : Space
      --> ⊢ HasDerivAt (fun t => (sl y.2 x).f (w + t • ee k)) ((fun w => (fderiv ℝ (P (Fin.cons y.2 (Prod.snd ∘ x))) (Fin.cons w (Prod.fst ∘ x))) (Pi.single 0 (ee k))) w) 0
      have d := HD.of (tP (Fin.cons y.2 (Prod.snd ∘ x))).1 (Pi.single 0 (ee k)) (Fin.cons w (Prod.fst ∘ x))
      --> d : HasDerivAt (fun t => P (Fin.cons y.2 (Prod.snd ∘ x)) (Fin.cons w (Prod.fst ∘ x) + t • Pi.single 0 (ee k))) ((fun x_1 => (fderiv ℝ (P (Fin.cons y.2 (Prod.snd ∘ x))) x_1) (Pi.single 0 (ee k))) (Fin.cons w (Prod.fst ∘ x))) 0
      refine HasDerivAt.congr_of_eventuallyEq d (.of_forall fun t => ?_)
      --> t : ℝ
      --> ⊢ … t = (fun t => P (Fin.cons y.2 (Prod.snd ∘ x)) (Fin.cons w (Prod.fst ∘ x) + t • Pi.single 0 (ee k))) t
      simp only [sl, Nice.mk_f]; congr 1; funext i; cases i using Fin.cases <;> simp) (sl y.2 x).n.sm y.1
    --> e : ∀ (k : Fin 3), pd k (sl y.2 x).f y.1 = (fderiv ℝ (P (Fin.cons y.2 (Prod.snd ∘ x))) (Fin.cons y.1 (Prod.fst ∘ x))) (Pi.single 0 (ee k))
    simp only [Fin.comp_cons, KK, DD, kin, Dk, e, Fin.cons_zero]; rfl
  have I3 : HasI (fun x => Σ< A : 3, ∑ σ, ∑ τ, ∫ y, u A y * ‖s2 σ τ x y‖ ^ 2) (∑ s, e2 (fun x => Σ< A : 3, u A x) 0 1 (P s)) := by
    refine (spinN fun s => ((tP s).iV (V := fun x => Σ< A : 3, u A (x 0, x 1)) (cu.comp (by fun_prop))).hasI).cons.right.cons.right.cg (fun x => ?_) rfl
    --> x : Fin n → XS  ⊢ (long)
    simp only [Fin.comp_cons, Fin.cons_zero, Fin.cons_one]; refine .trans ?_ (spin2 fun σ τ => (c2 σ τ x).sq.mul cu).symm
    --> ⊢ … = ∑ s, ∑ t, ∫ (x_1 : Space × Space), (∑ A ∈ range 3, u A x_1) * ‖s2 s t x x_1‖ ^ 2
    rw [rot3]; scs σ τ; simp only [sum_mul]; /-> σ : Fin 2;  x✝¹ : σ ∈ univ;  τ : Fin 2;  x✝ : τ ∈ univ  ⊢ ∑ a ∈ range 3, ∫ (y : Space × Space), u a y * ‖s2 σ τ x y‖ ^ 2 = ∫ (x_1 : Space × Space), ∑ i ∈ range 3, u i x_1 * ‖s2 σ τ x x_1‖ ^ 2 -/ exact (integral_finset_sum _ fun A h => ((c2 σ τ x).sq.mul (hA A (mem_range.1 h)).1).int).symm
  clear_value sl s2
  generalize ∑ s, ∫ x, ‖P s x‖ ^ 2 = N0 at I0 I1
  --> N0 : ℝ;  I0 : HasI (fun z => ‖P (Prod.snd ∘ z) (Prod.fst ∘ z)‖ ^ 2) N0
  --> I1 : HasI (fun x => ∑ σ, ⟦sl σ x, sl σ x⟧.re) N0
  have Z (σ j) : ∃ r, HasI (fun x => (n + 2) * ‖⟦z σ j, sl σ x⟧‖ ^ 2) r ∧ r ≤ ⟦z σ j, z σ j⟧.re * N0 := by
    obtain ⟨C, k0, k1, -⟩ := Fock.fock (fun _ => spo (z σ j) σ) (fun _ => spo_D _ _) _ (fun _ _ => spo_O (r := ⟦z σ j, z σ j⟧.re) (inner_self_ofReal_re (𝕜 := ℂ) _).symm σ σ) Q dQ aQ
    --> C : CAR fun x x_1 => if σ = σ then ⟦z σ j, z σ j⟧.re else 0;  k0 : HasI (fun x => ‖Q x‖ ^ 2) C.g0
    --> k1 : ∀ (p q : ℕ), HasI (fun x => (↑n + 2) * ⟪Fock.A1 (spo (z σ j) σ) Q x, Fock.A1 (spo (z σ j) σ) Q x⟫) (C.g1 p q)
    refine ⟨_, (k1 0 0).cg (fun x => by rw [a1, real_inner_self_eq_norm_sq]) rfl, ?_⟩
    --> ⊢ C.g1 0 0 ≤ ⟦z σ j, z σ j⟧.re * N0
    have := (sq_nonneg _).trans_eq (C.cn 0 C.v)
    --> this : 0 ≤ (if σ = σ then ⟦z σ j, z σ j⟧.re else 0) * ‖C.v‖ ^ 2 - ‖(C.a 0) C.v‖ ^ 2
    rw [I0.eq k0 fun _ => rfl, CAR.g1, CAR.g0, real_inner_self_eq_norm_sq, real_inner_self_eq_norm_sq]; /-> ⊢ ‖(C.a 0) C.v‖ ^ 2 ≤ ⟦z σ j, z σ j⟧.re * ‖C.v‖ ^ 2 -/ simpa only [if_true, sub_nonneg] using this
  have B (A) (h : A ∈ range 3) : ∃ (r t : ℝ) (T : (Fin n → XS) → ℝ), HasI (fun x => (n + 2) * ∑ σ : Fin 2, QF (M A) (X A σ) fun p => ⟦χ A p, sl σ x⟧) r ∧ HasI T t ∧
      (∀ x, T x ≤ (n + 2) * (n + 1) * ∑ σ, ∑ τ, ∫ y, u A y * ‖s2 σ τ x y‖ ^ 2) ∧ r - cA A * N0 ≤ t / 2 := by
    obtain ⟨-, m, G, K, S, mM, hS, hB, hC⟩ := hA A (mem_range.1 h)
    --> m : ℕ;  G K : ℕ → ℕ → ℕ → ℕ → ℝ;  S : ℕ → ℕ → ℝ;  mM : m ≤ M A
    --> hS : ∀ p < M A, ∀ q < M A, IP (χ A p) (χ A q) (S p q)
    --> hB : ∀ (F : Space × Space → ℂ), CS F → (2 * ∑ i ∈ range m, ∑ j ∈ range m, ∑ p ∈ range (M A), ∑ q ∈ range (M A), G i j p q * ⟪pf (χ A) F p q, pf (χ A) F i j⟫ - S4 m fun i j k l => K i j k l * ⟪pf (χ A) F i j, pf (χ A) F k l⟫) ≤ ∫ (z : Space × Space), u A z * ‖F z‖ ^ 2
    --> hC : ∀ (O : ℕ → ℕ → ℝ) (C : CAR O), (∀ p < M A * 2, ∀ q < M A * 2, O p q = if p % 2 = q % 2 then S (p / 2) (q / 2) else 0) → ∑ σ ∈ range 2, ∑ p ∈ range (M A), ∑ q ∈ range (M A), X A σ p q * C.g1 (p * 2 + σ) (q * 2 + σ) - cA A * C.g0 ≤ ∑ i ∈ range m, ∑ j ∈ range m, ∑ p ∈ range (M A), ∑ q ∈ range (M A), G i j p q * C.f2 p q i j - (S4 m fun i j k l => K i j k l * C.f2 i j k l) / 2
    let v (p) := if p < M A then χ A p else 0
    have hv (p q) : IP (v p) (v q) (if p < M A ∧ q < M A then S p q else 0) := by
      by_cases a : p < M A <;> by_cases b : q < M A <;> simp [v, a, b, hS] <;> simp [IP]
    obtain ⟨C, k0, k1, k2⟩ := Fock.fock (fun p => spo (v (p / 2)) ⟨p % 2, by omega⟩) (fun _ => spo_D _ _) _ (fun _ _ => spo_O (hv _ _) _ _) Q dQ aQ
    --> C : CAR fun x x_1 => if ⟨x % 2, ⋯⟩ = ⟨x_1 % 2, ⋯⟩ then if x / 2 < M A ∧ x_1 / 2 < M A then S (x / 2) (x_1 / 2) else 0 else 0
    --> k0 : HasI (fun x => ‖Q x‖ ^ 2) C.g0
    --> k1 : ∀ (p q : ℕ), HasI (fun x => (↑n + 2) * ⟪Fock.A1 (spo (v (p / 2)) ⟨p % 2, ⋯⟩) Q x, Fock.A1 (spo (v (q / 2)) ⟨q % 2, ⋯⟩) Q x⟫) (C.g1 p q)
    --> k2 : ∀ (p q r s : ℕ), HasI (fun x => (↑n + 2) * (↑n + 1) * ⟪Fock.A1 (spo (v (q / 2)) ⟨q % 2, ⋯⟩) (Fock.A1 (spo (v (p / 2)) ⟨p % 2, ⋯⟩) Q) x, Fock.A1 (spo (v (s / 2)) ⟨s % 2, ⋯⟩) (Fock.A1 (spo (v (r / 2)) ⟨r % 2, ⋯⟩) Q) x⟫) (C.g2 p q r s)
    have ev {p} (hp : p ∈ range (M A)) (σ : Fin 2) : spo (v ((p * 2 + σ) / 2)) ⟨(p * 2 + σ) % 2, by omega⟩ = spo (χ A p) σ := by
      simp only [dm1 σ.2, dm2 σ.2, v, mem_range.1 hp, if_true]
    have sub {p} (h : p ∈ range m) := range_subset_range.2 mM h
    --> sub : ∀ {p : ℕ}, p ∈ range m → p ∈ range (M A)
    have f2 {p q r s} (a : p ∈ range (M A)) (b : q ∈ range (M A)) (c : r ∈ range (M A)) (d : s ∈ range (M A)) (σ τ : Fin 2) :
        HasI (fun x => (n + 2) * (n + 1) * ⟪pf (χ A) (s2 σ τ x) p q, pf (χ A) (s2 σ τ x) r s⟫) (C.g2 (p * 2 + σ) (q * 2 + τ) (r * 2 + σ) (s * 2 + τ)) :=
      (k2 ..).cg (fun x => by rw [ev a, ev b, ev c, ev d, a2, a2]) rfl
    refine ⟨_, _, _, (HasI.sum univ fun (σ : Fin 2) _ => HasI.sum (range (M A)) fun p _ => HasI.sum (range (M A)) fun q _ => (k1 (p * 2 + σ) (q * 2 + σ)).mul (X A σ p q)).cg (fun x => ?_) rfl,
      HasI.sum univ fun σ _ => HasI.sum univ fun τ _ => ((HasI.sum _ fun i hi => HasI.sum _ fun j hj => HasI.sum _ fun p hp => HasI.sum _ fun q hq => (f2 hp hq (sub hi) (sub hj) σ τ).mul (G i j p q)).mul 2).sub
        (HasI.sum _ fun i hi => HasI.sum _ fun j hj => HasI.sum _ fun p hp => HasI.sum _ fun q hq => (f2 (sub hi) (sub hj) (sub hp) (sub hq) σ τ).mul (K i j p q)), fun x => ?_, ?_⟩
    --> x : Fin (n + 1) → XS
    --> ⊢ ((↑n + 2) * …) = ∑ i, ∑ i_1 ∈ range (M A), ∑ i_2 ∈ range (M A), X A (↑i) i_1 i_2 * ((↑n + 2) * ⟪Fock.A1 (spo (v ((i_1 * 2 + ↑i) / 2)) ⟨(i_1 * 2 + ↑i) % 2, ⋯⟩) Q x, Fock.A1 (spo (v ((i_2 * 2 + ↑i) / 2)) ⟨(i_2 * 2 + ↑i) % 2, ⋯⟩) Q x⟫)
    · simp only [QF, mul_sum]; scs σ; sc p hp; sc q hq; rw [ev hp, ev hq, a1, a1]; /-> σ : Fin 2;  x✝ : σ ∈ univ;  p : ℕ;  hp : p ∈ range (M A);  q : ℕ;  hq : q ∈ range (M A)  ⊢ (↑n + 2) * (X A (↑σ) p q * ⟪⟦χ A p, sl σ x⟧, ⟦χ A q, sl σ x⟧⟫) = X A (↑σ) p q * ((↑n + 2) * ⟪⟦χ A p, sl σ x⟧, ⟦χ A q, sl σ x⟧⟫) -/ ring
    --> x : Fin n → XS
    --> ⊢ ∑ i, ∑ i_1, (2 * ∑ i_2 ∈ range m, ∑ i_3 ∈ range m, ∑ i_4 ∈ range (M A), ∑ i_5 ∈ range (M A), G i_2 i_3 i_4 i_5 * ((↑n + 2) * (↑n + 1) * ⟪pf (χ A) (s2 i i_1 x) i_4 i_5, pf (χ A) (s2 i i_1 x) i_2 i_3⟫) - ∑ i_2 ∈ range m, ∑ i_3 ∈ range m, ∑ i_4 ∈ range m, ∑ i_5 ∈ range m, K i_2 i_3 i_4 i_5 * ((↑n + 2) * (↑n + 1) * ⟪pf (χ A) (s2 i i_1 x) i_2 i_3, pf (χ A) (s2 i i_1 x) i_4 i_5⟫)) ≤ …
    · simp only [mul_left_comm _ ((n + 2) * (n + 1) : ℝ), ← mul_sum, ← mul_sub]
      --> ⊢ (↑n + 2) * (↑n + 1) * ∑ i, ∑ i_1, (2 * ∑ i_2 ∈ range m, ∑ i_3 ∈ range m, ∑ i_4 ∈ range (M A), ∑ i_5 ∈ range (M A), G i_2 i_3 i_4 i_5 * … - ∑ i_2 ∈ range m, ∑ i_3 ∈ range m, ∑ i_4 ∈ range m, ∑ i_5 ∈ range m, K i_2 i_3 i_4 i_5 * …) ≤ …
      exact mul_le_mul_of_nonneg_left (sum_le_sum fun σ _ => sum_le_sum fun τ _ => hB _ (c2 σ τ x)) (by positivity)
    · rw [I0.eq k0 fun _ => rfl, ← sum_range fun σ => Σ< p : (M A), Σ< q : (M A), X A σ p q * C.g1 (p * 2 + σ) (q * 2 + σ)]
      refine (hC _ C fun p hp q hq => by simp [show p / 2 < M A by omega, show q / 2 < M A by omega]).trans_eq ?_
      simp only [S4, CAR.f2, sum_range (n := 2), Fin.sum_univ_two, mul_add, sum_add_distrib]; ring
  choose zr z1 z2 using Z
  --> zr : Fin 2 → ℕ → ℝ
  --> z1 : ∀ (σ : Fin 2) (j : ℕ), HasI (fun x => (↑n + 2) * ‖⟦z σ j, sl σ x⟧‖ ^ 2) (zr σ j)
  --> z2 : ∀ (σ : Fin 2) (j : ℕ), zr σ j ≤ ⟦z σ j, z σ j⟧.re * N0
  choose! r t T b1 b2 b3 b4 using B
  --> r t : ℕ → ℝ;  T : ℕ → (Fin n → XS) → ℝ
  --> b1 : ∀ A ∈ range 3, HasI (fun x => (↑n + 2) * ∑ σ, QF (M A) (X A ↑σ) fun p => ⟦χ A p, sl σ x⟧) (r A)
  --> b2 : ∀ A ∈ range 3, HasI (T A) (t A)
  --> b3 : ∀ A ∈ range 3, ∀ (x : Fin n → XS), T A x ≤ (↑n + 2) * (↑n + 1) * ∑ σ, ∑ τ, ∫ (y : Space × Space), u A y * ‖s2 σ τ x y‖ ^ 2
  --> b4 : ∀ A ∈ range 3, r A - cA A * N0 ≤ t A / 2
  have x1 := (HasI.sum _ b2).le (I3.mul ((n + 2) * (n + 1))) fun x => by rw [mul_sum]; /-> x : Fin n → XS  ⊢ ∑ i ∈ range 3, T i x ≤ ∑ i ∈ range 3, (↑n + 2) * (↑n + 1) * ∑ σ, ∑ τ, ∫ (y : Space × Space), u i y * ‖s2 σ τ x y‖ ^ 2 -/ exact sum_le_sum fun A h => b3 A h x
  --> x1 : ∑ i ∈ range 3, t i ≤ (↑n + 2) * (↑n + 1) * ∑ s, e2 (fun x => ∑ A ∈ range 3, u A x) 0 1 (P s)
  have x2 := ((I1.mul μ).mul (n + 2)).le (((I2.mul (n + 2)).add (HasI.sum _ b1)).add (HasI.sum univ fun σ _ => HasI.sum (range nz) fun j _ => z1 σ j)) fun x => by
    --> x : Fin (n + 1) → XS
    --> ⊢ (↑n + 2) * (μ * ∑ σ, ⟦sl σ x, sl σ x⟧.re) ≤ (((↑n + 2) * ∑ σ, ∫ (y : Space), c * kin (sl σ x).f y + V σ y * ‖(sl σ x).f y‖ ^ 2) + ∑ i ∈ range 3, (↑n + 2) * ∑ σ, QF (M i) (X i ↑σ) fun p => ⟦χ i p, sl σ x⟧) + ∑ i, ∑ i_1 ∈ range nz, (↑n + 2) * ‖⟦z i i_1, sl i x⟧‖ ^ 2
    simp only [← mul_sum, ← mul_add]; refine mul_le_mul_of_nonneg_left ?_ (by positivity)
    --> ⊢ μ * ∑ σ, ⟦sl σ x, sl σ x⟧.re ≤ ((∑ σ, …) + ∑ i ∈ range 3, …) + ∑ i, ∑ i_1 ∈ range nz, ‖⟦z i i_1, sl i x⟧‖ ^ 2
    rw [sum_comm (s := range 3), mul_sum, ← sum_add_distrib, ← sum_add_distrib]; /-> ⊢ ∑ i, μ * ⟦sl i x, sl i x⟧.re ≤ ∑ x_1, (((∫ (y : Space), c * kin (sl x_1 x).f y + V x_1 y * ‖(sl x_1 x).f y‖ ^ 2) + ∑ x_2 ∈ range 3, QF (M x_2) (X x_2 ↑x_1) fun p => ⟦χ x_2 p, sl x_1 x⟧) + ∑ i ∈ range nz, ‖⟦z x_1 i, sl x_1 x⟧‖ ^ 2) -/ exact sum_le_sum fun σ _ => h1 σ _
  --> x2 : (↑n + 2) * (μ * N0) ≤ (↑n + 2) * ∑ s, e1 c (V (s 0)) 0 (P s) + ∑ i ∈ range 3, r i + ∑ i, ∑ i_1 ∈ range nz, zr i i_1
  have x3 := sum_le_sum b4
  --> x3 : ∑ i ∈ range 3, (r i - cA i * N0) ≤ ∑ i ∈ range 3, t i / 2
  have x4 := sum_le_sum (s := univ) fun σ _ => sum_le_sum (s := range nz) fun j _ => z2 σ j
  --> x4 : ∑ i, ∑ i_1 ∈ range nz, zr i i_1 ≤ ∑ i, ∑ i_1 ∈ range nz, ⟦z i i_1, z i i_1⟧.re * N0
  simp only [sum_sub_distrib, ← sum_mul, ← sum_div] at x3 x4
  --> x3 : ∑ x ∈ range 3, r x - (∑ i ∈ range 3, cA i) * N0 ≤ (∑ i ∈ range 3, t i) / 2
  --> x4 : ∑ i, ∑ i_1 ∈ range nz, zr i i_1 ≤ (∑ i, ∑ i_1 ∈ range nz, ⟦z i i_1, z i i_1⟧.re) * N0
  linarith only [x1, x2, x3, x4, mul_le_mul_of_nonneg_right hμ (I0.nonneg fun _ => sq_nonneg _)]

-- Left out here: 62 repetitive declarations (wpos, spos, vpos, …, lb).
end
noncomputable section
open Finset MeasureTheory Numerics
def OD {N : ℕ} (f : Fin N → Fin N → ℝ) := ∑ i, ∑ j ∈ Iio i, f i j
theorem OD_eq {N} (f : Fin N → Fin N → ℝ) (h : ∀ i j, f i j = f j i) : OD f = (∑ i, ∑ j, if i = j then 0 else f i j) / 2 := by
  have a : OD f = ∑ i, ∑ j, if j < i then f i j else 0 := by unfold OD; scs i; rw [← sum_filter]; congr 1; ext; /-> i : Fin N;  x✝ : i ∈ univ;  a✝ : Fin N  ⊢ a✝ ∈ Iio i ↔ a✝ ∈ {a | a < i} -/ simp
  have b := a.trans sum_comm
  --> b : OD f = ∑ y, ∑ x, if y < x then f x y else 0
  rw [eq_div_iff two_ne_zero, mul_two]; nth_rw 1 [a, b]; simp only [← sum_add_distrib]; scs i j; rw [h j i]
  --> i : Fin N;  x✝¹ : i ∈ univ;  j : Fin N;  x✝ : j ∈ univ
  --> ⊢ ((if j < i then f i j else 0) + if i < j then f i j else 0) = if i = j then 0 else f i j
  rcases lt_trichotomy i j with k | k | k
  --> k : i < j
  · simp [k, k.ne, k.not_gt]
  --> k : i = j
  · simp [k]
  --> k : j < i
  · simp [k, k.ne', k.not_gt]
theorem OD_all {N} (f : Fin N → Fin N → ℝ) (h : ∀ i j, f i j = f j i) : ∑ i, ∑ j, f i j = 2 * OD f + ∑ i, f i i := by
  have this (i j) : (if i = j then 0 else f i j) = f i j - if i = j then f i j else 0 := by split_ifs <;> simp
  simp only [OD_eq f h, this, sum_sub_distrib, sum_ite_eq, mem_univ, if_true]; ring
theorem OD_c (c : ℝ) : OD (N := 24) (fun _ _ => c) = 276 * c := by
  simp only [OD, sum_const, Fin.card_Iio, nsmul_eq_mul, ← sum_mul]; congr 1; rw [← sum_range fun i => (i : ℝ)]; /-> ⊢ ∑ i ∈ range 24, ↑i = 276 -/ norm_num [sum_range_succ]
theorem OD_add {N} (f g : Fin N → Fin N → ℝ) : OD (fun i j => f i j + g i j) = OD f + OD g := by simp only [OD, sum_add_distrib]
theorem gs_sub (a) (x y : Space) : gs a (x - y) = gs a (y - x) := by rw [gs, gs, norm_sub_rev]
theorem gs_I {a : ℝ} (h : 0 < a) (R : Space) : HasI (fun x => gs a (x - R)) (√(Real.pi / a) ^ 3) := by
  have : HasI (gs a) (√(Real.pi / a) ^ 3) := (G3_I h h 0 0 0 0 0 0 0).re.cg (fun x => by have := gs_G3 a 0 x; simp [ax_zero] at this; /-> x : Space;  this : ↑(gs a x) = G3 a a 0 0 0 x  ⊢ gs a x = (mono 0 0 0 (x - ax 0) * G3 a a 0 0 0 x).re -/ simp [mono, ← this])
    (by rw [Complex.ofReal_re, pow_succ, Real.sq_sqrt (by positivity)]; /-> ⊢ Real.pi / a * √(Real.pi / a) = mom (0 / (2 * a) - 0) (1 / (2 * a)) 0 * mom (-0 / (2 * a)) (-1 / (2 * a)) 0 * (Real.pi / a * √(Real.pi / a) * Real.exp (0 + (0 ^ 2 - 0 ^ 2) / (4 * a)) * mom 0 (1 / (2 * a)) 0) -/ simp [mom])
  exact ⟨this.1.comp_sub_right R, (integral_sub_right_eq_self _ R).trans this.2⟩
def okk (a s : ℝ) (x : Space) := gs (a / (1 + a * s)) x / √(1 + a * s) ^ 3
theorem okk_I {a : ℝ} (h : 0 < a) : ∃ φ : ℝ → Space → Space → ℝ, ∀ s t, 0 ≤ s → 0 ≤ t → ∀ x y, HasI (fun z => φ s x z * φ t y z) (√(Real.pi * a) ^ 3 * okk a (s + t) (x - y)) := by
  refine ⟨fun s x z => √(2 * a / (1 + 2 * a * s)) ^ 3 * gs (2 * a / (1 + 2 * a * s)) (z - x), fun s t hs ht x y => ?_⟩
  --> s t : ℝ;  hs : 0 ≤ s;  ht : 0 ≤ t;  x y : Space
  --> ⊢ HasI (fun z => (fun s x z => √(2 * a / (1 + 2 * a * s)) ^ 3 * gs (2 * a / (1 + 2 * a * s)) (z - x)) s x z * (fun s x z => √(2 * a / (1 + 2 * a * s)) ^ 3 * gs (2 * a / (1 + 2 * a * s)) (z - x)) t y z) …
  have hp : 0 < 2 * a / (1 + 2 * a * s) := by positivity
  have hq : 0 < 2 * a / (1 + 2 * a * t) := by positivity
  have e : a / (1 + a * (s + t)) = 2 * a / (1 + 2 * a * s) * (2 * a / (1 + 2 * a * t)) / (2 * a / (1 + 2 * a * s) + 2 * a / (1 + 2 * a * t)) := by field_simp; /-> ⊢ 1 + a * t * 2 + (1 + a * s * 2) = (1 + a * (s + t)) * 2 -/ ring
  dsimp only; generalize 2 * a / (1 + 2 * a * s) = p at *; generalize 2 * a / (1 + 2 * a * t) = q at *
  --> p : ℝ;  hp : 0 < p;  q : ℝ;  hq : 0 < q;  e : a / (1 + a * (s + t)) = p * q / (p + q)
  --> ⊢ HasI (fun z => √p ^ 3 * gs p (z - x) * (√q ^ 3 * gs q (z - y))) (√(Real.pi * a) ^ 3 * okk a (s + t) (x - y))
  refine (((gs_I (add_pos hp hq) ((p / (p + q)) • x + (q / (p + q)) • y)).mul (gs (p * q / (p + q)) (x - y))).mul (√p ^ 3 * √q ^ 3)).cg (fun z => ?_) ?_
  --> z : Space
  --> ⊢ … = √p ^ 3 * √q ^ 3 * (gs (p * q / (p + q)) (x - y) * gs (p + q) (z - ((p / (p + q)) • x + (q / (p + q)) • y)))
  · rw [mul_mul_mul_comm]; congr 1; simp only [gs, ← Real.exp_add, snorm3]; congr 1; simp only [PiLp.sub_apply, PiLp.add_apply, PiLp.smul_apply, smul_eq_mul]; field_simp; ring
  --> ⊢ √(Real.pi * a) ^ 3 * okk a (s + t) (x - y) = √p ^ 3 * √q ^ 3 * (gs (p * q / (p + q)) (x - y) * √(Real.pi / (p + q)) ^ 3)
  · have : √(Real.pi * a) / √(1 + a * (s + t)) = √p * √q * √(Real.pi / (p + q)) := by
      rw [← Real.sqrt_div (by positivity), ← Real.sqrt_mul hp.le, ← Real.sqrt_mul (by positivity), mul_div_assoc, e]; congr 1; /-> ⊢ Real.pi * (p * q / (p + q)) = p * q * (Real.pi / (p + q)) -/ ring
    rw [okk, e]; /-> ⊢ √(Real.pi * a) ^ 3 * (gs (p * q / (p + q)) (x - y) / √(1 + a * (s + t)) ^ 3) = … -/ linear_combination gs (p * q / (p + q)) (x - y) * congrArg (· ^ 3) this
theorem onsager {a : ℝ} (h : 0 < a) {α : Type} (m : Finset α) (q s : α → ℝ) (R : α → Space) (hs : ∀ i ∈ m, 0 ≤ s i) (x : Fin 24 → Space) :
    2 * ∑ i, ∑ k ∈ m, q k * okk a (s k) (x i - R k) ≤ 2 * OD (fun i j => gs a (x i - x j)) + 24 + ∑ k ∈ m, ∑ l ∈ m, q k * q l * okk a (s k + s l) (R k - R l) := by
  obtain ⟨φ, H⟩ := okk_I h
  --> φ : ℝ → Space → Space → ℝ
  --> H : ∀ (s t : ℝ), 0 ≤ s → 0 ≤ t → ∀ (x y : Space), HasI (fun z => φ s x z * φ t y z) (√(Real.pi * a) ^ 3 * okk a (s + t) (x - y))
  have B {α β : Type} (m : Finset α) (n : Finset β) (q s : α → ℝ) (r t : β → ℝ) (R : α → Space) (S : β → Space) (hs : ∀ i ∈ m, 0 ≤ s i) (ht : ∀ i ∈ n, 0 ≤ t i) :
      HasI (fun z => (∑ k ∈ m, q k * φ (s k) (R k) z) * ∑ k ∈ n, r k * φ (t k) (S k) z) (√(Real.pi * a) ^ 3 * ∑ k ∈ m, ∑ l ∈ n, q k * r l * okk a (s k + t l) (R k - S l)) :=
    (HasI.sum _ fun k hk => HasI.sum _ fun l hl => (H _ _ (hs k hk) (ht l hl) (R k) (S l)).mul (q k * r l)).cg (fun z => by rw [sum_mul_sum]; scs k l; ring) (by simp only [mul_sum]; scs k l; /-> m✝ : Finset α✝;  q✝ s✝ : α✝ → ℝ;  R✝ : α✝ → Space;  hs✝ : ∀ i ∈ m✝, 0 ≤ s✝ i;  β : Type;  n : Finset β;  r t : β → ℝ;  S : β → Space;  ht : ∀ i ∈ n, 0 ≤ t i;  k : α;  x✝¹ : k ∈ m;  l : β;  x✝ : l ∈ n  ⊢ √(Real.pi * a) ^ 3 * (q k * r l * okk a (s k + t l) (R k - S l)) = q k * r l * (√(Real.pi * a) ^ 3 * okk a (s k + t l) (R k - S l)) -/ ring)
  have := ((B univ m (fun _ => 1) (fun _ => 0) q s x R (by simp) hs).mul 2).le ((B univ univ (fun _ => 1) (fun _ => 0) (fun _ => 1) (fun _ => 0) x x (by simp) (by simp)).add (B m m q s q s R R hs hs))
    fun z => by rw [← sq, ← sq, ← mul_assoc]; /-> z : Space  ⊢ (2 * ∑ k, 1 * φ 0 (x k) z) * ∑ k ∈ m, q k * φ (s k) (R k) z ≤ (∑ k, 1 * φ 0 (x k) z) ^ 2 + (∑ k ∈ m, q k * φ (s k) (R k) z) ^ 2 -/ exact two_mul_le_add_sq _ _
  --> this : 2 * (√(Real.pi * a) ^ 3 * ∑ k, ∑ l ∈ m, 1 * q l * okk a (0 + s l) (x k - R l)) ≤ √(Real.pi * a) ^ 3 * ∑ k, ∑ l, 1 * 1 * okk a (0 + 0) (x k - x l) + √(Real.pi * a) ^ 3 * ∑ k ∈ m, ∑ l ∈ m, q k * q l * okk a (s k + s l) (R k - R l)
  rw [mul_left_comm, ← mul_add, mul_le_mul_iff_right₀ (by positivity)] at this
  --> this : 2 * ∑ k, ∑ l ∈ m, 1 * q l * okk a (0 + s l) (x k - R l) ≤ ∑ k, ∑ l, 1 * 1 * okk a (0 + 0) (x k - x l) + ∑ k ∈ m, ∑ l ∈ m, q k * q l * okk a (s k + s l) (R k - R l)
  have o (x) : okk a 0 x = gs a x := by simp [okk]
  simp only [one_mul, zero_add, o] at this; rw [OD_all _ fun _ _ => gs_sub ..] at this; /-> this : 2 * ∑ x_1, ∑ x_2 ∈ m, q x_2 * okk a (s x_2) (x x_1 - R x_2) ≤ (2 * OD fun x_1 x_2 => gs a (x x_1 - x x_2)) + ∑ i, gs a (x i - x i) + … -/ simpa [show gs a 0 = 1 by simp [gs]] using this
theorem ivt (g : ℕ → ℝ) (r : ℝ) (h : g 0 < r) : ∀ n, r ≤ g n → ∃ k < n, g k ≤ r ∧ r ≤ g (k + 1)
  | 0, k => absurd h k.not_gt
  | n + 1, k => (le_total (g n) r).elim (fun a => ⟨n, by omega, a, k⟩) fun a => (ivt g r h n a).imp fun _ b => ⟨by omega, b.2⟩
theorem tan1 (a m r : ℝ) : Real.exp (-a * m ^ 2) * (1 - a * (r ^ 2 - m ^ 2)) ≤ Real.exp (-a * r ^ 2) := by
  grw [Real.one_sub_le_exp_neg, ← Real.exp_add]; /-> ⊢ Real.exp (-a * m ^ 2 + -(a * (r ^ 2 - m ^ 2))) ≤ Real.exp (-a * r ^ 2) -/ exact le_of_eq (by ring_nf)
theorem tan2 {m r : ℝ} (a : 0 < m) (b : 0 < r) : (3 - r ^ 2 / m ^ 2) / (2 * m) ≤ 1 / r := by
  have : 1 / r - (3 - r ^ 2 / m ^ 2) / (2 * m) = (r - m) ^ 2 * (r + 2 * m) / (2 * r * m ^ 3) := by field_simp; ring
  rw [← sub_nonneg, this]; positivity
def RA (A : ℕ) : Space := ax (XA A)
def VV (x : Space) := Σ< k : nV, vC k * gs (vE k) (x - RA (vA k))
def V1 (A : ℕ) (x : Space) := Σ< k : nV, (if vA k = A then vC k else 0) * gs (vE k) x
def VU (x : Space) := Σ< k : (3 * nL), -ZA (k / nL) * lC (k % nL) * gs (lE (k % nL)) (x - RA (k / nL))
def WU (x : Space) := Σ< k : nE, eC k * gs (eE k) x
def kap0 (A : ℕ) (z : Space × Space) := ktil A (‖z.1 - z.2‖ ^ 2) + kgrp A 0 (‖z.1 + z.2‖ ^ 2)
def uu (A : ℕ) (z : Space × Space) := 1 / kap0 A (z.1 - RA A, z.2 - RA A)
theorem uu_s (A x y) : uu A (x, y) = uu A (y, x) := by simp only [uu, kap0]; /-> ⊢ 1 / (ktil A (‖x - RA A - (y - RA A)‖ ^ 2) + kgrp A 0 (‖x - RA A + (y - RA A)‖ ^ 2)) = 1 / (ktil A (‖y - RA A - (x - RA A)‖ ^ 2) + kgrp A 0 (‖y - RA A + (x - RA A)‖ ^ 2)) -/ rw [norm_sub_rev, add_comm (x - _)]
theorem pot_eq (up) (x : Fin 24 → Space) : (molecule 24 up nuclei).potential x = OD (fun i j => 1 / ‖x i - x j‖) - ∑ i, Σ< A : 3, ZA A / ‖x i - RA A‖ + eNuc := by
  have : nuclei = [(4, ax (-4.769)), (5, ax (-1.4)), (16, ax 1.63)] := rfl
  simp only [molecule, this]; congr 1
  --> ⊢ coulomb [(4, ax (-4.769)), (5, ax (-1.4)), (16, ax 1.63)] x = …
  · simp [coulomb, OD, sum_range_succ, ZA, RA, XA, add_assoc]
  --> ⊢ nuclearRepulsion [(4, ax (-4.769)), (5, ax (-1.4)), (16, ax 1.63)] = eNuc
  · simp only [nuclearRepulsion, List.map, ax_dist, eNuc]; /-> ⊢ [4 * 5 / |-4.769 - -1.4|, 4 * 16 / |-4.769 - 1.63|].sum + ([5 * 16 / |-1.4 - 1.63|].sum + ([].sum + 0)) = 20 / 3.369 + 64 / 6.399 + 80 / 3.03 -/ norm_num
variable [Fact Facts]
theorem kgrp_m {A j s t} (a : A < 3) (b : j < nJ + 1) (h : 0 ≤ s) (k : s ≤ t) : 0 ≤ kgrp A j s ∧ kgrp A j s ≤ kgrp A j t := by
  obtain ⟨c, d⟩ := F.kpos A a j b
  --> c : 0 ≤ kex A j;  d : ∀ n < kD j, 0 ≤ kco A j n
  have : 0 ≤ 1 - Real.exp (-kex A j * s) := by simpa using mul_nonneg c h
  refine ⟨sum_nonneg fun n h => mul_nonneg (d n (mem_range.1 h)) (pow_nonneg this _), sum_le_sum fun n h => ?_⟩
  --> n : ℕ;  h : n ∈ range (kD j)
  --> ⊢ kco A j n * (1 - Real.exp (-kex A j * s)) ^ n ≤ kco A j n * (1 - Real.exp (-kex A j * t)) ^ n
  have := d n (mem_range.1 h); gcongr _ * (_ - Real.exp ?_) ^ _; /-> this : 0 ≤ kco A j n  ⊢ -kex A j * t ≤ -kex A j * s -/ nlinarith
theorem ktil_m {A s t} (a3 : A < 3) (h : 0 ≤ s) (k : s ≤ t) : ktil A s ≤ ktil A t := sum_le_sum fun j a => (kgrp_m a3 (by simpa using a) h k).2
theorem ktil_p {A} (a3 : A < 3) (r : ℝ) : 0 < ktil A (r ^ 2) := (F.kzero A a3).trans_le (ktil_m a3 le_rfl (sq_nonneg _))
theorem kap_p {A} (h : A < 3) (z) : 0 < kap0 A z := add_pos_of_pos_of_nonneg (ktil_p h _) (kgrp_m h (by omega) (sq_nonneg _) le_rfl).1
theorem chk0 {f} (h : f < 6) {r c0 : ℝ} (hr : 0 < r) (m : ∀ {s}, 0 ≤ s → s ≤ r → c0 ≤ chR f s) : c0 ≤ chK f + Σ< i : (chN f), chC f i * Real.exp (-chE f i * r ^ 2) + chP f * (1 / r) + chQ f / r ^ 2 := by
  obtain ⟨q, e⟩ := F.chpos f h
  --> q : 0 ≤ chQ f;  e : ∀ i < chN f, 0 ≤ chE f i
  have gp (k) : 0 < chG f k := Real.exp_pos _
  have low {s} (a : 0 ≤ s) (b : s ≤ r) : Σ< i : (chN f), min (chC f i) 0 * Real.exp (-chE f i * s ^ 2) ≤ Σ< i : (chN f), chC f i * Real.exp (-chE f i * r ^ 2) := sum_le_sum fun i h => by
    --> s : ℝ;  a : 0 ≤ s;  b : s ≤ r;  i : ℕ;  h : i ∈ range (chN f)
    --> ⊢ min (chC f i) 0 * Real.exp (-chE f i * s ^ 2) ≤ chC f i * Real.exp (-chE f i * r ^ 2)
    have := e i (mem_range.1 h)
    --> this : 0 ≤ chE f i
    refine le_trans (mul_le_mul_of_nonpos_left ?_ (min_le_right ..)) (mul_le_mul_of_nonneg_right (min_le_left ..) (Real.exp_pos _).le); simp only [neg_mul]; /-> ⊢ Real.exp (-(chE f i * r ^ 2)) ≤ Real.exp (-(chE f i * s ^ 2)) -/ gcongr
  rcases le_or_gt r (chG f 0) with a | a
  --> a : r ≤ chG f 0
  · obtain ⟨b, c⟩ := F.chlo f h
    --> b : 0 ≤ chP f + chQ f / chG f 0
    --> c : chR f 0 ≤ chK f + ∑ i ∈ range (chN f), min (chC f i) 0 + (chP f + chQ f / chG f 0) / chG f 0
    have l := low le_rfl hr.le; simp only [zero_pow two_ne_zero, mul_zero, Real.exp_zero, mul_one] at l
    --> l : ∑ x ∈ range (chN f), min (chC f x) 0 ≤ ∑ i ∈ range (chN f), chC f i * Real.exp (-chE f i * r ^ 2)
    have d : chP f + chQ f / chG f 0 ≤ chP f + chQ f / r := by gcongr
    linear_combination m le_rfl hr.le + c + l + div_le_div₀ (b.trans d) d hr a
  --> a : chG f 0 < r
  rcases le_total (chG f (chM f)) r with b | b
  --> b : chG f (chM f) ≤ r
  · have : min (chP f) 0 * (1 / chG f (chM f)) ≤ chP f * (1 / r) := (mul_le_mul_of_nonpos_left (one_div_le_one_div_of_le (gp _) b) (min_le_right ..)).trans (mul_le_mul_of_nonneg_right (min_le_left ..) (by positivity))
    linear_combination m (gp _).le b + F.chhi f h + low (gp _).le b + this + div_nonneg q (sq_nonneg r)
  --> b : r ≤ chG f (chM f)
  obtain ⟨k, hk, a, b⟩ := ivt _ _ a _ b
  --> k : ℕ;  hk : k < chM f;  a : chG f k ≤ r;  b : r ≤ chG f (k + 1)
  refine (m (gp _).le a).trans ((F.chmid f h k hk).trans ?_)
  --> ⊢ min (chL f (chG f k) (chG f (k + 1)) (chG f k)) (chL f (chG f k) (chG f (k + 1)) (chG f (k + 1))) ≤ …
  have p0 := gp k; have p1 := gp (k + 1); generalize chG f k = x at *; generalize chG f (k + 1) = y at *
  --> x : ℝ;  a : x ≤ r;  p0 : 0 < x;  y : ℝ;  b : r ≤ y;  p1 : 0 < y
  --> ⊢ min (chL f x y x) (chL f x y y) ≤ …
  trans chL f x y r
  --> ⊢ min (chL f x y x) (chL f x y y) ≤ chL f x y r
  · let P (g : ℝ → ℝ) := ∃ s, ∀ t > 0, g t ≤ g r + s * (t ^ 2 - r ^ 2)
    have c (c) : P fun _ => c := ⟨0, by simp⟩
    --> c : ∀ (c : ℝ), P fun x => c
    have ad {g k} : P g → P k → P fun t => g t + k t := fun ⟨s, a⟩ ⟨u, b⟩ => ⟨s + u, fun t h => by linarith [a t h, b t h]⟩
    have su (n) {g : ℕ → ℝ → ℝ} (h : ∀ i, P (g i)) : P fun t => Σ< i : n, g i t := by
      induction n with | zero => exact c 0 | succ n ih => simp only [sum_range_succ]; /-> ih : P fun t => ∑ i ∈ range n, g i t  ⊢ P fun t => ∑ i ∈ range n, g i t + g n t -/ exact ad ih (h n)
    obtain ⟨s, hs⟩ : P (chL f x y) := by
      refine ad (ad (ad (c _) (su _ fun i => ?_)) ?_) (c _) <;> generalize (x + y) / 2 = m <;> split_ifs with k
      --> hk : k✝ < chM f;  i : ℕ;  m : ℝ;  k : 0 < chC f i
      --> ⊢ P fun t => chC f i * (Real.exp (-chE f i * m ^ 2) * (1 - chE f i * (t ^ 2 - m ^ 2)))
      · exact ⟨-chC f i * Real.exp (-chE f i * m ^ 2) * chE f i, fun t _ => le_of_eq (by ring)⟩
      --> hk : k✝ < chM f;  i : ℕ;  m : ℝ;  k : ¬0 < chC f i
      --> ⊢ P fun t => chC f i * Real.exp (-chE f i * t ^ 2)
      · exact ⟨-chC f i * Real.exp (-chE f i * r ^ 2) * chE f i, fun t _ => by linear_combination mul_le_mul_of_nonpos_left (tan1 (chE f i) r t) (not_lt.1 k)⟩
      --> hk : k✝ < chM f;  m : ℝ;  k : 0 < chP f  ⊢ P fun t => chP f * ((3 - t ^ 2 / m ^ 2) / (2 * m))
      · exact ⟨-chP f / (2 * m ^ 3), fun t _ => le_of_eq (by ring)⟩
      --> hk : k✝ < chM f;  m : ℝ;  k : ¬0 < chP f  ⊢ P fun t => chP f * (1 / t)
      · exact ⟨-chP f / (2 * r ^ 3), fun t h => (mul_le_mul_of_nonpos_left (tan2 hr h) (not_lt.1 k)).trans_eq (by field_simp; /-> t : ℝ;  h : t > 0  ⊢ chP f * (3 * r ^ 2 - t ^ 2) = chP f * (r ^ 2 * 2 + -(t ^ 2 - r ^ 2)) -/ ring)⟩
    rcases le_total 0 s with k | k
    --> hk : k✝ < chM f;  k : 0 ≤ s
    · exact min_le_of_left_le (by nlinarith only [hs x p0, k, pow_le_pow_left₀ p0.le a 2])
    --> hk : k✝ < chM f;  k : s ≤ 0
    · exact min_le_of_right_le (by nlinarith only [hs y p1, k, pow_le_pow_left₀ hr.le b 2])
  --> ⊢ chL f x y r ≤ …
  · refine add_le_add (add_le_add (add_le_add le_rfl (sum_le_sum fun i _ => ?_)) ?_) (by gcongr) <;> split_ifs with k
    --> hk : k✝ < chM f;  i : ℕ;  x✝ : i ∈ range (chN f);  k : 0 < chC f i
    --> ⊢ chC f i * (Real.exp (-chE f i * ((x + y) / 2) ^ 2) * (1 - chE f i * (r ^ 2 - ((x + y) / 2) ^ 2))) ≤ …
    exacts [mul_le_mul_of_nonneg_left (tan1 ..) k.le, le_rfl, mul_le_mul_of_nonneg_left (tan2 (by positivity) hr) k.le, le_rfl]
theorem VV_eq (x) : VV x = Σ< A : 3, V1 A (x - RA A) := by
  simp only [VV, V1]; rw [sum_comm]; sc k h; /-> k : ℕ;  h : k ∈ range nV  ⊢ vC k * gs (vE k) (x - RA (vA k)) = ∑ x_1 ∈ range 3, (if vA k = x_1 then vC k else 0) * gs (vE k) (x - RA x_1) -/ simp [(F.vpos k (mem_range.1 h)).2]
theorem chk {f} (h : f < 5) {r : ℝ} (hr : 0 < r) : chR f r ≤ chK f + Σ< i : (chN f), chC f i * Real.exp (-chE f i * r ^ 2) + chP f * (1 / r) + chQ f / r ^ 2 :=
  chk0 (by omega) hr fun _ _ => by simp only [chR, h.ne, if_false, le_refl]
theorem cellx (g : ℕ → ℝ) (n : ℕ) (x : Space) : ∃ k < n + 1, ∀ A, max 0 (max (if k = 0 then 0 else g k - XA A) (if k = n then 0 else XA A - g (k + 1))) ≤ ‖x - RA A‖ := by
  obtain ⟨k, a, b, c⟩ : ∃ k < n + 1, (k = 0 ∨ g k ≤ x 0) ∧ (k = n ∨ x 0 ≤ g (k + 1)) := by
    induction n with
    --> ⊢ ∃ k < 0 + 1, (k = 0 ∨ g k ≤ x.ofLp 0) ∧ (k = 0 ∨ x.ofLp 0 ≤ g (k + 1))
    | zero => exact ⟨0, by simp⟩
    | succ n ih =>
      --> ih : ∃ k < n + 1, (k = 0 ∨ g k ≤ x.ofLp 0) ∧ (k = n ∨ x.ofLp 0 ≤ g (k + 1))
      --> ⊢ ∃ k < n + 1 + 1, (k = 0 ∨ g k ≤ x.ofLp 0) ∧ (k = n + 1 ∨ x.ofLp 0 ≤ g (k + 1))
      obtain ⟨k, a, b, c⟩ := ih; rcases le_total (g (n + 1)) (x 0) with h | h
      --> k : ℕ;  a : k < n + 1;  b : k = 0 ∨ g k ≤ x.ofLp 0;  c : k = n ∨ x.ofLp 0 ≤ g (k + 1)
      --> h : g (n + 1) ≤ x.ofLp 0
      exacts [⟨n + 1, by simp [h]⟩, ⟨k, by omega, b, .inr (c.elim (· ▸ h) id)⟩]
  refine ⟨k, a, fun A => ?_⟩
  --> A : ℕ
  have d : |x 0 - XA A| ≤ ‖x - RA A‖ := PiLp.norm_apply_le (x - RA A) 0
  rw [abs_le] at d; refine max_le (norm_nonneg _) (max_le ?_ ?_) <;> split_ifs with e
  --> d : -‖x - RA A‖ ≤ x.ofLp 0 - XA A ∧ x.ofLp 0 - XA A ≤ ‖x - RA A‖;  e : k = 0  ⊢ 0 ≤ ‖x - RA A‖
  exacts [norm_nonneg _, by linarith [b.resolve_left e], norm_nonneg _, by linarith [c.resolve_left e]]
theorem wall (x y : Space) {s} (a : 0 ≤ s) (b : s ≤ ‖x - y‖) : Σ< A : 3, uu A (x, y) ≤ chR 5 s := by
  obtain ⟨k, l, h⟩ := cellx wX nWl ((1 / 2 : ℝ) • (x + y))
  --> k : ℕ;  l : k < nWl + 1
  --> h : ∀ (A : ℕ), max 0 (max (if k = 0 then 0 else wX k - XA A) (if k = nWl then 0 else XA A - wX (k + 1))) ≤ ‖(1 / 2) • (x + y) - RA A‖
  have u (A) (a3 : A < 3) : uu A (x, y) ≤ 1 / (ktil A (s ^ 2) + wLo A k) := by
    have : 0 ≤ wLo A k ∧ wLo A k ≤ kgrp A 0 (‖x - RA A + (y - RA A)‖ ^ 2) := kgrp_m a3 (by omega) (sq_nonneg _) (by
      --> ⊢ (2 * max 0 (max (if k = 0 then 0 else wX k - XA A) (if k = nWl then 0 else XA A - wX (k + 1)))) ^ 2 ≤ ‖x - RA A + (y - RA A)‖ ^ 2
      rw [show x - RA A + (y - RA A) = (2 : ℝ) • ((1 / 2 : ℝ) • (x + y) - RA A) by module, norm_smul, Real.norm_two]; gcongr (2 * ?_) ^ 2; /-> ⊢ … ≤ ‖(1 / 2) • (x + y) - RA A‖ -/ exact h A)
    exact one_div_le_one_div_of_le (add_pos_of_pos_of_nonneg (ktil_p a3 _) this.1) (add_le_add (ktil_m a3 (sq_nonneg _) (by simpa using pow_le_pow_left₀ a b 2)) this.2)
  simp only [chR, if_true, sum_range_succ, sum_range_zero, zero_add]; grw [u 0 (by omega), u 1 (by omega), u 2 (by omega)]; generalize nWl + 1 = n at l
  --> n : ℕ;  l : k < n
  --> ⊢ 1 / (ktil 0 (s ^ 2) + wLo 0 k) + 1 / (ktil 1 (s ^ 2) + wLo 1 k) + 1 / (ktil 2 (s ^ 2) + wLo 2 k) ≤ wMax (ktil 0 (s ^ 2)) (ktil 1 (s ^ 2)) (ktil 2 (s ^ 2)) n
  induction n with
  --> l : k < 0  ⊢ … ≤ wMax (ktil 0 (s ^ 2)) (ktil 1 (s ^ 2)) (ktil 2 (s ^ 2)) 0
  | zero => omega
  --> ih : k < n → 1 / (ktil 0 (s ^ 2) + wLo 0 k) + 1 / (ktil 1 (s ^ 2) + wLo 1 k) + 1 / (ktil 2 (s ^ 2) + wLo 2 k) ≤ wMax (ktil 0 (s ^ 2)) (ktil 1 (s ^ 2)) (ktil 2 (s ^ 2)) n
  --> l : k < n + 1  ⊢ … ≤ wMax (ktil 0 (s ^ 2)) (ktil 1 (s ^ 2)) (ktil 2 (s ^ 2)) (n + 1)
  | succ n ih => rw [wMax, if_neg (by omega)]; rcases Nat.lt_succ_iff_lt_or_eq.1 l with l | rfl; /-> l : k < n  ⊢ … ≤ max (wMax (ktil 0 (s ^ 2)) (ktil 1 (s ^ 2)) (ktil 2 (s ^ 2)) (n + 1 - 1)) (1 / (ktil 0 (s ^ 2) + wLo 0 (n + 1 - 1)) + 1 / (ktil 1 (s ^ 2) + wLo 1 (n + 1 - 1)) + 1 / (ktil 2 (s ^ 2) + wLo 2 (n + 1 - 1))) -/ exacts [le_max_of_le_left (ih l), le_max_right _ _]
theorem pot_lo (up) (x : Fin 24 → Space) (h1 : ∀ A i, 0 < ‖x i - RA A‖) (h2 : ∀ i, ∀ j ∈ Iio i, 0 < ‖x i - x j‖) :
    ∑ i, VV (x i) + OD (fun i j => Σ< A : 3, uu A (x i, x j)) + (eNuc - onsC - 276 * cZero + 24 * Σ< A : 3, v0 A) ≤ (molecule 24 up nuclei).potential x + ∑ i, Σ< A : 3, hardE A * (1 / ‖x i - RA A‖ ^ 2) := by
  have a : OD (fun i j => Σ< A : 3, uu A (x i, x j) + Σ< k : nw, wC k * gs (wA k) (x i - x j)) ≤ OD fun i j => cZero + 1 / ‖x i - x j‖ := sum_le_sum fun i _ => sum_le_sum fun j h => by
    --> i : Fin 24;  x✝ : i ∈ univ;  j : Fin 24;  h : j ∈ Iio i
    --> ⊢ (fun i j => ∑ A ∈ range 3, uu A (x i, x j) + ∑ k ∈ range nw, wC k * gs (wA k) (x i - x j)) i j ≤ (fun i j => cZero + 1 / ‖x i - x j‖) i j
    have := chk0 (f := 5) (by omega) (h2 i j h) (wall _ _); simp [chK, chN, chC, chE, chP, chQ, gs] at this ⊢; /-> this : ∑ A ∈ range 3, uu A (x i, x j) ≤ cZero + -∑ x_1 ∈ range nw, wC x_1 * Real.exp (-(wA x_1 * ‖x i - x j‖ ^ 2)) + ‖x i - x j‖⁻¹  ⊢ ∑ A ∈ range 3, uu A (x i, x j) + ∑ x_1 ∈ range nw, wC x_1 * Real.exp (-(wA x_1 * ‖x i - x j‖ ^ 2)) ≤ cZero + ‖x i - x j‖⁻¹ -/ linarith
  have b := sum_le_sum (s := univ) fun i _ => sum_le_sum (s := range 3) fun A h => show V1 A (x i - RA A) + v0 A + ZA A / ‖x i - RA A‖ ≤
      Σ< k : nw, wC k * Σ< j : 4, rhoQ A j * okk (wA k) (rhoS A j) (x i - RA A) + hardE A * (1 / ‖x i - RA A‖ ^ 2) by
    have h := mem_range.1 h; have := chk (f := A) (by omega) (h1 A i); generalize x i - RA A = y at *
    --> h : A < 3;  y : Space
    --> this : chR A ‖y‖ ≤ chK A + ∑ i ∈ range (chN A), chC A i * Real.exp (-chE A i * ‖y‖ ^ 2) + chP A * (1 / ‖y‖) + chQ A / ‖y‖ ^ 2
    --> ⊢ V1 A y + v0 A + ZA A / ‖y‖ ≤ ∑ k ∈ range nw, wC k * ∑ j ∈ range 4, rhoQ A j * okk (wA k) (rhoS A j) y + hardE A * (1 / ‖y‖ ^ 2)
    have e : Σ< i : (chN A), chC A i * Real.exp (-chE A i * ‖y‖ ^ 2) = Σ< k : nw, wC k * Σ< j : 4, rhoQ A j * okk (wA k) (rhoS A j) y + - V1 A y := by
      simp only [chN, chC, chE, h, if_true]; rw [sum_range_add, sum_mulr, V1, ← sum_neg_distrib]; congr 1
      --> ⊢ ∑ i ∈ range nw, ∑ j ∈ range 4, (if i * 4 + j < nw * 4 then jC A (i * 4 + j) else if vA (i * 4 + j - nw * 4) = A then -vC (i * 4 + j - nw * 4) else 0) * Real.exp ((-if i * 4 + j < nw * 4 then jE A (i * 4 + j) else if vA (i * 4 + j - nw * 4) = A then vE (i * 4 + j - nw * 4) else 0) * ‖y‖ ^ 2) = …
      · sc k a; rw [mul_sum]; sc j b; rw [mem_range] at a b; simp only [show k * 4 + j < nw * 4 by omega, if_true, jC, jE, dm1 b, dm2 b, okk, gs]; /-> k : ℕ;  a : k < nw;  j : ℕ;  b : j < 4  ⊢ wC k * rhoQ A j / √(1 + wA k * rhoS A j) ^ 3 * Real.exp (-(wA k / (1 + wA k * rhoS A j)) * ‖y‖ ^ 2) = wC k * (rhoQ A j * (Real.exp (-(wA k / (1 + wA k * rhoS A j)) * ‖y‖ ^ 2) / √(1 + wA k * rhoS A j) ^ 3)) -/ ring
      --> ⊢ ∑ x ∈ range nV, (if nw * 4 + x < nw * 4 then jC A (nw * 4 + x) else if vA (nw * 4 + x - nw * 4) = A then -vC (nw * 4 + x - nw * 4) else 0) * Real.exp ((-if nw * 4 + x < nw * 4 then jE A (nw * 4 + x) else if vA (nw * 4 + x - nw * 4) = A then vE (nw * 4 + x - nw * 4) else 0) * ‖y‖ ^ 2) = ∑ x ∈ range nV, -((if vA x = A then vC x else 0) * gs (vE x) y)
      · scs k; /-> k : ℕ;  x✝ : k ∈ range nV  ⊢ (if nw * 4 + k < nw * 4 then jC A (nw * 4 + k) else if vA (nw * 4 + k - nw * 4) = A then -vC (nw * 4 + k - nw * 4) else 0) * Real.exp ((-if nw * 4 + k < nw * 4 then jE A (nw * 4 + k) else if vA (nw * 4 + k - nw * 4) = A then vE (nw * 4 + k - nw * 4) else 0) * ‖y‖ ^ 2) = -((if vA k = A then vC k else 0) * gs (vE k) y) -/ by_cases a : vA k = A <;> simp [a, gs]
    simp only [e, chR, chK, chP, chQ, h, if_true, show A ≠ 5 by omega, h.ne, if_false] at this; /-> this : 0 ≤ -v0 A + (∑ k ∈ range nw, wC k * ∑ j ∈ range 4, rhoQ A j * okk (wA k) (rhoS A j) y + -V1 A y) + -ZA A * (1 / ‖y‖) + hardE A / ‖y‖ ^ 2 -/ linear_combination this
  --> b : ∑ i, ∑ i_1 ∈ range 3, (V1 i_1 (x i - RA i_1) + v0 i_1 + ZA i_1 / ‖x i - RA i_1‖) ≤ ∑ i, ∑ i_1 ∈ range 3, (∑ k ∈ range nw, wC k * ∑ j ∈ range 4, rhoQ i_1 j * okk (wA k) (rhoS i_1 j) (x i - RA i_1) + hardE i_1 * (1 / ‖x i - RA i_1‖ ^ 2))
  have c := sum_le_sum (s := range nw) fun k h => mul_le_mul_of_nonneg_left (onsager (F.wpos k (mem_range.1 h)).2 (range 3 ×ˢ range 4) (fun p => rhoQ p.1 p.2) (fun p => rhoS p.1 p.2) (fun p => RA p.1)
    (fun p h => by simp only [mem_product, mem_range] at h; exact F.spos _ h.1 _ h.2) x) (F.wpos k (mem_range.1 h)).1
  --> c : ∑ i ∈ range nw, wC i * (2 * ∑ i_1, ∑ k ∈ range 3 ×ˢ range 4, rhoQ k.1 k.2 * okk (wA i) (rhoS k.1 k.2) (x i_1 - RA k.1)) ≤ ∑ i ∈ range nw, wC i * ((2 * OD fun i_1 j => gs (wA i) (x i_1 - x j)) + 24 + ∑ k ∈ range 3 ×ˢ range 4, ∑ l ∈ range 3 ×ˢ range 4, rhoQ k.1 k.2 * rhoQ l.1 l.2 * okk (wA i) (rhoS k.1 k.2 + rhoS l.1 l.2) (RA k.1 - RA l.1))
  replace c : 2 * ∑ i, Σ< A : 3, Σ< k : nw, wC k * Σ< j : 4, rhoQ A j * okk (wA k) (rhoS A j) (x i - RA A) ≤ 2 * OD (fun i j => Σ< k : nw, wC k * gs (wA k) (x i - x j)) + 2 * onsC := by
    refine le_trans (le_of_eq ?_) (c.trans_eq ?_)
    --> ⊢ … = ∑ i ∈ range nw, wC i * (2 * ∑ i_1, ∑ k ∈ range 3 ×ˢ range 4, rhoQ k.1 k.2 * okk (wA i) (rhoS k.1 k.2) (x i_1 - RA k.1))
    · rw [← rot3]; simp only [sum_product, mul_sum]; scs k i A j; /-> k : ℕ;  x✝³ : k ∈ range nw;  i : Fin 24;  x✝² : i ∈ univ;  A : ℕ;  x✝¹ : A ∈ range 3;  j : ℕ;  x✝ : j ∈ range 4  ⊢ 2 * (wC k * (rhoQ A j * okk (wA k) (rhoS A j) (x i - RA A))) = wC k * (2 * (rhoQ A j * okk (wA k) (rhoS A j) (x i - RA A))) -/ ring
    --> ⊢ ∑ i ∈ range nw, wC i * ((2 * OD fun i_1 j => gs (wA i) (x i_1 - x j)) + 24 + ∑ k ∈ range 3 ×ˢ range 4, ∑ l ∈ range 3 ×ˢ range 4, rhoQ k.1 k.2 * rhoQ l.1 l.2 * okk (wA i) (rhoS k.1 k.2 + rhoS l.1 l.2) (RA k.1 - RA l.1)) = …
    · have : OD (fun i j => Σ< k : nw, wC k * gs (wA k) (x i - x j)) = Σ< k : nw, wC k * OD fun i j => gs (wA k) (x i - x j) := by simp only [OD, mul_sum]; rw [sum_comm (s := range nw)]; scs i; /-> i : Fin 24;  x✝ : i ∈ univ  ⊢ ∑ x_1 < i, ∑ k ∈ range nw, wC k * gs (wA k) (x i - x x_1) = ∑ x_1 ∈ range nw, ∑ i_1 < i, wC x_1 * gs (wA x_1) (x i - x i_1) -/ exact sum_comm
      rw [this, onsC, mul_div_cancel₀ _ two_ne_zero, mul_sum, ← sum_add_distrib]; scs k; simp only [sum_product, okk, gs, RA, ax_dist, sq_abs]; /-> k : ℕ;  x✝ : k ∈ range nw  ⊢ (long) -/ ring
  simp only [OD_add, OD_c] at a; simp only [sum_add_distrib, ← VV_eq, sum_const, card_univ, Fintype.card_fin, nsmul_eq_mul, Nat.cast_ofNat] at b
  --> a : ((OD fun i j => ∑ A ∈ range 3, uu A (x i, x j)) + OD fun i j => …) ≤ 276 * cZero + OD fun i j => 1 / ‖x i - x j‖
  --> b : ∑ x_1, VV (x x_1) + 24 * ∑ x ∈ range 3, v0 x + ∑ x_1, ∑ x_2 ∈ range 3, ZA x_2 / ‖x x_1 - RA x_2‖ ≤ ∑ x_1, ∑ x_2 ∈ range 3, ∑ k ∈ range nw, wC k * ∑ j ∈ range 4, rhoQ x_2 j * okk (wA k) (rhoS x_2 j) (x x_1 - RA x_2) + ∑ x_1, ∑ x_2 ∈ range 3, hardE x_2 * (1 / ‖x x_1 - RA x_2‖ ^ 2)
  rw [pot_eq]; /-> ⊢ … ≤ (OD fun i j => 1 / ‖x i - x j‖) - ∑ i, ∑ A ∈ range 3, ZA A / ‖x i - RA A‖ + eNuc + … -/ linarith only [a, b, c]
theorem pot_hi (up) (x : Fin 24 → Space) (h1 : ∀ A i, 0 < ‖x i - RA A‖) (h2 : ∀ i, ∀ j ∈ Iio i, 0 < ‖x i - x j‖) :
    (molecule 24 up nuclei).potential x ≤ ∑ i, VU (x i) + OD (fun i j => WU (x i - x j)) + (276 * eK + eNuc + 0.0000006) + OD fun i j => eH * (1 / ‖x i - x j‖ ^ 2) := by
  have a : OD (fun i j => 1 / ‖x i - x j‖) ≤ OD fun i j => eK + WU (x i - x j) + eH * (1 / ‖x i - x j‖ ^ 2) := sum_le_sum fun i _ => sum_le_sum fun j h => by
    --> i : Fin 24;  x✝ : i ∈ univ;  j : Fin 24;  h : j ∈ Iio i
    --> ⊢ (fun i j => 1 / ‖x i - x j‖) i j ≤ (fun i j => eK + WU (x i - x j) + eH * (1 / ‖x i - x j‖ ^ 2)) i j
    have := chk (f := 4) (by omega) (h2 i j h); simp [chR, chK, chN, chC, chE, chP, chQ, gs, WU, div_eq_mul_inv] at this ⊢; /-> this : 0 ≤ eK + ∑ x_1 ∈ range nE, eC x_1 * Real.exp (-(eE x_1 * ‖x i - x j‖ ^ 2)) + -‖x i - x j‖⁻¹ + eH * (‖x i - x j‖ ^ 2)⁻¹  ⊢ ‖x i - x j‖⁻¹ ≤ eK + ∑ x_1 ∈ range nE, eC x_1 * Real.exp (-(eE x_1 * ‖x i - x j‖ ^ 2)) + eH * (‖x i - x j‖ ^ 2)⁻¹ -/ linarith
  have b := sum_le_sum (s := univ) fun i _ => sum_le_sum (s := range 3) fun A h => show 0 ≤ Σ< k : nL, -ZA A * lC k * gs (lE k) (x i - RA A) + ZA A / ‖x i - RA A‖ + ZA A * 0.000000001 by
    have := mul_le_mul_of_nonneg_left (chk (f := 3) (by omega) (h1 A i)) (show 0 ≤ ZA A from Nat.cast_nonneg _)
    --> this : ZA A * chR 3 ‖x i - RA A‖ ≤ ZA A * (chK 3 + ∑ i_1 ∈ range (chN 3), chC 3 i_1 * Real.exp (-chE 3 i_1 * ‖x i - RA A‖ ^ 2) + chP 3 * (1 / ‖x i - RA A‖) + chQ 3 / ‖x i - RA A‖ ^ 2)
    simp [chR, chK, chN, chC, chE, chP, chQ, gs, mul_assoc, ← mul_sum, div_eq_mul_inv] at this ⊢; /-> this : -(ZA A * 1e-9) ≤ ZA A * (-∑ x_1 ∈ range nL, lC x_1 * Real.exp (-(lE x_1 * ‖x i - RA A‖ ^ 2)) + ‖x i - RA A‖⁻¹)  ⊢ 0 ≤ -(ZA A * ∑ i_1 ∈ range nL, lC i_1 * Real.exp (-(lE i_1 * ‖x i - RA A‖ ^ 2))) + ZA A * ‖x i - RA A‖⁻¹ + ZA A * 1e-9 -/ linarith
  --> b : ∑ i, ∑ i ∈ range 3, 0 ≤ ∑ i, ∑ i_1 ∈ range 3, (∑ k ∈ range nL, -ZA i_1 * lC k * gs (lE k) (x i - RA i_1) + ZA i_1 / ‖x i - RA i_1‖ + ZA i_1 * 1e-9)
  have c (y) : VU y = _ := sum_dm 3 nL fun A k => -ZA A * lC k * gs (lE k) (y - RA A)
  --> c : ∀ (y : Space), VU y = ∑ i ∈ range 3, ∑ j ∈ range nL, -ZA i * lC j * gs (lE j) (y - RA i)
  have d : ∑ i : Fin 24, Σ< A : 3, ZA A * 0.000000001 = 0.0000006 := by norm_num [sum_range_succ, ZA]
  simp only [OD_add, OD_c] at a; simp only [sum_add_distrib, ← c, d, sum_const_zero] at b; rw [pot_eq]; /-> a : (OD fun i j => 1 / ‖x i - x j‖) ≤ (276 * eK + OD fun i j => WU (x i - x j)) + OD fun i j => eH * (1 / ‖x i - x j‖ ^ 2);  b : 0 ≤ ∑ x_1, VU (x x_1) + ∑ x_1, ∑ x_2 ∈ range 3, ZA x_2 / ‖x x_1 - RA x_2‖ + 6e-7  ⊢ (OD fun i j => 1 / ‖x i - x j‖) - ∑ i, ∑ A ∈ range 3, ZA A / ‖x i - RA A‖ + eNuc ≤ … -/ linarith only [a, b]
end

/-! ## The one-electron integrals of numerics.py -/
noncomputable section
open Finset MeasureTheory Numerics
open scoped ComplexConjugate
theorem mo_eq : mo = mom := by
  funext m v n
  --> m v : ℝ;  n : ℕ  ⊢ mo m v n = mom m v n
  have this (n) : ∀ k, moGo n (k + 1) m v (mom m v k) (mom m v (k + 1)) = mom m v (k + n + 1) := by
    induction n with
    --> ⊢ ∀ (k : ℕ), moGo 0 (k + 1) m v (mom m v k) (mom m v (k + 1)) = mom m v (k + 0 + 1)
    | zero => intro k; rw [moGo]; /-> k : ℕ  ⊢ (if 0 = 0 then mom m v (k + 1) else moGo (0 - 1) (k + 1 + 1) m v (mom m v (k + 1)) (m * mom m v (k + 1) + ↑(k + 1) * v * mom m v k)) = mom m v (k + 0 + 1) -/ simp
    --> ih : ∀ (k : ℕ), moGo n (k + 1) m v (mom m v k) (mom m v (k + 1)) = mom m v (k + n + 1)
    --> ⊢ ∀ (k : ℕ), moGo (n + 1) (k + 1) m v (mom m v k) (mom m v (k + 1)) = mom m v (k + (n + 1) + 1)
    | succ n ih => intro k; rw [moGo, if_neg (by omega)]; /-> k : ℕ  ⊢ moGo (n + 1 - 1) (k + 1 + 1) m v (mom m v (k + 1)) (m * mom m v (k + 1) + ↑(k + 1) * v * mom m v k) = mom m v (k + (n + 1) + 1) -/ convert ih (k + 1) using 2 <;> first | omega | simp [mom]
  cases n with | zero => simp [mo, mom] | succ n => simpa [mo, mom] using this n 0
theorem sP_p (s) : 0 < sP s := Real.exp_pos _
theorem sZ_p (s) : 0 < sZ s := Real.exp_pos _
def pr (i : ℕ) : NF := prim (sP (pS i)) (sZ (pS i)) (sX (pS i)) (sC (pS i)) (pa i) (pb i) (pc i)
def GS (s : ℕ) := Gs (sP s) (sZ s) (sX s)
theorem pr_f (i x) : (pr i).f x = mono (pa i) (pb i) (pc i) (x - ax (sC (pS i))) * GS (pS i) x := by rw [pr, prim_f (sP_p _) (sZ_p _)]; /-> ⊢ (fun x => … * Gs (sP (pS i)) (sZ (pS i)) (sX (pS i)) x) x = mono (pa i) (pb i) (pc i) (x - ax (sC (pS i))) * GS (pS i) x -/ rfl
theorem GS_cm (s t x) : conj (GS s x) * GS t x = G3 (spP s t) (spZ s t) (spX s t) (spY s t) (spD s t) x := by
  simp only [GS, Gs, G3_cj, G3_mul, spP, spZ, spX, spD]; congr 1; unfold spY; split_ifs with h
  --> h : sA s = sA t  ⊢ -(-0.65 * sX s) + -0.65 * sX t = 0
  · simp [sX, h]
  --> h : ¬sA s = sA t  ⊢ -(-0.65 * sX s) + -0.65 * sX t = 0.65 * sX s - 0.65 * sX t
  · ring
def PV (p : ℕ) (x : Space) : ℝ := Σ< k : (tmN p), tmC p k * Real.exp (tmD p k + tmB p k * x 0 - tmA p k * ‖x‖ ^ 2)
theorem HasI.cj {X : Type*} [MeasureSpace X] {f : X → ℂ} {a : ℝ} (h : HasI f a) : HasI (fun x => conj (f x)) (a : ℂ) :=
  ⟨Complex.conjCLE.toContinuousLinearMap.integrable_comp h.1, by rw [integral_conj, h.2, Complex.conj_ofReal]⟩
theorem gs_ax (a X x) : gs a (x - ax X) = Real.exp (-a * X ^ 2 + 2 * a * X * x 0 - a * ‖x‖ ^ 2) := by simp only [gs, snorm3]; congr 1; simp; /-> ⊢ -(a * ((x.ofLp 0 - X) ^ 2 + x.ofLp 1 ^ 2 + x.ofLp 2 ^ 2)) = -(a * X ^ 2) + 2 * a * X * x.ofLp 0 - a * (x.ofLp 0 ^ 2 + x.ofLp 1 ^ 2 + x.ofLp 2 ^ 2) -/ ring
theorem PV1 (x) : PV 1 x = Σ< k : nV, vC k * gs (vE k) (x - ax (XA (vA k))) := by
  refine sum_congr (by simp [tmN]) fun k h => ?_; /-> k : ℕ;  h : k ∈ range nV  ⊢ tmC 1 k * Real.exp (tmD 1 k + tmB 1 k * x.ofLp 0 - tmA 1 k * ‖x‖ ^ 2) = vC k * gs (vE k) (x - ax (XA (vA k))) -/ simp [tmC, tmD, tmB, tmA, tmN, (mem_range.1 h).not_ge, gs_ax, vD, vB]
theorem PV3 (x) : PV 3 x = Σ< k : (3 * nL), -ZA (k / nL) * lC (k % nL) * gs (lE (k % nL)) (x - ax (XA (k / nL))) := by
  refine sum_congr (by simp [tmN]) fun k h => ?_; /-> k : ℕ;  h : k ∈ range (3 * nL)  ⊢ tmC 3 k * Real.exp (tmD 3 k + tmB 3 k * x.ofLp 0 - tmA 3 k * ‖x‖ ^ 2) = … -/ simp [tmC, tmD, tmB, tmA, tmN, (mem_range.1 h).not_ge, gs_ax]
variable [Fact Facts]
theorem PV2 (x) : PV 2 x = PV 1 x ^ 2 := by
  let f (k) := vC k * gs (vE k) (x - ax (XA (vA k)))
  have this (n) (h : n ≤ nV) : Σ< k : (triN n), sqW k * f (sq1 k) * f (sq2 k) = (Σ< k : n, f k) ^ 2 := by
    induction n with
    --> h : 0 ≤ nV  ⊢ ∑ k ∈ range (triN 0), ↑(sqW k) * f (sq1 k) * f (sq2 k) = (∑ k ∈ range 0, f k) ^ 2
    | zero => simp [triN]
    | succ n ih =>
      --> ih : n ≤ nV → ∑ k ∈ range (triN n), ↑(sqW k) * f (sq1 k) * f (sq2 k) = (∑ k ∈ range n, f k) ^ 2
      --> h : n + 1 ≤ nV
      --> ⊢ ∑ k ∈ range (triN (n + 1)), ↑(sqW k) * f (sq1 k) * f (sq2 k) = (∑ k ∈ range (n + 1), f k) ^ 2
      rw [show triN (n + 1) = triN n + (n + 1) from sum_range_succ .., sum_range_add, ih (by omega), sum_range_succ, sum_range_succ, add_sq, add_assoc, mul_sum, sum_mul]; congr 2
      --> ⊢ ∑ x ∈ range n, ↑(sqW (triN n + x)) * f (sq1 (triN n + x)) * f (sq2 (triN n + x)) = ∑ i ∈ range n, 2 * f i * f n
      · sc j k; have k := mem_range.1 k; simp [sqW, F.sq.2 n h j (by omega), k.ne']; /-> j : ℕ;  k✝ : j ∈ range n;  k : j < n  ⊢ 2 * f n * f j = 2 * f j * f n -/ ring
      --> ⊢ ↑(sqW (triN n + n)) * f (sq1 (triN n + n)) * f (sq2 (triN n + n)) = f n ^ 2
      · simp [sqW, F.sq.2 n h n (by omega), sq]
  rw [PV1, ← this nV le_rfl, ← F.sq.1]; refine sum_congr (by simp [tmN]) fun k h => ?_
  --> k : ℕ;  h : k ∈ range nVV
  --> ⊢ tmC 2 k * Real.exp (tmD 2 k + tmB 2 k * x.ofLp 0 - tmA 2 k * ‖x‖ ^ 2) = ↑(sqW k) * f (sq1 k) * f (sq2 k)
  simp [f, tmC, tmD, tmB, tmA, tmN, (mem_range.1 h).not_ge, gs_ax, vD, vB, add_mul, Real.exp_add, Real.exp_sub]; ring
theorem wGet_eq (p s t a b c) : wGet p s t a b c = wRaw p s t a b c := by
  simp only [wGet]; generalize rwB p s t + a = r; split_ifs with h k
  --> r : ℕ;  h : c % 2 = 1  ⊢ 0 = wRaw p s t a b c
  · simp [wRaw, fZ, h]
  swap; /-> r : ℕ;  h : ¬c % 2 = 1;  k : ¬(r < nR ∧ rwP r = p ∧ rwS r = s ∧ rwT r = t ∧ rwA r = a ∧ b + c ≤ rwL r)  ⊢ wRaw p s t a b c = wRaw p s t a b c -/ rfl
  --> r : ℕ;  h : ¬c % 2 = 1;  k : r < nR ∧ rwP r = p ∧ rwS r = s ∧ rwT r = t ∧ rwA r = a ∧ b + c ≤ rwL r
  --> ⊢ wTab r b (c / 2) = wRaw p s t a b c
  obtain ⟨k, rfl, rfl, rfl, rfl, l⟩ := k
  --> k : r < nR;  l : b + c ≤ rwL r  ⊢ wTab r b (c / 2) = wRaw (rwP r) (rwS r) (rwT r) (rwA r) b c
  simp only [wTab, show 2 * (c / 2) = c by omega, l.not_gt, if_false, fX2, fY2, fZ2, fX1, fY1, fZ1, F.rows r k b (by omega), F.rows r k c (by omega), wRaw, ite_self]
theorem wRaw_I {p} (h : p < 4) (s t a b c) : HasI (fun x => PV p x * (mono a b c (x - ax (sC s)) * (conj (GS s x) * GS t x))) (wRaw p s t a b c : ℂ) := by
  simp only [PV, wRaw, Complex.ofReal_sum, sum_mul]; refine .sum _ fun k hk => ?_
  --> k : ℕ;  hk : k ∈ range (tmN p)
  --> ⊢ HasI (fun x => ↑(tmC p k * Real.exp (tmD p k + tmB p k * x.ofLp 0 - tmA p k * ‖x‖ ^ 2)) * …) ↑(fX p s t a k * fY p s t b k * fZ p s t c k)
  have a0 := F.tmpos p h k (mem_range.1 hk)
  --> a0 : 0 ≤ tmA p k
  refine ((G3_I (p := spP s t + tmA p k) (z := spZ s t + tmA p k) (add_pos_of_pos_of_nonneg (add_pos (sP_p s) (sP_p t)) a0) (add_pos_of_pos_of_nonneg (add_pos (sZ_p s) (sZ_p t)) a0)
    (spX s t + tmB p k) (spY s t + 0) (spD s t + tmD p k) (sC s) a b c).mul (tmC p k : ℂ)).cg (fun x => ?_) ?_
  --> x : Space
  --> ⊢ … = ↑(tmC p k) * (mono a b c (x - ax (sC s)) * G3 (spP s t + tmA p k) (spZ s t + tmA p k) (spX s t + tmB p k) (spY s t + 0) (spD s t + tmD p k) x)
  · have : G3 (tmA p k) (tmA p k) (tmB p k) 0 (tmD p k) x = Real.exp (tmD p k + tmB p k * x 0 - tmA p k * ‖x‖ ^ 2) := by rw [G3, snorm3]; push_cast; congr 1; /-> ⊢ ↑(tmD p k) + ↑(tmB p k) * ↑(x.ofLp 0) + 0 * (Complex.I * ↑(x.ofLp 1)) - ↑(tmA p k) * (↑(x.ofLp 0) ^ 2 + ↑(x.ofLp 1) ^ 2) - ↑(tmA p k) * ↑(x.ofLp 2) ^ 2 = ↑(tmD p k) + ↑(tmB p k) * ↑(x.ofLp 0) - ↑(tmA p k) * (↑(x.ofLp 0) ^ 2 + ↑(x.ofLp 1) ^ 2 + ↑(x.ofLp 2) ^ 2) -/ ring
    rw [← G3_mul, GS_cm, this, Complex.ofReal_mul]; /-> ⊢ ↑(tmC p k) * ↑(Real.exp …) * (mono a b c (x - ax (sC s)) * G3 (spP s t) (spZ s t) (spX s t) (spY s t) (spD s t) x) = ↑(tmC p k) * (mono a b c (x - ax (sC s)) * (G3 (spP s t) (spZ s t) (spX s t) (spY s t) (spD s t) x * ↑(Real.exp (tmD p k + tmB p k * x.ofLp 0 - tmA p k * ‖x‖ ^ 2)))) -/ ring
  --> ⊢ … = ↑(tmC p k) * ↑(mom ((spX s t + tmB p k) / (2 * (spP s t + tmA p k)) - sC s) (1 / (2 * (spP s t + tmA p k))) a * mom (-(spY s t + 0) / (2 * (spP s t + tmA p k))) (-1 / (2 * (spP s t + tmA p k))) b * (Real.pi / (spP s t + tmA p k) * √(Real.pi / (spZ s t + tmA p k)) * Real.exp (spD s t + tmD p k + ((spX s t + tmB p k) ^ 2 - (spY s t + 0) ^ 2) / (4 * (spP s t + tmA p k))) * mom 0 (1 / (2 * (spZ s t + tmA p k))) c))
  · rw [← Complex.ofReal_mul]; congr 1; simp only [fX, fY, fZ, fZ0, mo_eq, add_zero]; split_ifs with o
    --> o : c % 2 = 1
    --> ⊢ mom ((spX s t + tmB p k) * (1 / (2 * (spP s t + tmA p k))) - sC s) (1 / (2 * (spP s t + tmA p k))) a * mom (spY s t * (-1 / (2 * (spP s t + tmA p k)))) (-1 / (2 * (spP s t + tmA p k))) b * 0 = tmC p k * (… * mom (-spY s t / (2 * (spP s t + tmA p k))) (-1 / (2 * (spP s t + tmA p k))) b * (… * Real.exp (spD s t + tmD p k + ((spX s t + tmB p k) ^ 2 - spY s t ^ 2) / (4 * (spP s t + tmA p k))) * …))
    · simp [mom_odd _ _ o]
    --> o : ¬c % 2 = 1  ⊢ (long)
    · simp only [mul_div_assoc', mul_one, mul_neg]; ring
theorem pM_I {p} (h : p < 4) (i j) : HasI (fun x => PV p x * (conj ((pr i).f x) * (pr j).f x)) (pM p i j : ℂ) := by
  have this (i j) : HasI (fun x => PV p x * (conj ((pr i).f x) * (pr j).f x)) (pmR p i j : ℂ) := by
    have d : (if sA (pS i) = sA (pS j) ∧ sU (pS i) = sU (pS j) then 0 else sC (pS i) - sC (pS j)) = sC (pS i) - sC (pS j) := by
      rw [ite_eq_right_iff]; intro h; /-> h : sA (pS i) = sA (pS j) ∧ sU (pS i) = sU (pS j)  ⊢ 0 = sC (pS i) - sC (pS j) -/ simp [sC, sX, h]
    simp only [pmR, d, wGet_eq]; push_cast
    --> ⊢ HasI … (↑(sgn (pb i)) * ∑ x ∈ range (pa j + 1), (↑(sC (pS i)) - ↑(sC (pS j))) ^ (pa j - x) * ↑(bino (pa j) x) * ↑(wRaw p (pS i) (pS j) (pa i + x) (pb i + pb j) (pc i + pc j)))
    refine ((HasI.sum _ fun k _ => (wRaw_I h ..).mul _).mul _).cg (fun x => ?_) rfl
    --> x : Space
    --> ⊢ … = ↑(sgn (pb i)) * ∑ i_1 ∈ range (pa j + 1), (↑(sC (pS i)) - ↑(sC (pS j))) ^ (pa j - i_1) * ↑(bino (pa j) i_1) * (↑(PV p x) * (mono (pa i + i_1) (pb i + pb j) (pc i + pc j) (x - ax (sC (pS i))) * ((starRingEnd ℂ) (GS (pS i) x) * GS (pS j) x)))
    have e : (((x - ax (sC (pS j))) 0 : ℝ) : ℂ) = ((x - ax (sC (pS i))) 0 : ℝ) + (sC (pS i) - sC (pS j)) := by simp
    have : mono (pa j) (pb j) (pc j) (x - ax (sC (pS j))) = Σ< k : (pa j + 1), (sC (pS i) - sC (pS j) : ℂ) ^ (pa j - k) * bino (pa j) k * mono k (pb j) (pc j) (x - ax (sC (pS i))) := by
      rw [mono, e, add_pow, sum_mul, sum_mul]; scs k; simp [mono, bino]; /-> k : ℕ;  x✝ : k ∈ range (pa j + 1)  ⊢ (↑(x.ofLp 0) - ↑(sC (pS i))) ^ k * … * ↑((pa j).choose k) * (Complex.I * ↑(x.ofLp 1)) ^ pb j * ↑(x.ofLp 2) ^ pc j = (↑(sC (pS i)) - ↑(sC (pS j))) ^ (pa j - k) * ↑((pa j).choose k) * ((↑(x.ofLp 0) - ↑(sC (pS i))) ^ k * (Complex.I * ↑(x.ofLp 1)) ^ pb j * ↑(x.ofLp 2) ^ pc j) -/ ring
    rw [pr_f, pr_f, map_mul, mul_mul_mul_comm, this]; simp only [mul_sum, sum_mul]; scs k; rw [mul_left_comm (conj (mono _ _ _ _)), mono_cm, sgn]; push_cast; /-> k : ℕ;  x✝ : k ∈ range (pa j + 1)  ⊢ ↑(PV p x) * ((↑(sC (pS i)) - ↑(sC (pS j))) ^ (pa j - k) * ↑(bino (pa j) k) * ((-1) ^ pb i * mono (pa i + k) (pb i + pb j) (pc i + pc j) (x - ax (sC (pS i)))) * …) = (-1) ^ pb i * ((↑(sC (pS i)) - ↑(sC (pS j))) ^ (pa j - k) * ↑(bino (pa j) k) * (↑(PV p x) * (mono (pa i + k) (pb i + pb j) (pc i + pc j) (x - ax (sC (pS i))) * ((starRingEnd ℂ) (GS (pS i) x) * GS (pS j) x)))) -/ ring
  unfold pM; split_ifs; /-> h✝ : pS j ≤ pS i  ⊢ HasI (fun x => ↑(PV p x) * ((starRingEnd ℂ) ((pr i).f x) * (pr j).f x)) ↑(pmR p i j) -/ exacts [this i j, (this j i).cj.cg (fun x => by simp [mul_comm]) rfl]
theorem mV : Mult (PV 1) := by rw [funext PV1]; /-> ⊢ Mult fun x => ∑ k ∈ range nV, vC k * gs (vE k) (x - ax (XA (vA k))) -/ exact Mult.gs _ _ _ _ fun i h => (F.vpos i h).1
theorem mU : Mult (PV 3) := by rw [funext PV3]; /-> ⊢ Mult fun x => ∑ k ∈ range (3 * nL), -ZA (k / nL) * lC (k % nL) * gs (lE (k % nL)) (x - ax (XA (k / nL))) -/ exact Mult.gs _ _ _ _ fun i h => F.lpos _ (Nat.mod_lt _ (by omega))
theorem ip0 (i j) : IP (pr i) (pr j) (pM 0 i j) := (NF.ip _ _).eq (pM_I (by omega) i j) fun x => by simp [PV, tmN, tmC, tmA, tmB, tmD]
theorem ip1 (i j) : IP (pr i) (mV.L (pr j)) (pM 1 i j) := (NF.ip _ _).eq (pM_I (by omega) i j) fun x => by rw [Mult.L_f]; /-> ⊢ (starRingEnd ℂ) ((pr i).f x) * (↑(PV 1 x) * (pr j).f x) = ↑(PV 1 x) * ((starRingEnd ℂ) ((pr i).f x) * (pr j).f x) -/ ring
theorem ip3 (i j) : IP (pr i) (mU.L (pr j)) (pM 3 i j) := (NF.ip _ _).eq (pM_I (by omega) i j) fun x => by rw [Mult.L_f]; /-> ⊢ (starRingEnd ℂ) ((pr i).f x) * (↑(PV 3 x) * (pr j).f x) = ↑(PV 3 x) * ((starRingEnd ℂ) ((pr i).f x) * (pr j).f x) -/ ring
theorem ip2 (i j) : IP (mV.L (pr i)) (mV.L (pr j)) (pM 2 i j) := (NF.ip _ _).eq (pM_I (by omega) i j) fun x => by simp [PV2]; /-> ⊢ ↑(PV 1 x) * (starRingEnd ℂ) ((pr i).f x) * (↑(PV 1 x) * (pr j).f x) = ↑(PV 1 x) ^ 2 * ((starRingEnd ℂ) ((pr i).f x) * (pr j).f x) -/ ring
theorem pr_T {i} (h : i < nP + nUP) (k : ¬(nPu ≤ i ∧ i < nP)) : TL (pr i) = CC 12 (kC i) fun t => pr (kP i t) := by
  rw [pr, prim_T (sP_p _) (sZ_p _), CC, CC]; sc t ht; have ht := mem_range.1 ht
  --> t : ℕ;  ht✝ : t ∈ range 12;  ht : t < 12
  --> ⊢ ↑(tco (sP (pS i)) (sZ (pS i)) (sX (pS i) - sC (pS i)) (↑(pa i)) (↑(pb i)) (↑(pc i)) t) • prim (sP (pS i)) (sZ (pS i)) (sX (pS i)) (sC (pS i)) (pa i + tca t - 2) (pb i + tcb t - 2) (pc i + tcc t - 2) = ↑(kC i t) • pr (kP i t)
  have a : shA t = tca t ∧ shB t = tcb t ∧ shC t = tcc t ∧ ∀ p z d a b c, kCo p z d a b c t = tco p z d a b c t := by
    interval_cases t <;> exact ⟨rfl, rfl, rfl, fun _ _ _ _ _ _ => rfl⟩
  have b : sX (pS i) - sC (pS i) = if sU (pS i) = 0 then 0 else sX (pS i) - 1.63 := by unfold sC; /-> ⊢ (sX (pS i) - if sU (pS i) = 0 then sX (pS i) else 1.63) = if sU (pS i) = 0 then 0 else sX (pS i) - 1.63 -/ split_ifs <;> simp
  simp only [pr, (F.kin i h).resolve_left k t ht, kC, a, b]
end

/-! ## Finitely many fermionic modes -/
noncomputable section
open Finset
open scoped RealInnerProductSpace
def OK (K p q : ℕ) : ℝ := if p = q ∧ p < K then 1 else 0
/-- `K` fermionic modes on a finite-dimensional space. -/
structure FK (K : ℕ) where
  H : Type
  [i1 : NormedAddCommGroup H]
  [i2 : InnerProductSpace ℝ H]
  [i3 : FiniteDimensional ℝ H]
  a : ℕ → H →ₗ[ℝ] H
  c : ℕ → H →ₗ[ℝ] H
  adj : ∀ p x y, ⟪c p x, y⟫ = ⟪x, a p y⟫
  aa : ∀ p q x, a p (a q x) = - a q (a p x)
  cc : ∀ p q x, c p (c q x) = - c q (c p x)
  ac : ∀ p q x, a p (c q x) = OK K p q • x - c q (a p x)
attribute [instance] FK.i1 FK.i2 FK.i3
theorem OK_s (K p q) : OK K p q = OK K q p := if_congr (by omega) rfl rfl
theorem OK_d {K p} (h : p < K) (q) : OK K p q = dl p q := by simp [OK, dl, h]
namespace FK
theorem vac (K) : ∃ (D : FK K) (v : D.H), (∀ p, D.a p v = 0) ∧ ⟪v, v⟫ = 1 := by
  induction K with
  | zero => exact ⟨⟨ℝ, 0, 0, by simp, by simp, by simp, by simp [OK]⟩, (1 : ℝ), fun _ => rfl, (by simp : ⟪(1 : ℝ), 1⟫ = 1)⟩
  | succ K ih =>
    --> ih : ∃ D v, (∀ (p : ℕ), (D.a p) v = 0) ∧ ⟪v, v⟫ = 1
    obtain ⟨C, v, h, n⟩ := ih
    --> C : FK K;  v : C.H;  h : ∀ (p : ℕ), (C.a p) v = 0;  n : ⟪v, v⟫ = 1
    obtain ⟨w, hw⟩ : ∃ w : ℕ → ℝ, ∀ p q, OK (K + 1) p q = OK K p q + w p * w q := ⟨dl K, fun p q => by unfold OK dl; /-> p q : ℕ  ⊢ (if p = q ∧ p < K + 1 then 1 else 0) = (if p = q ∧ p < K then 1 else 0) + (if K = p then 1 else 0) * if K = q then 1 else 0 -/ split_ifs <;> first | omega | simp⟩
    let e := WithLp.linearEquiv 2 ℝ (Fin 2 → C.H)
    let f : (Fin 2 → C.H) →ₗ[ℝ] C.H := LinearMap.proj 0
    let s : (Fin 2 → C.H) →ₗ[ℝ] C.H := LinearMap.proj 1
    obtain ⟨a, ha⟩ : ∃ a : ℕ → Module.End ℝ (PiLp 2 fun _ : Fin 2 => C.H), ∀ p x, a p x 0 = C.a p (x 0) + w p • x 1 ∧ a p x 1 = - C.a p (x 1) :=
      ⟨fun p => e.symm.toLinearMap ∘ₗ LinearMap.pi ![C.a p ∘ₗ f + w p • s, -C.a p ∘ₗ s] ∘ₗ e.toLinearMap, fun _ _ => ⟨rfl, rfl⟩⟩
    --> a : ℕ → Module.End ℝ (PiLp 2 fun x => C.H)
    --> ha : ∀ (p : ℕ) (x : PiLp 2 fun x => C.H), ((a p) x).ofLp 0 = (C.a p) (x.ofLp 0) + w p • x.ofLp 1 ∧ ((a p) x).ofLp 1 = -(C.a p) (x.ofLp 1)
    obtain ⟨c, hc⟩ : ∃ c : ℕ → Module.End ℝ (PiLp 2 fun _ : Fin 2 => C.H), ∀ p x, c p x 0 = C.c p (x 0) ∧ c p x 1 = w p • x 0 - C.c p (x 1) :=
      ⟨fun p => e.symm.toLinearMap ∘ₗ LinearMap.pi ![C.c p ∘ₗ f, w p • f - C.c p ∘ₗ s] ∘ₗ e.toLinearMap, fun _ _ => ⟨rfl, rfl⟩⟩
    --> c : ℕ → Module.End ℝ (PiLp 2 fun x => C.H)
    --> hc : ∀ (p : ℕ) (x : PiLp 2 fun x => C.H), ((c p) x).ofLp 0 = (C.c p) (x.ofLp 0) ∧ ((c p) x).ofLp 1 = w p • x.ofLp 0 - (C.c p) (x.ofLp 1)
    have ex {x y : PiLp 2 fun _ : Fin 2 => C.H} (h : x 0 = y 0) (k : x 1 = y 1) : x = y := PiLp.ext (Fin.forall_fin_two.2 ⟨h, k⟩)
    have ip (x y : PiLp 2 fun _ : Fin 2 => C.H) : ⟪x, y⟫ = ⟪x 0, y 0⟫ + ⟪x 1, y 1⟫ := by rw [PiLp.inner_apply, Fin.sum_univ_two]
    refine ⟨⟨PiLp 2 fun _ : Fin 2 => C.H, a, c, fun p x y => ?_, fun p q x => ?_, fun p q x => ?_, fun p q x => ?_⟩, WithLp.toLp 2 ![v, 0], fun p => ex ((ha _ _).1.trans (by simp [h])) ((ha _ _).2.trans (by simp)), (ip _ _).trans (by simpa using n)⟩
    --> p : ℕ;  x y : PiLp 2 fun x => C.H  ⊢ ⟪(c p) x, y⟫ = ⟪x, (a p) y⟫
    · simp only [ip, ha, hc, inner_sub_left, inner_add_right, real_inner_smul_left, real_inner_smul_right, C.adj, inner_neg_right]; /-> ⊢ ⟪x.ofLp 0, (C.a p) (y.ofLp 0)⟫ + (w p * ⟪x.ofLp 0, y.ofLp 1⟫ - ⟪x.ofLp 1, (C.a p) (y.ofLp 1)⟫) = ⟪x.ofLp 0, (C.a p) (y.ofLp 0)⟫ + w p * ⟪x.ofLp 0, y.ofLp 1⟫ + -⟪x.ofLp 1, (C.a p) (y.ofLp 1)⟫ -/ ring
    --> p q : ℕ;  x : PiLp 2 fun x => C.H  ⊢ (a p) ((a q) x) = -(a q) ((a p) x)
    · apply ex <;> simp only [PiLp.neg_apply, ha, map_add, map_smul, map_neg, C.aa p q] <;> module
    --> p q : ℕ;  x : PiLp 2 fun x => C.H  ⊢ (c p) ((c q) x) = -(c q) ((c p) x)
    · apply ex <;> simp only [PiLp.neg_apply, hc, map_sub, map_smul, C.cc p q] <;> module
    --> p q : ℕ;  x : PiLp 2 fun x => C.H  ⊢ (a p) ((c q) x) = OK (K + 1) p q • x - (c q) ((a p) x)
    · apply ex <;> simp only [PiLp.sub_apply, PiLp.smul_apply, ha, hc, map_sub, map_add, map_neg, map_smul, C.ac, hw] <;> module
variable {K : ℕ} (D : FK K)
theorem adj' (p x y) : ⟪x, D.c p y⟫ = ⟪D.a p x, y⟫ := by rw [real_inner_comm, D.adj, real_inner_comm]
theorem ca (p q x) : D.c p (D.a q x) = OK K p q • x - D.a q (D.c p x) := by rw [D.ac, OK_s]; /-> ⊢ (D.c p) ((D.a q) x) = OK K q p • x - (OK K q p • x - (D.c p) ((D.a q) x)) -/ abel
theorem ipcc (p q x y) : ⟪D.c p x, D.c q y⟫ = OK K p q * ⟪x, y⟫ - ⟪D.a q x, D.a p y⟫ := CAR.cc ⟨D.H, D.a, D.c, 0, D.adj, D.aa, D.ac⟩ p q x y
theorem cccc (p q r s x y) : ⟪D.c q (D.c p x), D.c s (D.c r y)⟫ = (OK K q s * OK K p r - OK K p s * OK K q r) * ⟪x, y⟫ - OK K q s * ⟪D.a r x, D.a p y⟫
    - OK K p r * ⟪D.a s x, D.a q y⟫ + OK K p s * ⟪D.a r x, D.a q y⟫ + OK K q r * ⟪D.a s x, D.a p y⟫ + ⟪D.a r (D.a s x), D.a p (D.a q y)⟫ := CAR.cccc ⟨D.H, D.a, D.c, 0, D.adj, D.aa, D.ac⟩ p q r s x y
/-- An eigenspace of a weighted number operator. -/
def Gr (w : ℕ → ℝ) (m : ℝ) : Submodule ℝ D.H := Module.End.eigenspace (Σ< k : K, w k • D.c k ∘ₗ D.a k) m
variable {D} {w : ℕ → ℝ} {m m' : ℝ} {x y : D.H}
theorem gr_iff : x ∈ D.Gr w m ↔ Σ< k : K, w k • D.c k (D.a k x) = m • x := by rw [Gr, Module.End.mem_eigenspace_iff, LinearMap.sum_apply]; /-> ⊢ ∑ d ∈ range K, (w d • D.c d ∘ₗ D.a d) x = m • x ↔ ∑ k ∈ range K, w k • (D.c k) ((D.a k) x) = m • x -/ rfl
theorem sum_OK {p} (hp : p < K) (w : ℕ → ℝ) (f : ℕ → D.H) : Σ< k : K, w k • OK K p k • f k = w p • f p := by simp [OK, hp]
theorem gr_a (h : x ∈ D.Gr w m) {p} (hp : p < K) (e : m' = m - w p) : D.a p x ∈ D.Gr w m' := by
  have := congrArg (D.a p) (gr_iff.1 h)
  --> this : (D.a p) (∑ k ∈ range K, w k • (D.c k) ((D.a k) x)) = (D.a p) (m • x)
  simp only [map_sum, map_smul, D.ac, smul_sub, sum_sub_distrib, sum_OK hp] at this
  --> this : w p • (D.a p) x - ∑ x_1 ∈ range K, w x_1 • (D.c x_1) ((D.a p) ((D.a x_1) x)) = m • (D.a p) x
  rw [gr_iff, e, sub_smul, ← this, sub_sub_cancel_left, ← sum_neg_distrib]; scs k; /-> k : ℕ;  x✝ : k ∈ range K  ⊢ w k • (D.c k) ((D.a k) ((D.a p) x)) = -(w k • (D.c k) ((D.a p) ((D.a k) x))) -/ rw [D.aa, map_neg, smul_neg]
theorem gr_c (h : x ∈ D.Gr w m) {p} (hp : p < K) (e : m' = m + w p) : D.c p x ∈ D.Gr w m' := by
  have := congrArg (D.c p) (gr_iff.1 h)
  --> this : (D.c p) (∑ k ∈ range K, w k • (D.c k) ((D.a k) x)) = (D.c p) (m • x)
  simp only [map_sum, map_smul] at this
  --> this : ∑ x_1 ∈ range K, w x_1 • (D.c p) ((D.c x_1) ((D.a x_1) x)) = m • (D.c p) x
  simp only [gr_iff, D.ac, OK_s K _ p, map_sub, map_smul, smul_sub, sum_sub_distrib, sum_OK hp]
  --> ⊢ w p • (D.c p) x - ∑ x_1 ∈ range K, w x_1 • (D.c x_1) ((D.c p) ((D.a x_1) x)) = m' • (D.c p) x
  rw [e, add_smul, ← this, sub_eq_neg_add, ← sum_neg_distrib]; congr 1; scs k; /-> k : ℕ;  x✝ : k ∈ range K  ⊢ -(w k • (D.c k) ((D.c p) ((D.a k) x))) = w k • (D.c p) ((D.c k) ((D.a k) x)) -/ rw [D.cc, smul_neg, neg_neg]
theorem gr_ip (h : x ∈ D.Gr w m) (y) : m * ⟪x, y⟫ = Σ< k : K, w k * ⟪D.a k x, D.a k y⟫ := by
  rw [← real_inner_smul_left, ← gr_iff.1 h, sum_inner]; /-> ⊢ ∑ i ∈ range K, ⟪w i • (D.c i) ((D.a i) x), y⟫ = ∑ k ∈ range K, w k * ⟪(D.a k) x, (D.a k) y⟫ -/ simp only [real_inner_smul_left, D.adj]
theorem gr_orth (h : x ∈ D.Gr w m) (k : y ∈ D.Gr w m') (e : m ≠ m') : ⟪x, y⟫ = 0 := by
  have : m * ⟪x, y⟫ = m' * ⟪x, y⟫ := by rw [gr_ip h, real_inner_comm, gr_ip k]; scs i; /-> i : ℕ;  x✝ : i ∈ range K  ⊢ w i * ⟪(D.a i) x, (D.a i) y⟫ = w i * ⟪(D.a i) y, (D.a i) x⟫ -/ rw [real_inner_comm]
  simpa [e] using this
theorem gr_vac (h : ∀ p, D.a p x = 0) (w) : x ∈ D.Gr w 0 := by simp [gr_iff, h]
theorem pair {n} {f : ℕ → ℕ} (hf : ∀ i < n, ∀ j, OK K (f i) (f j) = dl i j) {X : ℕ → ℕ → D.H} (hX : ∀ k < n, ∀ i j, D.a (f k) (X i j) = 0) {i j} (hi : i < n) (hj : j < n) :
    D.a (f j) (D.a (f i) (Σ< k : n, Σ< l : n, D.c (f k) (D.c (f l) (X k l)))) = X i j - X j i := by
  simp only [map_sum, D.ac, hX i hi, hX j hj, hf i hi, hf j hj, map_zero, sub_zero, map_sub, map_smul, sum_sub_distrib]
  --> ⊢ ∑ x ∈ range n, ∑ x_1 ∈ range n, dl i x • dl j x_1 • X x x_1 - ∑ x ∈ range n, ∑ x_1 ∈ range n, dl i x_1 • dl j x • X x x_1 = X i j - X j i
  simp [dl, hi, hj]
variable (D)
/-- Exchange particles and holes in the first 24 modes. -/
abbrev ph : FK K where
  H := D.H
  a p := if p < 24 then D.c p else D.a p
  c p := if p < 24 then D.a p else D.c p
  adj p x y := by split_ifs; /-> h✝ : p < 24  ⊢ ⟪(D.a p) x, y⟫ = ⟪x, (D.c p) y⟫ -/ exacts [(D.adj' ..).symm, D.adj ..]
  aa p q x := by split_ifs; /-> h✝¹ : p < 24;  h✝ : q < 24  ⊢ (D.c p) ((D.c q) x) = -(D.c q) ((D.c p) x) -/ exacts [D.cc .., by rw [D.ca, OK, if_neg (by omega)]; simp, by rw [D.ac, OK, if_neg (by omega)]; simp, D.aa ..]
  cc p q x := by split_ifs; /-> h✝¹ : p < 24;  h✝ : q < 24  ⊢ (D.a p) ((D.a q) x) = -(D.a q) ((D.a p) x) -/ exacts [D.aa .., by rw [D.ac, OK, if_neg (by omega)]; simp, by rw [D.ca, OK, if_neg (by omega)]; simp, D.cc ..]
  ac p q x := by split_ifs; /-> h✝¹ : p < 24;  h✝ : q < 24  ⊢ (D.c p) ((D.a q) x) = OK K p q • x - (D.a q) ((D.c p) x) -/ exacts [D.ca .., by rw [D.cc, OK, if_neg (by omega)]; simp, by rw [D.aa, OK, if_neg (by omega)]; simp, D.ac ..]
theorem gr_ph (hK : 24 ≤ K) (h : x ∈ D.Gr (fun k => if k < 24 then - w k else w k) 0) : x ∈ D.ph.Gr w (Σ< k : 24, w k) := by
  rw [gr_iff, zero_smul] at h
  --> h : ∑ k ∈ range K, (if k < 24 then -w k else w k) • (D.c k) ((D.a k) x) = 0
  rw [gr_iff, ← sum_lt hK, sum_smul, ← sub_eq_zero, ← sum_sub_distrib]; refine .trans ?_ h; sc k hk; dsimp only; split_ifs
  --> k : ℕ;  hk : k ∈ range K;  h✝ : k < 24
  --> ⊢ w k • (D.a k) ((D.c k) x) - w k • x = -w k • (D.c k) ((D.a k) x)
  · rw [D.ac, OK, if_pos ⟨rfl, mem_range.1 hk⟩]; /-> ⊢ w k • (1 • x - (D.c k) ((D.a k) x)) - w k • x = -w k • (D.c k) ((D.a k) x) -/ module
  --> k : ℕ;  hk : k ∈ range K;  h✝ : ¬k < 24
  --> ⊢ w k • (D.c k) ((D.a k) x) - 0 • x = w k • (D.c k) ((D.a k) x)
  · simp
/-- Annihilate the modes `f 0`, `f 1`, ... in turn. -/
def Qn : {n : ℕ} → (Fin n → ℕ) → D.H →ₗ[ℝ] D.H
  | 0, _ => .id
  | _ + 1, f => Qn (fun k => f k.succ) ∘ₗ D.a (f 0)
theorem Qn_s {n} (f : Fin (n + 1) → ℕ) (x) : D.Qn f x = D.Qn (fun k => f k.succ) (D.a (f 0) x) := rfl
theorem Qn_u {n} (g : Fin n → ℕ) (j p x) : D.Qn (fun k => if k = j then p else g k) (D.a (g j) x) = - D.Qn g (D.a p x) := by
  induction n generalizing x with
  --> g : Fin 0 → ℕ;  j : Fin 0
  | zero => exact j.elim0
  | succ n ih =>
    --> ih : ∀ (g : Fin n → ℕ) (j : Fin n) (x : D.H), (D.Qn fun k => if k = j then p else g k) ((D.a (g j)) x) = -(D.Qn g) ((D.a p) x)
    --> g : Fin (n + 1) → ℕ;  j : Fin (n + 1)
    rw [Qn_s, Qn_s]; cases j using Fin.cases with
    --> ⊢ (D.Qn fun k => if k.succ = 0 then p else g k.succ) ((D.a (if 0 = 0 then p else g 0)) ((D.a (g 0)) x)) = -(D.Qn fun k => g k.succ) ((D.a (g 0)) ((D.a p) x))
    | zero => rw [D.aa, map_neg]; /-> ⊢ -… ((D.a (g 0)) ((D.a (if 0 = 0 then p else g 0)) x)) = … -/ simp
    --> j : Fin n
    --> ⊢ (D.Qn fun k => if k.succ = j.succ then p else g k.succ) ((D.a (if 0 = j.succ then p else g 0)) ((D.a (g j.succ)) x)) = -(D.Qn fun k => g k.succ) ((D.a (g 0)) ((D.a p) x))
    | succ j => rw [D.aa, D.aa _ p, map_neg, map_neg, ← ih (fun k => g k.succ) j]; /-> ⊢ -… ((D.a (g j.succ)) (… x)) = -(D.Qn fun k => if k = j then p else g k.succ) ((D.a (g j.succ)) ((D.a (g 0)) x)) -/ simp [(Fin.succ_ne_zero j).symm]
theorem Qn_sw {n} (f : Fin n → ℕ) {i j} (h : i ≠ j) (x) : D.Qn (fun k => f (Equiv.swap i j k)) x = - D.Qn f x := by
  induction n generalizing x with
  --> f : Fin 0 → ℕ;  i j : Fin 0
  | zero => exact j.elim0
  | succ n ih =>
    --> ih : ∀ (f : Fin n → ℕ) {i j : Fin n}, i ≠ j → ∀ (x : D.H), (D.Qn fun k => f ((Equiv.swap i j) k)) x = -(D.Qn f) x
    --> f : Fin (n + 1) → ℕ;  i j : Fin (n + 1)
    have z (j : Fin n) : D.Qn (fun k => f (Equiv.swap 0 j.succ k)) x = - D.Qn f x := by
      rw [Qn_s, Qn_s, ← D.Qn_u _ j]; /-> ⊢ (D.Qn fun k => f ((Equiv.swap 0 j.succ) k.succ)) ((D.a (f ((Equiv.swap 0 j.succ) 0))) x) = (D.Qn fun k => if k = j then f 0 else f k.succ) ((D.a (f j.succ)) x) -/ simp [Equiv.swap_apply_def, apply_ite f]
    cases i using Fin.cases <;> cases j using Fin.cases
    --> h : 0 ≠ 0  ⊢ (D.Qn fun k => f ((Equiv.swap 0 0) k)) x = -(D.Qn f) x
    · exact (h rfl).elim
    --> h : 0 ≠ i✝.succ  ⊢ (D.Qn fun k => f ((Equiv.swap 0 i✝.succ) k)) x = -(D.Qn f) x
    · exact z _
    --> h : i✝.succ ≠ 0  ⊢ (D.Qn fun k => f ((Equiv.swap i✝.succ 0) k)) x = -(D.Qn f) x
    · rw [Equiv.swap_comm, z]
    --> h : i✝¹.succ ≠ i✝.succ  ⊢ (D.Qn fun k => f ((Equiv.swap i✝¹.succ i✝.succ) k)) x = -(D.Qn f) x
    rename_i i j
    --> i j : Fin n;  h : i.succ ≠ j.succ  ⊢ (D.Qn fun k => f ((Equiv.swap i.succ j.succ) k)) x = -(D.Qn f) x
    rw [Qn_s, Qn_s, ← ih _ (i := i) (j := j) (by simpa using h), Equiv.swap_apply_of_ne_of_ne (Fin.succ_ne_zero i).symm (Fin.succ_ne_zero j).symm]; /-> ⊢ (D.Qn fun k => f ((Equiv.swap i.succ j.succ) k.succ)) ((D.a (f 0)) x) = (D.Qn fun k => f ((Equiv.swap i j) k).succ) ((D.a (f 0)) x) -/ simp only [(Fin.succ_injective n).swap_apply]
theorem Qn_perm {n} (π : Equiv.Perm (Fin n)) (f g : Fin n → ℕ) (x) : ⟪D.Qn (fun k => f (π k)) x, D.Qn (fun k => g (π k)) x⟫ = ⟪D.Qn f x, D.Qn g x⟫ := by
  induction π using Equiv.Perm.swap_induction_on' with
  --> ⊢ ⟪(D.Qn fun k => f (1 k)) x, (D.Qn fun k => g (1 k)) x⟫ = ⟪(D.Qn f) x, (D.Qn g) x⟫
  | one => rfl
  --> i j : Fin n;  h : i ≠ j
  --> ih : ⟪(D.Qn fun k => f (π k)) x, (D.Qn fun k => g (π k)) x⟫ = ⟪(D.Qn f) x, (D.Qn g) x⟫
  --> ⊢ ⟪(D.Qn fun k => f ((π * Equiv.swap i j) k)) x, (D.Qn fun k => g ((π * Equiv.swap i j) k)) x⟫ = ⟪(D.Qn f) x, (D.Qn g) x⟫
  | mul_swap π i j h ih => rw [← ih, ← inner_neg_neg (D.Qn (fun k => f (π k)) x), ← D.Qn_sw _ h, ← D.Qn_sw _ h]; /-> ⊢ … = ⟪(D.Qn fun k => f (π ((Equiv.swap i j) k))) x, (D.Qn fun k => g (π ((Equiv.swap i j) k))) x⟫ -/ rfl
end FK
def cnt {n} (s : Fin n → Fin 2) (σ : Fin 2) : ℕ := ∑ k, if s k = σ then 1 else 0
theorem cnt_s {n} (s : Fin (n + 1) → Fin 2) (σ) : cnt s σ = cnt (fun k => s k.succ) σ + if s 0 = σ then 1 else 0 := by rw [cnt, Fin.sum_univ_succ, add_comm]; /-> ⊢ ((∑ i, if s i.succ = σ then 1 else 0) + if s 0 = σ then 1 else 0) = … -/ rfl
theorem sum_cons' {n M} (f : (Fin (n + 1) → Fin M) → ℝ) : ∑ P, f P = ∑ p, ∑ P : Fin n → Fin M, f (Fin.cons p P) := by
  rw [← (Fin.consEquiv fun _ => Fin M).sum_comp, Fintype.sum_prod_type]; rfl
/-- The contraction of a density matrix `G` with an operator `h` on particles `i` and `j`. -/
def PS {n M} (G : (Fin n → Fin M) → (Fin n → Fin M) → ℝ) (i j : Fin n) (h : ℕ → ℕ → ℕ → ℕ → ℝ) := ∑ P, ∑ R, G P R * (h (P i) (P j) (R i) (R j) * ∏ k, if k = i ∨ k = j then 1 else dl (P k) (R k))
namespace FK
variable {K M : ℕ} (D : FK K) {w : Fin 2 → ℕ → ℝ} {o : Fin 2 → Fin M → ℕ} (ho : ∀ σ p, o σ p < K) (hw : ∀ σ (f : ℕ → ℝ), Σ< k : K, w σ k * f k = ∑ p, f (o σ p)) (hs : ∀ σ τ p, w τ (o σ p) = if σ = τ then 1 else 0)
include ho hs in
theorem gr_s {n} {s : Fin (n + 1) → Fin 2} {x} (h : ∀ σ, x ∈ D.Gr (w σ) (cnt s σ)) (p σ) : D.a (o (s 0) p) x ∈ D.Gr (w σ) (cnt (fun k => s k.succ) σ) :=
  gr_a (h σ) (ho _ _) (by rw [cnt_s s, hs]; /-> ⊢ ↑(cnt (fun k => s k.succ) σ) = ↑(cnt (fun k => s k.succ) σ + if s 0 = σ then 1 else 0) - if s 0 = σ then 1 else 0 -/ simp)
include ho hw hs
theorem rest {n} (s : Fin n → Fin 2) (x y) (h : ∀ σ, x ∈ D.Gr (w σ) (cnt s σ)) :
    ∑ P : Fin n → Fin M, ⟪D.Qn (fun k => o (s k) (P k)) x, D.Qn (fun k => o (s k) (P k)) y⟫ = (∏ σ, (cnt s σ).factorial : ℕ) * ⟪x, y⟫ := by
  induction n generalizing x y with
  --> s : Fin 0 → Fin 2
  | zero => simp [Qn, cnt]
  | succ n ih =>
    --> ih : ∀ (s : Fin n → Fin 2) (x y : D.H), (∀ (σ : Fin 2), x ∈ D.Gr (w σ) ↑(cnt s σ)) → ∑ P, ⟪(D.Qn fun k => o (s k) (P k)) x, (D.Qn fun k => o (s k) (P k)) y⟫ = ↑(∏ σ, (cnt s σ).factorial) * ⟪x, y⟫
    --> s : Fin (n + 1) → Fin 2
    simp only [sum_cons', Qn_s, Fin.cons_zero, Fin.cons_succ, fun p y => ih _ _ y (D.gr_s ho hs h p), ← mul_sum]
    --> ⊢ ↑(∏ σ, (cnt (fun k => s k.succ) σ).factorial) * ∑ i, ⟪(D.a (o (s 0) i)) x, (D.a (o (s 0) i)) y⟫ = …
    rw [← hw _ fun k => ⟪D.a k x, D.a k y⟫, ← gr_ip (h _), ← mul_assoc]; congr 1; simp only [cnt_s s]
    --> ⊢ … * ↑(cnt (fun k => s k.succ) (s 0) + if True then 1 else 0) = ↑(∏ x, (cnt (fun k => s k.succ) x + if s 0 = x then 1 else 0).factorial)
    generalize s 0 = σ; /-> σ : Fin 2  ⊢ … * ↑(cnt (fun k => s k.succ) σ + if True then 1 else 0) = ↑(∏ x, (cnt (fun k => s k.succ) x + if σ = x then 1 else 0).factorial) -/ fin_cases σ <;> simp [Nat.factorial_succ] <;> ring
theorem pairs {n} (s : Fin (n + 2) → Fin 2) (x) (h : ∀ σ, x ∈ D.Gr (w σ) (cnt s σ)) {i j} (ij : i ≠ j) (f) :
    PS (fun P R => ⟪D.Qn (fun k => o (s k) (P k)) x, D.Qn (fun k => o (s k) (R k)) x⟫) i j f = (∏ σ, (cnt s σ - (if s i = σ then 1 else 0) - if s j = σ then 1 else 0).factorial : ℕ) *
      ∑ p : Fin M, ∑ q : Fin M, ∑ r : Fin M, ∑ t : Fin M, f p q r t * ⟪D.a (o (s j) q) (D.a (o (s i) p) x), D.a (o (s j) t) (D.a (o (s i) r) x)⟫ := by
  obtain ⟨π, rfl, rfl⟩ : ∃ π : Equiv.Perm (Fin (n + 2)), π 0 = i ∧ π 1 = j := ⟨Equiv.swap (Equiv.swap 0 i 1) j * Equiv.swap 0 i, by
    --> ⊢ (Equiv.swap ((Equiv.swap 0 i) 1) j * Equiv.swap 0 i) 0 = i
    rw [Equiv.Perm.mul_apply, Equiv.swap_apply_left]; exact Equiv.swap_apply_of_ne_of_ne (Ne.symm (by simp [Equiv.swap_apply_eq_iff])) ij, by simp⟩
  --> ⊢ PS … (π 0) (π 1) f = ↑(∏ σ, ((cnt s σ - if s (π 0) = σ then 1 else 0) - if s (π 1) = σ then 1 else 0).factorial) * ∑ p, ∑ q, ∑ r, ∑ t, f ↑p ↑q ↑r ↑t * ⟪(D.a (o (s (π 1)) q)) ((D.a (o (s (π 0)) p)) x), (D.a (o (s (π 1)) t)) ((D.a (o (s (π 0)) r)) x)⟫
  obtain ⟨u, hu⟩ : ∃ u : Fin (n + 2) → Fin 2, ∀ k, s (π k) = u k := ⟨_, fun _ => rfl⟩
  have c (σ) : cnt s σ = cnt u σ := by rw [cnt, ← π.sum_comp univ _ (by simp)]; /-> ⊢ (∑ x, if s (π x) = σ then 1 else 0) = cnt u σ -/ simp only [hu, cnt]
  trans PS (fun P R => ⟪D.Qn (fun k => o (u k) (P k)) x, D.Qn (fun k => o (u k) (R k)) x⟫) 0 1 f
  --> ⊢ … = PS (fun P R => ⟪(D.Qn fun k => o (u k) (P k)) x, (D.Qn fun k => o (u k) (R k)) x⟫) 0 1 f
  · let e : (Fin (n + 2) → Fin M) ≃ (Fin (n + 2) → Fin M) := π.symm.arrowCongr (.refl _)
    have ea (P k) : e P k = P (π k) := rfl
    refine Fintype.sum_equiv e _ _ fun P => Fintype.sum_equiv e _ _ fun R => ?_
    --> P R : Fin (n + 2) → Fin M
    --> ⊢ … P R * (f ↑(P (π 0)) ↑(P (π 1)) ↑(R (π 0)) ↑(R (π 1)) * ∏ k, if k = π 0 ∨ k = π 1 then 1 else dl ↑(P k) ↑(R k)) = … (e P) (e R) * (f ↑(e P 0) ↑(e P 1) ↑(e R 0) ↑(e R 1) * ∏ k, if k = 0 ∨ k = 1 then 1 else dl ↑(e P k) ↑(e R k))
    dsimp only; rw [← D.Qn_perm π, ← Equiv.prod_comp π]; /-> ⊢ ⟪(D.Qn fun k => o (s (π k)) (P (π k))) x, (D.Qn fun k => o (s (π k)) (R (π k))) x⟫ * (… * ∏ i, if π i = π 0 ∨ π i = π 1 then 1 else dl ↑(P (π i)) ↑(R (π i))) = ⟪(D.Qn fun k => o (u k) (e P k)) x, (D.Qn fun k => o (u k) (e R k)) x⟫ * … -/ simp only [ea, hu, π.injective.eq_iff]
  --> ⊢ PS (fun P R => ⟪(D.Qn fun k => o (u k) (P k)) x, (D.Qn fun k => o (u k) (R k)) x⟫) 0 1 f = …
  simp only [c, hu] at h ⊢
  --> h : ∀ (σ : Fin 2), x ∈ D.Gr (w σ) ↑(cnt u σ)
  --> ⊢ … = ↑(∏ x, ((cnt u x - if u 0 = x then 1 else 0) - if u 1 = x then 1 else 0).factorial) * ∑ x_1, ∑ x_2, ∑ x_3, ∑ x_4, f ↑x_1 ↑x_2 ↑x_3 ↑x_4 * ⟪(D.a (o (u 1) x_2)) ((D.a (o (u 0) x_1)) x), (D.a (o (u 1) x_4)) ((D.a (o (u 0) x_3)) x)⟫
  have d (P R : Fin n → Fin M) : ∏ k, dl (P k) (R k) = if P = R then 1 else 0 := by simp only [dl, prod_boole, funext_iff, Fin.ext_iff, mem_univ, true_imp_iff]
  have c1 (p : Fin M) (P : Fin (n + 1) → Fin M) : (Fin.cons p P : Fin (n + 2) → Fin M) 1 = P 0 := Fin.cons_one ..
  simp only [PS, sum_cons', Qn_s, Fin.prod_univ_succ, Fin.cons_zero, Fin.cons_succ]
  simp only [Fin.succ_zero_eq_one, true_or, or_true, if_true, Fin.succ_ne_zero, Fin.succ_succ_ne_one, or_self, if_false, one_mul, d, c1, Fin.cons_zero, mul_ite, mul_zero, mul_one, sum_ite_eq, mem_univ, mul_sum]
  scs p q; rw [rot3]; scs r t
  --> p : Fin M;  x✝³ : p ∈ univ;  q : Fin M;  x✝² : q ∈ univ;  r : Fin M;  x✝¹ : r ∈ univ;  t : Fin M
  --> x✝ : t ∈ univ  ⊢ (long)
  have := D.rest ho hw hs _ _ (D.a (o (u 1) t) (D.a (o (u 0) r) x)) (D.gr_s ho hs (D.gr_s ho hs h p) q)
  --> this : ∑ P, ⟪(D.Qn fun k => o (u k.succ.succ) (P k)) ((D.a (o (u (Fin.succ 0)) q)) ((D.a (o (u 0) p)) x)), (D.Qn fun k => o (u k.succ.succ) (P k)) ((D.a (o (u 1) t)) ((D.a (o (u 0) r)) x))⟫ = ↑(∏ σ, (cnt (fun k => u k.succ.succ) σ).factorial) * ⟪(D.a (o (u (Fin.succ 0)) q)) ((D.a (o (u 0) p)) x), (D.a (o (u 1) t)) ((D.a (o (u 0) r)) x)⟫
  --> ⊢ (long)
  simp only [Fin.succ_zero_eq_one] at this; rw [← sum_mul, this]; have k (σ) : (cnt u σ - (if u 0 = σ then 1 else 0) - if u 1 = σ then 1 else 0) = cnt (fun k => u k.succ.succ) σ := (by rw [cnt_s, cnt_s, Nat.add_sub_cancel]; exact Nat.add_sub_cancel ..); simp only [k, Fin.prod_univ_two, univ_eq_empty, prod_empty, mul_one]; ring
end FK
end

/-! ## Trial functions in a finite orbital basis -/
noncomputable section
open Finset MeasureTheory Equiv
open scoped ContDiff ComplexConjugate
theorem HasI.mp {X Y : Type} [MeasureSpace X] [MeasureSpace Y] {f : X → ℂ} {a} (h : HasI f a) {e : Y → X} (he : MeasurePreserving e) : HasI (fun y => f (e y)) a :=
  ⟨he.integrable_comp_of_integrable h.1, by rw [← integral_map he.aemeasurable (he.map_eq ▸ h.1.1), he.map_eq, h.2]⟩
theorem pi2 {n} {i j : Fin (n + 2)} (h : i ≠ j) {F : Space × Space → ℂ} {a} (hF : HasI F a) {f : Fin (n + 2) → Space → ℂ} {b : Fin (n + 2) → ℂ} (hf : ∀ k, HasI (f k) (b k)) :
    HasI (fun x : Cf (n + 2) => F (x i, x j) * ∏ k, if k = i ∨ k = j then 1 else f k (x k)) (a * ∏ k, if k = i ∨ k = j then 1 else b k) := by
  obtain ⟨π, rfl, rfl⟩ : ∃ π : Perm (Fin (n + 2)), π 0 = i ∧ π 1 = j := ⟨swap (swap 0 i 1) j * swap 0 i, by
    --> ⊢ (swap ((swap 0 i) 1) j * swap 0 i) 0 = i
    rw [Perm.mul_apply, swap_apply_left]; exact swap_apply_of_ne_of_ne (Ne.symm (by simp [swap_apply_eq_iff])) h, by simp⟩
  --> ⊢ HasI (fun x => F (x (π 0), x (π 1)) * ∏ k, if k = π 0 ∨ k = π 1 then 1 else f k (x k)) (a * ∏ k, if k = π 0 ∨ k = π 1 then 1 else b k)
  have e (b : Fin (n + 2) → ℂ) : (∏ k, if k = π 0 ∨ k = π 1 then 1 else b k) = ∏ k : Fin n, b (π k.succ.succ) := by
    rw [← Equiv.prod_comp π, Fin.prod_univ_succ, Fin.prod_univ_succ]; /-> ⊢ (if π 0 = π 0 ∨ π 0 = π 1 then 1 else b (π 0)) * ((if π (Fin.succ 0) = π 0 ∨ π (Fin.succ 0) = π 1 then 1 else b (π (Fin.succ 0))) * ∏ i, if π i.succ.succ = π 0 ∨ π i.succ.succ = π 1 then 1 else b (π i.succ.succ)) = ∏ k, b (π k.succ.succ) -/ simp [Fin.succ_succ_ne_one]
  simp only [e]
  --> ⊢ HasI (fun x => F (x (π 0), x (π 1)) * ∏ k, f (π k.succ.succ) (x (π k.succ.succ))) (a * ∏ k, b (π k.succ.succ))
  have h1 := (hF.prod (HasI.pi fun k : Fin n => hf (π k.succ.succ))).mp (volume_preserving_prodAssoc (α₁ := Space) (β₁ := Space) (γ₁ := Cf n)).symm
  --> h1 : HasI (fun y => F (MeasurableEquiv.prodAssoc.symm y).1 * ∏ i, f (π i.succ.succ) ((MeasurableEquiv.prodAssoc.symm y).2 i)) (a * ∏ i, b (π i.succ.succ))
  have h2 := h1.mp (Y := Space × Cf (n + 1)) ((MeasurePreserving.id volume).prod (volume_preserving_piFinSuccAbove (fun _ => Space) 0))
  --> h2 : HasI (fun y => F (MeasurableEquiv.prodAssoc.symm (Prod.map id (⇑(MeasurableEquiv.piFinSuccAbove (fun x => Space) 0)) y)).1 * ∏ i, f (π i.succ.succ) ((MeasurableEquiv.prodAssoc.symm (Prod.map id (⇑(MeasurableEquiv.piFinSuccAbove (fun x => Space) 0)) y)).2 i)) (a * ∏ i, b (π i.succ.succ))
  exact (h2.mp (volume_preserving_piFinSuccAbove (fun _ => Space) 0)).mp (volume_measurePreserving_piCongrLeft (fun _ => Space) π).symm
section
variable {n M : ℕ} (w : (Fin (n + 2) → Fin M) → ℝ) {φ : ℕ → NF} (ho : ∀ p q : Fin M, ⟦φ p, φ q⟧ = dl p q)
theorem prod2 {i j : Fin (n + 2)} (h : i ≠ j) (f : Fin (n + 2) → ℂ) : ∏ k ∈ univ.erase i, f k = f j * ∏ k, if k = i ∨ k = j then 1 else f k := by
  rw [← mul_prod_erase _ _ (a := j) (by simp [h.symm]), prod_ite, prod_const_one, one_mul]; congr 2; ext; /-> ⊢ a✝ ∈ (univ.erase i).erase j ↔ a✝ ∈ {x | ¬(x = i ∨ x = j)} -/ simp [and_comm]
include ho
theorem sla2 {i j} (h : i ≠ j) (W : Space × Space → ℝ) (a : ℕ → ℕ → Space × Space → ℂ)
    (E : ℕ → ℕ → ℕ → ℕ → ℂ) (hE : ∀ p q r s, HasI (fun z => W z * (conj (a p q z) * a r s z)) (E p q r s)) :
    HasI (fun x : Cf (n + 2) => W (x i, x j) * ‖∑ P, w P * (a (P i) (P j) (x i, x j) * ∏ k, if k = i ∨ k = j then 1 else (φ (P k)).f (x k))‖ ^ 2)
      (PS (fun P R => w P * w R) i j fun p q r s => (E p q r s).re) := by
  refine (HasI.sum univ fun (P : Fin (n + 2) → Fin M) _ => HasI.sum univ fun (R : Fin (n + 2) → Fin M) _ => (pi2 h (hE (P i) (P j) (R i) (R j)) fun k => NF.ip (φ (P k)) (φ (R k))).mul (w P * w R : ℂ)).re.cg (fun x => ?_) ?_
  --> x : Cf (n + 2)
  --> ⊢ … = (∑ i_1, ∑ i_2, ↑(w i_1) * ↑(w i_2) * (↑(W (x i, x j)) * ((starRingEnd ℂ) (a ↑(i_1 i) ↑(i_1 j) (x i, x j)) * a ↑(i_2 i) ↑(i_2 j) (x i, x j)) * ∏ k, if k = i ∨ k = j then 1 else (starRingEnd ℂ) ((φ ↑(i_1 k)).f (x k)) * (φ ↑(i_2 k)).f (x k))).re
  · refine (Complex.ofReal_re _).symm.trans (congrArg _ ?_); rw [Complex.ofReal_mul, Complex.ofReal_pow, ← Complex.conj_mul', map_sum, sum_mul_sum]; simp only [mul_sum]; scs P R
    --> P : Fin (n + 2) → Fin M;  x✝¹ : P ∈ univ;  R : Fin (n + 2) → Fin M;  x✝ : R ∈ univ
    --> ⊢ ↑(W (x i, x j)) * ((starRingEnd ℂ) (↑(w P) * …) * (↑(w R) * (a ↑(R i) ↑(R j) (x i, x j) * ∏ k, if k = i ∨ k = j then 1 else (φ ↑(R k)).f (x k)))) = ↑(w P) * ↑(w R) * (↑(W (x i, x j)) * ((starRingEnd ℂ) (a ↑(P i) ↑(P j) (x i, x j)) * a ↑(R i) ↑(R j) (x i, x j)) * ∏ k, if k = i ∨ k = j then 1 else (starRingEnd ℂ) ((φ ↑(P k)).f (x k)) * (φ ↑(R k)).f (x k))
    have : (∏ k, if k = i ∨ k = j then 1 else conj ((φ (P k)).f (x k)) * (φ (R k)).f (x k)) = conj (∏ k, if k = i ∨ k = j then 1 else (φ (P k)).f (x k)) * ∏ k, if k = i ∨ k = j then 1 else (φ (R k)).f (x k) := by
      rw [map_prod, ← prod_mul_distrib]; congr 1; ext k; /-> k : Fin (n + 2)  ⊢ (if k = i ∨ k = j then 1 else …) = (starRingEnd ℂ) (if k = i ∨ k = j then 1 else (φ ↑(P k)).f (x k)) * … -/ split_ifs <;> simp
    simp only [this, map_mul, Complex.conj_ofReal]; ring
  --> ⊢ … = (∑ i_1, ∑ i_2, ↑(w i_1) * ↑(w i_2) * (E ↑(i_1 i) ↑(i_1 j) ↑(i_2 i) ↑(i_2 j) * ∏ k, if k = i ∨ k = j then 1 else ⟦φ ↑(i_1 k), φ ↑(i_2 k)⟧)).re
  simp only [PS, Complex.re_sum, ho]; scs P R
  --> P : Fin (n + 2) → Fin M;  x✝¹ : P ∈ univ;  R : Fin (n + 2) → Fin M;  x✝ : R ∈ univ
  --> ⊢ w P * w R * ((E ↑(P i) ↑(P j) ↑(R i) ↑(R j)).re * ∏ k, if k = i ∨ k = j then 1 else dl ↑(P k) ↑(R k)) = (↑(w P) * ↑(w R) * (E ↑(P i) ↑(P j) ↑(R i) ↑(R j) * ∏ x, if x = i ∨ x = j then 1 else ↑(dl ↑(P x) ↑(R x)))).re
  simp only [← Complex.ofReal_one, ← apply_ite Complex.ofReal, ← Complex.ofReal_prod, ← Complex.ofReal_mul, Complex.re_ofReal_mul, Complex.re_mul_ofReal]
theorem sla1 {i j} (h : i ≠ j) (V : Space → ℝ) (χ : ℕ → NF) (E : ℕ → ℕ → ℂ) (hE : ∀ p r, HasI (fun z => V z * (conj ((χ p).f z) * (χ r).f z)) (E p r)) :
    HasI (fun x : Cf (n + 2) => V (x i) * ‖∑ P, w P * ((χ (P i)).f (x i) * ∏ k ∈ univ.erase i, (φ (P k)).f (x k))‖ ^ 2) (PS (fun P R => w P * w R) i j fun p q r s => (E p r).re * dl q s) :=
  (sla2 w ho h (fun z => V z.1) (fun p q z => (χ p).f z.1 * (φ q).f z.2) (fun p q r s => E p r * ⟦φ q, φ s⟧)
    fun p q r s => ((hE p r).prod (NF.ip _ _)).cg (fun z => by rw [map_mul]; ring) rfl).cg (fun x => by simp only [prod2 h, mul_assoc]) (by simp only [PS, ho, Complex.re_mul_ofReal])
theorem citest (s0 : Fin (n + 2) → Fin 2) (hw : ∀ i j, i ≠ j → s0 i = s0 j → ∀ P, w (P ∘ swap i j) = - w P) {c K : ℝ} {V} (hV : Mult V) {W : Space × Space → ℝ} (cW : Continuous W) (E : ℕ → ℕ → ℕ → ℕ → ℝ)
    (hE : ∀ p q r s, HasI (fun z => W z * (conj ((φ p).f z.1 * (φ q).f z.2) * ((φ r).f z.1 * (φ s).f z.2))) (E p q r s : ℂ))
    (H : ∀ ψ : Cf (n + 2) → ℂ, Test ψ → (∀ i j, i ≠ j → s0 i = s0 j → ∀ x, ψ (x ∘ swap i j) = - ψ x) → 0 ≤ En c (fun x => ∑ i, V (x i) + (∑ i, ∑ j, if i = j then 0 else W (x i, x j)) / 2 + K) ψ) :
    0 ≤ ∑ i, ∑ j ∈ univ.erase i, PS (fun P R => w P * w R) i j fun p q r s => (c * ⟦φ p, TL (φ r)⟧.re + ⟦φ p, hV.L (φ r)⟧.re + K / (n + 2) * dl p r) / (n + 1) * dl q s + E p q r s / 2 := by
  let ψ (x : Cf (n + 2)) : ℂ := ∑ P, w P * ∏ k, (φ (P k)).f (x k)
  have sm : ContDiff ℝ ∞ ψ := .sum fun P _ => contDiff_const.mul (contDiff_prod fun k _ => (φ _).n.sm.comp (by fun_prop))
  have e (i x) : ψ x = ∑ P, w P * ((φ (P i)).f (x i) * ∏ k ∈ univ.erase i, (φ (P k)).f (x k)) := by scs P; /-> P : Fin (n + 2) → Fin M;  x✝ : P ∈ univ  ⊢ ↑(w P) * ∏ k, (φ ↑(P k)).f (x k) = ↑(w P) * ((φ ↑(P i)).f (x i) * ∏ k ∈ univ.erase i, (φ ↑(P k)).f (x k)) -/ rw [← mul_prod_erase _ _ (mem_univ i)]
  have an (i j) (h : i ≠ j) (k : s0 i = s0 j) (x) : ψ (x ∘ swap i j) = - ψ x := by
    simp only [ψ]; rw [← ((swap i j).arrowCongr (.refl (Fin M))).sum_comp, ← sum_neg_distrib]; scs P
    --> P : Fin (n + 2) → Fin M;  x✝ : P ∈ univ
    --> ⊢ ↑(w ((arrowCongr (swap i j) (Equiv.refl (Fin M))) P)) * ∏ k, (φ ↑((arrowCongr (swap i j) (Equiv.refl (Fin M))) P k)).f ((x ∘ ⇑(swap i j)) k) = -(↑(w P) * ∏ k, (φ ↑(P k)).f (x k))
    rw [show (swap i j).arrowCongr (.refl (Fin M)) P = P ∘ swap i j from rfl, ← Equiv.prod_comp (swap i j)]; /-> ⊢ ↑(w (P ∘ ⇑(swap i j))) * ∏ i_1, (φ ↑((P ∘ ⇑(swap i j)) ((swap i j) i_1))).f ((x ∘ ⇑(swap i j)) ((swap i j) i_1)) = -(↑(w P) * ∏ k, (φ ↑(P k)).f (x k)) -/ simp [hw i j h k]
  clear_value ψ
  have d (i k x) : DD ψ i k x = ∑ P, w P * ((DL k (φ (P i))).f (x i) * ∏ k ∈ univ.erase i, (φ (P k)).f (x k)) := by
    have : HD (Pi.single i (ee k)) ψ fun x => ∑ P, w P * (pd k (φ (P i)).f (x i) * ∏ k ∈ univ.erase i, (φ (P k)).f (x k)) := fun x =>
      (HasDerivAt.fun_sum fun (P : Fin (n + 2) → Fin M) _ => (((φ (P i)).n.hd k (x i)).mul_const _).const_mul _).congr_of_eventuallyEq (.of_forall fun t => by
        --> x : Fin (n + 2) → Space;  t : ℝ
        --> ⊢ (fun t => ψ (x + t • Pi.single i (ee k))) t = (fun y => ∑ i_1, ↑(w i_1) * ((φ ↑(i_1 i)).f (x i + y • ee k) * ∏ k ∈ univ.erase i, (φ ↑(i_1 k)).f (x k))) t
        dsimp only; rw [e i]; scs P; congr 2; simp; /-> P : Fin (n + 2) → Fin M;  x✝ : P ∈ univ  ⊢ ∏ k_1 ∈ univ.erase i, (φ ↑(P k_1)).f ((x + t • Pi.single i (ee k)) k_1) = ∏ k ∈ univ.erase i, (φ ↑(P k)).f (x k) -/ exact prod_congr rfl fun j h => by simp [ne_of_mem_erase h])
    rw [DD, this.eq sm, e i, mul_sum, ← sum_add_distrib]; scs P; simp only [DL_f, Dk]; /-> P : Fin (n + 2) → Fin M;  x✝ : P ∈ univ  ⊢ ↑(w P) * (pd k (φ ↑(P i)).f (x i) * …) + Complex.I * ↑((Av (x i)).ofLp k) * (↑(w P) * ((φ ↑(P i)).f (x i) * ∏ k ∈ univ.erase i, (φ ↑(P k)).f (x k))) = ↑(w P) * ((pd k (φ ↑(P i)).f (x i) + Complex.I * ↑((Av (x i)).ofLp k) * (φ ↑(P i)).f (x i)) * ∏ k ∈ univ.erase i, (φ ↑(P k)).f (x k)) -/ ring
  have one {i j} (h : i ≠ j) (χ : ℕ → NF) := sla1 w ho h (fun _ => 1) χ (fun p r => ⟦χ p, χ r⟧) fun p r => (NF.ip _ _).cg (by simp) rfl
  --> one : ∀ {i j : Fin (n + 2)}, i ≠ j → ∀ (χ : ℕ → NF), HasI (fun x => 1 * ‖∑ P, ↑(w P) * ((χ ↑(P i)).f (x i) * ∏ k ∈ univ.erase i, (φ ↑(P k)).f (x k))‖ ^ 2) (PS (fun P R => w P * w R) i j fun p q r s => ⟦χ p, χ r⟧.re * dl q s)
  have I0 {i j} (h : i ≠ j) : HasI (fun x => ‖ψ x‖ ^ 2) (PS (fun P R => w P * w R) i j fun p q r s => dl p r * dl q s) := (one h φ).cg (fun x => by rw [e i, one_mul]) (by simp only [PS, ho, Complex.ofReal_re])
  have I1 {i j} (h : i ≠ j) : HasI (KK ψ i) (PS (fun P R => w P * w R) i j fun p q r s => ⟦φ p, TL (φ r)⟧.re * dl q s) :=
    (HasI.sum univ fun k _ => (one h fun p => DL k (φ p)).mul (1 / 2)).cg (fun x => by rw [KK]; scs k; rw [d]; /-> i j : Fin (n + 2);  h : i ≠ j;  x : Cf (n + 2);  k : Fin 3;  x✝ : k ∈ univ  ⊢ ‖∑ P, ↑(w P) * (((DL k) (φ ↑(P i))).f (x i) * ∏ k ∈ univ.erase i, (φ ↑(P k)).f (x k))‖ ^ 2 / 2 = 1 / 2 * (1 * ‖∑ P, ↑(w P) * (((DL k) (φ ↑(P i))).f (x i) * ∏ k ∈ univ.erase i, (φ ↑(P k)).f (x k))‖ ^ 2) -/ ring)
      (by simp only [PS, mul_sum]; symm; rw [rot3]; scs P R; simp only [TL_ip, Complex.re_sum, mul_sum, sum_mul]; scs k; rw [Complex.div_ofNat_re]; /-> i j : Fin (n + 2);  h : i ≠ j;  P : Fin (n + 2) → Fin M;  x✝² : P ∈ univ;  R : Fin (n + 2) → Fin M;  x✝¹ : R ∈ univ;  k : Fin 3;  x✝ : k ∈ univ  ⊢ 1 / 2 * (w P * w R * (⟦(DL k) (φ ↑(P i)), (DL k) (φ ↑(R i))⟧.re * dl ↑(P j) ↑(R j) * ∏ k, if k = i ∨ k = j then 1 else dl ↑(P k) ↑(R k))) = w P * w R * (⟦(DL k) (φ ↑(P i)), (DL k) (φ ↑(R i))⟧.re / 2 * dl ↑(P j) ↑(R j) * ∏ k, if k = i ∨ k = j then 1 else dl ↑(P k) ↑(R k)) -/ ring)
  have I2 {i j} (h : i ≠ j) := (sla1 w ho h V φ (fun p r => ⟦φ p, hV.L (φ r)⟧) fun p r => (NF.ip _ _).cg (fun x => by rw [Mult.L_f]; ring) rfl).cg (g := fun x => V (x i) * ‖ψ x‖ ^ 2) (fun x => by rw [e i]) rfl
  --> I2 : ∀ {i j : Fin (n + 2)}, i ≠ j → HasI (fun x => V (x i) * ‖ψ x‖ ^ 2) (PS (fun P R => w P * w R) i j fun p q r s => ⟦φ p, hV.L (φ r)⟧.re * dl q s)
  have I3 {i j} (h : i ≠ j) := (sla2 w ho h W _ _ hE).cg (g := fun x => W (x i, x j) * ‖ψ x‖ ^ 2) (fun x => by simp only [e i, prod2 h, mul_assoc]) rfl
  --> I3 : ∀ {i j : Fin (n + 2)}, i ≠ j → HasI (fun x => W (x i, x j) * ‖ψ x‖ ^ 2) (PS (fun P R => w P * w R) i j fun p q r s => (↑(E p q r s)).re)
  have I4 := (HasI.sum univ fun i _ => HasI.sum (univ.erase i) fun j h => have h := (ne_of_mem_erase h).symm
    (((((I1 h).mul c).add (I2 h)).add ((I0 h).mul (K / (n + 2)))).mul (1 / (n + 1))).add ((I3 h).mul (1 / 2))).cg
      (g := fun x => c * ∑ i, KK ψ i x + (∑ i, V (x i) + (∑ i, ∑ j, if i = j then 0 else W (x i, x j)) / 2 + K) * ‖ψ x‖ ^ 2) (fun x => by
        --> x : Cf (n + 2)
        --> ⊢ c * ∑ i, KK ψ i x + (∑ i, V (x i) + (∑ i, ∑ j, if i = j then 0 else W (x i, x j)) / 2 + K) * ‖ψ x‖ ^ 2 = ∑ i, ∑ i_1 ∈ univ.erase i, (1 / (↑n + 1) * (c * KK ψ i x + V (x i) * ‖ψ x‖ ^ 2 + K / (↑n + 2) * ‖ψ x‖ ^ 2) + 1 / 2 * (W (x i, x i_1) * ‖ψ x‖ ^ 2))
        have a (i) : (∑ j, if i = j then 0 else W (x i, x j)) = ∑ j ∈ univ.erase i, W (x i, x j) := by rw [sum_ite, sum_const_zero, zero_add, ← filter_ne]
        have b (i : Fin (n + 2)) (r : ℝ) : ∑ j ∈ univ.erase i, 1 / (n + 1) * r = r := by rw [sum_const, card_erase_of_mem (mem_univ _)]; simp; /-> ⊢ (↑n + 1) * ((↑n + 1)⁻¹ * r) = r -/ field_simp
        simp only [a, sum_add_distrib, b]; simp only [← mul_sum, ← sum_mul, sum_const, card_univ, Fintype.card_fin, nsmul_eq_mul]; push_cast; field_simp; ring) rfl
  have iK : Integrable fun x => ∑ i, KK ψ i x := integrable_finset_sum _ fun i _ => (exists_ne i).elim fun j h => (I1 h.symm).1
  refine (cutoff sm (c := c) (((continuous_finset_sum _ fun i _ => hV.1.comp (continuous_apply i)).add ((continuous_finset_sum _ fun i _ => continuous_finset_sum _ fun j _ => by split_ifs <;> fun_prop).div_const 2)).add continuous_const)
    (I0 (zero_ne_one)).1 iK ((I4.sub (iK.hasI.mul c)).cg (fun x => (add_sub_cancel_left _ _).symm) rfl).1 fun g p t => H _ t fun i j a b x => by simp only [p, an i j a b, mul_neg]).trans_eq (I4.2.trans ?_)
  --> ⊢ ∑ i, ∑ i_1 ∈ univ.erase i, (1 / (↑n + 1) * (((c * PS (fun P R => w P * w R) i i_1 fun p q r s => ⟦φ p, TL (φ r)⟧.re * dl q s) + PS (fun P R => w P * w R) i i_1 fun p q r s => ⟦φ p, hV.L (φ r)⟧.re * dl q s) + K / (↑n + 2) * PS (fun P R => w P * w R) i i_1 fun p q r s => dl p r * dl q s) + 1 / 2 * PS (fun P R => w P * w R) i i_1 fun p q r s => (↑(E p q r s)).re) = …
  scs i j; simp only [PS, mul_sum, ← sum_add_distrib, Complex.ofReal_re]; scs P R; /-> i : Fin (n + 2);  x✝³ : i ∈ univ;  j : Fin (n + 2);  x✝² : j ∈ univ.erase i;  P : Fin (n + 2) → Fin M;  x✝¹ : P ∈ univ;  R : Fin (n + 2) → Fin M;  x✝ : R ∈ univ  ⊢ (long) -/ ring
end
end

/-! ## Hermite expansions -/
noncomputable section
open Finset MeasureTheory
def Bn (n : ℕ) (f : ℕ → ℕ → ℝ) := Σ< a : (n + 1), n.choose a * f a (n - a)
theorem Bn_s (n f) : Bn (n + 1) f = Bn n (fun a b => f a (b + 1)) + Bn n fun a b => f (a + 1) b := by
  rw [Bn, sum_choose_succ_mul]; congr 1; sc a h; rw [mem_range] at h; congr 2; /-> a : ℕ;  h : a < n + 1  ⊢ n + 1 - a = n - a + 1 -/ omega
theorem Bn_l (n) (f : ℕ → ℕ → ℝ) : Bn n (fun a b => a * f (a - 1) b) = n * Bn (n - 1) f := by
  rcases n with _ | n; /-> ⊢ (Bn 0 fun a b => ↑a * f (a - 1) b) = ↑0 * Bn (0 - 1) f -/ simp [Bn]
  --> ⊢ (Bn (n + 1) fun a b => ↑a * f (a - 1) b) = ↑(n + 1) * Bn (n + 1 - 1) f
  rw [Bn, sum_range_succ', Bn, mul_sum]; /-> ⊢ ∑ k ∈ range (n + 1), ↑((n + 1).choose (k + 1)) * (↑(k + 1) * f (k + 1 - 1) (n + 1 - (k + 1))) + ↑((n + 1).choose 0) * (↑0 * f (0 - 1) (n + 1 - 0)) = ∑ i ∈ range (n + 1 - 1 + 1), ↑(n + 1) * (↑((n + 1 - 1).choose i) * f i (n + 1 - 1 - i)) -/ simp only [Nat.cast_zero, zero_mul, mul_zero, add_zero, Nat.add_sub_cancel, Nat.add_sub_add_right, ← mul_assoc, ← Nat.cast_mul, Nat.add_one_mul_choose_eq]
theorem Bn_r (n) (f : ℕ → ℕ → ℝ) : Bn n (fun a b => b * f a (b - 1)) = n * Bn (n - 1) f := by
  rcases n with _ | n; /-> ⊢ (Bn 0 fun a b => ↑b * f a (b - 1)) = ↑0 * Bn (0 - 1) f -/ simp [Bn]
  --> ⊢ (Bn (n + 1) fun a b => ↑b * f a (b - 1)) = ↑(n + 1) * Bn (n + 1 - 1) f
  rw [Bn, sum_range_succ, Bn, mul_sum]; simp only [Nat.sub_self, Nat.cast_zero, zero_mul, mul_zero, add_zero, Nat.add_sub_cancel]; scs a
  --> a : ℕ;  x✝ : a ∈ range (n + 1)
  --> ⊢ ↑((n + 1).choose a) * (↑(n + 1 - a) * f a (n + 1 - a - 1)) = ↑(n + 1) * (↑(n.choose a) * f a (n - a))
  rw [← mul_assoc, ← Nat.cast_mul, ← Nat.choose_mul_succ_eq, show n + 1 - a - 1 = n - a by omega]; push_cast; /-> ⊢ ↑(n.choose a) * (↑n + 1) * f a (n - a) = (↑n + 1) * (↑(n.choose a) * f a (n - a)) -/ ring
def TT (k m v : ℝ) (n : ℕ) (f : ℕ → ℝ) := Bn n fun a b => k ^ a * mom m v b * f a
theorem TT_s (k m v n f) : TT k m v (n + 1) f = m * TT k m v n f + n * v * TT k m v (n - 1) f + k * TT k m v n fun a => f (a + 1) := by
  simp only [TT]; rw [mul_right_comm _ v, ← Bn_r, Bn_s]; simp only [Bn, mul_sum, sum_mul, ← sum_add_distrib, mom_succ]; scs a; /-> a : ℕ;  x✝ : a ∈ range (n + 1)  ⊢ ↑(n.choose a) * (k ^ a * (m * mom m v (n - a) + ↑(n - a) * v * mom m v (n - a - 1)) * f a) + ↑(n.choose a) * (k ^ (a + 1) * mom m v (n - a) * f (a + 1)) = m * (↑(n.choose a) * (k ^ a * mom m v (n - a) * f a)) + ↑(n.choose a) * (↑(n - a) * (k ^ a * mom m v (n - a - 1) * f a)) * v + k * (↑(n.choose a) * (k ^ a * mom m v (n - a) * f (a + 1))) -/ ring
theorem TT_d (k m v n) (f : ℕ → ℝ) : TT k m v n (fun a => a * f (a - 1)) = k * (n * TT k m v (n - 1) f) := by
  simp only [TT]; rw [← Bn_l]; simp only [Bn, mul_sum]; scs a; rcases a with _ | a; simp; rw [Nat.add_sub_cancel]; /-> a : ℕ;  x✝ : a + 1 ∈ range (n + 1)  ⊢ ↑(n.choose (a + 1)) * (k ^ (a + 1) * mom m v (n - (a + 1)) * (↑(a + 1) * f a)) = k * (↑(n.choose (a + 1)) * (↑(a + 1) * (k ^ a * mom m v (n - (a + 1)) * f a))) -/ ring
theorem TT_add (k m v n) (f g : ℕ → ℝ) : TT k m v n (fun a => f a + g a) = TT k m v n f + TT k m v n g := by simp only [TT, Bn, mul_add, sum_add_distrib]
theorem TT_mul (k m v n c) (f : ℕ → ℝ) : TT k m v n (fun a => c * f a) = c * TT k m v n f := by simp only [TT, Bn, mul_sum]; scs a; /-> a : ℕ;  x✝ : a ∈ range (n + 1)  ⊢ ↑(n.choose a) * (k ^ a * mom m v (n - a) * (c * f a)) = c * (↑(n.choose a) * (k ^ a * mom m v (n - a) * f a)) -/ ring
def BM (k m v l n w c α : ℝ) (i j : ℕ) := TT k m v i fun a => TT l n w j fun b => mom c α (a + b)
theorem BM_sym (k m v l n w c α i j) : BM k m v l n w c α i j = BM l n w k m v c α j i := by
  simp only [BM, TT, Bn, mul_sum]; rw [sum_comm]; scs a b; rw [add_comm a]; /-> a : ℕ;  x✝¹ : a ∈ range (j + 1);  b : ℕ;  x✝ : b ∈ range (i + 1)  ⊢ ↑(i.choose b) * (k ^ b * mom m v (i - b) * (↑(j.choose a) * (l ^ a * mom n w (j - a) * mom c α (b + a)))) = ↑(j.choose a) * (l ^ a * mom n w (j - a) * (↑(i.choose b) * (k ^ b * mom m v (i - b) * mom c α (b + a)))) -/ ring
theorem BM_s (k m v l n w c α i j) : BM k m v l n w c α (i + 1) j = (m + k * c) * BM k m v l n w c α i j + i * (v + k * k * α) * BM k m v l n w c α (i - 1) j + j * (k * l * α) * BM k m v l n w c α i (j - 1) := by
  have e (a b : ℕ) : mom c α (a + 1 + b) = c * mom c α (a + b) + α * (a * mom c α (a - 1 + b)) + α * (b * mom c α (a + (b - 1))) := by
    have x : a * mom c α (a - 1 + b) = a * mom c α (a + b - 1) := by rcases a with _ | a; simp; congr 2; /-> ⊢ a + 1 - 1 + b = a + 1 + b - 1 -/ omega
    have y : b * mom c α (a + (b - 1)) = b * mom c α (a + b - 1) := by rcases b with _ | b; simp; /-> x : ↑a * mom c α (a - 1 + (b + 1)) = ↑a * mom c α (a + (b + 1) - 1)  ⊢ ↑(b + 1) * mom c α (a + (b + 1 - 1)) = ↑(b + 1) * mom c α (a + (b + 1) - 1) -/ rfl
    rw [x, y, add_right_comm, mom_succ]; push_cast; /-> ⊢ c * mom c α (a + b) + (↑a + ↑b) * α * mom c α (a + b - 1) = c * mom c α (a + b) + α * (↑a * mom c α (a + b - 1)) + α * (↑b * mom c α (a + b - 1)) -/ ring
  simp only [BM, TT_s, e, TT_add, TT_mul, fun a => TT_d l n w j fun b => mom c α (a + b)]
  rw [TT_d k m v i fun a => TT l n w j fun b => mom c α (a + b)]; ring
theorem BM_eq {k m v l n w c α k' m' v' l' n' w' c' α' : ℝ} (h1 : m + k * c = m' + k' * c') (h2 : v + k * k * α = v' + k' * k' * α') (h3 : n + l * c = n' + l' * c') (h4 : w + l * l * α = w' + l' * l' * α')
    (h5 : k * l * α = k' * l' * α') (i j) : BM k m v l n w c α i j = BM k' m' v' l' n' w' c' α' i j := by
  induction i using Nat.strong_induction_on generalizing j with | _ i ih
  --> ih : ∀ m_1 < i, ∀ (j : ℕ), BM k m v l n w c α m_1 j = BM k' m' v' l' n' w' c' α' m_1 j
  rcases i with _ | i
  --> ih : ∀ m_1 < 0, ∀ (j : ℕ), BM k m v l n w c α m_1 j = BM k' m' v' l' n' w' c' α' m_1 j
  --> ⊢ BM k m v l n w c α 0 j = BM k' m' v' l' n' w' c' α' 0 j
  · rw [BM_sym, BM_sym k']; clear ih
    --> ⊢ BM l n w k m v c α j 0 = BM l' n' w' k' m' v' c' α' j 0
    induction j using Nat.strong_induction_on with | _ j ih
    --> ih : ∀ m_1 < j, BM l n w k m v c α m_1 0 = BM l' n' w' k' m' v' c' α' m_1 0
    rcases j with _ | j; /-> ih : ∀ m_1 < 0, BM l n w k m v c α m_1 0 = BM l' n' w' k' m' v' c' α' m_1 0  ⊢ BM l n w k m v c α 0 0 = BM l' n' w' k' m' v' c' α' 0 0 -/ simp [BM, TT, Bn, mom]
    --> ih : ∀ m_1 < j + 1, BM l n w k m v c α m_1 0 = BM l' n' w' k' m' v' c' α' m_1 0
    --> ⊢ BM l n w k m v c α (j + 1) 0 = BM l' n' w' k' m' v' c' α' (j + 1) 0
    rw [BM_s, BM_s, ih j (by omega), ih (j - 1) (by omega), h3, h4]; /-> ⊢ (n' + l' * c') * BM l' n' w' k' m' v' c' α' j 0 + ↑j * (w' + l' * l' * α') * BM l' n' w' k' m' v' c' α' (j - 1) 0 + ↑0 * (l * k * α) * BM l' n' w' k' m' v' c' α' j 0 = (n' + l' * c') * BM l' n' w' k' m' v' c' α' j 0 + ↑j * (w' + l' * l' * α') * BM l' n' w' k' m' v' c' α' (j - 1) 0 + ↑0 * (l' * k' * α') * BM l' n' w' k' m' v' c' α' j (0 - 1) -/ simp
  --> ih : ∀ m_1 < i + 1, ∀ (j : ℕ), BM k m v l n w c α m_1 j = BM k' m' v' l' n' w' c' α' m_1 j
  --> ⊢ BM k m v l n w c α (i + 1) j = BM k' m' v' l' n' w' c' α' (i + 1) j
  · rw [BM_s, BM_s, ih i (by omega), ih i (by omega), ih (i - 1) (by omega), h1, h2, h5]
theorem M2_BM (s p q g x y i j) : M2 s p q g x y i j = BM 1 0 0 (g / q) (s / (2 * q) * y) (s / (2 * q)) (s / (2 * (p - g * g / q)) * (x + g / q * y)) (s / (2 * (p - g * g / q))) i j := by
  have this (f : ℕ → ℝ) : TT 1 0 0 i f = f i := by
    induction i generalizing f with
    --> ⊢ TT 1 0 0 0 f = f 0
    | zero => simp [TT, Bn, mom]
    --> ih : ∀ (f : ℕ → ℝ), TT 1 0 0 i f = f i  ⊢ TT 1 0 0 (i + 1) f = f (i + 1)
    | succ i ih => simp [TT_s, ih]
  rw [BM, this, M2, TT, Bn]; scs t; /-> t : ℕ;  x✝ : t ∈ range (j + 1)  ⊢ ↑(j.choose t) * (g / q) ^ t * mom … (s / (2 * (p - g * g / q))) (i + t) * mom (s / (2 * q) * y) (s / (2 * q)) (j - t) = ↑(j.choose t) * ((g / q) ^ t * mom (s / (2 * q) * y) (s / (2 * q)) (j - t) * mom (s / (2 * (p - g * g / q)) * (x + g / q * y)) (s / (2 * (p - g * g / q))) (i + t)) -/ ring
theorem herm {s p q g x y v w α c : ℝ} (hs : s = 1 ∨ s = -1) (hp : 0 < p) (hq : 0 < q) (hg : 0 < g) (hv : v = s / (2 * p)) (hw : w = s / (2 * q)) (ha : α = -1 / (v + w + s / (2 * g))) (hc : c = α * (v * x - w * y)) (i j) :
    N2 s (p + g) (q + g) g x y * M2 s (p + g) (q + g) g x y i j =
      Real.pi / √(p * q + g * (p + q)) * Real.exp ((v * x * x + w * y * y + c * (v * x - w * y)) / 2) * BM v (v * x) v (-w) (w * y) w c α i j := by
  obtain ⟨d, hd⟩ : ∃ d, d = p * q + g * (p + q) := ⟨_, rfl⟩
  have d0 : 0 < d := by rw [hd]; /-> ⊢ 0 < p * q + g * (p + q) -/ positivity
  have e : p + g - g * g / (q + g) = d / (q + g) := by rw [hd]; field_simp; /-> ⊢ (p + g) * (q + g) - g ^ 2 = p * q + g * (p + q) -/ ring
  have s0 : s ≠ 0 := by rcases hs with rfl | rfl <;> simp
  have a : α = -(2 * p * q * g / (s * d)) := by
    rw [ha, show v + w + s / (2 * g) = s * d / (2 * p * q * g) by rw [hv, hw, hd]; field_simp; ring]; /-> ⊢ -1 / (s * d / (2 * p * q * g)) = -(2 * p * q * g / (s * d)) -/ field_simp
  rw [M2_BM, N2, e, ← hd]; clear ha; subst hc a hv hw
  refine congrArg₂ _ (congrArg₂ _ ?_ (congrArg _ ?_)) (BM_eq ?_ ?_ ?_ ?_ ?_ i j)
  --> ⊢ √(Real.pi / (d / (q + g))) * √(Real.pi / (q + g)) = Real.pi / √d
  · rw [← Real.sqrt_mul (by positivity), show Real.pi / (d / (q + g)) * (Real.pi / (q + g)) = Real.pi ^ 2 / d by field_simp, Real.sqrt_div (sq_nonneg _), Real.sqrt_sq Real.pi_pos.le]
  --> ⊢ s * ((x + g / (q + g) * y) ^ 2 / (d / (q + g)) + y ^ 2 / (q + g)) / 4 = (s / (2 * p) * x * x + s / (2 * q) * y * y + -(2 * p * q * g / (s * d)) * (s / (2 * p) * x - s / (2 * q) * y) * (s / (2 * p) * x - s / (2 * q) * y)) / 2
  all_goals field_simp; try (subst hd; ring)
end

/-! ## Two-electron integrals -/
noncomputable section
open Finset MeasureTheory Numerics
open scoped ComplexConjugate
def QA (s t u v d k : ℕ) : ℝ := -1 / (qv d s t + qv d u v + qs d / (2 * eE k))
def QC (s t u v d k : ℕ) : ℝ := QA s t u v d k * (qm d s t - qm d u v)
def QN (s t u v d k : ℕ) : ℝ := Real.pi / √(qe d s t * qe d u v + eE k * (qe d s t + qe d u v)) * Real.exp ((qm d s t * qb d s t + qm d u v * qb d u v + QC s t u v d k * (qm d s t - qm d u v)) / 2)
def QH (s t u v d n k : ℕ) : ℝ := (if d = 0 then eC k * qd s t * qd u v else 1) * QN s t u v d k * mo (QC s t u v d k) (QA s t u v d k) n
def QR (s t u v a b c : ℕ) : ℝ := if c % 2 = 1 then 0 else Σ< k : nE, QH s t u v 0 a k * QH s t u v 1 b k * QH s t u v 2 c k
def E1 (n d s t a : ℕ) (f : ℕ → ℝ) := Σ< i : (a + 1), qE n d s t a i * f i
def E3 (n s t a b c : ℕ) (f : ℕ → ℕ → ℕ → ℝ) := E1 n 2 s t c fun k => E1 n 1 s t b fun j => E1 n 0 s t a fun i => f i j k
def QI (s t u v a b c d e f : ℕ) : ℝ := if (c + f) % 2 = 1 then 0 else E3 1 u v d e f fun i j k => QR s t u v (a + i) (b + j) (c + k)
def QJ (s t u v a b c d e f : ℕ) : ℝ := if (c + f) % 2 = 1 then 0 else E3 1 u v d e f fun i j k => QR s t u v (mA (mJ (a + i) (b + j) (c + k))) (mB (mJ (a + i) (b + j) (c + k))) (mC (mJ (a + i) (b + j) (c + k)))
def eri (s t u v a b c d e f : ℕ) : ℝ := E3 0 s t a b c fun i j k => QI s t u v i j k d e f
def eri4 (a b c d : ℕ) := sgn (pb a) * sgn (pb c) * eri (pS a) (pS b) (pS c) (pS d) (pa a + pa b) (pb a + pb b) (pc a + pc b) (pa c + pa d) (pb c + pb d) (pc c + pc d)
def NM (s t u v d k i j : ℕ) := N2 (qs d) (qe d s t + eE k) (qe d u v + eE k) (eE k) (qb d s t) (qb d u v) * M2 (qs d) (qe d s t + eE k) (qe d u v + eE k) (eE k) (qb d s t) (qb d u v) i j
theorem qe_p (d s t) : 0 < qe d s t := by unfold qe; split_ifs; /-> h✝ : d = 2  ⊢ 0 < spZ s t -/ exacts [add_pos (sZ_p _) (sZ_p _), add_pos (sP_p _) (sP_p _)]
variable [Fact Facts]
theorem eri_eq (s t u v a b c d e f) : eri s t u v a b c d e f = Σ< k : nE, eC k * qd s t * qd u v * (NM s t u v 0 k a d * NM s t u v 1 k b e * NM s t u v 2 k c f) := by
  have z (s t) : qm 2 s t = 0 := by simp [qm, qb]
  have h1 (a b c) : QI s t u v a b c d e f = E3 1 u v d e f fun i j k => QR s t u v (a + i) (b + j) (c + k) := ite_eq_right_iff.2 fun o => Eq.symm (sum_eq_zero (s := range (f + 1)) fun n h => by
    --> o : (c + f) % 2 = 1;  n : ℕ;  h : n ∈ range (f + 1)
    --> ⊢ qE 1 2 u v f n * (fun k => E1 1 1 u v e fun j => E1 1 0 u v d fun i => (fun i j k => QR s t u v (a + i) (b + j) (c + k)) i j k) n = 0
    rw [mem_range] at h; have x : (c + n) % 2 = 1 ∨ (f - n) % 2 = 1 := by omega
    --> h : n < f + 1
    rcases x with k | k; simp [QR, k, E1]; /-> k : (f - n) % 2 = 1 -/ simp [qE, mo_eq, z, mom_odd _ _ k])
  have h2 (a b c) : QR s t u v a b c = Σ< k : nE, QH s t u v 0 a k * QH s t u v 1 b k * QH s t u v 2 c k := ite_eq_right_iff.2 fun o => by simp [QH, mo_eq, QC, z, mom_odd _ _ o]
  have S (n d s t a) (f : ℕ → ℕ → ℝ) : E1 n d s t a (fun i => Σ< k : nE, f i k) = Σ< k : nE, E1 n d s t a fun i => f i k := by simp only [E1, mul_sum]; /-> ⊢ ∑ x ∈ range (a + 1), ∑ i ∈ range nE, qE n d s t a x * f x i = ∑ k ∈ range nE, ∑ x ∈ range (a + 1), qE n d s t a x * f x k -/ exact sum_comm
  have L (n d s t a c) (f : ℕ → ℝ) : E1 n d s t a (fun i => c * f i) = c * E1 n d s t a f := by simp only [E1, mul_sum]; scs i; /-> i : ℕ;  x✝ : i ∈ range (a + 1)  ⊢ qE n d s t a i * (c * f i) = c * (qE n d s t a i * f i) -/ ring
  have R (n d s t a c) (f : ℕ → ℝ) : E1 n d s t a (fun i => f i * c) = E1 n d s t a f * c := by simp only [E1, sum_mul, mul_assoc]
  simp only [eri, h1, h2, E3, S]; sc k hk
  --> k : ℕ;  hk : k ∈ range nE
  --> ⊢ (E1 0 2 s t c fun i => E1 0 1 s t b fun i_1 => E1 0 0 s t a fun i_2 => E1 1 2 u v f fun i_3 => E1 1 1 u v e fun i_4 => E1 1 0 u v d fun i_5 => QH s t u v 0 (i_2 + i_5) k * QH s t u v 1 (i_1 + i_4) k * QH s t u v 2 (i + i_3) k) = …
  have H (d i j) : NM s t u v d k i j = QN s t u v d k * E1 0 d s t i fun a => E1 1 d u v j fun b => mo (QC s t u v d k) (QA s t u v d k) (a + b) :=
    (herm (v := qv d s t) (w := qv d u v) (α := QA s t u v d k) (c := QC s t u v d k) (by unfold qs; split_ifs <;> simp) (qe_p ..) (qe_p ..) (F.epos k (mem_range.1 hk)) rfl rfl rfl rfl i j).trans
      (congrArg (QN s t u v d k * ·) (by simp only [BM, TT, Bn, E1, qE, bino, sgn, mo_eq, qm, pow_zero, pow_one, one_mul, neg_mul, mul_assoc]))
  simp only [H, QH, L, R, if_true, one_ne_zero, if_false, Nat.reduceEqDiff]; ring
theorem eri4_I {a b c d} (ha : a < nUP) (hb : b < nUP) (hc : c < nUP) (hd : d < nUP) :
    HasI (fun z : Space × Space => WU (z.1 - z.2) * (conj ((pr (nP + a)).f z.1) * (pr (nP + b)).f z.1) * (conj ((pr (nP + c)).f z.2) * (pr (nP + d)).f z.2)) (eri4 (nP + a) (nP + b) (nP + c) (nP + d) : ℂ) := by
  have ux (s) : uX s = sX s - 1.63 := ite_eq_left_iff.2 fun h => by rw [sX, XA, if_neg (by omega), if_neg (by omega), sub_self]
  have z {a} (h : a < nUP) : sC (pS (nP + a)) = 1.63 := by simp [sC, (F.udeg a h).1]
  generalize (1.63 : ℝ) = C at ux z
  --> C : ℝ;  ux : ∀ (s : ℕ), uX s = sX s - C;  z : ∀ {a : ℕ}, a < nUP → sC (pS (nP + a)) = C
  have G (s t x) : conj (GS s x) * GS t x = qd s t * G3 (qe 0 s t) (qe 2 s t) (qb 0 s t) (qb 1 s t) 0 (x - ax C) := by
    simp only [GS_cm, qd, G3, Complex.ofReal_exp, ← Complex.exp_add]; congr 1; simp [qe, qb, ux, spX, spD, spP]; ring
  have e {a b} (ha : a < nUP) (hb : b < nUP) (x) : conj ((pr (nP + a)).f x) * (pr (nP + b)).f x = (-1) ^ pb (nP + a) * mono (pa (nP + a) + pa (nP + b)) (pb (nP + a) + pb (nP + b)) (pc (nP + a) + pc (nP + b)) (x - ax C) * (conj (GS (pS (nP + a)) x) * GS (pS (nP + b)) x) := by
    rw [pr_f, pr_f, z ha, z hb, map_mul, mul_mul_mul_comm, mono_cm]
  simp only [e ha hb, e hc hd, G, eri4]; generalize pS (nP + a) = s, pS (nP + b) = t, pS (nP + c) = u, pS (nP + d) = v
  --> s t u v : ℕ  ⊢ (long)
  generalize pa (nP + a) + _ = a1, pb (nP + a) + _ = a2, pc (nP + a) + _ = a3, pa (nP + c) + _ = b1, pb (nP + c) + _ = b2, pc (nP + c) + _ = b3
  --> a1 a2 a3 b1 b2 b3 : ℕ
  --> ⊢ HasI (fun z => ↑(WU (z.1 - z.2)) * ((-1) ^ pb (nP + a) * mono a1 a2 a3 (z.1 - ax C) * (↑(qd s t) * G3 (qe 0 s t) (qe 2 s t) (qb 0 s t) (qb 1 s t) 0 (z.1 - ax C))) * ((-1) ^ pb (nP + c) * mono b1 b2 b3 (z.2 - ax C) * (↑(qd u v) * G3 (qe 0 u v) (qe 2 u v) (qb 0 u v) (qb 1 u v) 0 (z.2 - ax C)))) ↑(sgn (pb (nP + a)) * sgn (pb (nP + c)) * eri s t u v a1 a2 a3 b1 b2 b3)
  simp only [eri_eq, WU, mul_sum, Complex.ofReal_sum, sum_mul]; refine .sum _ fun k hk => ?_
  --> k : ℕ;  hk : k ∈ range nE
  --> ⊢ HasI (fun z => ↑(eC k * gs (eE k) (z.1 - z.2)) * … * …) ↑(… * (eC k * qd s t * qd u v * (NM s t u v 0 k a1 b1 * NM s t u v 1 k a2 b2 * NM s t u v 2 k a3 b3)))
  have g := F.epos k (mem_range.1 hk)
  --> g : 0 < eE k
  have I : HasI _ ((NM s t u v 0 k a1 b1 * NM s t u v 1 k a2 b2 * NM s t u v 2 k a3 b3 : ℝ) : ℂ) := G6_I (add_pos (qe_p 0 u v) g) (schur_pos (qe_p 0 s t) (qe_p 0 u v) g.le rfl) (add_pos (qe_p 2 u v) g) (schur_pos (qe_p 2 s t) (qe_p 2 u v) g.le rfl)
    (qb 0 s t) (qb 1 s t) (qb 0 u v) (qb 1 u v) a1 a2 a3 b1 b2 b3
  --> I : HasI (fun x => mono a1 a2 a3 x.1 * mono b1 b2 b3 x.2 * (G3 (qe 0 s t + eE k) (qe 2 s t + eE k) (qb 0 s t) (qb 1 s t) 0 x.1 * G3 (qe 0 u v + eE k) (qe 2 u v + eE k) (qb 0 u v) (qb 1 u v) 0 x.2 * Complex.exp (2 * ↑(eE k) * (↑(x.1.ofLp 0) * ↑(x.2.ofLp 0) + ↑(x.1.ofLp 1) * ↑(x.2.ofLp 1) + ↑(x.1.ofLp 2) * ↑(x.2.ofLp 2))))) ↑(NM s t u v 0 k a1 b1 * NM s t u v 1 k a2 b2 * NM s t u v 2 k a3 b3)
  have m := measurePreserving_sub_right volume (ax C)
  --> m : MeasurePreserving (fun x => x - ax C) volume volume
  obtain ⟨E, mE, hE⟩ : ∃ E : Space × Space ≃ᵐ Space × Space, MeasurePreserving E volume volume ∧ ∀ x, E x = (x.1 - ax C, x.2 - ax C) := ⟨.prodCongr (.subRight (ax C)) (.subRight (ax C)), m.prod m, fun _ => rfl⟩
  refine ((I.comp E mE).mul ((-1) ^ pb (nP + a) * (-1) ^ pb (nP + c) * eC k * qd s t * qd u v)).cg (fun x => ?_) (by simp only [sgn]; push_cast; /-> ⊢ (-1) ^ pb (nP + a) * (-1) ^ pb (nP + c) * (↑(eC k) * ↑(qd s t) * ↑(qd u v) * (↑(NM s t u v 0 k a1 b1) * ↑(NM s t u v 1 k a2 b2) * ↑(NM s t u v 2 k a3 b3))) = (-1) ^ pb (nP + a) * (-1) ^ pb (nP + c) * ↑(eC k) * ↑(qd s t) * ↑(qd u v) * (↑(NM s t u v 0 k a1 b1) * ↑(NM s t u v 1 k a2 b2) * ↑(NM s t u v 2 k a3 b3)) -/ ring)
  --> x : Space × Space  ⊢ (long)
  rw [hE, ← sub_sub_sub_cancel_right x.1 x.2 (ax C)]; dsimp only; generalize x.1 - ax C = y, x.2 - ax C = w
  --> y w : Space  ⊢ (long)
  generalize qe 0 s t = p, qe 2 s t = z, qe 0 u v = q, qe 2 u v = r
  --> p z q r : ℝ  ⊢ (long)
  have this (a b c d) : gs (eE k) (y - w) * G3 p z a b 0 y * G3 q r c d 0 w = G3 (p + eE k) (z + eE k) a b 0 y * G3 (q + eE k) (r + eE k) c d 0 w * Complex.exp (2 * eE k * (y 0 * w 0 + y 1 * w 1 + y 2 * w 2)) := by
    simp only [gs, G3, snorm3, Complex.ofReal_exp, ← Complex.exp_add, PiLp.sub_apply]; congr 1; push_cast; ring
  rw [← this, Complex.ofReal_mul]; ring
theorem uO_s (s) : uO (s + 1) = uO s + uN s := sum_range_succ uN s
theorem uO_lt {s m} (h : s < nUS) (k : m ∈ range (uN s)) : uO s + m < nUP := by
  have : uO (s + 1) ≤ uO nUS := sum_le_sum_of_subset (range_subset_range.2 h)
  rw [uO_s, F.ushell.1] at this; rw [mem_range] at k; /-> k : m < uN s;  this : uO s + uN s ≤ nUP -/ omega
theorem uO_S {s m} (h : s < nUS) (k : m ∈ range (uN s)) : pS (nP + (uO s + m)) = s := (F.ushell.2 s h).2 m (mem_range.1 k)
theorem bra_eq {s t u v a b c d} (hs : s < nUS) (ht : t < nUS) (hu : u < nUS) (hv : v < nUS) (ha : a ∈ range (uN s)) (hb : b ∈ range (uN t)) (hc : c ∈ range (uN u)) (hd : d ∈ range (uN v)) :
    eri4 (nP + (uO s + a)) (nP + (uO t + b)) (nP + (uO u + c)) (nP + (uO v + d)) = sgn (pb (nP + (uO u + c))) * Σ< y : (mN (uL s + uL t)), braC s t y (a * uN t + b) *
      QJ s t u v (mA y) (mB y) (mC y) (mA (mI (uO u + c) (uO v + d))) (mB (mI (uO u + c) (uO v + d))) (mC (mI (uO u + c) (uO v + d))) := by
  have g {s t a b} (hs : s < nUS) (ht : t < nUS) (ha : a ∈ range (uN s)) (hb : b ∈ range (uN t)) : pa (nP + (uO s + a)) + pa (nP + (uO t + b)) + (pb (nP + (uO s + a)) + pb (nP + (uO t + b))) + (pc (nP + (uO s + a)) + pc (nP + (uO t + b))) ≤ uL s + uL t ∧ uL s + uL t < 7 := by
    obtain ⟨-, x, y, -⟩ := F.udeg _ (uO_lt hs ha); obtain ⟨-, z, w, -⟩ := F.udeg _ (uO_lt ht hb); rw [uO_S hs ha] at x y; rw [uO_S ht hb] at z w; /-> x : pa (nP + (uO s + a)) + pb (nP + (uO s + a)) + pc (nP + (uO s + a)) ≤ uL s;  y : uL s ≤ 3;  z : pa (nP + (uO t + b)) + pb (nP + (uO t + b)) + pc (nP + (uO t + b)) ≤ uL t;  w : uL t ≤ 3 -/ omega
  have x := g hs ht ha hb; have y := g hu hv hc hd
  --> x : pa (nP + (uO s + a)) + pa (nP + (uO t + b)) + (pb (nP + (uO s + a)) + pb (nP + (uO t + b))) + (pc (nP + (uO s + a)) + pc (nP + (uO t + b))) ≤ uL s + uL t ∧ uL s + uL t < 7
  --> y : pa (nP + (uO u + c)) + pa (nP + (uO v + d)) + (pb (nP + (uO u + c)) + pb (nP + (uO v + d))) + (pc (nP + (uO u + c)) + pc (nP + (uO v + d))) ≤ uL u + uL v ∧ uL u + uL v < 7
  simp only [eri4, uO_S hs ha, uO_S ht hb, uO_S hu hc, uO_S hv hd, braC, dm1 (mem_range.1 hb), dm2 (mem_range.1 hb), mI]
  generalize pa (nP + (uO s + a)) + pa _ = a1, pb (nP + (uO s + a)) + pb _ = a2, pc (nP + (uO s + a)) + pc _ = a3, pa (nP + (uO u + c)) + pa _ = b1, pb (nP + (uO u + c)) + pb _ = b2, pc (nP + (uO u + c)) + pc _ = b3 at x y ⊢
  --> a1 a2 a3 b1 b2 b3 : ℕ;  x : a1 + a2 + a3 ≤ uL s + uL t ∧ uL s + uL t < 7
  --> y : b1 + b2 + b3 ≤ uL u + uL v ∧ uL u + uL v < 7  ⊢ (long)
  obtain ⟨p1, p2, p3, -⟩ := F.umono a1 (by omega) a2 (by omega) a3 (by omega); obtain ⟨q1, q2, q3, -⟩ := F.umono b1 (by omega) b2 (by omega) b3 (by omega)
  --> p1 : mA (mJ a1 a2 a3) = a1;  p2 : mB (mJ a1 a2 a3) = a2;  p3 : mC (mJ a1 a2 a3) = a3
  --> q1 : mA (mJ b1 b2 b3) = b1;  q2 : mB (mJ b1 b2 b3) = b2;  q3 : mC (mJ b1 b2 b3) = b3  ⊢ (long)
  rw [p1, p2, p3, q1, q2, q3]; simp only [eri, E3, E1, mul_sum, sum_mul]; rw [rot3, sum_comm]; symm; rw [rot4]; sc i hi; sc j hj; sc k hk; rw [mem_range] at hi hj hk
  --> i : ℕ;  hi : i < a1 + 1;  j : ℕ;  hj : j < a2 + 1;  k : ℕ;  hk : k < a3 + 1
  --> ⊢ ∑ a_1 ∈ range (mN (uL s + uL t)), sgn (pb (nP + (uO u + c))) * ((sgn (pb (nP + (uO s + a))) * if mJ i j k = a_1 then qE 0 0 s t a1 i * qE 0 1 s t a2 j * qE 0 2 s t a3 k else 0) * QJ s t u v (mA a_1) (mB a_1) (mC a_1) b1 b2 b3) = sgn (pb (nP + (uO s + a))) * sgn (pb (nP + (uO u + c))) * (qE 0 2 s t a3 k * (qE 0 1 s t a2 j * (qE 0 0 s t a1 i * QI s t u v i j k b1 b2 b3)))
  obtain ⟨p1, p2, p3, l⟩ := F.umono i (by omega) j (by omega) k (by omega)
  --> p1 : mA (mJ i j k) = i;  p2 : mB (mJ i j k) = j;  p3 : mC (mJ i j k) = k
  --> l : ∀ l < 7, l < i + j + k ∨ mJ i j k < mN l
  have J : QI s t u v i j k b1 b2 b3 = QJ s t u v i j k b1 b2 b3 := if_congr .rfl rfl (by
    --> ⊢ (E3 1 u v b1 b2 b3 fun i_1 j_1 k_1 => QR s t u v (i + i_1) (j + j_1) (k + k_1)) = E3 1 u v b1 b2 b3 fun i_1 j_1 k_1 => QR s t u v (mA (mJ (i + i_1) (j + j_1) (k + k_1))) (mB (mJ (i + i_1) (j + j_1) (k + k_1))) (mC (mJ (i + i_1) (j + j_1) (k + k_1)))
    simp only [E3, E1, mul_sum]; sc n hn; sc m hm; sc o ho; rw [mem_range] at hn hm ho
    --> n : ℕ;  hn : n < b3 + 1;  m : ℕ;  hm : m < b2 + 1;  o : ℕ;  ho : o < b1 + 1
    --> ⊢ qE 1 2 u v b3 n * (qE 1 1 u v b2 m * (qE 1 0 u v b1 o * QR s t u v (i + o) (j + m) (k + n))) = qE 1 2 u v b3 n * (qE 1 1 u v b2 m * (qE 1 0 u v b1 o * QR s t u v (mA (mJ (i + o) (j + m) (k + n))) (mB (mJ (i + o) (j + m) (k + n))) (mC (mJ (i + o) (j + m) (k + n)))))
    obtain ⟨r1, r2, r3, -⟩ := F.umono (i + o) (by omega) (j + m) (by omega) (k + n) (by omega); /-> r1 : mA (mJ (i + o) (j + m) (k + n)) = i + o;  r2 : mB (mJ (i + o) (j + m) (k + n)) = j + m;  r3 : mC (mJ (i + o) (j + m) (k + n)) = k + n -/ rw [r1, r2, r3])
  rw [J, sum_eq_single_of_mem (mJ i j k) (mem_range.2 ((l _ x.2).resolve_left (by omega))) fun y _ n => by simp [n.symm], if_pos rfl, p1, p2, p3]; /-> ⊢ sgn (pb (nP + (uO u + c))) * (sgn (pb (nP + (uO s + a))) * (qE 0 0 s t a1 i * qE 0 1 s t a2 j * qE 0 2 s t a3 k) * QJ s t u v i j k b1 b2 b3) = … * (qE 0 2 s t a3 k * (qE 0 1 s t a2 j * (qE 0 0 s t a1 i * QJ s t u v i j k b1 b2 b3))) -/ ring
end

/-! ## The density matrices of a determinant with double excitations -/
noncomputable section
open Finset Numerics FK
open scoped RealInnerProductSpace
variable [Fact Facts]
theorem tt_l {i j a b} (hi : i < 24) (hj : j < 24) (ha : a < nVi) (hb : b < nVi) : tt j i a b = - tt i j a b := by
  have := congrArg (Nat.cast : ℕ → ℝ) (F.amp i hi j hj a ha b hb).1; push_cast at this; unfold tt; /-> this : ↑(tN i j a b) + ↑(tN j i a b) = 65536  ⊢ ↑(tN j i a b) - 32768 = -(↑(tN i j a b) - 32768) -/ linarith only [this]
theorem tt_r {i j a b} (hi : i < 24) (hj : j < 24) (ha : a < nVi) (hb : b < nVi) : tt i j b a = - tt i j a b := by
  have := congrArg (Nat.cast : ℕ → ℝ) (F.amp i hi j hj a ha b hb).2.1; push_cast at this; unfold tt; /-> this : ↑(tN i j a b) + ↑(tN i j b a) = 65536  ⊢ ↑(tN i j b a) - 32768 = -(↑(tN i j a b) - 32768) -/ linarith only [this]
theorem tMul_eq {i j a b k l c d} (hi : i < 24) (hj : j < 24) (ha : a < nVi) (hb : b < nVi) (hk : k < 24) (hl : l < 24) (hc : c < nVi) (hd : d < nVi) :
    (tMul (tN i j a b) (tN k l c d) : ℝ) = 2147483648 + 2 * (tt i j a b * tt k l c d) := by
  rw [tMul, Nat.cast_add, Nat.cast_mul, Nat.cast_mul, Nat.cast_sub (Nat.le.intro (F.amp i hi j hj a ha b hb).1), Nat.cast_sub (Nat.le.intro (F.amp k hk l hl c hc d hd).1), tt, tt]; push_cast; /-> ⊢ ↑(tN i j a b) * ↑(tN k l c d) + (65536 - ↑(tN i j a b)) * (65536 - ↑(tN k l c d)) = 2147483648 + 2 * ((↑(tN i j a b) - 32768) * (↑(tN k l c d) - 32768)) -/ ring
theorem tSum {n m} {f : ℕ → ℕ → ℕ} {g : ℕ → ℕ → ℝ} (h : ∀ i < n, ∀ j < m, (f i j : ℝ) = 2147483648 + 2 * g i j) : ((Σ< i : n, Σ< j : m, f i j : ℕ) : ℝ) - (n * m * 2147483648 : ℕ) = 2 * Σ< i : n, Σ< j : m, g i j := by
  push_cast; rw [sum_congr rfl fun i hi => sum_congr rfl fun j hj => h i (mem_range.1 hi) j (mem_range.1 hj)]; simp only [sum_add_distrib, ← mul_sum, sum_const, card_range, nsmul_eq_mul]; /-> ⊢ ↑m * (↑n * 2147483648) + 2 * ∑ i ∈ range n, ∑ i_1 ∈ range m, g i i_1 - ↑n * ↑m * 2147483648 = … -/ ring
theorem lSum (w) {n la lb} (hw : w < 2) (hn : (if w = 0 then 24 else nVi) = n) (hl : la < 6) (x y : ℕ → ℕ → ℕ) (hx : ∀ i < 24, ∀ j < n, x i j ≤ 65536 ∧ (x i j = 32768 ∨ clLb w (i * n + j) = la))
    (hy : ∀ i < 24, ∀ j < n, y i j ≤ 65536 ∧ (y i j = 32768 ∨ clLb w (i * n + j) = lb)) (k : ℝ) :
    (if la = lb then (((Σ< t : (clN w la), tMul (x (clJ w la t / n) (clJ w la t % n)) (y (clJ w lb t / n) (clJ w lb t % n)) : ℕ) : ℝ) - (clN w la * 2147483648 : ℕ)) / k else 0) =
      (((Σ< i : 24, Σ< j : n, tMul (x i j) (y i j) : ℕ) : ℝ) - (24 * n * 2147483648 : ℕ)) / k := by
  have c (n) (f : ℕ → ℕ) (m : ℕ) : ((Σ< i : n, f i : ℕ) : ℝ) - (n * m : ℕ) = Σ< i : n, ((f i : ℝ) - m) := by simp
  have z (e) (h : e ∈ range (24 * n)) : tMul (x (e / n) (e % n)) (y (e / n) (e % n)) = 2147483648 ∨ clLb w e = la ∧ clLb w e = lb := by
    rw [mem_range] at h; have a : e / n < 24 := Nat.div_lt_of_lt_mul (by omega)
    --> h : e < 24 * n
    have b : e % n < n := Nat.mod_lt _ (by omega)
    have p := hx _ a _ b; have q := hy _ a _ b; rw [Nat.div_add_mod'] at p q; generalize x (e / n) (e % n) = u, y (e / n) (e % n) = v at p q
    --> u v : ℕ;  p : u ≤ 65536 ∧ (u = 32768 ∨ clLb w e = la);  q : v ≤ 65536 ∧ (v = 32768 ∨ clLb w e = lb)
    --> ⊢ tMul u v = 2147483648 ∨ clLb w e = la ∧ clLb w e = lb
    have t (u) (h : u ≤ 65536) : tMul 32768 u = 2147483648 := by rw [tMul, show 65536 - 32768 = 32768 by norm_num, ← Nat.mul_add, Nat.add_sub_cancel' h]
    rcases p.2 with r | r; /-> r : u = 32768 -/ exact .inl (by rw [r, t _ q.1])
    --> r : clLb w e = la
    rcases q.2 with s | s; /-> s : v = 32768 -/ exact .inl (by rw [s, ← t _ p.1, tMul, tMul, Nat.mul_comm u, Nat.mul_comm (65536 - u)])
    --> s : clLb w e = lb
    exact .inr ⟨r, s⟩
  rw [← sum_dm 24 n fun i j => tMul (x i j) (y i j), c, c]; generalize 2147483648 = m at z ⊢; split_ifs with e
  --> m : ℕ
  --> z : ∀ e ∈ range (24 * n), tMul (x (e / n) (e % n)) (y (e / n) (e % n)) = m ∨ clLb w e = la ∧ clLb w e = lb
  --> e : la = lb
  --> ⊢ (∑ i ∈ range (clN w la), (↑(tMul (x (clJ w la i / n) (clJ w la i % n)) (y (clJ w lb i / n) (clJ w lb i % n))) - ↑m)) / k = (∑ i ∈ range (24 * n), (↑(tMul (x (i / n) (i % n)) (y (i / n) (i % n))) - ↑m)) / k
  · subst e; have h := F.clist w hw la hl; rw [hn] at h; congr 1
    --> hy : ∀ i < 24, ∀ j < n, y i j ≤ 65536 ∧ (y i j = 32768 ∨ clLb w (i * n + j) = la)
    --> z : ∀ e ∈ range (24 * n), tMul (x (e / n) (e % n)) (y (e / n) (e % n)) = m ∨ clLb w e = la ∧ clLb w e = la
    --> h : (∀ t < clN w la, clJ w la t < 24 * n) ∧ ∀ e < 24 * n, (∑ t ∈ range (clN w la), if clJ w la t = e then 1 else 0) = 1 ∨ clLb w e ≠ la
    --> ⊢ ∑ i ∈ range (clN w la), (↑(tMul … (y (clJ w la i / n) (clJ w la i % n))) - ↑m) = ∑ i ∈ range (24 * n), …
    rw [sum_count (range _) (clJ w la) _ (fun k a => h.1 k (mem_range.1 a)) fun e => (tMul (x (e / n) (e % n)) (y (e / n) (e % n)) : ℝ) - m]; sc p hp
    --> p : ℕ;  hp : p ∈ range (24 * n)
    --> ⊢ (∑ x ∈ range (clN w la), if clJ w la x = p then 1 else 0) • (↑(tMul (x (p / n) (p % n)) (y (p / n) (p % n))) - ↑m) = ↑(tMul (x (p / n) (p % n)) (y (p / n) (p % n))) - ↑m
    rcases h.2 p (mem_range.1 hp) with e | e; rw [e, one_smul]; /-> e : clLb w p ≠ la -/ rw [(z p hp).resolve_right fun a => e a.1, sub_self, smul_zero]
  --> m : ℕ
  --> z : ∀ e ∈ range (24 * n), tMul (x (e / n) (e % n)) (y (e / n) (e % n)) = m ∨ clLb w e = la ∧ clLb w e = lb
  --> e : ¬la = lb
  --> ⊢ 0 = (∑ i ∈ range (24 * n), (↑(tMul (x (i / n) (i % n)) (y (i / n) (i % n))) - ↑m)) / k
  · rw [sum_eq_zero fun p hp => by rw [(z p hp).resolve_right fun a => e (a.1.symm.trans a.2), sub_self], zero_div]
theorem dVV_eq {a b c d} (ha : a < nVi) (hb : b < nVi) (hc : c < nVi) (hd : d < nVi) : dVV a b c d = (((Σ< i : 24, Σ< j : 24, tMul (tN i j a b) (tN i j c d) : ℕ) : ℝ) - (24 * 24 * 2147483648 : ℕ)) / 4 := by
  have h {a b} (ha : a < nVi) (hb : b < nVi) (i) (hi : i < 24) (j) (hj : j < 24) := And.intro (Nat.le.intro (F.amp i hi j hj a ha b hb).1) ((F.clab i hi j hj a ha b hb).2.2.imp_right And.left)
  --> h : ∀ {a b : ℕ}, a < nVi → b < nVi → ∀ i < 24, ∀ j < 24, tN i j a b ≤ 65536 ∧ (tN i j a b = 32768 ∨ clLb 0 (i * 24 + j) = vvLb a b)
  unfold dVV tVV; /-> ⊢ (if vvLb a b = vvLb c d then (↑(∑ t ∈ range (clN 0 (vvLb a b)), tMul (tN (clJ 0 (vvLb a b) t / 24) (clJ 0 (vvLb a b) t % 24) a b) (tN (clJ 0 (vvLb c d) t / 24) (clJ 0 (vvLb c d) t % 24) c d)) - ↑(clN 0 (vvLb a b) * 2147483648)) / 4 else 0) = … -/ exact lSum 0 (by omega) (if_pos rfl) (F.clab 0 (by omega) 0 (by omega) a ha b hb).1 (fun i j => tN i j a b) (fun i j => tN i j c d) (h ha hb) (h hc hd) 4
theorem dOV_eq {i a j b} (hi : i < 24) (ha : a < nVi) (hj : j < 24) (hb : b < nVi) : dOV i a j b = (((Σ< k : 24, Σ< c : nVi, tMul (tN i k a c) (tN j k b c) : ℕ) : ℝ) - (24 * nVi * 2147483648 : ℕ)) / 2 := by
  have h {i a} (hi : i < 24) (ha : a < nVi) (j) (hj : j < 24) (b) (hb : b < nVi) := And.intro (Nat.le.intro (F.amp i hi j hj a ha b hb).1) ((F.clab i hi j hj a ha b hb).2.2.imp_right And.right)
  --> h : ∀ {i a : ℕ}, i < 24 → a < nVi → ∀ j < 24, ∀ b < nVi, tN i j a b ≤ 65536 ∧ (tN i j a b = 32768 ∨ clLb 1 (j * nVi + b) = ovLb i a)
  unfold dOV tOV; /-> ⊢ (if ovLb i a = ovLb j b then (↑(∑ t ∈ range (clN 1 (ovLb i a)), tMul (tN i (clJ 1 (ovLb i a) t / nVi) a (clJ 1 (ovLb i a) t % nVi)) (tN j (clJ 1 (ovLb j b) t / nVi) b (clJ 1 (ovLb j b) t % nVi))) - ↑(clN 1 (ovLb i a) * 2147483648)) / 2 else 0) = … -/ exact lSum 1 (by omega) (if_neg one_ne_zero) (F.clab i hi i hi a ha b hb).2.1 (fun k c => tN i k a c) (fun k c => tN j k b c) (h hi ha) (h hj hb) 2
theorem doubles (D : FK (24 + nVi)) {z : D.H} (hz : ∀ p, D.a p z = 0) : ∃ u : D.H, (∀ i < 24, ∀ j < 24, ∀ a < nVi, ∀ b < nVi, D.a (24 + b) (D.a (24 + a) (D.a j (D.a i u))) = tt i j a b • z) ∧
    ∀ w m, (∀ i < 24, ∀ j < 24, ∀ a < nVi, ∀ b < nVi, tt i j a b = 0 ∨ w i + w j + w (24 + a) + w (24 + b) = m) → u ∈ D.Gr w m := by
  refine ⟨Σ< i : 24, Σ< j : 24, D.c i (D.c j (Σ< a : nVi, Σ< b : nVi, D.c (24 + a) (D.c (24 + b) ((tt i j a b / 4) • z)))), fun i hi j hj a ha b hb => ?_, fun w m h => ?_⟩
  --> i : ℕ;  hi : i < 24;  j : ℕ;  hj : j < 24;  a : ℕ;  ha : a < nVi;  b : ℕ;  hb : b < nVi
  --> ⊢ (D.a (24 + b)) ((D.a (24 + a)) ((D.a j) ((D.a i) (∑ i ∈ range 24, ∑ j ∈ range 24, (D.c i) ((D.c j) (∑ a ∈ range nVi, ∑ b ∈ range nVi, (D.c (24 + a)) ((D.c (24 + b)) ((tt i j a b / 4) • z)))))))) = tt i j a b • z
  · have p (i j) := pair (D := D) (n := nVi) (f := (24 + ·)) (fun i h j => by simp [OK, dl, h]) (X := fun a b => (tt i j a b / 4) • z) (by simp [hz]) ha hb
    --> p : ∀ (i j : ℕ), (D.a (24 + b)) ((D.a (24 + a)) (∑ k ∈ range nVi, ∑ l ∈ range nVi, (D.c (24 + k)) ((D.c (24 + l)) ((tt i j k l / 4) • z)))) = (tt i j a b / 4) • z - (tt i j b a / 4) • z
    rw [pair (D := D) (n := 24) (f := fun i => i) (fun i h j => OK_d (by omega) _) (fun k hk i j => by
      --> hi : i✝ < 24;  hj : j✝ < 24;  k : ℕ;  hk : k < 24
      --> ⊢ (D.a k) (∑ a ∈ range nVi, ∑ b ∈ range nVi, (D.c (24 + a)) ((D.c (24 + b)) ((tt i j a b / 4) • z))) = 0
      have o (a) : OK (24 + nVi) k (24 + a) = 0 := if_neg (by omega)
      simp [D.ac, o, hz]) hi hj, map_sub, map_sub, p, p, tt_l hi hj ha hb, tt_l hi hj hb ha, tt_r hi hj ha hb]; /-> ⊢ (tt i j a b / 4) • z - (-tt i j a b / 4) • z - ((-tt i j a b / 4) • z - (- -tt i j a b / 4) • z) = tt i j a b • z -/ module
  --> w : ℕ → ℝ;  m : ℝ
  --> h : ∀ i < 24, ∀ j < 24, ∀ a < nVi, ∀ b < nVi, tt i j a b = 0 ∨ w i + w j + w (24 + a) + w (24 + b) = m
  --> ⊢ ∑ i ∈ range 24, ∑ j ∈ range 24, (D.c i) ((D.c j) (∑ a ∈ range nVi, ∑ b ∈ range nVi, (D.c (24 + a)) ((D.c (24 + b)) ((tt i j a b / 4) • z)))) ∈ D.Gr w m
  simp only [map_sum, map_smul]; refine sum_mem fun i hi => sum_mem fun j hj => sum_mem fun a ha => sum_mem fun b hb => ?_; rw [mem_range] at hi hj ha hb
  --> i : ℕ;  hi : i < 24;  j : ℕ;  hj : j < 24;  a : ℕ;  ha : a < nVi;  b : ℕ;  hb : b < nVi
  --> ⊢ (tt i j a b / 4) • (D.c i) ((D.c j) ((D.c (24 + a)) ((D.c (24 + b)) z))) ∈ D.Gr w m
  rcases h i hi j hj a ha b hb with e | e; /-> e : tt i j a b = 0 -/ simp [e]
  --> e : w i + w j + w (24 + a) + w (24 + b) = m
  exact Submodule.smul_mem _ _ (gr_c (gr_c (gr_c (gr_c (gr_vac hz w) (by omega) rfl) (by omega) rfl) (by omega) rfl) (by omega) (by linarith only [e]))
theorem so_sum {σ} (h : σ < 2) (f : ℕ → ℝ) : Σ< k : (24 + nVi), soC σ k * f k = Σ< p : nMO, f (so σ p) := by
  rw [sum_count (range nMO) (so σ) _ (fun p hp => ((F.so σ h).1 p (mem_range.1 hp)).1) f]; /-> ⊢ … = ∑ e ∈ range (24 + nVi), (∑ x ∈ range nMO, if so σ x = e then 1 else 0) • f e -/ simp only [soC, nsmul_eq_mul]
theorem cid : ∃ (D : FK (24 + nVi)) (v : D.H), (∀ σ < 2, v ∈ D.Gr (fun k => soC σ k) (if σ = 0 then 17 else 7 : ℕ)) ∧
    ∀ p < 24 + nVi, ∀ q < 24 + nVi, ∀ r < 24 + nVi, ∀ s < 24 + nVi, rdmG p q r s = ⟪D.a q (D.a p v), D.a s (D.a r v)⟫ := by
  obtain ⟨D, z, hz, z1⟩ := vac (24 + nVi)
  --> D : FK (24 + nVi);  z : D.H;  hz : ∀ (p : ℕ), (D.a p) z = 0;  z1 : ⟪z, z⟫ = 1
  obtain ⟨u, T, G⟩ := doubles D hz
  --> u : D.H
  --> T : ∀ i < 24, ∀ j < 24, ∀ a < nVi, ∀ b < nVi, (D.a (24 + b)) ((D.a (24 + a)) ((D.a j) ((D.a i) u))) = tt i j a b • z
  --> G : ∀ (w : ℕ → ℝ) (m : ℝ), (∀ i < 24, ∀ j < 24, ∀ a < nVi, ∀ b < nVi, tt i j a b = 0 ∨ w i + w j + w (24 + a) + w (24 + b) = m) → u ∈ D.Gr w m
  obtain ⟨v, hv⟩ : ∃ v, v = (131072 : ℝ) • z + u := ⟨_, rfl⟩
  refine ⟨D.ph, v, fun σ h => ?_, ?_⟩
  --> σ : ℕ;  h : σ < 2  ⊢ v ∈ D.ph.Gr (fun k => ↑(soC σ k)) ↑(if σ = 0 then 17 else 7)
  · have : ((if σ = 0 then 17 else 7 : ℕ) : ℝ) = Σ< k : 24, (soC σ k : ℝ) := by
      rw [← (F.so σ h).2, ← sum_lt (Nat.le_add_right 24 nVi)]; /-> ⊢ ↑(∑ p ∈ range nMO, if so σ p < 24 then 1 else 0) = ∑ i ∈ range (24 + nVi), if i < 24 then ↑(soC σ i) else 0 -/ simpa only [Nat.cast_sum, Nat.cast_ite, Nat.cast_one, Nat.cast_zero, mul_ite, mul_one, mul_zero] using (so_sum h fun k => if k < 24 then 1 else 0).symm
    rw [this, hv]; refine D.gr_ph (by omega) (add_mem (Submodule.smul_mem _ _ (gr_vac hz _)) (G _ _ fun i hi j hj a ha b hb => (F.amp i hi j hj a ha b hb).2.2.imp (fun e => by simp [tt, e]) fun e => ?_))
    --> i : ℕ;  hi : i < 24;  j : ℕ;  hj : j < 24;  a : ℕ;  ha : a < nVi;  b : ℕ;  hb : b < nVi
    --> e : ∀ s < 2, soC s i + soC s j = soC s (24 + a) + soC s (24 + b)
    --> ⊢ ((((if i < 24 then -↑(soC σ i) else ↑(soC σ i)) + if j < 24 then -↑(soC σ j) else ↑(soC σ j)) + if 24 + a < 24 then -↑(soC σ (24 + a)) else ↑(soC σ (24 + a))) + if 24 + b < 24 then -↑(soC σ (24 + b)) else ↑(soC σ (24 + b))) = 0
    have := congrArg (Nat.cast : ℕ → ℝ) (e σ h); push_cast at this; rw [if_pos hi, if_pos hj, if_neg (by omega), if_neg (by omega)]; /-> this : ↑(soC σ i) + ↑(soC σ j) = ↑(soC σ (24 + a)) + ↑(soC σ (24 + b))  ⊢ -↑(soC σ i) + -↑(soC σ j) + ↑(soC σ (24 + a)) + ↑(soC σ (24 + b)) = 0 -/ linarith only [this]
  --> ⊢ ∀ p < 24 + nVi, ∀ q < 24 + nVi, ∀ r < 24 + nVi, ∀ s < 24 + nVi, rdmG p q r s = ⟪(D.ph.a q) ((D.ph.a p) v), (D.ph.a s) ((D.ph.a r) v)⟫
  let wH (k : ℕ) : ℝ := if k < 24 then 1 else 0
  let wP (k : ℕ) : ℝ := if k < 24 then 0 else 1
  have uH := G wH 2 fun i hi j hj a _ b _ => .inr (by norm_num [wH, hi, hj])
  --> uH : u ∈ D.Gr wH 2
  have uP := G wP 2 fun i hi j hj a _ b _ => .inr (by norm_num [wP, hi, hj])
  --> uP : u ∈ D.Gr wP 2
  have iH {x m} (h : x ∈ D.Gr wH m) (y) : Σ< k : 24, ⟪D.a k x, D.a k y⟫ = m * ⟪x, y⟫ := by rw [gr_ip h, ← sum_lt (Nat.le_add_right 24 nVi)]; /-> ⊢ (∑ i ∈ range (24 + nVi), if i < 24 then ⟪(D.a i) x, (D.a i) y⟫ else 0) = ∑ k ∈ range (24 + nVi), wH k * ⟪(D.a k) x, (D.a k) y⟫ -/ simp only [wH, ite_mul, one_mul, zero_mul]
  have iP {x m} (h : x ∈ D.Gr wP m) (y) : Σ< k : nVi, ⟪D.a (24 + k) x, D.a (24 + k) y⟫ = m * ⟪x, y⟫ := by
    rw [gr_ip h, sum_range_add, sum_eq_zero (s := range 24) fun k h => by simp [wP, mem_range.1 h]]; /-> ⊢ … = 0 + ∑ x_1 ∈ range nVi, wP (24 + x_1) * ⟪(D.a (24 + x_1)) x, (D.a (24 + x_1)) y⟫ -/ simp [wP]
  have Hh {x i} (h : x ∈ D.Gr wH 2) (k : i < 24) : D.a i x ∈ D.Gr wH 1 := gr_a h (by omega) (by norm_num [wH, k])
  have Hp {x m a} (h : x ∈ D.Gr wH m) (k : a < nVi) : D.a (24 + a) x ∈ D.Gr wH m := gr_a h (by omega) (by simp [wH])
  have Ph {x m i} (h : x ∈ D.Gr wP m) (k : i < 24) : D.a i x ∈ D.Gr wP m := gr_a h (by omega) (by simp [wP, k])
  have Pc {x m i} (h : x ∈ D.Gr wP m) (k : i < 24) : D.c i x ∈ D.Gr wP m := gr_c h (by omega) (by simp [wP, k])
  have Pp {x a} (h : x ∈ D.Gr wP 2) (k : a < nVi) : D.a (24 + a) x ∈ D.Gr wP 1 := gr_a h (by omega) (by norm_num [wP])
  have mv (a b c x) : D.a a (D.a b (D.a c x)) = D.a b (D.a c (D.a a x)) := by rw [D.aa a b, D.aa a c]; /-> ⊢ -(D.a b) (-(D.a c) ((D.a a) x)) = (D.a b) ((D.a c) ((D.a a) x)) -/ simp
  have TT {i j a b k l c d} (hi : i < 24) (hj : j < 24) (ha : a < nVi) (hb : b < nVi) (hk : k < 24) (hl : l < 24) (hc : c < nVi) (hd : d < nVi) :
      (tMul (tN i j a b) (tN k l c d) : ℝ) = 2147483648 + 2 * ⟪D.a (24 + b) (D.a (24 + a) (D.a j (D.a i u))), D.a (24 + d) (D.a (24 + c) (D.a l (D.a k u)))⟫ := by
    rw [tMul_eq hi hj ha hb hk hl hc hd, T i hi j hj a ha b hb, T k hk l hl c hc d hd, real_inner_smul_left, real_inner_smul_right, z1, mul_one]
  have oo {i j k l} (hi : i < 24) (hj : j < 24) (hk : k < 24) (hl : l < 24) : dOO i j k l = ⟪D.a j (D.a i u), D.a l (D.a k u)⟫ := by
    have h := Ph (Ph uP hi) hj
    --> h : (D.a j) ((D.a i) u) ∈ D.Gr wP 2
    rw [dOO, tSum fun a ha b hb => TT hi hj ha hb hk hl ha hb, sum_congr rfl fun a ha => iP (Pp h (mem_range.1 ha)) _, ← mul_sum, iP h]; /-> ⊢ 2 * (1 * (2 * ⟪(D.a j) ((D.a i) u), (D.a l) ((D.a k) u)⟫)) / 4 = ⟪(D.a j) ((D.a i) u), (D.a l) ((D.a k) u)⟫ -/ ring
  have vv {a b c d} (ha : a < nVi) (hb : b < nVi) (hc : c < nVi) (hd : d < nVi) : dVV a b c d = ⟪D.a (24 + b) (D.a (24 + a) u), D.a (24 + d) (D.a (24 + c) u)⟫ := by
    have h := Hp (Hp uH ha) hb
    --> h : (D.a (24 + b)) ((D.a (24 + a)) u) ∈ D.Gr wH 2
    have e (i j a b) : D.a (24 + b) (D.a (24 + a) (D.a j (D.a i u))) = D.a j (D.a i (D.a (24 + b) (D.a (24 + a) u))) := by rw [mv i, mv j]
    rw [dVV_eq ha hb hc hd, tSum fun i hi j hj => (TT hi hj ha hb hi hj hc hd).trans (by rw [e i j, e i j]), sum_congr rfl fun i hi => iH (Hh h (mem_range.1 hi)) _, ← mul_sum, iH h]; /-> ⊢ 2 * (1 * (2 * …)) / 4 = ⟪(D.a (24 + b)) ((D.a (24 + a)) u), (D.a (24 + d)) ((D.a (24 + c)) u)⟫ -/ ring
  have ov {i a j b} (hi : i < 24) (ha : a < nVi) (hj : j < 24) (hb : b < nVi) : dOV i a j b = ⟪D.a i (D.a (24 + a) u), D.a j (D.a (24 + b) u)⟫ := by
    have e (i k a) : D.a (24 + a) (D.a k (D.a i u)) = D.a k (D.a i (D.a (24 + a) u)) := mv ..
    rw [dOV_eq hi ha hj hb, tSum fun k hk c hc => (TT hi hk ha hc hj hk hb hc).trans (by rw [e i k, e j k]), sum_congr rfl fun k hk => iP (Ph (Ph (Pp uP ha) hi) (mem_range.1 hk)) _, ← mul_sum, iH (Hh (Hp uH ha) hi)]; /-> ⊢ 2 * (1 * (1 * …)) / 2 = ⟪(D.a i) ((D.a (24 + a)) u), (D.a j) ((D.a (24 + b)) u)⟫ -/ ring
  have o1 {i k} (hi : i < 24) (hk : k < 24) : d1O i k = ⟪D.a i u, D.a k u⟫ := by rw [d1O, sum_congr rfl fun j h => oo hi (mem_range.1 h) hk (mem_range.1 h), iH (Hh uH hi), one_mul]
  have v1 {a c} (ha : a < nVi) (hc : c < nVi) : d1V a c = ⟪D.a (24 + a) u, D.a (24 + c) u⟫ := by rw [d1V, sum_congr rfl fun j h => vv ha (mem_range.1 h) hc (mem_range.1 h), iP (Pp uP ha), one_mul]
  have zP := gr_vac hz wP
  --> zP : z ∈ D.Gr wP 0
  have uz := gr_orth uP zP (by norm_num)
  --> uz : ⟪u, z⟫ = 0
  have n0 : ciN = ⟪v, v⟫ := by
    rw [ciN, sum_congr rfl fun j h => o1 (mem_range.1 h) (mem_range.1 h), iH uH, hv]; simp only [inner_add_left, inner_add_right, real_inner_smul_left, real_inner_smul_right, z1, uz, real_inner_comm u z]; push_cast; /-> ⊢ 17179869184 + 2 * ⟪u, u⟫ / 2 = 131072 * (131072 * 1) + 131072 * 0 + (131072 * 0 + ⟪u, u⟫) -/ ring
  have av (p) : D.a p v = D.a p u := by simp [hv, hz]
  have kr {p} (h : p < 24) (q) : OK (24 + nVi) p q = kro p q := by rw [OK_d (by omega), dl, kro]; /-> ⊢ (if p = q then 1 else 0) = if p = q then 1.0 else 0 -/ norm_num
  have c2 {p q r s} (hp : p < 24) (hq : q < 24) (hr : r < nVi) (hs : s < 24) : ⟪D.c q (D.c p v), D.c s (D.a (24 + r) u)⟫ = 0 := by
    have h := Pc (Pp uP hr) hs
    --> h : (D.c s) ((D.a (24 + r)) u) ∈ D.Gr wP 1
    simp only [hv, map_add, map_smul, inner_add_left, real_inner_smul_left, gr_orth (Pc (Pc zP hp) hq) h (by norm_num), gr_orth (Pc (Pc uP hp) hq) h (by norm_num)]; /-> ⊢ 131072 * 0 + 0 = 0 -/ ring
  have c3 {p q r s} (hp : p < 24) (hq : q < 24) (hr : r < nVi) (hs : s < nVi) : ⟪D.c q (D.c p v), D.a (24 + s) (D.a (24 + r) u)⟫ = 131072 * tt q p r s := by
    rw [D.adj, D.adj, mv q, mv p, T q hq p hp r hr s hs, hv, real_inner_smul_right, inner_add_left, real_inner_smul_left, z1, uz]; /-> ⊢ tt q p r s * (131072 * 1 + 0) = 131072 * tt q p r s -/ ring
  have c4 {p q r s} (hp : p < nVi) (hq : q < 24) (hr : r < nVi) (hs : s < nVi) : ⟪D.c q (D.a (24 + p) u), D.a (24 + s) (D.a (24 + r) u)⟫ = 0 :=
    gr_orth (Pc (Pp uP hp) hq) (gr_a (Pp uP hr) (by omega) rfl) (by simp [wP])
  have cs {p} (h : p < 24 + nVi) : p < 24 ∨ ∃ a < nVi, p = 24 + a := (lt_or_ge p 24).imp_right fun k => ⟨p - 24, by omega, by omega⟩
  have nl (a : ℕ) : ¬24 + a < 24 := by omega
  have S {p q r s} (hp : p < 24 + nVi) (hr : r < 24 + nVi) (a : q ≤ p) (b : s ≤ r) : rdmS p q r s = ⟪D.ph.a q (D.ph.a p v), D.ph.a s (D.ph.a r v)⟫ := by
    rcases cs (a.trans_lt hp) with h2 | ⟨q, h2, rfl⟩ <;> rcases cs (b.trans_lt hr) with h4 | ⟨s, h4, rfl⟩ <;> rcases cs hp with h1 | ⟨p, h1, rfl⟩ <;> rcases cs hr with h3 | ⟨r, h3, rfl⟩ <;>
      first | omega | simp only [rdmS, h1, h2, h3, h4, nl, if_true, if_false, Nat.add_sub_cancel_left, av]
    --> h2 : q < 24;  h4 : s < 24;  h1 : p < 24;  h3 : r < 24
    --> ⊢ rdmO p q r s = ⟪(D.c q) ((D.c p) v), (D.c s) ((D.c r) v)⟫
    · simp only [D.cccc, rdmO, n0, av, kr, o1, oo, h1, h2, h3, h4]
    --> h2 : q < 24;  h4 : s < 24;  h1 : p < 24;  h3 : r < nVi;  hr : 24 + r < 24 + nVi;  b : s ≤ 24 + r
    --> ⊢ 0 = ⟪(D.c q) ((D.c p) v), (D.c s) ((D.a (24 + r)) u)⟫
    · rw [c2 h1 h2 h3 h4]
    --> h2 : q < 24;  h4 : s < 24;  h1 : p < nVi;  hp : 24 + p < 24 + nVi;  a : q ≤ 24 + p;  h3 : r < 24
    --> ⊢ 0 = ⟪(D.c q) ((D.a (24 + p)) u), (D.c s) ((D.c r) v)⟫
    · rw [real_inner_comm, c2 h3 h4 h1 h2]
    --> h2 : q < 24;  h4 : s < 24;  h1 : p < nVi;  hp : 24 + p < 24 + nVi;  a : q ≤ 24 + p;  h3 : r < nVi
    --> hr : 24 + r < 24 + nVi;  b : s ≤ 24 + r
    --> ⊢ kro q s * d1V p r - dOV s p q r = ⟪(D.c q) ((D.a (24 + p)) u), (D.c s) ((D.a (24 + r)) u)⟫
    · rw [D.ipcc, kr h2, v1 h1 h3, ov h4 h1 h2 h3]
    --> h2 : q < 24;  h4 : s < nVi;  h1 : p < 24;  h3 : r < nVi;  hr : 24 + r < 24 + nVi;  b : 24 + s ≤ 24 + r
    --> ⊢ 131072 * tt q p r s = ⟪(D.c q) ((D.c p) v), (D.a (24 + s)) ((D.a (24 + r)) u)⟫
    · rw [c3 h1 h2 h3 h4]
    --> h2 : q < 24;  h4 : s < nVi;  h1 : p < nVi;  hp : 24 + p < 24 + nVi;  a : q ≤ 24 + p;  h3 : r < nVi
    --> hr : 24 + r < 24 + nVi;  b : 24 + s ≤ 24 + r
    --> ⊢ 0 = ⟪(D.c q) ((D.a (24 + p)) u), (D.a (24 + s)) ((D.a (24 + r)) u)⟫
    · rw [c4 h1 h2 h3 h4]
    --> h2 : q < nVi;  h4 : s < 24;  h1 : p < nVi;  hp : 24 + p < 24 + nVi;  a : 24 + q ≤ 24 + p;  h3 : r < 24
    --> ⊢ 131072 * tt s r p q = ⟪(D.a (24 + q)) ((D.a (24 + p)) u), (D.c s) ((D.c r) v)⟫
    · rw [real_inner_comm, c3 h3 h4 h1 h2]
    --> h2 : q < nVi;  h4 : s < 24;  h1 : p < nVi;  hp : 24 + p < 24 + nVi;  a : 24 + q ≤ 24 + p
    --> h3 : r < nVi;  hr : 24 + r < 24 + nVi;  b : s ≤ 24 + r
    --> ⊢ 0 = ⟪(D.a (24 + q)) ((D.a (24 + p)) u), (D.c s) ((D.a (24 + r)) u)⟫
    · rw [real_inner_comm, c4 h3 h4 h1 h2]
    --> h2 : q < nVi;  h4 : s < nVi;  h1 : p < nVi;  hp : 24 + p < 24 + nVi;  a : 24 + q ≤ 24 + p
    --> h3 : r < nVi;  hr : 24 + r < 24 + nVi;  b : 24 + s ≤ 24 + r
    --> ⊢ dVV p q r s = ⟪(D.a (24 + q)) ((D.a (24 + p)) u), (D.a (24 + s)) ((D.a (24 + r)) u)⟫
    · exact vv h1 h2 h3 h4
  have R {p q r s} (hp : p < 24 + nVi) (hr : r < 24 + nVi) (a : q ≤ p) (hs : s < 24 + nVi) : rdmR p q r s = ⟪D.ph.a q (D.ph.a p v), D.ph.a s (D.ph.a r v)⟫ := by
    by_cases h : s ≤ r; rw [rdmR, if_pos h, S hp hr a h]; /-> h : ¬s ≤ r -/ rw [rdmR, if_neg h, S hp hs a (by omega), D.ph.aa s r, inner_neg_right]
  intro p hp q hq r hr s hs
  --> p : ℕ;  hp : p < 24 + nVi;  q : ℕ;  hq : q < 24 + nVi;  r : ℕ;  hr : r < 24 + nVi;  s : ℕ
  --> hs : s < 24 + nVi
  by_cases h : q ≤ p; rw [rdmG, if_pos h, R hp hr h hs]; /-> h : ¬q ≤ p -/ rw [rdmG, if_neg h, R hq hr (by omega) hs, D.ph.aa q p, inner_neg_left]
theorem so_lt {σ p} (h : σ < 2) (k : p < nMO) : so σ p < 24 + nVi := ((F.so σ h).1 p k).1
theorem rdm_s {p r q s} (hp : p < nMO) (hr : r < nMO) (hq : q < nMO) (hs : s < nMO) : rdm p r q s = rdm r p s q ∧ rdm p r q s = rdm q s p r := by
  obtain ⟨D, v, _, h⟩ := cid
  --> D : FK (24 + nVi);  v : D.H
  --> left✝ : ∀ σ < 2, v ∈ D.Gr (fun k => ↑(soC σ k)) ↑(if σ = 0 then 17 else 7)
  --> h : ∀ p < 24 + nVi, ∀ q < 24 + nVi, ∀ r < 24 + nVi, ∀ s < 24 + nVi, rdmG p q r s = ⟪(D.a q) ((D.a p) v), (D.a s) ((D.a r) v)⟫
  unfold rdm; constructor
  --> ⊢ ∑ a ∈ range 2, ∑ b ∈ range 2, rdmG (so a p) (so b q) (so a r) (so b s) = ∑ a ∈ range 2, ∑ b ∈ range 2, rdmG (so a r) (so b s) (so a p) (so b q)
  · sc a ha; sc b hb; rw [mem_range] at ha hb; /-> a : ℕ;  ha : a < 2;  b : ℕ;  hb : b < 2  ⊢ rdmG (so a p) (so b q) (so a r) (so b s) = rdmG (so a r) (so b s) (so a p) (so b q) -/ rw [h, h, real_inner_comm] <;> apply so_lt <;> assumption
  --> ⊢ ∑ a ∈ range 2, ∑ b ∈ range 2, rdmG (so a p) (so b q) (so a r) (so b s) = ∑ a ∈ range 2, ∑ b ∈ range 2, rdmG (so a q) (so b p) (so a s) (so b r)
  · rw [sum_comm]; sc a ha; sc b hb; rw [mem_range] at ha hb; /-> a : ℕ;  ha : a < 2;  b : ℕ;  hb : b < 2  ⊢ rdmG (so b p) (so a q) (so b r) (so a s) = rdmG (so a q) (so b p) (so a s) (so b r) -/ rw [h, h, D.aa (so a q), D.aa (so a s), inner_neg_neg] <;> apply so_lt <;> assumption
end

/-! ## The trial function -/
noncomputable section
open Finset MeasureTheory Numerics
open scoped ComplexConjugate RealInnerProductSpace
theorem IP.re {u v r} (h : IP u v r) : ⟦u, v⟧.re = r := by rw [h]; /-> ⊢ (↑r).re = r -/ rfl
theorem IP.sm {u v r} (h : IP u v r) (c : ℝ) : IP u ((c : ℂ) • v) (c * r) := by rw [IP, inner_smul_right, h]; /-> ⊢ ↑c * ↑r = ↑(c * r) -/ simp
theorem CC_CC (n m c) (d : ℕ → ℕ → ℝ) (g) : CC n c (fun i => CC m (d i) g) = CC m (fun j => Σ< i : n, c i * d i j) g := by
  ext x; simp only [CC_f]; push_cast; simp only [mul_sum, sum_mul, mul_assoc]; /-> x : Space  ⊢ ∑ x_1 ∈ range n, ∑ i ∈ range m, ↑(c x_1) * (↑(d x_1 i) * (g i).f x) = ∑ x_1 ∈ range m, ∑ x_2 ∈ range n, ↑(c x_2) * (↑(d x_2 x_1) * (g x_1).f x) -/ exact sum_comm
theorem sum_list {n m} {f : ℕ → ℕ} {c : ℕ → ℝ} (h : (∀ k < n, f k < m) ∧ ∀ p < m, (Σ< k : n, (if f k = p then 1 else 0 : ℕ)) = 1 ∨ c p = 0) (g : ℕ → ℝ) : Σ< k : n, c (f k) * g (f k) = Σ< p : m, c p * g p := by
  rw [sum_count (range n) f m (fun k a => h.1 k (mem_range.1 a)) fun p => c p * g p]; sc p hp; /-> p : ℕ;  hp : p ∈ range m  ⊢ (∑ x ∈ range n, if f x = p then 1 else 0) • (c p * g p) = c p * g p -/ rcases h.2 p (mem_range.1 hp) with e | e <;> rw [e] <;> simp
def ob (i : ℕ) : NF := CC nUP (orbC i) fun a => pr (nP + a)
def CT (a : ℕ) (f : ℕ → ℝ) := Σ< k : (cN a), cVl a k * f (cIx a k)
def OT (m : ℕ) (f : ℕ → ℝ) := Σ< k : (oN m), gsX m (oIx m k) * f (oIx m k)
def Gc' (p r q s : ℕ) := if r ≤ p ∧ q ≤ p ∧ s ≤ p then rdm p r q s else 0
def Gd' (p r q s : ℕ) := if r ≤ p then Gc' p r q s else Gc' r p s q
def G4' (a b c d : ℕ) := OT a fun p => OT b fun r => OT c fun q => OT d fun s => if max q s ≤ max p r then Gd' p r q s else Gd' q s p r
def G6' (a b m n : ℕ) := CT b fun r => CT a fun p => G4' p r m n
def quart (s t u v : ℕ) := Σ< c : (uN u), sgn (pb (nP + (uO u + c))) * Σ< y : (mN (uL s + uL t)), Σ< d : (uN v), (if (mC y + mC (mI (uO u + c) (uO v + d))) % 2 = 1 then 0 else
  QJ s t u v (mA y) (mB y) (mC y) (mA (mI (uO u + c) (uO v + d))) (mB (mI (uO u + c) (uO v + d))) (mC (mI (uO u + c) (uO v + d))) *
    CT (uO v + d) fun n => CT (uO u + c) fun m => Σ< k : (bN s t y), braC s t y (bIx s t y k) * G6' (uO s + bIx s t y k / uN t) (uO t + bIx s t y k % uN t) m n)
theorem ubTwo_def (n) : ubTwo n = Σ< s : n, (fun s => Σ< t : nUS, (if t ≤ s then Σ< u : nUS, Σ< v : nUS, (if quartW s t u v = 0 then 0 else quartW s t u v * quart s t u v) else 0)) (n - 1 - s) := by
  unfold ubTwo quart QJ E3 E1 QR QH QN QC QA G6' CT G4' OT Gd' Gc'; with_reducible rfl
def Gam (a b c d : ℕ) := S4 nMO fun p r q s => orbC p a * (orbC r b * (orbC q c * (orbC s d * rdm p r q s)))
def ene (a b c d : ℕ) := eri4 (nP + a) (nP + b) (nP + c) (nP + d) * Gam a b c d
def spn (i : Fin 24) : Fin 2 := if i.val < 7 then 1 else 0
variable [Fact Facts]
theorem CT_eq {a} (h : a < nUP) (f) : CT a f = Σ< m : nMO, orbD m a * f m := by
  simp only [orbD, sum_mul]; rw [sum_comm, CT]; sc k hk; /-> k : ℕ;  hk : k ∈ range (cN a)  ⊢ cVl a k * f (cIx a k) = ∑ x ∈ range nMO, (if cIx a k = x then cVl a k else 0) * f x -/ simp [(F.udeg a h).2.2.2 k (mem_range.1 hk)]
theorem ob_o {p q} (hp : p < nMO) (hq : q < nMO) : ⟦ob p, ob q⟧ = dl p q := by
  let o (i) := CC nUP (orbD i) fun a => pr (nP + a)
  let Q (i) := CC nMO (gsQ i) o
  have oo (i j) : IP (o i) (o j) (oS i j) := .l fun a _ => .r fun b _ => ip0 _ _
  have r (i) (h : i < nMO) : Q i = o i - CC i (fun k => gsL k i / gsL k k) Q := by
    have : o i = CC nMO (fun j => if i = j then 1.0 else 0) o := by rw [show (1.0 : ℝ) = 1 by norm_num]; /-> ⊢ o i = CC nMO (fun j => if i = j then 1 else 0) o -/ simp [CC, apply_ite Complex.ofReal, h]
    rw [this, CC_CC i nMO _ gsQ o]; simp only [Q, CC, ← sum_sub_distrib, ← sub_smul, ← Complex.ofReal_sub]; scs j; /-> j : ℕ;  x✝ : j ∈ range nMO  ⊢ ↑(gsQ i j) • o j = ↑((if i = j then 1.0 else 0) - ∑ i_1 ∈ range i, gsL i_1 i / gsL i_1 i_1 * gsQ i_1 j) • o j -/ rw [gsQ]
  have b (i) : ob i = ((1 / √(gsL i i) : ℝ) : ℂ) • Q i := by
    simp only [Q, o, CC_CC]; simp only [ob, CC, smul_sum, smul_smul, ← Complex.ofReal_mul]; sc a h; congr 2
    --> a : ℕ;  h : a ∈ range nUP  ⊢ orbC i a = 1 / √(gsL i i) * ∑ i_1 ∈ range nMO, gsQ i i_1 * orbD i_1 a
    refine (CT_eq (mem_range.1 h) (gsX · i)).trans ?_; rw [mul_sum]; scs m; rw [gsX]; /-> m : ℕ;  x✝ : m ∈ range nMO  ⊢ orbD m a * (1 / √(gsL i i) * gsQ i m) = 1 / √(gsL i i) * (gsQ i m * orbD m a) -/ ring
  clear_value Q o
  have Qo (i) : i < nMO → ∀ j, IP (Q i) (o j) (gsL i j) := by
    induction i using Nat.strong_induction_on with | _ i ih =>
    --> ih : ∀ m < i, m < nMO → ∀ (j : ℕ), IP (Q m) (o j) (gsL m j)
    intro h j; rw [r i h, gsL]; /-> h : i < nMO;  j : ℕ  ⊢ IP (o i - CC i (fun k => gsL k i / gsL k k) Q) (o j) (oS i j - ∑ k ∈ range i, gsL k i / gsL k k * gsL k j) -/ exact ((oo i j).s.sub (.r fun k a => (ih k a (by omega) j).s)).s
  have z (i) : i < nMO → (∀ k < i, IP (Q k) (Q i) 0) ∧ IP (Q i) (Q i) (gsL i i) := by
    induction i using Nat.strong_induction_on with | _ i ih =>
    --> ih : ∀ m < i, m < nMO → (∀ k < m, IP (Q k) (Q m) 0) ∧ IP (Q m) (Q m) (gsL m m)
    intro h; suffices a : ∀ k < i, IP (Q k) (Q i) 0 from ⟨a, by nth_rewrite 2 [r i h]; /-> h : i < nMO;  a : ∀ k < i, IP (Q k) (Q i) 0  ⊢ IP (Q i) (o i - CC i (fun k => gsL k i / gsL k k) Q) (gsL i i) -/ exact ((Qo i h i).sub (.r fun k b => (a k b).s)).cg (by simp)⟩
    --> h : i < nMO
    intro k hk; rw [r i h]; refine ((Qo k (by omega) i).sub (.r (r := fun j => if j = k then gsL k k else 0) fun j hj => ?_)).cg (by simp [hk, (F.gs k (by omega)).ne'])
    --> k : ℕ;  hk : k < i;  j : ℕ;  hj : j < i  ⊢ IP (Q k) (Q j) (if j = k then gsL k k else 0)
    split_ifs with e; /-> e : j = k  ⊢ IP (Q k) (Q j) (gsL k k) -/ exact e ▸ (ih j hj (by omega)).2
    --> e : ¬j = k  ⊢ IP (Q k) (Q j) 0
    exact (Ne.lt_or_gt e).elim (fun l => ((ih k hk (by omega)).1 j l).s) fun l => (ih j hj (by omega)).1 k l
  rw [b, b, dl]; split_ifs with h
  --> h : p = q  ⊢ ⟦↑(1 / √(gsL p p)) • Q p, ↑(1 / √(gsL q q)) • Q q⟧ = ↑1
  · subst h; rw [((z p hp).2.sm _).s.sm _]; have := F.gs p hp; congr 1; field_simp; /-> hq : p < nMO;  this : 0 < gsL p p  ⊢ gsL p p = √(gsL p p) ^ 2 -/ exact (Real.sq_sqrt this.le).symm
  --> h : ¬p = q  ⊢ ⟦↑(1 / √(gsL p p)) • Q p, ↑(1 / √(gsL q q)) • Q q⟧ = ↑0
  · have : IP (Q q) (Q p) 0 := (Ne.lt_or_gt h).elim (fun l => ((z q hq).1 p l).s) fun l => (z p hp).1 q l
    rw [(this.sm _).s.sm _]; /-> ⊢ ↑(1 / √(gsL q q) * (1 / √(gsL p p) * 0)) = ↑0 -/ simp
theorem Gam_eq {a b c d} (ha : a < nUP) (hb : b < nUP) (hc : c < nUP) (hd : d < nUP) : (CT d fun n => CT c fun m => G6' a b m n) = Gam a b c d := by
  have g1 {p r q s} (hp : p < nMO) (hr : r < nMO) (h : max q s ≤ max p r) : Gd' p r q s = rdm p r q s := by
    unfold Gd'; split_ifs <;> rw [Gc', if_pos (by omega)]; /-> h✝ : ¬r ≤ p  ⊢ rdm r p s q = rdm p r q s -/ exact (rdm_s hr hp (by omega) (by omega)).1
  have O {m} (h : m < nMO) (f) : OT m f = _ := sum_list (F.olist m h) f
  --> O : ∀ {m : ℕ}, m < nMO → ∀ (f : ℕ → ℝ), OT m f = ∑ p ∈ range nMO, gsX m p * f p
  have g2 {a b c d} (ha : a < nMO) (hb : b < nMO) (hc : c < nMO) (hd : d < nMO) : G4' a b c d = S4 nMO fun p r q s => gsX a p * (gsX b r * (gsX c q * (gsX d s * rdm p r q s))) := by
    simp only [G4', O ha, O hb, O hc, O hd, mul_sum]; refine S4_congr fun p hp r hr q hq s hs => ?_; split_ifs with h
    --> p : ℕ;  hp : p < nMO;  r : ℕ;  hr : r < nMO;  q : ℕ;  hq : q < nMO;  s : ℕ;  hs : s < nMO
    --> h : max q s ≤ max p r  ⊢ gsX a p * (gsX b r * (gsX c q * (gsX d s * Gd' p r q s))) = …
    rw [g1 hp hr h]; /-> p : ℕ;  hp : p < nMO;  r : ℕ;  hr : r < nMO;  q : ℕ;  hq : q < nMO;  s : ℕ;  hs : s < nMO;  h : ¬max q s ≤ max p r  ⊢ gsX a p * (gsX b r * (gsX c q * (gsX d s * Gd' q s p r))) = … -/ rw [g1 hq hs (by omega), (rdm_s hp hr hq hs).2]
  have C {a} (h : a < nUP) {f} {g : ℕ → ℕ → ℕ → ℕ → ℕ → ℝ} (e : ∀ m < nMO, f m = S4 nMO (g m)) : CT a f = S4 nMO fun p r q s => CT a fun m => g m p r q s := by
    simp only [S4, CT]; rw [← rot5]; sc k hk; /-> k : ℕ;  hk : k ∈ range (cN a)  ⊢ cVl a k * f (cIx a k) = ∑ b ∈ range nMO, ∑ c ∈ range nMO, ∑ d ∈ range nMO, ∑ e ∈ range nMO, cVl a k * g (cIx a k) b c d e -/ simp only [e _ ((F.udeg a h).2.2.2 k (mem_range.1 hk)), S4, mul_sum]
  have L (a c) (f : ℕ → ℝ) : CT a (fun i => c * f i) = c * CT a f := by simp only [CT, mul_sum]; scs i; /-> i : ℕ;  x✝ : i ∈ range (cN a)  ⊢ cVl a i * (c * f (cIx a i)) = c * (cVl a i * f (cIx a i)) -/ ring
  have R (a c p) : CT a (fun i => gsX i p * c) = orbC p a * c := by simp only [CT, orbC, sum_mul, mul_assoc]
  refine (C hd fun _ d => C hc fun _ c => C hb fun _ b => C ha fun _ a => g2 a b c d).trans ?_; /-> ⊢ (S4 nMO fun p r q s => CT d fun m => CT c fun m_1 => CT b fun m_2 => CT a fun m_3 => gsX m_3 p * (gsX m_2 r * (gsX m_1 q * (gsX m s * rdm p r q s)))) = Gam a b c d -/ simp only [L, R, Gam]
theorem quart_eq {s t u v} (hs : s < nUS) (ht : t < nUS) (hu : u < nUS) (hv : v < nUS) (l : t ≤ s) :
    quart s t u v = Σ< a : (uN s), Σ< b : (uN t), Σ< c : (uN u), Σ< d : (uN v), ene (uO s + a) (uO t + b) (uO u + c) (uO v + d) := by
  rw [swap22, quart]; sc c hc; rw [sum_comm, mul_sum]; sc d hd
  --> c : ℕ;  hc : c ∈ range (uN u);  d : ℕ;  hd : d ∈ range (uN v)  ⊢ (long)
  unfold ene; rw [sum_congr rfl fun a ha => sum_congr rfl fun b hb => (congrArg (· * _) (bra_eq hs ht hu hv ha hb hc hd) : ene (uO s + a) (uO t + b) (uO u + c) (uO v + d) = _)]
  simp only [mul_sum, sum_mul]; rw [← rot3]; sc y hy
  --> y : ℕ;  hy : y ∈ range (mN (uL s + uL t))  ⊢ (long)
  have L (a n) (c : ℕ → ℝ) (f : ℕ → ℕ → ℝ) : CT a (fun i => Σ< e : n, c e * f i e) = Σ< e : n, c e * CT a fun i => f i e := by simp only [CT, mul_sum]; rw [sum_comm]; scs i j; /-> i : ℕ;  x✝¹ : i ∈ range n;  j : ℕ;  x✝ : j ∈ range (cN a)  ⊢ cVl a j * (c i * f (cIx a j) i) = c i * (cVl a j * f (cIx a j) i) -/ ring
  rw [ite_eq_right_iff.2 fun h => by rw [QJ, if_pos h, zero_mul]]
  simp only [fun m n => sum_list (F.blist s hs t (by omega) y (mem_range.1 hy)) fun e => G6' (uO s + e / uN t) (uO t + e % uN t) m n, L]
  simp only [sum_mulr, mul_sum]; sc a ha; sc b hb; rw [dm1 (mem_range.1 hb), dm2 (mem_range.1 hb), Gam_eq (uO_lt hs ha) (uO_lt ht hb) (uO_lt hu hc) (uO_lt hv hd)]; /-> a : ℕ;  ha : a ∈ range (uN s);  b : ℕ;  hb : b ∈ range (uN t)  ⊢ (long) -/ ring
theorem ubE_eq : ubTwo nUS = S4 nUP ene := by
  have c {n} (f : ℕ → ℕ → ℕ → ℕ → ℝ) : S4 n (fun s t u v => f t s v u) = S4 n f := by rw [S4_12, S4_34]
  have d {n} (f : ℕ → ℕ → ℕ → ℕ → ℝ) : S4 n (fun s t u v => f u v s t) = S4 n f := swap22
  have g1 (a b x y) : Gam a b x y = Gam b a y x := (c _).symm.trans (S4_congr fun p hp r hr q hq s hs => by rw [(rdm_s hp hr hq hs).1]; /-> a b x y p : ℕ;  hp : p < nMO;  r : ℕ;  hr : r < nMO;  q : ℕ;  hq : q < nMO;  s : ℕ;  hs : s < nMO  ⊢ orbC r a * (orbC p b * (orbC s x * (orbC q y * rdm r p s q))) = orbC p b * (orbC r a * (orbC q y * (orbC s x * rdm r p s q))) -/ ring)
  have g2 (a b x y) : Gam a b x y = Gam x y a b := (d _).symm.trans (S4_congr fun p hp r hr q hq s hs => by rw [(rdm_s hp hr hq hs).2]; /-> a b x y p : ℕ;  hp : p < nMO;  r : ℕ;  hr : r < nMO;  q : ℕ;  hq : q < nMO;  s : ℕ;  hs : s < nMO  ⊢ orbC q a * (orbC s b * (orbC p x * (orbC r y * rdm q s p r))) = orbC p x * (orbC r y * (orbC q a * (orbC s b * rdm q s p r))) -/ ring)
  have s1 {a b c d} (ha : a < nUP) (hb : b < nUP) (hc : c < nUP) (hd : d < nUP) : ene a b c d = ene b a d c := by
    rw [ene, ene, Complex.ofReal_inj.1 ((eri4_I ha hb hc hd).cj.eq (eri4_I hb ha hd hc) fun z => by simp only [map_mul, Complex.conj_ofReal, Complex.conj_conj]; ring), g1]
  have s2 {a b c d} (ha : a < nUP) (hb : b < nUP) (hc : c < nUP) (hd : d < nUP) : ene a b c d = ene c d a b := by
    rw [ene, ene, Complex.ofReal_inj.1 (((eri4_I ha hb hc hd).mp (e := Prod.swap) Measure.measurePreserving_swap).eq (eri4_I hc hd ha hb) fun z => by simp only [Prod.swap, WU, gs_sub _ z.2]; ring), g2]
  obtain ⟨Q, hQ⟩ : ∃ Q : ℕ → ℕ → ℕ → ℕ → ℝ, ∀ s t u v, Q s t u v = Σ< a : (uN s), Σ< b : (uN t), Σ< c : (uN u), Σ< d : (uN v), ene (uO s + a) (uO t + b) (uO u + c) (uO v + d) := ⟨_, fun _ _ _ _ => rfl⟩
  have q1 {s t u v} (hs : s < nUS) (ht : t < nUS) (hu : u < nUS) (hv : v < nUS) : Q s t u v = Q t s v u := by
    rw [hQ, hQ, sum_comm]; sc b hb; sc a ha; rw [sum_comm]; sc d hd; sc c hc; /-> b : ℕ;  hb : b ∈ range (uN t);  a : ℕ;  ha : a ∈ range (uN s);  d : ℕ;  hd : d ∈ range (uN v);  c : ℕ;  hc : c ∈ range (uN u)  ⊢ ene (uO s + a) (uO t + b) (uO u + c) (uO v + d) = ene (uO t + b) (uO s + a) (uO v + d) (uO u + c) -/ exact s1 (uO_lt hs ha) (uO_lt ht hb) (uO_lt hu hc) (uO_lt hv hd)
  have q2 {s t u v} (hs : s < nUS) (ht : t < nUS) (hu : u < nUS) (hv : v < nUS) : Q s t u v = Q u v s t := by
    rw [hQ, hQ, swap22]; sc c hc; sc d hd; sc a ha; sc b hb; /-> c : ℕ;  hc : c ∈ range (uN u);  d : ℕ;  hd : d ∈ range (uN v);  a : ℕ;  ha : a ∈ range (uN s);  b : ℕ;  hb : b ∈ range (uN t)  ⊢ ene (uO s + a) (uO t + b) (uO u + c) (uO v + d) = ene (uO u + c) (uO v + d) (uO s + a) (uO t + b) -/ exact s2 (uO_lt hs ha) (uO_lt ht hb) (uO_lt hu hc) (uO_lt hv hd)
  let f (s t u v) : ℝ := quartW s t u v * Q s t u v
  have a : ubTwo nUS = S4 nUS f := by
    refine (ubTwo_def _).trans ((sum_range_reflect (fun s => Σ< t : nUS, (if t ≤ s then Σ< u : nUS, Σ< v : nUS, (if quartW s t u v = 0 then 0 else quartW s t u v * quart s t u v) else 0)) _).trans ?_)
    --> ⊢ (∑ j ∈ range nUS, ∑ t ∈ range nUS, if t ≤ j then ∑ u ∈ range nUS, ∑ v ∈ range nUS, if quartW j t u v = 0 then 0 else ↑(quartW j t u v) * quart j t u v else 0) = S4 nUS f
    simp only [ite_sum_zero]; refine S4_congr fun s hs t ht u hu v hv => ?_
    --> s : ℕ;  hs : s < nUS;  t : ℕ;  ht : t < nUS;  u : ℕ;  hu : u < nUS;  v : ℕ;  hv : v < nUS
    --> ⊢ (if t ≤ s then if quartW s t u v = 0 then 0 else ↑(quartW s t u v) * quart s t u v else 0) = f s t u v
    by_cases h : quartW s t u v = 0; /-> h : quartW s t u v = 0 -/ simp [f, h]
    --> h : ¬quartW s t u v = 0
    have l := (F.quartw s hs t ht u hu v hv).2.resolve_right h
    --> l : t ≤ s
    rw [if_pos l, if_neg h, quart_eq hs ht hu hv l, ← hQ]
  have b : S4 nUS (fun s t u v => f s t u v + f t s v u + f u v s t + f v u t s) = S4 nUS fun s t u v => 4 * Q s t u v := S4_congr fun s hs t ht u hu v hv => by
    --> s : ℕ;  hs : s < nUS;  t : ℕ;  ht : t < nUS;  u : ℕ;  hu : u < nUS;  v : ℕ;  hv : v < nUS
    --> ⊢ f s t u v + f t s v u + f u v s t + f v u t s = 4 * Q s t u v
    simp only [f, q1 hv hu ht hs, q2 hu hv hs ht, q1 ht hs hv hu, ← add_mul, ← Nat.cast_add, (F.quartw s hs t ht u hu v hv).1, Nat.cast_ofNat]
  rw [S4_add, S4_add, S4_add, c f, c fun s t u v => f u v s t, d f, ← a] at b
  --> b : ubTwo nUS + ubTwo nUS + ubTwo nUS + ubTwo nUS = S4 nUS fun s t u v => 4 * Q s t u v
  have sp (f : ℕ → ℝ) : Σ< a : nUP, f a = Σ< s : nUS, Σ< a : (uN s), f (uO s + a) := by
    rw [← F.ushell.1]; /-> ⊢ ∑ a ∈ range (uO nUS), f a = ∑ s ∈ range nUS, ∑ a ∈ range (uN s), f (uO s + a) -/ induction nUS with | zero => rfl | succ n ih => rw [uO_s, sum_range_add, ih, sum_range_succ]
  trans S4 nUS Q
  --> ⊢ ubTwo nUS = S4 nUS Q
  · simp only [S4, ← mul_sum] at b ⊢; /-> b : … = 4 * ∑ i ∈ range nUS, ∑ i_1 ∈ range nUS, ∑ i_2 ∈ range nUS, ∑ i_3 ∈ range nUS, Q i i_1 i_2 i_3  ⊢ ubTwo nUS = ∑ i ∈ range nUS, ∑ j ∈ range nUS, ∑ k ∈ range nUS, ∑ l ∈ range nUS, Q i j k l -/ linarith only [b]
  --> ⊢ S4 nUS Q = S4 nUP ene
  simp only [S4, sp]; sc s hs; symm; rw [sum_comm]; sc t ht; rw [← rot3]; sc u hu; rw [← rot4]; sc v hv; /-> s : ℕ;  hs : s ∈ range nUS;  t : ℕ;  ht : t ∈ range nUS;  u : ℕ;  hu : u ∈ range nUS;  v : ℕ;  hv : v ∈ range nUS  ⊢ ∑ b ∈ range (uN s), ∑ c ∈ range (uN t), ∑ d ∈ range (uN u), ∑ a ∈ range (uN v), ene (uO s + b) (uO t + c) (uO u + d) (uO v + a) = Q s t u v -/ rw [hQ]
theorem spn_sum (g : Fin 2 → Fin 2 → ℝ) : ∑ i, ∑ j ∈ univ.erase i, g (spn i) (spn j) = 272 * g 0 0 + 119 * g 0 1 + 119 * g 1 0 + 42 * g 1 1 := by
  have e (f : Fin 2 → ℝ) : ∑ i, f (spn i) = 17 * f 0 + 7 * f 1 := by
    rw [← sum_fiberwise' univ spn f, Fin.sum_univ_two, sum_const, sum_const, show #{i | spn i = 0} = 17 by decide, show #{i | spn i = 1} = 7 by decide]; /-> ⊢ 17 • f 0 + 7 • f 1 = 17 * f 0 + 7 * f 1 -/ simp
  simp only [sum_erase_eq_sub (mem_univ _), e (g _)]; rw [e fun s => 17 * g s 0 + 7 * g s 1 - g s s]; /-> ⊢ 17 * (17 * g 0 0 + 7 * g 0 1 - g 0 0) + 7 * (17 * g 1 0 + 7 * g 1 1 - g 1 1) = … -/ ring
theorem ci_pos {n} (s0 : Fin (n + 2) → Fin 2) (c : ∀ σ, cnt s0 σ = if σ.val = 0 then 17 else 7) {h}
    (H : ∀ w : (Fin (n + 2) → Fin nMO) → ℝ, (∀ i j, i ≠ j → s0 i = s0 j → ∀ P, w (P ∘ Equiv.swap i j) = - w P) → 0 ≤ ∑ i, ∑ j ∈ univ.erase i, PS (fun P R => w P * w R) i j h) :
    0 ≤ ∑ i, ∑ j ∈ univ.erase i, (fun a b : Fin 2 => (∏ σ : Fin 2, ((if σ.val = 0 then 17 else 7) - (if a = σ then 1 else 0) - if b = σ then 1 else 0).factorial : ℕ) * S4 nMO fun p q r s => h p q r s * rdmG (so a p) (so b q) (so a r) (so b s)) (s0 i) (s0 j) := by
  obtain ⟨D, v, g, r⟩ := cid
  --> D : FK (24 + nVi);  v : D.H;  g : ∀ σ < 2, v ∈ D.Gr (fun k => ↑(soC σ k)) ↑(if σ = 0 then 17 else 7)
  --> r : ∀ p < 24 + nVi, ∀ q < 24 + nVi, ∀ r < 24 + nVi, ∀ s < 24 + nVi, rdmG p q r s = ⟪(D.a q) ((D.a p) v), (D.a s) ((D.a r) v)⟫
  let B := stdOrthonormalBasis ℝ D.H
  refine (sum_nonneg (s := univ) fun e _ => H (fun P => ⟪B e, D.Qn (fun k => so (s0 k) (P k)) v⟫) fun i j a b P => by
    --> e : Fin (Module.finrank ℝ D.H);  x✝ : e ∈ univ;  i j : Fin (n + 2);  a : i ≠ j;  b : s0 i = s0 j
    --> P : Fin (n + 2) → Fin nMO
    --> ⊢ ⟪B e, (D.Qn fun k => so ↑(s0 k) ↑((P ∘ ⇑(Equiv.swap i j)) k)) v⟫ = -⟪B e, (D.Qn fun k => so ↑(s0 k) ↑(P k)) v⟫
    rw [← inner_neg_right, ← D.Qn_sw _ a]; simp only [Equiv.apply_swap_eq_self b, Function.comp]).trans_eq ?_
  --> ⊢ ∑ i, ∑ i_1, ∑ j ∈ univ.erase i_1, PS (fun P R => ⟪B i, (D.Qn fun k => so ↑(s0 k) ↑(P k)) v⟫ * ⟪B i, (D.Qn fun k => so ↑(s0 k) ↑(R k)) v⟫) i_1 j h = …
  rw [sum_comm]; scs i; rw [sum_comm]; sc j hj
  --> i : Fin (n + 2);  x✝ : i ∈ univ;  j : Fin (n + 2);  hj : j ∈ univ.erase i
  --> ⊢ ∑ x, PS (fun P R => ⟪B x, (D.Qn fun k => so ↑(s0 k) ↑(P k)) v⟫ * ⟪B x, (D.Qn fun k => so ↑(s0 k) ↑(R k)) v⟫) i j h = …
  refine .trans ?_ ((D.pairs (M := nMO) (w := fun σ k => soC σ k) (o := fun σ p => so σ p) (fun σ p => so_lt σ.2 p.2) (fun σ f => by rw [so_sum σ.2, sum_range])
    (fun σ τ p => by simp [((F.so σ σ.2).1 p p.2).2 τ τ.2, Fin.ext_iff]) s0 v (fun σ => c σ ▸ g σ σ.2) (ne_of_mem_erase hj).symm h).trans ?_)
  --> ⊢ … = PS (fun P R => ⟪(D.Qn fun k => so ↑(s0 k) ↑(P k)) v, (D.Qn fun k => so ↑(s0 k) ↑(R k)) v⟫) i j h
  · simp only [PS]; rw [rot3]; scs P R; rw [← sum_mul, ← B.sum_inner_mul_inner]; congr 1; scs e; /-> P : Fin (n + 2) → Fin nMO;  x✝² : P ∈ univ;  R : Fin (n + 2) → Fin nMO;  x✝¹ : R ∈ univ;  e : Fin (Module.finrank ℝ D.H);  x✝ : e ∈ univ  ⊢ ⟪B e, (D.Qn fun k => so ↑(s0 k) ↑(P k)) v⟫ * ⟪B e, (D.Qn fun k => so ↑(s0 k) ↑(R k)) v⟫ = ⟪(D.Qn fun k => so ↑(s0 k) ↑(P k)) v, B e⟫ * ⟪B e, (D.Qn fun k => so ↑(s0 k) ↑(R k)) v⟫ -/ rw [real_inner_comm]
  --> ⊢ ↑(∏ σ, ((cnt s0 σ - if s0 i = σ then 1 else 0) - if s0 j = σ then 1 else 0).factorial) * ∑ p, ∑ q, ∑ r, ∑ t, h ↑p ↑q ↑r ↑t * ⟪(D.a (so ↑(s0 j) ↑q)) ((D.a (so ↑(s0 i) ↑p)) v), (D.a (so ↑(s0 j) ↑t)) ((D.a (so ↑(s0 i) ↑r)) v)⟫ = …
  · simp only [c, S4, sum_range]; congr 1; scs p q a b; /-> p : Fin nMO;  x✝³ : p ∈ univ;  q : Fin nMO;  x✝² : q ∈ univ;  a : Fin nMO;  x✝¹ : a ∈ univ;  b : Fin nMO;  x✝ : b ∈ univ  ⊢ h ↑p ↑q ↑a ↑b * ⟪…, (D.a (so ↑(s0 j) ↑b)) ((D.a (so ↑(s0 i) ↑a)) v)⟫ = h ↑p ↑q ↑a ↑b * rdmG (so ↑(s0 i) ↑p) (so ↑(s0 j) ↑q) (so ↑(s0 i) ↑a) (so ↑(s0 j) ↑b) -/ rw [r] <;> exact so_lt (Fin.isLt _) (Fin.isLt _)
theorem ci_pos' {n} (s0 : Fin (n + 2) → Fin 2) (c : ∀ σ, cnt s0 σ = if σ.val = 0 then 17 else 7) (e : ∀ g : Fin 2 → Fin 2 → ℝ, ∑ i, ∑ j ∈ univ.erase i, g (s0 i) (s0 j) = 272 * g 0 0 + 119 * g 0 1 + 119 * g 1 0 + 42 * g 1 1) {h}
    (H : ∀ w : (Fin (n + 2) → Fin nMO) → ℝ, (∀ i j, i ≠ j → s0 i = s0 j → ∀ P, w (P ∘ Equiv.swap i j) = - w P) → 0 ≤ ∑ i, ∑ j ∈ univ.erase i, PS (fun P R => w P * w R) i j h) :
    0 ≤ S4 nMO fun p q r s => h p q r s * rdm p r q s := by
  obtain ⟨X, hX⟩ : ∃ X : ℕ → ℕ → ℝ, ∀ a b, (S4 nMO fun p q r s => h p q r s * rdmG (so a p) (so b q) (so a r) (so b s)) = X a b := ⟨_, fun _ _ => rfl⟩
  have P := ci_pos s0 c H
  --> P : 0 ≤ ∑ i, ∑ j ∈ univ.erase i, (fun a b => ↑(∏ σ, (((if ↑σ = 0 then 17 else 7) - if a = σ then 1 else 0) - if b = σ then 1 else 0).factorial) * S4 nMO fun p q r s => h p q r s * rdmG (so (↑a) p) (so (↑b) q) (so (↑a) r) (so (↑b) s)) (s0 i) (s0 j)
  obtain ⟨G, hG, g0, g1, g2, g3⟩ : ∃ G : Fin 2 → Fin 2 → ℕ, (∀ a b, ∏ σ : Fin 2, ((if σ.val = 0 then 17 else 7) - (if a = σ then 1 else 0) - if b = σ then 1 else 0).factorial = G a b) ∧
    0 < G 0 0 ∧ 119 * G 0 1 = 272 * G 0 0 ∧ 119 * G 1 0 = 272 * G 0 0 ∧ 42 * G 1 1 = 272 * G 0 0 := ⟨_, fun _ _ => rfl, by decide +kernel⟩
  simp only [hX, hG] at P; rw [e fun a b => G a b * X a b] at P; rify at g0 g1 g2 g3
  --> P : 0 ≤ 272 * (↑(G 0 0) * X ↑0 ↑0) + 119 * (↑(G 0 1) * X ↑0 ↑1) + 119 * (↑(G 1 0) * X ↑1 ↑0) + 42 * (↑(G 1 1) * X ↑1 ↑1)
  --> g0 : 0 < ↑(G 0 0);  g1 : 119 * ↑(G 0 1) = 272 * ↑(G 0 0);  g2 : 119 * ↑(G 1 0) = 272 * ↑(G 0 0)
  --> g3 : 42 * ↑(G 1 1) = 272 * ↑(G 0 0)
  simp only [← mul_assoc, g1, g2, g3, ← mul_add] at P
  --> P : 0 ≤ 272 * ↑(G 0 0) * (X ↑0 ↑0 + X ↑0 ↑1 + X ↑1 ↑0 + X ↑1 ↑1)
  have two (f : ℕ → ℝ) : Σ< a : 2, f a = f 0 + f 1 := by rw [sum_range_succ, sum_range_one]
  refine (nonneg_of_mul_nonneg_right P (by positivity)).trans_eq ?_
  --> ⊢ X ↑0 ↑0 + X ↑0 ↑1 + X ↑1 ↑0 + X ↑1 ↑1 = S4 nMO fun p q r s => h p q r s * rdm p r q s
  rw [← hX, ← hX, ← hX, ← hX, ← S4_add, ← S4_add, ← S4_add]; refine S4_congr fun p _ q _ r _ s _ => ?_
  --> p : ℕ;  x✝³ : p < nMO;  q : ℕ;  x✝² : q < nMO;  r : ℕ;  x✝¹ : r < nMO;  s : ℕ;  x✝ : s < nMO
  --> ⊢ h p q r s * rdmG (so (↑0) p) (so (↑0) q) (so (↑0) r) (so (↑0) s) + h p q r s * rdmG (so (↑0) p) (so (↑1) q) (so (↑0) r) (so (↑1) s) + h p q r s * rdmG (so (↑1) p) (so (↑0) q) (so (↑1) r) (so (↑0) s) + h p q r s * rdmG (so (↑1) p) (so (↑1) q) (so (↑1) r) (so (↑1) s) = h p q r s * rdm p r q s
  rw [rdm, two, two, two, Fin.val_zero, Fin.val_one]; generalize rdmG = g; /-> g : ℕ → ℕ → ℕ → ℕ → ℝ  ⊢ h p q r s * g (so 0 p) (so 0 q) (so 0 r) (so 0 s) + h p q r s * g (so 0 p) (so 1 q) (so 0 r) (so 1 s) + h p q r s * g (so 1 p) (so 0 q) (so 1 r) (so 0 s) + h p q r s * g (so 1 p) (so 1 q) (so 1 r) (so 1 s) = h p q r s * (g (so 0 p) (so 0 q) (so 0 r) (so 0 s) + g (so 0 p) (so 1 q) (so 0 r) (so 1 s) + (g (so 1 p) (so 0 q) (so 1 r) (so 0 s) + g (so 1 p) (so 1 q) (so 1 r) (so 1 s))) -/ ring
theorem ub_fin {K : ℝ} {E : ℕ → ℕ → ℕ → ℕ → ℝ} (hE : ∀ p q r s, E p q r s = S4 nUP fun a b c d => orbC p a * orbC r b * orbC q c * orbC s d * eri4 (nP + a) (nP + b) (nP + c) (nP + d))
    (Q : 0 ≤ S4 nMO fun p q r s => ((Σ< a : nUP, orbC p a * uHo a r + K / ((22 : ℕ) + 2) * dl p r) / ((22 : ℕ) + 1) * dl q s + E p q r s / 2) * rdm p r q s) : 0 ≤ 24 * ubOne + 276 * ubTwo nUS + K * ubN := by
  have T : ubTwo nUS = S4 nMO fun p r q s => E p q r s * rdm p r q s := by
    simp only [ubE_eq, hE, ene, Gam, S4, mul_sum, sum_mul]; symm; rw [← rot5]; scs a; rw [← rot5]; scs b; rw [← rot5]; scs c; rw [← rot5]; scs d p r q s; ring
  rw [S4_23, S4_congr (g := fun p r q s => dl q s * (1 / 23 * (rdm p r q s * Σ< a : nUP, orbC p a * uHo a r)) + dl p r * (dl q s * (K / 552 * rdm p r q s)) + 1 / 2 * (E p q r s * rdm p r q s)) fun p _ r _ q _ s _ => by push_cast; ring, S4_add, S4_add] at Q
  --> Q : 0 ≤ ((S4 nMO fun p r q s => dl q s * (1 / 23 * (rdm p r q s * ∑ a ∈ range nUP, orbC p a * uHo a r))) + S4 nMO fun p r q s => dl p r * (dl q s * (K / 552 * rdm p r q s))) + S4 nMO fun p r q s => 1 / 2 * (E p q r s * rdm p r q s)
  simp only [S4, dl, ite_mul, one_mul, zero_mul, sum_ite_irrel, sum_const_zero, sum_ite_eq, mem_range, sum_lt'] at Q T
  --> Q : 0 ≤ ∑ x ∈ range nMO, ∑ x_1 ∈ range nMO, ∑ i ∈ range nMO, 1 / 23 * (rdm x x_1 i i * ∑ a ∈ range nUP, orbC x a * uHo a x_1) + ∑ i ∈ range nMO, ∑ i_1 ∈ range nMO, K / 552 * rdm i i i_1 i_1 + ∑ x ∈ range nMO, ∑ x_1 ∈ range nMO, ∑ x_2 ∈ range nMO, ∑ x_3 ∈ range nMO, 1 / 2 * (E x x_2 x_1 x_3 * rdm x x_1 x_2 x_3)
  --> T : ubTwo nUS = ∑ x ∈ range nMO, ∑ x_1 ∈ range nMO, ∑ x_2 ∈ range nMO, ∑ x_3 ∈ range nMO, E x x_2 x_1 x_3 * rdm x x_1 x_2 x_3
  simp only [← mul_sum, ← sum_mul] at Q; rw [T]; unfold ubOne ubN rdm1; linarith only [Q]
theorem ub_main {K : ℝ} (H : ∀ ψ : Cf 24 → ℂ, Test ψ → (∀ i j : Fin 24, i ≠ j → spn i = spn j → ∀ x, ψ (x ∘ Equiv.swap i j) = - ψ x) → 0 ≤ En (1 + 192 * eH) (fun x => ∑ i, VU (x i) + OD (fun i j => WU (x i - x j)) + K) ψ) :
    0 ≤ 24 * ubOne + 276 * ubTwo nUS + K * ubN := by
  have one (p r) : (1 + 192 * eH) * ⟦ob p, TL (ob r)⟧.re + ⟦ob p, mU.L (ob r)⟧.re = Σ< a : nUP, orbC p a * uHo a r := by
    have : IP (ob p) ((((1 + 192 * eH : ℝ) : ℂ) • TL + mU.L) (ob r)) (Σ< a : nUP, orbC p a * uHo a r) := .l fun a _ => by
      --> a : ℕ;  x✝ : a < nUP  ⊢ IP (pr (nP + a)) ((↑(1 + 192 * eH) • TL + ⋯.L) (ob r)) (uHo a r)
      rw [ob, CC_map]; refine .r fun b h => IP.add (IP.sm (v := TL _) ?_ _) (ip3 _ _); rw [pr_T (by omega) (by omega)]; /-> b : ℕ;  h : b < nUP  ⊢ IP (pr (nP + a)) (CC 12 (kC (nP + b)) fun t => pr (kP (nP + b) t)) (∑ t ∈ range 12, kC (nP + b) t * pM 0 (nP + a) (kP (nP + b) t)) -/ exact .r fun _ _ => ip0 _ _
    rw [← this.re, LinearMap.add_apply, LinearMap.smul_apply, inner_add_right, inner_smul_right, Complex.add_re, Complex.re_ofReal_mul]
  obtain ⟨E, hE⟩ : ∃ E : ℕ → ℕ → ℕ → ℕ → ℝ, ∀ p q r s, E p q r s = S4 nUP fun a b c d => orbC p a * orbC r b * orbC q c * orbC s d * eri4 (nP + a) (nP + b) (nP + c) (nP + d) := ⟨_, fun _ _ _ _ => rfl⟩
  have P := (ci_pos' (n := 22) spn (by decide) spn_sum fun w hw => citest w (φ := ob) (fun p q => ob_o p.2 q.2) spn hw (c := 1 + 192 * eH) (K := K) mU (W := fun z => WU (z.1 - z.2)) (by unfold WU; fun_prop) E (fun p q r s => by
    --> w : (Fin (22 + 2) → Fin nMO) → ℝ
    --> hw : ∀ (i j : Fin (22 + 2)), i ≠ j → spn i = spn j → ∀ (P : Fin (22 + 2) → Fin nMO), w (P ∘ ⇑(Equiv.swap i j)) = -w P
    --> p q r s : ℕ
    --> ⊢ HasI (fun z => ↑(WU (z.1 - z.2)) * ((starRingEnd ℂ) ((ob p).f z.1 * (ob q).f z.2) * ((ob r).f z.1 * (ob s).f z.2))) ↑(E p q r s)
    simp only [hE, S4]; push_cast
    --> ⊢ HasI … (∑ x ∈ range nUP, ∑ x_1 ∈ range nUP, ∑ x_2 ∈ range nUP, ∑ x_3 ∈ range nUP, ↑(orbC p x) * ↑(orbC r x_1) * ↑(orbC q x_2) * ↑(orbC s x_3) * ↑(eri4 (nP + x) (nP + x_1) (nP + x_2) (nP + x_3)))
    refine (HasI.sum _ fun a ha => HasI.sum _ fun b hb => HasI.sum _ fun c hc => HasI.sum _ fun d hd => (eri4_I (mem_range.1 ha) (mem_range.1 hb) (mem_range.1 hc) (mem_range.1 hd)).mul _).cg (fun z => ?_) rfl
    --> z : Space × Space
    --> ⊢ … = ∑ i ∈ range nUP, ∑ i_1 ∈ range nUP, ∑ i_2 ∈ range nUP, ∑ i_3 ∈ range nUP, ↑(orbC p i) * ↑(orbC r i_1) * ↑(orbC q i_2) * ↑(orbC s i_3) * (↑(WU (z.1 - z.2)) * ((starRingEnd ℂ) ((pr (nP + i)).f z.1) * (pr (nP + i_1)).f z.1) * ((starRingEnd ℂ) ((pr (nP + i_2)).f z.2) * (pr (nP + i_3)).f z.2))
    trans conj ((ob p).f z.1) * ((ob r).f z.1 * (conj ((ob q).f z.2) * ((ob s).f z.2 * WU (z.1 - z.2)))); rw [map_mul]; /-> ⊢ ↑(WU (z.1 - z.2)) * ((starRingEnd ℂ) ((ob p).f z.1) * (starRingEnd ℂ) ((ob q).f z.2) * ((ob r).f z.1 * (ob s).f z.2)) = (starRingEnd ℂ) ((ob p).f z.1) * ((ob r).f z.1 * ((starRingEnd ℂ) ((ob q).f z.2) * ((ob s).f z.2 * ↑(WU (z.1 - z.2))))) -/ ring
    --> ⊢ (starRingEnd ℂ) ((ob p).f z.1) * ((ob r).f z.1 * ((starRingEnd ℂ) ((ob q).f z.2) * ((ob s).f z.2 * ↑(WU (z.1 - z.2))))) = …
    simp only [ob, CC_f, map_sum, map_mul, Complex.conj_ofReal, sum_mul]; simp only [mul_sum]; scs a b c d; ring) fun ψ a b => by
      --> w : (Fin (22 + 2) → Fin nMO) → ℝ
      --> hw : ∀ (i j : Fin (22 + 2)), i ≠ j → spn i = spn j → ∀ (P : Fin (22 + 2) → Fin nMO), w (P ∘ ⇑(Equiv.swap i j)) = -w P
      --> ψ : Cf (22 + 2) → ℂ;  a : Test ψ
      --> b : ∀ (i j : Fin (22 + 2)), i ≠ j → spn i = spn j → ∀ (x : Fin (22 + 2) → Space), ψ (x ∘ ⇑(Equiv.swap i j)) = -ψ x
      --> ⊢ 0 ≤ En (1 + 192 * eH) (fun x => ∑ i, PV 3 (x i) + (∑ i, ∑ j, if i = j then 0 else WU ((x i, x j).1 - (x i, x j).2)) / 2 + K) ψ
      convert H ψ a b using 5 with x; exact sum_congr rfl fun _ _ => PV3 _; /-> x : Cf (22 + 2)  ⊢ (∑ i, ∑ j, if i = j then 0 else WU ((x i, x j).1 - (x i, x j).2)) / 2 = OD fun i j => WU (x i - x j) -/ exact (OD_eq _ fun i j => by simp only [WU, gs_sub _ (x i) (x j)]).symm)
  --> P : 0 ≤ S4 nMO fun p q r s => (((1 + 192 * eH) * ⟦ob p, TL (ob r)⟧.re + ⟦ob p, ⋯.L (ob r)⟧.re + K / (↑22 + 2) * dl p r) / (↑22 + 1) * dl q s + E p q r s / 2) * rdm p r q s
  simp only [one] at P; /-> P : 0 ≤ S4 nMO fun p q r s => ((∑ a ∈ range nUP, orbC p a * uHo a r + K / (↑22 + 2) * dl p r) / (↑22 + 1) * dl q s + E p q r s / 2) * rdm p r q s -/ exact ub_fin hE P
end

/-! ## Solid harmonics and the coarse molecular inequality -/
noncomputable section
open Finset MeasureTheory Numerics
open scoped ComplexConjugate RealInnerProductSpace
def YY (h : ℕ) : SF := LC (hN h) (hR h) fun t => SF.m (ha h t) (hb h t) (hz h t)
def Hp (h : ℕ) (x : Space) : ℂ := Σ< t : (hN h), hC h t * mono (ha h t) (hb h t) (hz h t) x
def ph (X : ℝ) (x : Space) : ℂ := Complex.exp ((X * x 1 : ℝ) * Complex.I)
theorem ph_n (X x) : ‖ph X x‖ = 1 := Complex.norm_exp_ofReal_mul_I _
theorem ph_c (X x) : conj (ph (-X) x) = ph X x := by simp [ph, ← Complex.exp_conj]
def bf (j : ℕ) : NF := CC (hN (bH j)) (hC (bH j)) fun t => pr (bP j t)
def chi (A p : ℕ) : NF := CC (nPr A (hL (oH A p))) (coR A (hL (oH A p)) (oR A p)) fun a => bf (gI A (oH A p) a)
theorem HasI.tr {K : Type} [RCLike K] {f : Space → K} {a} (h : HasI f a) (R) : HasI (fun x => f (x + R)) a := ⟨h.1.comp_add_right R, (integral_add_right_eq_self _ R).trans h.2⟩
theorem Numerics.psd.cg {n M N} (h : psd n M) (e : ∀ i < n, ∀ j < n, N i j = M i j) : psd n N := fun x => (h x).trans_eq (by sc i a; sc j b; rw [e i (mem_range.1 a) j (mem_range.1 b)])
theorem one0 : (1.0 : ℝ) = 1 := by norm_num
theorem Nice.tr {f} (h : Nice f) (R : Space) : ∀ X, Nice fun x => ph X x * f (x + R) := by
  induction h with
  --> a : ContDiff ℝ (↑⊤) f✝;  b : HasCompactSupport f✝  ⊢ ∀ (X : ℝ), Nice fun x => ph X x * f✝ (x + R)
  | test a b => exact fun X => .test (ContDiff.mul (by unfold ph; fun_prop) (a.comp (by fun_prop))) (b.comp_homeomorph (Homeomorph.addRight R)).mul_left
  | gauss a b h =>
    --> a : Fin 3 → ℝ;  b : Fin 3 → ℂ;  h : ∀ (k : Fin 3), 0 < a k
    --> ⊢ ∀ (X : ℝ), Nice fun x => ph X x * (fun x => Complex.exp (∑ k, (b k * ↑(x.ofLp k) - ↑(a k) * ↑(x.ofLp k) ^ 2))) (x + R)
    refine fun X => ((Nice.gauss a (fun k => b k - 2 * a k * R k + if k = 1 then X * Complex.I else 0) h).cm (Complex.exp (∑ k, (b k * R k - a k * (R k : ℂ) ^ 2)))).cg fun x => ?_
    --> X : ℝ;  x : Space
    --> ⊢ … = Complex.exp (∑ k, (b k * ↑(R.ofLp k) - ↑(a k) * ↑(R.ofLp k) ^ 2)) * Complex.exp (∑ k, ((b k - 2 * ↑(a k) * ↑(R.ofLp k) + if k = 1 then ↑X * Complex.I else 0) * ↑(x.ofLp k) - ↑(a k) * ↑(x.ofLp k) ^ 2))
    simp only [ph, ← Complex.exp_add]; congr 1; simp [Fin.sum_univ_three]; ring
  --> a✝¹ : Nice f✝;  a✝ : Nice g✝;  a : ∀ (X : ℝ), Nice fun x => ph X x * f✝ (x + R)
  --> b : ∀ (X : ℝ), Nice fun x => ph X x * g✝ (x + R)
  --> ⊢ ∀ (X : ℝ), Nice fun x => ph X x * (fun x => f✝ x + g✝ x) (x + R)
  | add _ _ a b => exact fun X => ((a X).add (b X)).cg fun _ => mul_add ..
  --> a✝¹ : Nice f✝;  a✝ : Nice g✝;  a : ∀ (X : ℝ), Nice fun x => ph X x * f✝ (x + R)
  --> b : ∀ (X : ℝ), Nice fun x => ph X x * g✝ (x + R)
  --> ⊢ ∀ (X : ℝ), Nice fun x => ph X x * (fun x => f✝ x * g✝ x) (x + R)
  | mul _ _ a b => exact fun X => ((a X).mul (b 0)).cg fun _ => by simp [ph, mul_assoc]
  --> a✝ : Nice f✝;  c : ℂ;  a : ∀ (X : ℝ), Nice fun x => ph X x * f✝ (x + R)
  --> ⊢ ∀ (X : ℝ), Nice fun x => ph X x * (fun x => c * f✝ x) (x + R)
  | cm _ c a => exact fun X => ((a X).cm c).cg fun _ => by ring
  --> a✝ : Nice f✝;  k : Fin 3;  a : ∀ (X : ℝ), Nice fun x => ph X x * f✝ (x + R)
  --> ⊢ ∀ (X : ℝ), Nice fun x => ph X x * (fun x => ↑(x.ofLp k) * f✝ x) (x + R)
  | xm _ k a => exact fun X => (((a X).xm k).add ((a X).cm (R k))).cg fun _ => by simp; /-> X : ℝ  ⊢ ph X x✝ * ((↑(x✝.ofLp k) + ↑(R.ofLp k)) * f✝ (x✝ + R)) = ↑(x✝.ofLp k) * (ph X x✝ * f✝ (x✝ + R)) + ↑(R.ofLp k) * (ph X x✝ * f✝ (x✝ + R)) -/ ring
  --> a✝ : Nice f✝;  a : ∀ (X : ℝ), Nice fun x => ph X x * f✝ (x + R)
  --> ⊢ ∀ (X : ℝ), Nice fun x => ph X x * (fun x => (starRingEnd ℂ) (f✝ x)) (x + R)
  | cj _ a => exact fun X => (a (-X)).cj.cg fun _ => by rw [map_mul, ph_c]
theorem NF.tr (f : NF) (X : ℝ) : ∃ u : NF, ∀ x, u.f x = ph (0.65 * X) x * f.f (x + ax X) ∧ Pau u.f x = Pau f.f (x + ax X) := by
  have n := f.n.tr (ax X) (0.65 * X)
  --> n : Nice fun x => ph (0.65 * X) x * f.f (x + ax X)
  refine ⟨n.mk, fun x => ⟨rfl, ?_⟩⟩
  --> x : Space  ⊢ Pau n.mk.f x = Pau f.f (x + ax X)
  have this (k) : Dk k n.mk.f x = ph (0.65 * X) x * Dk k f.f (x + ax X) := by
    have a : HD (ee k) (fun x => f.f (x + ax X)) fun x => pd k f.f (x + ax X) := fun x => by simpa only [add_right_comm x (ax X)] using f.n.hd k (x + ax X)
    have b : pd k n.mk.f x = _ := ((((HD.const (0.65 * X)).mul (HD.co k 1)).ofR.mul (HD.const Complex.I)).cexp.mul a).eq n.sm x
    --> b : pd k n.mk.f x = Complex.exp (↑(0.65 * X * x.ofLp 1) * Complex.I) * (↑(0 * x.ofLp 1 + 0.65 * X * if 1 = k then 1 else 0) * Complex.I + ↑(0.65 * X * x.ofLp 1) * 0) * f.f (x + ax X) + Complex.exp (↑(0.65 * X * x.ofLp 1) * Complex.I) * pd k f.f (x + ax X)
    rw [Dk, b, Dk]; /-> ⊢ Complex.exp (↑(0.65 * X * x.ofLp 1) * Complex.I) * (↑(0 * x.ofLp 1 + 0.65 * X * if 1 = k then 1 else 0) * Complex.I + ↑(0.65 * X * x.ofLp 1) * 0) * f.f (x + ax X) + Complex.exp (↑(0.65 * X * x.ofLp 1) * Complex.I) * pd k f.f (x + ax X) + Complex.I * ↑((Av x).ofLp k) * n.mk.f x = ph (0.65 * X) x * (pd k f.f (x + ax X) + Complex.I * ↑((Av (x + ax X)).ofLp k) * f.f (x + ax X)) -/ fin_cases k <;> simp [Av, ph] <;> ring
  simp only [Pau, this, mul_left_comm Complex.I, ← mul_sub, norm_mul, ph_n, one_mul]
theorem tai_eq : tai = tl := by
  funext g r n; unfold tai
  --> g r : ℝ;  n : ℕ  ⊢ tail g r (Real.exp (-g * r ^ 2)) n = tl g r n
  induction n using Nat.twoStepInduction with
  --> ⊢ tail g r (Real.exp (-g * r ^ 2)) 0 = tl g r 0
  | zero => rw [Numerics.tail]; /-> ⊢ (if 0 = 0 then √Real.pi / (2 * √g) * (1 - erf (√g * r)) else if 0 = 1 then Real.exp (-g * r ^ 2) / (2 * g) else (↑(0 - 1) * tail g r (Real.exp (-g * r ^ 2)) (0 - 2) + r ^ (0 - 1) * Real.exp (-g * r ^ 2)) / (2 * g)) = tl g r 0 -/ simp [tl]
  --> ⊢ tail g r (Real.exp (-g * r ^ 2)) 1 = tl g r 1
  | one => rw [Numerics.tail]; /-> ⊢ (if 1 = 0 then √Real.pi / (2 * √g) * (1 - erf (√g * r)) else if 1 = 1 then Real.exp (-g * r ^ 2) / (2 * g) else (↑(1 - 1) * tail g r (Real.exp (-g * r ^ 2)) (1 - 2) + r ^ (1 - 1) * Real.exp (-g * r ^ 2)) / (2 * g)) = tl g r 1 -/ simp [tl]
  --> a : tail g r (Real.exp (-g * r ^ 2)) n = tl g r n
  --> a✝ : tail g r (Real.exp (-g * r ^ 2)) (n + 1) = tl g r (n + 1)
  --> ⊢ tail g r (Real.exp (-g * r ^ 2)) (n + 2) = tl g r (n + 2)
  | more n a _ => rw [Numerics.tail, tl, ← a]; /-> ⊢ (if n + 2 = 0 then √Real.pi / (2 * √g) * (1 - erf (√g * r)) else if n + 2 = 1 then Real.exp (-g * r ^ 2) / (2 * g) else (↑(n + 2 - 1) * tail g r (Real.exp (-g * r ^ 2)) (n + 2 - 2) + r ^ (n + 2 - 1) * Real.exp (-g * r ^ 2)) / (2 * g)) = ((↑n + 1) * tail g r (Real.exp (-g * r ^ 2)) n + r ^ (n + 1) * Real.exp (-g * r ^ 2)) / (2 * g) -/ simp
variable [Fact Facts]
theorem bbS_I (i j) : IP (bf i) (bf j) (bbS i j) := .l fun _ _ => .r fun _ _ => ip0 _ _
theorem bf_f {A h a} (h1 : A < 3) (h2 : h < aH A) (h3 : a < nF A (hL h)) (x) : (bf (gI A h a)).f (x + RA A) = ph (-(0.65 * XA A)) x * (Hp h x * gs (sP (gS A (hL h) a)) x) := by
  obtain ⟨l, e⟩ := F.gidx A h1 h h2 a h3; obtain ⟨b, c, d, p⟩ := F.gprim _ l; generalize gI A h a = j at *; simp only [e] at b c d p; generalize gS A (hL h) a = s at *
  --> j : ℕ;  l : j < nG;  s : ℕ;  e : gA j = A ∧ bH j = h ∧ gR j = a ∧ bS j = s;  b : sU s = 0
  --> c : sA s = A;  d : sLz s = sLp s
  --> p : ∀ t < hN h, pS (bP j t) = s ∧ pa (bP j t) = ha h t ∧ pb (bP j t) = hb h t ∧ pc (bP j t) = hz h t
  --> ⊢ (bf j).f (x + RA A) = ph (-(0.65 * XA A)) x * (Hp h x * ↑(gs (sP s) x))
  have : GS s (x + RA A) = ph (-(0.65 * XA A)) x * gs (sP s) x := by
    simp only [GS, Gs, G3, show sZ s = sP s from congrArg Real.exp d, sX, c, ph, gs, Complex.ofReal_exp, ← Complex.exp_add, snorm3]; congr 1; simp [RA]; /-> ⊢ -(↑(sP s) * ↑(XA A) ^ 2) + 2 * ↑(sP s) * ↑(XA A) * (↑(x.ofLp 0) + ↑(XA A)) + -(0.65 * ↑(XA A) * (Complex.I * ↑(x.ofLp 1))) - ↑(sP s) * ((↑(x.ofLp 0) + ↑(XA A)) ^ 2 + ↑(x.ofLp 1) ^ 2) - ↑(sP s) * ↑(x.ofLp 2) ^ 2 = -(0.65 * ↑(XA A) * ↑(x.ofLp 1) * Complex.I) + -(↑(sP s) * (↑(x.ofLp 0) ^ 2 + ↑(x.ofLp 1) ^ 2 + ↑(x.ofLp 2) ^ 2)) -/ ring
  simp only [bf, CC_f, e, Hp, sum_mul, mul_sum]; sc t k; simp only [pr_f, p t (mem_range.1 k), this, sC, b, if_true, sX, c]; rw [RA, add_sub_cancel_right]; /-> t : ℕ;  k : t ∈ range (hN h)  ⊢ ↑(hC h t) * (mono (ha h t) (hb h t) (hz h t) x * (ph (-(0.65 * XA A)) x * ↑(gs (sP s) x))) = ph (-(0.65 * XA A)) x * (↑(hC h t) * mono (ha h t) (hb h t) (hz h t) x * ↑(gs (sP s) x)) -/ ring
theorem hNrm_p {h} (k : h < nH) : 0 < hNrm h := by have := F.smom.1; have := (F.horth h k).1; unfold hNrm; /-> this✝ : 0 < sM 0 0 0;  this : 0 < hYY h h  ⊢ 0 < 4 * Real.pi / sM 0 0 0 * hYY h h -/ positivity
theorem Hp_Y {h} (k : h < nH) (x) : ((YY h).f x : ℂ) = √(hNrm h) * Complex.I ^ hP h * conj (Hp h x) := by
  simp only [YY, SF.LC_f, Hp, map_sum, mul_sum, Complex.ofReal_sum]; sc t l
  --> t : ℕ;  l : t ∈ range (hN h)
  --> ⊢ ↑(hR h t * (SF.m (ha h t) (hb h t) (hz h t)).f x) = ↑√(hNrm h) * Complex.I ^ hP h * (starRingEnd ℂ) (↑(hC h t) * mono (ha h t) (hb h t) (hz h t) x)
  have n : (√(hNrm h) : ℂ) ≠ 0 := Complex.ofReal_ne_zero.2 (Real.sqrt_pos.2 (hNrm_p k)).ne'
  have this (b) : Complex.I ^ (b % 2) * (-1) ^ (b / 2) * (-Complex.I) ^ b = 1 := by rw [← Complex.I_sq, ← pow_mul, ← pow_add, Nat.mod_add_div, ← mul_pow]; /-> ⊢ (Complex.I * -Complex.I) ^ b = 1 -/ simp
  rw [← ((F.hdeg h k).2 t (mem_range.1 l)).2]; simp only [mono, map_mul, map_pow, Complex.conj_ofReal, Complex.conj_I, SF.m, SF.mk_f, mul_pow]; simp only [hC, sgn]; push_cast
  --> ⊢ ↑(hR h t) * (↑(x.ofLp 0) ^ ha h t * ↑(x.ofLp 1) ^ hb h t * ↑(x.ofLp 2) ^ hz h t) = ↑√(hNrm h) * Complex.I ^ (hb h t % 2) * (↑(hR h t) * (-1) ^ (hb h t / 2) / ↑√(hNrm h) * (↑(x.ofLp 0) ^ ha h t * ((-Complex.I) ^ hb h t * ↑(x.ofLp 1) ^ hb h t) * ↑(x.ofLp 2) ^ hz h t))
  refine (mul_one _).symm.trans ((congrArg _ (this (hb h t)).symm).trans ?_); /-> ⊢ … * (Complex.I ^ (hb h t % 2) * (-1) ^ (hb h t / 2) * (-Complex.I) ^ hb h t) = … -/ field_simp
theorem harm {A} (a3 : A < 3) : SF.Harm (aK A) (aH A) YY hL hNrm := by
  obtain ⟨kK, hH, -, lt⟩ := F.hatom A a3
  --> kK : aK A ≤ nK;  hH : aH A ≤ nH;  lt : ∀ h < aH A, hL h < aK A
  have mm := SF.moments (2 * nK) sM F.smom.1.ne' fun a b c h => (F.smom.2 a (by omega) b (by omega) c (by omega)).resolve_left (by omega)
  --> mm : ∀ (a b c d e f : ℕ), a + d + (b + e) + (c + f) < 2 * nK → ⟪SF.m a b c, SF.m d e f⟫ = 4 * Real.pi / sM 0 0 0 * sM (a + d) (b + e) (c + f)
  have ym {h a b c} (k : h < nH) (l : a + b + c < nK) : ⟪YY h, SF.m a b c⟫ = 4 * Real.pi / sM 0 0 0 * hYm h a b c := by
    rw [YY, LC_inner, hYm, mul_sum]; sc t m; have := (F.hdeg h k).1; have := (F.hdeg h k).2 t (mem_range.1 m); rw [mm _ _ _ _ _ _ (by omega)]; /-> t : ℕ;  m : t ∈ range (hN h);  this✝ : hL h < nK;  this : ha h t + hb h t + hz h t = hL h ∧ hb h t % 2 = hP h  ⊢ hR h t * (4 * Real.pi / sM 0 0 0 * sM (ha h t + a) (hb h t + b) (hz h t + c)) = 4 * Real.pi / sM 0 0 0 * (hR h t * sM (ha h t + a) (hb h t + b) (hz h t + c)) -/ ring
  have o (h) (k : h < aH A) (g) (l : g < aH A) : ⟪YY h, YY g⟫ = if h = g then hNrm h else 0 := by
    replace k := k.trans_le hH; replace l := l.trans_le hH; trans 4 * Real.pi / sM 0 0 0 * hYY h g
    --> k : h < nH;  l : g < nH  ⊢ ⟪YY h, YY g⟫ = 4 * Real.pi / sM 0 0 0 * hYY h g
    · nth_rw 2 [YY]; rw [inner_LC, hYY, mul_sum]; sc t m; have := (F.hdeg g l).1; have := (F.hdeg g l).2 t (mem_range.1 m); rw [ym k (by omega)]; /-> t : ℕ;  m : t ∈ range (hN g);  this✝ : hL g < nK;  this : ha g t + hb g t + hz g t = hL g ∧ hb g t % 2 = hP g  ⊢ hR g t * (4 * Real.pi / sM 0 0 0 * hYm h (ha g t) (hb g t) (hz g t)) = 4 * Real.pi / sM 0 0 0 * (hR g t * hYm h (ha g t) (hb g t) (hz g t)) -/ ring
    --> k : h < nH;  l : g < nH  ⊢ 4 * Real.pi / sM 0 0 0 * hYY h g = if h = g then hNrm h else 0
    · split_ifs with e; rw [e, hNrm]; /-> e : ¬h = g  ⊢ 4 * Real.pi / sM 0 0 0 * hYY h g = 0 -/ rw [((F.horth h k).2 g l).resolve_left e, mul_zero]
  refine ⟨fun h k => hNrm_p (by omega), lt, o, fun a b c k => ?_, fun h k r x => ?_⟩
  --> a b c : ℕ;  k : a + b + c < aK A
  --> ⊢ ∃ x, (∀ h < aH A, a + b + c < hL h → x h = 0) ∧ ‖SF.m a b c - LC (aH A) x YY‖ = 0
  · obtain ⟨p, z, e⟩ := (F.hspan A a3 a (by omega) b (by omega) c (by omega)).resolve_left (by omega)
    --> p : 0 < spanK a b c;  z : ∀ h < aH A, hL h ≤ a + b + c ∨ spanC a b c h = 0
    --> e : spanK a b c ^ 2 * sM (a + a) (b + b) (c + c) = ∑ h ∈ range (aH A), spanC a b c h * (2 * spanK a b c * hYm h a b c - spanC a b c h * hYY h h)
    refine ⟨fun h => spanC a b c h / spanK a b c, fun h k l => by simp [(z h k).resolve_left (by omega)], ?_⟩
    --> ⊢ ‖SF.m a b c - LC (aH A) (fun h => spanC a b c h / spanK a b c) YY‖ = 0
    rw [← sq_eq_zero_iff, SF.orthn o, ← real_inner_self_eq_norm_sq, mm _ _ _ _ _ _ (by omega), sub_eq_zero, ← inv_mul_cancel_left₀ (pow_pos p 2).ne' (sM (a + a) _ _), e, mul_sum, mul_sum]
    --> ⊢ ∑ i ∈ range (aH A), 4 * Real.pi / sM 0 0 0 * ((spanK a b c ^ 2)⁻¹ * (spanC a b c i * (2 * spanK a b c * hYm i a b c - spanC a b c i * hYY i i))) = ∑ h ∈ range (aH A), spanC a b c h / spanK a b c * (2 * ⟪YY h, SF.m a b c⟫ - spanC a b c h / spanK a b c * hNrm h)
    sc h l; rw [mem_range] at l; rw [ym (by omega) (by omega), hNrm]; /-> h : ℕ;  l : h < aH A  ⊢ 4 * Real.pi / sM 0 0 0 * ((spanK a b c ^ 2)⁻¹ * (spanC a b c h * (2 * spanK a b c * hYm h a b c - spanC a b c h * hYY h h))) = spanC a b c h / spanK a b c * (2 * (4 * Real.pi / sM 0 0 0 * hYm h a b c) - spanC a b c h / spanK a b c * (4 * Real.pi / sM 0 0 0 * hYY h h)) -/ field_simp
  --> h : ℕ;  k : h < aH A;  r : ℝ;  x : Space  ⊢ (YY h).f (r • x) = r ^ hL h * (YY h).f x
  · simp only [YY, SF.LC_f, mul_sum]; sc t m; rw [← ((F.hdeg h (by omega)).2 t (mem_range.1 m)).1]; simp [SF.m]; /-> t : ℕ;  m : t ∈ range (hN h)  ⊢ hR h t * ((r * x.ofLp 0) ^ ha h t * (r * x.ofLp 1) ^ hb h t * (r * x.ofLp 2) ^ hz h t) = r ^ (ha h t + hb h t + hz h t) * (hR h t * (x.ofLp 0 ^ ha h t * x.ofLp 1 ^ hb h t * x.ofLp 2 ^ hz h t)) -/ ring
theorem radial_ok {A l} (a3 : A < 3) (h : l < aK A + 1) : Radial nC rR (cP A) (cW A l) (cT A) l (nF A l) (fun i => sP (gS A l i)) (lam A l) := by
  refine radial _ _ _ _ _ _ _ _ _ (fun i v => cY A l v i) F.rpar.1 (F.rcell A a3 l h) (fun _ _ => sP_p _) ((F.rpsd A a3 l h).cg fun v _ u _ => ?_)
  --> v : ℕ;  x✝¹ : v < nC + 1 + nF A l;  u : ℕ;  x✝ : u < nC + 1 + nF A l
  --> ⊢ rM nC rR (cP A) (cW A l) (cT A) l (nF A l) (fun i => sP (gS A l i)) (lam A l) (fun i v => cY A l v i) v u = cM A l v u
  unfold rM cM; rw [show (1e30 : ℝ) = 1000000000000000000000000000000 by norm_num]; refine congrArg₂ _ rfl ?_; sc i k; rw [mem_range] at k; refine congrArg _ (congrArg₂ _ ?_ ?_)
  --> i : ℕ;  k : i < nF A l
  --> ⊢ 2 * rJ nC rR (cP A) (cW A l) l (fun i => sP (gS A l i)) i u = 2 * cJ A l u i
  · simp only [cJ, cBL, cBR, cI, cTl, k, if_true, tai_eq, one0]; rfl
  --> i : ℕ;  k : i < nF A l
  --> ⊢ ∑ j ∈ range (nF A l), rC nC rR (cP A) (cW A l) (cT A) l (fun i => sP (gS A l i)) i j * (fun i v => cY A l v i) j u = ∑ j ∈ range (nF A l), cC A l i j * cY A l u j
  · sc j m; rw [mem_range] at m; congr 1; unfold cC; split_ifs with o
    --> j : ℕ;  m : j < nF A l;  o : j ≤ i
    --> ⊢ rC nC rR (cP A) (cW A l) (cT A) l (fun i => sP (gS A l i)) i j = cCt A l i j
    · simp only [cCt, k, o, and_self, if_true, cCg, tai_eq]; /-> ⊢ … = ∑ x ∈ range nC, cK A l x * (tl (sP (gS A l i) + sP (gS A l j)) (rR x) (2 * l + 2) - tl (sP (gS A l i) + sP (gS A l j)) (rR (x + 1)) (2 * l + 2)) + tl (sP (gS A l i) + sP (gS A l j)) (rR nC) (2 * l + 2) / cT A -/ rfl
    --> j : ℕ;  m : j < nF A l;  o : ¬j ≤ i
    --> ⊢ rC nC rR (cP A) (cW A l) (cT A) l (fun i => sP (gS A l i)) i j = cCt A l j i
    · simp only [cCt, m, le_of_not_ge o, and_self, if_true, cCg, tai_eq, add_comm (sP (gS A l j))]; rfl
theorem coarse1 {A} (a3 : A < 3) (f : NF) {E} (hE : HasI (fun x => thA A * (gs (beA A) (x - RA A) * Pau f.f x) + (V1 A (x - RA A) + deA A) * ‖f.f x‖ ^ 2) E) :
    Σ< h : (aH A), QF (nF A (hL h)) (lam A (hL h)) (fun i => ⟦bf (gI A h i), f⟧) ≤ E := by
  obtain ⟨u, hu⟩ := f.tr (XA A); obtain ⟨r0, rn, t⟩ := F.rpar; obtain ⟨t0, b0, b1, w⟩ := t A a3; obtain ⟨-, hH, m, -⟩ := F.hatom A a3
  --> u : NF
  --> hu : ∀ (x : Space), u.f x = ph (0.65 * XA A) x * f.f (x + ax (XA A)) ∧ Pau u.f x = Pau f.f (x + ax (XA A))
  --> r0 : rR 0 = 0;  rn : 0 ≤ rR nC;  t : ∀ A < 3, 0 ≤ thA A ∧ 0 ≤ beA A ∧ beA A ≤ 1 ∧ 0 < cT A
  --> t0 : 0 ≤ thA A;  b0 : 0 ≤ beA A;  b1 : beA A ≤ 1;  w : 0 < cT A;  hH : aH A ≤ nH;  m : nF A (aK A) = 0
  have mo {k} (h : k ∈ range nV) {a b : ℝ} (p : 0 ≤ a) (q : a ≤ b) : Real.exp (-vE k * b ^ 2) ≤ Real.exp (-vE k * a ^ 2) := by have := (F.vpos k (mem_range.1 h)).1; simp only [neg_mul]; /-> this : 0 < vE k  ⊢ Real.exp (-(vE k * b ^ 2)) ≤ Real.exp (-(vE k * a ^ 2)) -/ gcongr
  refine le_trans (le_of_eq ?_) (thmB (m := nF A) (w := cV A) (q := cQ A) (V := fun x => V1 A x + deA A) (a := fun l i => sP (gS A l i)) (Λ := lam A) (p := cP A) (harm a3) r0 rn (F.rgrid A a3) w m (fun _ _ _ _ => sP_p _) (fun l h => radial_ok a3 (by omega)) t0 b0 b1
    (by unfold V1; fun_prop) (fun _ => rfl) (fun _ => rfl) (fun k h x a b => ?_) (fun x a => ?_) u ((hE.tr (RA A)).cg (fun x => by simp [hu, ph_n, RA]) rfl)
    (fun h i => √(hNrm h) * Complex.I ^ hP h * ⟦bf (gI A h i), f⟧) fun h k i l => (((NF.ip _ _).tr (RA A)).mul _).cg (fun x => ?_) rfl)
  --> ⊢ … = ∑ h ∈ range (aH A), (QF (nF A (hL h)) (lam A (hL h)) fun i => ↑√(hNrm h) * Complex.I ^ hP h * ⟦bf (gI A h i), f⟧) / hNrm h
  · sc h k; have p := hNrm_p ((mem_range.1 k).trans_le hH)
    --> h : ℕ;  k : h ∈ range (aH A);  p : 0 < hNrm h
    --> ⊢ (QF (nF A (hL h)) (lam A (hL h)) fun i => ⟦bf (gI A h i), f⟧) = …
    have this (c a b : ℂ) : ⟪c * a, c * b⟫ = ⟪a, b⟫ * ‖c‖ ^ 2 := by simp only [cinner, cnorm, Complex.mul_re, Complex.mul_im]; /-> ⊢ (c.re * a.re - c.im * a.im) * (c.re * b.re - c.im * b.im) + (c.re * a.im + c.im * a.re) * (c.re * b.im + c.im * b.re) = (a.re * b.re + a.im * b.im) * (c.re ^ 2 + c.im ^ 2) -/ ring
    simp only [QF, this]; /-> ⊢ ∑ x ∈ range (nF A (hL h)), ∑ x_1 ∈ range (nF A (hL h)), lam A (hL h) x x_1 * ⟪⟦bf (gI A h x), f⟧, ⟦bf (gI A h x_1), f⟧⟫ = (∑ x ∈ range (nF A (hL h)), ∑ x_1 ∈ range (nF A (hL h)), lam A (hL h) x x_1 * (⟪⟦bf (gI A h x), f⟧, ⟦bf (gI A h x_1), f⟧⟫ * ‖↑√(hNrm h) * Complex.I ^ hP h‖ ^ 2)) / hNrm h -/ simp [← mul_assoc, ← sum_mul, p.le, p.ne', -Complex.inner]
  --> k : ℕ;  h : k < nC;  x : Space;  a : rR k ≤ ‖x‖;  b : ‖x‖ ≤ rR (k + 1)
  --> ⊢ cV A k ≤ V1 A x + deA A - thA A * Real.exp (-beA A * rR k ^ 2) * (((0.65 + beA A) ^ 2 / (2 * rEta A k) - (0.21125 + 0.65 * beA A)) * rR (k + 1) ^ 2 + 0.65)
  · refine sub_le_sub_right (add_le_add (sum_le_sum fun j l => ?_) le_rfl) _; split_ifs with p q
    --> j : ℕ;  l : j ∈ range nV;  p : vA j = A;  q : 0 < vC j
    --> ⊢ vC j * Real.exp (-vE j * rR (k + 1) ^ 2) ≤ vC j * gs (vE j) x
    exacts [mul_le_mul_of_nonneg_left (mo l (norm_nonneg _) b) q.le, mul_le_mul_of_nonpos_left (mo l (F.rgrid A a3 k h).1 a) (not_lt.1 q), by simp]
  --> x : Space;  a : rR nC ≤ ‖x‖
  --> ⊢ cT A ≤ V1 A x + deA A - thA A * Real.exp (-beA A * rR nC ^ 2) * (beA A ^ 2 / 2 * rR nC ^ 2 + 0.65)
  · refine sub_le_sub_right (add_le_add (sum_le_sum fun j l => ?_) le_rfl) _; split_ifs
    --> j : ℕ;  l : j ∈ range nV;  h✝ : vA j = A
    --> ⊢ min (vC j) 0 * Real.exp (-vE j * rR nC ^ 2) ≤ vC j * gs (vE j) x
    exacts [(mul_le_mul_of_nonpos_left (mo l rn a) (min_le_right ..)).trans (mul_le_mul_of_nonneg_right (min_le_left ..) (Real.exp_pos _).le), by simp]
  --> h : ℕ;  k : h < aH A;  i : ℕ;  l : i < nF A (hL h);  x : Space
  --> ⊢ ↑((YY h).f x * gs (sP (gS A (hL h) i)) x) * u.f x = ↑√(hNrm h) * Complex.I ^ hP h * ((starRingEnd ℂ) ((bf (gI A h i)).f (x + RA A)) * f.f (x + RA A))
  · simp only [bf_f a3 k l, map_mul, ph_c, Complex.ofReal_mul, Hp_Y (k.trans_le hH), hu, Complex.conj_ofReal]; rw [RA]; /-> ⊢ ↑√(hNrm h) * Complex.I ^ hP h * (starRingEnd ℂ) (Hp h x) * ↑(gs (sP (gS A (hL h) i)) x) * (ph (0.65 * XA A) x * f.f (x + ax (XA A))) = ↑√(hNrm h) * Complex.I ^ hP h * (ph (0.65 * XA A) x * ((starRingEnd ℂ) (Hp h x) * ↑(gs (sP (gS A (hL h) i)) x)) * f.f (x + ax (XA A))) -/ ring
theorem part (x : Space) : Σ< A : 3, thA A * gs (beA A) (x - RA A) ≤ kinL := by
  obtain ⟨k, a, b⟩ := cellx xG 20000 x
  --> k : ℕ;  a : k < 20000 + 1
  --> b : ∀ (A : ℕ), max 0 (max (if k = 0 then 0 else xG k - XA A) (if k = 20000 then 0 else XA A - xG (k + 1))) ≤ ‖x - RA A‖
  refine le_trans (sum_le_sum fun A h => ?_) (F.part k a); obtain ⟨t0, b0, -⟩ := F.rpar.2.2 A (mem_range.1 h)
  --> A : ℕ;  h : A ∈ range 3;  t0 : 0 ≤ thA A;  b0 : 0 ≤ beA A
  --> ⊢ thA A * gs (beA A) (x - RA A) ≤ thA A * Real.exp (-beA A * max 0 (max (if k = 0 then 0 else xG k - XA A) (if k = 20000 then 0 else XA A - xG (k + 1))) ^ 2)
  simp only [gs, neg_mul]; gcongr; /-> ⊢ max 0 (max (if k = 0 then 0 else xG k - XA A) (if k = 20000 then 0 else XA A - xG (k + 1))) ≤ ‖x - RA A‖ -/ exact b A
theorem gsum (f : ℕ → ℝ) : Σ< j : nG, f j = Σ< A : 3, Σ< h : (aH A), Σ< a : (nF A (hL h)), f (gI A h a) := by
  simp only [sum_sigma']; refine sum_nbij' (fun j => ⟨gA j, bH j, gR j⟩) (fun p => gI p.1 p.2.1 p.2.2) ?_ ?_ ?_ ?_ ?_ <;> simp only [mem_sigma, mem_range]
  --> ⊢ ∀ a < nG, gA a < 3 ∧ bH a < aH (gA a) ∧ gR a < nF (gA a) (hL (bH a))
  exacts [fun j h => by simp [F.ginv j h], fun p h => (F.gidx _ h.1 _ h.2.1 _ h.2.2).1, fun j h => (F.ginv j h).2.2.2, fun p h => by simp only [F.gidx _ h.1 _ h.2.1 _ h.2.2], fun j h => by rw [(F.ginv j h).2.2.2]]
theorem coarse (f : NF) : QF nG lamG (fun i => ⟦bf i, f⟧) ≤ kinL * ⟦f, TL f⟧.re - rhoL * ⟦f, f⟧.re + ⟦f, mV.L f⟧.re := by
  have I (A) (h : A ∈ range 3) : Integrable fun x => thA A * (gs (beA A) (x - RA A) * Pau f.f x) + (V1 A (x - RA A) + deA A) * ‖f.f x‖ ^ 2 := by
    obtain ⟨u, hu⟩ := f.tr (XA A)
    --> u : NF
    --> hu : ∀ (x : Space), u.f x = ph (0.65 * XA A) x * f.f (x + ax (XA A)) ∧ Pau u.f x = Pau f.f (x + ax (XA A))
    exact (((((pau_int u (gs_mult (F.rpar.2.2 A (mem_range.1 h)).2.1)).comp_sub_right (RA A)).hasI.mul (thA A)).add (((Mult.gs nV (fun k => if vA k = A then vC k else 0) vE (fun _ => RA A) fun i h => (F.vpos i h).1).ip f).add (f.nrm.mul (deA A)))).cg
      (fun x => by simp only [hu, RA, sub_add_cancel, add_mul, V1]) rfl).1
  refine le_trans (le_of_eq ?_) ((sum_le_sum fun A h => coarse1 (mem_range.1 h) f (I A h).hasI).trans (((HasI.sum _ fun A h => (I A h).hasI).le
    ((((pau_kin f).mul kinL).add (mV.ip f)).add (f.nrm.mul (Σ< A : 3, deA A))) fun x => ?_).trans_eq (by rw [rhoL]; /-> ⊢ kinL * (⟦f, TL f⟧.re - 0.65 * ⟦f, f⟧.re) + ⟦f, ⋯.L f⟧.re + (∑ A ∈ range 3, deA A) * ⟦f, f⟧.re = kinL * ⟦f, TL f⟧.re - (0.65 * kinL - ∑ A ∈ range 3, deA A) * ⟦f, f⟧.re + ⟦f, ⋯.L f⟧.re -/ ring)))
  --> ⊢ (QF nG lamG fun i => ⟦bf i, f⟧) = ∑ i ∈ range 3, ∑ h ∈ range (aH i), QF (nF i (hL h)) (lam i (hL h)) fun i_1 => ⟦bf (gI i h i_1), f⟧
  · simp only [QF, gsum]; sc A a; sc h b; sc i c; have e {A h i} (a : A ∈ range 3) (b : h ∈ range (aH A)) (c : i ∈ range (nF A (hL h))) := F.gidx A (mem_range.1 a) h (mem_range.1 b) i (mem_range.1 c)
    --> A : ℕ;  a : A ∈ range 3;  h : ℕ;  b : h ∈ range (aH A);  i : ℕ;  c : i ∈ range (nF A (hL h))
    --> e : ∀ {A h i : ℕ}, A ∈ range 3 → h ∈ range (aH A) → i ∈ range (nF A (hL h)) → gI A h i < nG ∧ gA (gI A h i) = A ∧ bH (gI A h i) = h ∧ gR (gI A h i) = i ∧ bS (gI A h i) = gS A (hL h) i
    --> ⊢ ∑ A_1 ∈ range 3, ∑ h_1 ∈ range (aH A_1), ∑ a ∈ range (nF A_1 (hL h_1)), lamG (gI A h i) (gI A_1 h_1 a) * ⟪⟦bf (gI A h i), f⟧, ⟦bf (gI A_1 h_1 a), f⟧⟫ = ∑ x ∈ range (nF A (hL h)), lam A (hL h) i x * ⟪⟦bf (gI A h i), f⟧, ⟦bf (gI A h x), f⟧⟫
    rw [sum_eq_single_of_mem A a fun B p n => sum_eq_zero fun g q => sum_eq_zero fun j r => by simp [lamG, e a b c, e p q r, n], sum_eq_single_of_mem h b fun g q n => sum_eq_zero fun j r => by simp [lamG, e a b c, e a q r, n]]
    --> ⊢ ∑ x ∈ range (nF A (hL h)), lamG (gI A h i) (gI A h x) * … = ∑ x ∈ range (nF A (hL h)), lam A (hL h) i x * ⟪⟦bf (gI A h i), f⟧, ⟦bf (gI A h x), f⟧⟫
    sc j r; /-> j : ℕ;  r : j ∈ range (nF A (hL h))  ⊢ lamG (gI A h i) (gI A h j) * ⟪⟦bf (gI A h i), f⟧, ⟦bf (gI A h j), f⟧⟫ = lam A (hL h) i j * ⟪⟦bf (gI A h i), f⟧, ⟦bf (gI A h j), f⟧⟫ -/ simp only [lamG, e a b c, e a b r, and_self, if_true]
  --> x : Space
  --> ⊢ ∑ i ∈ range 3, (thA i * (gs (beA i) (x - RA i) * Pau f.f x) + (V1 i (x - RA i) + deA i) * ‖f.f x‖ ^ 2) ≤ kinL * Pau f.f x + PV 1 x * ‖f.f x‖ ^ 2 + (∑ A ∈ range 3, deA A) * ‖f.f x‖ ^ 2
  · rw [show PV 1 x = _ from (PV1 x).trans (VV_eq x)]; simp only [sum_add_distrib, ← mul_assoc, ← sum_mul]
    --> ⊢ (∑ i ∈ range 3, thA i * gs (beA i) (x - RA i)) * Pau f.f x + (∑ x_1 ∈ range 3, V1 x_1 (x - RA x_1) + ∑ x ∈ range 3, deA x) * ‖f.f x‖ ^ 2 ≤ kinL * Pau f.f x + (∑ x_1 ∈ range 3, V1 x_1 (x - RA x_1)) * ‖f.f x‖ ^ 2 + (∑ x ∈ range 3, deA x) * ‖f.f x‖ ^ 2
    linarith [mul_le_mul_of_nonneg_right (part x) (show 0 ≤ Pau f.f x by unfold Pau; /-> ⊢ 0 ≤ (‖Dk 0 f.f x - Complex.I * Dk 1 f.f x‖ ^ 2 + ‖Dk 2 f.f x‖ ^ 2) / 2 -/ positivity)]
end

/-! ## The refined one-electron inequality -/
noncomputable section
open Finset MeasureTheory Numerics
open scoped ComplexConjugate RealInnerProductSpace
theorem IP.sl {u v r} (h : IP u v r) (c : ℝ) : IP ((c : ℂ) • u) v (c * r) := by rw [IP, inner_smul_left, h]; /-> ⊢ (starRingEnd ℂ) ↑c * ↑r = ↑(c * r) -/ simp
theorem bessel (L : NF →ₗ[ℂ] NF) (sy : L.IsSymmetric) (p : ∀ f, 0 ≤ ⟦f, L f⟧.re) {n} {u : ℕ → NF} {M : ℕ → ℕ → ℝ} {α : ℕ → ℝ} (h : ∀ k l, IP (u k) (L (u l)) (M k l)) (a : ∀ k < n, 0 < α k)
    (P : psd n fun k l => (if k = l then α k else 0) - M k l) (f) : Σ< k : n, ‖⟦L (u k), f⟧‖ ^ 2 / α k ≤ ⟦f, L f⟧.re := by
  obtain ⟨c, hc⟩ : ∃ c : ℕ → ℂ, ∀ k, c k = (α k)⁻¹ • ⟦L (u k), f⟧ := ⟨_, fun _ => rfl⟩
  let v := Σ< k : n, c k • u k
  have e1 : ⟦v, L f⟧.re = Σ< k : n, ‖⟦L (u k), f⟧‖ ^ 2 / α k := by
    rw [sum_inner, Complex.re_sum]; scs k; rw [inner_smul_left, ← sy, ← cinner', hc, real_inner_smul_left, real_inner_self_eq_norm_sq]; /-> k : ℕ;  x✝ : k ∈ range n  ⊢ (α k)⁻¹ * ‖⟦L (u k), f⟧‖ ^ 2 = ‖⟦L (u k), f⟧‖ ^ 2 / α k -/ ring
  have e2 : ⟦v, L v⟧.re = QF n M c := by
    rw [sum_inner, Complex.re_sum, QF]; scs k; rw [map_sum, inner_sum, Complex.re_sum]; scs l; rw [map_smul, inner_smul_left, inner_smul_right, h, cinner]; simp; /-> k : ℕ;  x✝¹ : k ∈ range n;  l : ℕ;  x✝ : l ∈ range n  ⊢ (c k).re * ((c l).re * M k l) + (c k).im * ((c l).im * M k l) = M k l * ((c k).re * (c l).re + (c k).im * (c l).im) -/ ring
  have e3 : Σ< k : n, α k * ‖c k‖ ^ 2 = Σ< k : n, ‖⟦L (u k), f⟧‖ ^ 2 / α k := by
    sc k l; have := a k (mem_range.1 l); rw [hc, norm_smul, Real.norm_of_nonneg (by positivity)]; /-> k : ℕ;  l : k ∈ range n;  this : 0 < α k  ⊢ α k * ((α k)⁻¹ * ‖⟦L (u k), f⟧‖) ^ 2 = ‖⟦L (u k), f⟧‖ ^ 2 / α k -/ field_simp
  have e4 : ⟦f, L v⟧.re = ⟦v, L f⟧.re := by rw [← sy, ← inner_conj_symm, Complex.conj_re]
  have x := p (f - v); have y := P.qf c; clear_value v; simp only [map_sub, inner_sub_left, inner_sub_right, Complex.sub_re] at x; rw [QF_sub, QF_diag] at y; /-> y : 0 ≤ ∑ i ∈ range n, α i * ‖c i‖ ^ 2 - QF n M c;  x : 0 ≤ ⟦f, L f⟧.re - ⟦v, L f⟧.re - (⟦f, L v⟧.re - ⟦v, L v⟧.re) -/ linarith
theorem QF_ge (n m) (M : ℕ → ℕ → ℝ) (d : ℕ → ℂ) : QF (n + m) (fun i j => if n ≤ i ∧ n ≤ j then M i j else 0) d = QF m (fun i j => M (n + i) (n + j)) fun k => d (n + k) := by
  rw [QF, sum_range_add, sum_eq_zero fun i h => by simp [(mem_range.1 h).not_ge], zero_add, QF]; scs i
  --> i : ℕ;  x✝ : i ∈ range m
  --> ⊢ ∑ j ∈ range (n + m), (if n ≤ n + i ∧ n ≤ j then M (n + i) j else 0) * ⟪d (n + i), d j⟫ = ∑ j ∈ range m, M (n + i) (n + j) * ⟪d (n + i), d (n + j)⟫
  rw [sum_range_add, sum_eq_zero fun i h => by simp [(mem_range.1 h).not_ge]]; /-> ⊢ 0 + ∑ x ∈ range m, (if n ≤ n + i ∧ n ≤ n + x then M (n + i) (n + x) else 0) * ⟪d (n + i), d (n + x)⟫ = … -/ simp
def KL : NF →ₗ[ℂ] NF := (kinL : ℂ) • TL - (rhoL : ℂ) • .id
def UU (k : ℕ) := CC (uLn (pW k)) (uC k) fun t => bf (uB (uJ (pW k) t))
theorem zsum (P : Prop) (n : ℕ) (c f : ℕ → ℝ) {d : Decidable (P ∧ ∀ t, t < n → f t = 0)} : @ite _ (P ∧ ∀ t, t < n → f t = 0) d 0 (Σ< t : n, c t * f t) = Σ< t : n, c t * f t :=
  ite_eq_right_iff.2 fun h => (sum_eq_zero fun t k => mul_eq_zero_of_right _ (h.2 t (mem_range.1 k))).symm
theorem IP.z {u v} {P : Prop} {n : ℕ} {c f : ℕ → ℝ} {d : Decidable (P ∧ ∀ t, t < n → f t = 0)} (h : IP u v (Σ< t : n, c t * f t)) : IP u v (@ite _ (P ∧ ∀ t, t < n → f t = 0) d 0 (Σ< t : n, c t * f t)) := h.cg (zsum ..)
theorem pW_lt (k) : pW k < 2 := by unfold pW; /-> ⊢ (if k < nW0 then 0 else 1) < 2 -/ split_ifs <;> omega
variable [Fact Facts]
def HL : NF →ₗ[ℂ] NF := KL + mV.L
def WW (k : ℕ) := HL (UU k) + CC (gLn (pW k)) (wG k) fun t => bf (gJ (pW k) t)
theorem uJ_lt {k t} (h : t < uLn (pW k)) : uJ (pW k) t < nU := (F.plist _ (pW_lt k)).1 t h
theorem KL_I {j v} {r : ℕ → ℝ} (k : j < nU) (h : ∀ i, IP (pr i) v (r i)) :
    IP (KL (bf (uB j))) v (Σ< t : (hN (bH (uB j))), hC (bH (uB j)) t * (kinL * Σ< u : 12, kC (bP (uB j) t) u * r (kP (bP (uB j) t) u) - rhoL * r (bP (uB j) t))) := by
  rw [bf, CC_map]; refine .l fun t l => ?_; have := F.uprim.1; have := F.uprim.2 j k t l
  --> t : ℕ;  l : t < hN (bH (uB j));  this✝ : nPu ≤ nP;  this : bP (uB j) t < nPu
  --> ⊢ IP (KL (pr (bP (uB j) t))) v …
  simp only [KL, LinearMap.sub_apply, LinearMap.smul_apply, LinearMap.id_apply]; rw [pr_T (by omega) (by omega)]; /-> ⊢ IP ((↑kinL • CC 12 (kC (bP (uB j) t)) fun t_1 => pr (kP (bP (uB j) t) t_1)) - ↑rhoL • pr (bP (uB j) t)) v … -/ exact (((IP.l fun _ _ => h _).sl _).s.sub ((h _).sl _).s).s
theorem hV_I (j i) : IP (pr i) (mV.L (bf (uB j))) (hV j i) := by rw [bf, CC_map]; /-> ⊢ IP (pr i) (CC (hN (bH (uB j))) (hC (bH (uB j))) fun i => ⋯.L (pr (bP (uB j) i))) (hV j i) -/ exact .r fun _ _ => ip1 _ _
theorem hF_I {j} (k : j < nU) (i) : IP (pr i) (HL (bf (uB j))) (hF j i) := (KL_I k fun l => ip0 l i).s.add (hV_I j i)
theorem bbHH_I {i j} (a : i < nU) (b : j < nU) : IP (HL (bf (uB i))) (HL (bf (uB j))) (bbHH i j) := by
  refine (KL_I a (hF_I b)).addl ((KL_I b (hV_I i)).s.add ?_); rw [bf, bf, CC_map, CC_map]; /-> ⊢ IP (CC (hN (bH (uB i))) (hC (bH (uB i))) fun i_1 => ⋯.L (pr (bP (uB i) i_1))) (CC (hN (bH (uB j))) (hC (bH (uB j))) fun i => ⋯.L (pr (bP (uB j) i))) (∑ t ∈ range (hN (bH (uB i))), hC (bH (uB i)) t * ∑ u ∈ range (hN (bH (uB j))), hC (bH (uB j)) u * pM2 (bP (uB i) t) (bP (uB j) u)) -/ exact .l fun _ _ => .r fun _ _ => ip2 _ _
theorem guS_I (k i) : IP (bf i) (UU k) (guS k i) := .z (.r fun _ _ => bbS_I _ _)
theorem guH_I (k i) : IP (bf i) (HL (UU k)) (guH k i) := by rw [UU, CC_map]; /-> ⊢ IP (bf i) (CC (uLn (pW k)) (uC k) fun i => HL (bf (uB (uJ (pW k) i)))) (guH k i) -/ exact .z (.r fun _ h => .l fun _ _ => hF_I (uJ_lt h) _)
theorem WW_I (k l) : IP (WW k) (WW l) (Σ< t : (uLn (pW k)), uC k t * guHH l (uJ (pW k) t) + Σ< t : (gLn (pW l)), wG l t * guH k (gJ (pW l) t) + Σ< t : (gLn (pW k)), wG k t * guW l (gJ (pW k) t)) := by
  refine .addl (.add ?_ (.r fun _ _ => (guH_I _ _).s)) (.l fun _ _ => (guH_I _ _).add (.z (.r fun _ _ => bbS_I _ _)))
  --> ⊢ IP (HL (UU k)) (HL (UU l)) (∑ t ∈ range (uLn (pW k)), uC k t * guHH l (uJ (pW k) t))
  rw [UU, UU, CC_map, CC_map]; /-> ⊢ IP (CC (uLn (pW k)) (uC k) fun i => HL (bf (uB (uJ (pW k) i)))) (CC (uLn (pW l)) (uC l) fun i => HL (bf (uB (uJ (pW l) i)))) … -/ exact .l fun _ a => .z (.r fun _ b => bbHH_I (uJ_lt a) (uJ_lt b))
theorem guL_eq {k i} (hi : i < nG) : guL k i = Σ< j : nG, lamG i j * guS k j := by
  have h := F.llist i hi
  --> h : (∀ t < lLn i, lLo i + t < nG) ∧ ∀ j < nG, (∑ t ∈ range (lLn i), if lLo i + t = j then 1 else 0) = 1 ∨ lamG i j = 0
  rw [guL, sum_count (range _) (fun t => lLo i + t) nG (fun k a => h.1 k (mem_range.1 a)) fun j => lamG i j * guS k j]; sc p hp; /-> p : ℕ;  hp : p ∈ range nG  ⊢ (∑ x ∈ range (lLn i), if lLo i + x = p then 1 else 0) • (lamG i p * guS k p) = lamG i p * guS k p -/ rcases h.2 p (mem_range.1 hp) with e | e <;> rw [e] <;> simp
theorem lehmann (f : NF) : Σ< k : nW, ‖⟦WW k, f⟧ - LC nG (fun i => wGt k i + guL k i) fun i => ⟦bf i, f⟧‖ ^ 2 / wAl k + QF nG lamG (fun i => ⟦bf i, f⟧) ≤ kinL * ⟦f, TL f⟧.re - rhoL * ⟦f, f⟧.re + ⟦f, mV.L f⟧.re := by
  obtain ⟨L, e⟩ : ∃ L : NF →ₗ[ℂ] NF, ∀ f, L f = HL f - Σ< i : nG, Σ< j : nG, (lamG i j * ⟦bf j, f⟧) • bf i :=
    ⟨HL - Σ< i : nG, Σ< j : nG, ((lamG i j : ℂ) • innerₛₗ ℂ (bf j)).smulRight (bf i), fun f => by simp⟩
  have r (f) : ⟦f, L f⟧.re = kinL * ⟦f, TL f⟧.re - rhoL * ⟦f, f⟧.re + ⟦f, mV.L f⟧.re - QF nG lamG fun i => ⟦bf i, f⟧ := by
    rw [e, inner_sub_right, Complex.sub_re]; congr 1
    --> ⊢ ⟦f, HL f⟧.re = kinL * ⟦f, TL f⟧.re - rhoL * ⟦f, f⟧.re + ⟦f, ⋯.L f⟧.re
    · simp only [HL, KL, LinearMap.add_apply, LinearMap.sub_apply, LinearMap.smul_apply, LinearMap.id_apply, inner_add_right, inner_sub_right, inner_smul_right, Complex.add_re, Complex.sub_re, Complex.re_ofReal_mul]
    --> ⊢ ⟦f, ∑ i ∈ range nG, ∑ j ∈ range nG, (↑(lamG i j) * ⟦bf j, f⟧) • bf i⟧.re = QF nG lamG fun i => ⟦bf i, f⟧
    · simp only [inner_sum, Complex.re_sum, QF]; scs i j; rw [inner_smul_right, cinner', inner_conj_symm, ← Complex.re_ofReal_mul]; congr 1; /-> i : ℕ;  x✝¹ : i ∈ range nG;  j : ℕ;  x✝ : j ∈ range nG  ⊢ ↑(lamG i j) * ⟦bf j, f⟧ * ⟦f, bf i⟧ = ↑(lamG i j) * (⟦f, bf i⟧ * ⟦bf j, f⟧) -/ ring
  have s : L.IsSymmetric := fun f g => by
    --> g : NF  ⊢ ⟦L f, g⟧ = ⟦f, L g⟧
    rw [e, e, inner_sub_left, inner_sub_right]; congr 1
    --> ⊢ ⟦HL f, g⟧ = ⟦f, HL g⟧
    · exact (((TL_sym.smul (Complex.conj_ofReal kinL)).sub (LinearMap.IsSymmetric.id.smul (Complex.conj_ofReal rhoL))).add mV.sym) f g
    --> ⊢ ⟦∑ i ∈ range nG, ∑ j ∈ range nG, (↑(lamG i j) * ⟦bf j, f⟧) • bf i, g⟧ = ⟦f, ∑ i ∈ range nG, ∑ j ∈ range nG, (↑(lamG i j) * ⟦bf j, g⟧) • bf i⟧
    · simp only [inner_sum, sum_inner]; rw [sum_comm]; scs i j
      --> i : ℕ;  x✝¹ : i ∈ range nG;  j : ℕ;  x✝ : j ∈ range nG
      --> ⊢ ⟦(↑(lamG j i) * ⟦bf i, f⟧) • bf j, g⟧ = ⟦f, (↑(lamG i j) * ⟦bf j, g⟧) • bf i⟧
      have : lamG j i = lamG i j := ite_congr (by simp only [eq_comm]) (fun h => by simp only [h, lam, add_comm]) fun _ => rfl
      simp only [inner_smul_left, inner_smul_right, map_mul, inner_conj_symm, Complex.conj_ofReal, this]; /-> ⊢ ↑(lamG i j) * ⟦f, bf i⟧ * ⟦bf j, g⟧ = ↑(lamG i j) * ⟦bf j, g⟧ * ⟦f, bf i⟧ -/ ring
  have u (k) : L (UU k) = HL (UU k) - CC nG (guL k) bf := by rw [e, CC]; congr 1; sc i h; rw [guL_eq (mem_range.1 h), ← sum_smul]; push_cast; congr 1; scs j; /-> i : ℕ;  h : i ∈ range nG;  j : ℕ;  x✝ : j ∈ range nG  ⊢ ↑(lamG i j) * ⟦bf j, UU k⟧ = ↑(lamG i j) * ↑(guS k j) -/ rw [guS_I]
  have := bessel L s (fun f => by linarith [r f, coarse f]) (u := UU) (fun k l => by
    --> k l : ℕ
    --> ⊢ IP (UU k) (L (UU l)) ((if pW k ≠ pW l ∧ ∀ t < uLn (pW k), guH l (uB (uJ (pW k) t)) = 0 then 0 else ∑ t ∈ range (uLn (pW k)), uC k t * guH l (uB (uJ (pW k) t))) - ∑ i ∈ range nG, guL l i * guS k i)
    rw [u]; exact .sub (.z (.l fun _ _ => guH_I _ _)) (.r fun _ _ => (guS_I _ _).s)) F.alpos F.apsd f
  --> this : ∑ k ∈ range nW, ‖⟦L (UU k), f⟧‖ ^ 2 / wAl k ≤ ⟦f, L f⟧.re
  rw [r, le_sub_iff_add_le] at this; refine le_trans (le_of_eq ?_) this; congr 1; scs k; congr 3
  --> this : (… + QF nG lamG fun i => ⟦bf i, f⟧) ≤ kinL * ⟦f, TL f⟧.re - rhoL * ⟦f, f⟧.re + ⟦f, ⋯.L f⟧.re
  --> k : ℕ;  x✝ : k ∈ range nW
  --> ⊢ (⟦WW k, f⟧ - LC nG (fun i => wGt k i + guL k i) fun i => ⟦bf i, f⟧) = ⟦L (UU k), f⟧
  have w : Σ< i : nG, wGt k i • ⟦bf i, f⟧ = Σ< t : (gLn (pW k)), wG k t • ⟦bf (gJ (pW k) t), f⟧ := by
    simp only [wGt, sum_smul]; rw [sum_comm]; sc t h; /-> t : ℕ;  h : t ∈ range (gLn (pW k))  ⊢ ∑ x ∈ range nG, (if gJ (pW k) t = x then wG k t else 0) • ⟦bf x, f⟧ = wG k t • ⟦bf (gJ (pW k) t), f⟧ -/ simp only [ite_smul, zero_smul, sum_ite_eq, mem_range, (F.plist _ (pW_lt k)).2 t (mem_range.1 h), if_true]
  simp only [u, WW, inner_add_left, inner_sub_left, CC_l, LC, add_smul, sum_add_distrib, w]; /-> ⊢ ⟦HL (UU k), f⟧ + ∑ x ∈ range (gLn (pW k)), wG k x • ⟦bf (gJ (pW k) x), f⟧ - (∑ t ∈ range (gLn (pW k)), wG k t • ⟦bf (gJ (pW k) t), f⟧ + ∑ x ∈ range nG, guL k x • ⟦bf x, f⟧) = ⟦HL (UU k), f⟧ - ∑ x ∈ range nG, guL k x • ⟦bf x, f⟧ -/ ring
theorem z_le (c : ℕ → ℝ) : ⟦CC nW c WW, CC nW c WW⟧.re ≤ Σ< k : nW, c k ^ 2 := by
  have w := F.wpsd; simp only [zsum] at w
  --> w : psd nW fun k l => (if k = l then 1.0 else 0) - (∑ t ∈ range (uLn (pW k)), uC k t * guHH l (uJ (pW k) t) + ∑ t ∈ range (gLn (pW l)), wG l t * guH k (gJ (pW l) t) + ∑ t ∈ range (gLn (pW k)), wG k t * guW l (gJ (pW k) t))
  have := w.qf c; rw [QF_sub, QF_diag, sub_nonneg] at this
  --> this : QF nW (fun k l => ∑ t ∈ range (uLn (pW k)), uC k t * guHH l (uJ (pW k) t) + ∑ t ∈ range (gLn (pW l)), wG l t * guH k (gJ (pW l) t) + ∑ t ∈ range (gLn (pW k)), wG k t * guW l (gJ (pW k) t)) c ≤ ∑ i ∈ range nW, 1.0 * ‖c i‖ ^ 2
  rw [IP.l fun k _ => .r fun l _ => WW_I k l, Complex.ofReal_re]; refine le_trans (le_of_eq ?_) (this.trans_eq (by simp [one0]))
  unfold QF; scs k; rw [mul_sum]; scs l; simp only [RCLike.inner_apply, conj_trivial]; ring
theorem gI_lt {A p a} (a3 : A < 3) (h : p < nM A) (k : a < nPr A (hL (oH A p))) : gI A (oH A p) a < nG := by
  obtain ⟨-, b, c⟩ := F.orb A a3; /-> b : aB A ≤ aH A;  c : ∀ p < nM A, oH A p < aB A ∧ oR A p < mPr -/ exact (F.gidx A a3 _ ((c p h).1.trans_le b) a (k.trans_le (F.orbh A a3 _ (c p h).1).1)).1
theorem one_el {σ : ℕ} (h : σ < 2) (f : NF) : (muF - (1.3 * σ - 0.65)) * ⟦f, f⟧.re ≤ kinL * ⟦f, TL f⟧.re + ⟦f, mV.L f⟧.re +
    Σ< A : 3, QF (nM A) (atomM A σ) (fun p => ⟦chi A p, f⟧) + Σ< j : nZ, ‖⟦CC nW (zF σ j) WW, f⟧‖ ^ 2 := by
  obtain ⟨D, P⟩ := F.fpsd σ h
  --> D : 0 ≤ finD σ;  P : psd (nG + nW) fun i j => finM σ i j
  have w := F.wpsd; simp only [zsum] at w
  --> w : psd nW fun k l => (if k = l then 1.0 else 0) - (∑ t ∈ range (uLn (pW k)), uC k t * guHH l (uJ (pW k) t) + ∑ t ∈ range (gLn (pW l)), wG l t * guH k (gJ (pW l) t) + ∑ t ∈ range (gLn (pW k)), wG k t * guW l (gJ (pW k) t))
  obtain ⟨d, d1, d2⟩ : ∃ d : ℕ → ℂ, (∀ i < nG, d i = ⟦bf i, f⟧) ∧ ∀ k, d (nG + k) = ⟦WW k, f⟧ := ⟨fun i => if i < nG then ⟦bf i, f⟧ else ⟦WW (i - nG), f⟧, fun _ h => if_pos h, by simp⟩
  have b := mul_le_mul_of_nonneg_left (bessel .id .id (fun f => inner_self_nonneg (𝕜 := ℂ) (x := f)) WW_I (α := fun _ => 1.0) (by norm_num) w f) D
  --> b : finD σ * ∑ k ∈ range nW, ‖⟦LinearMap.id (WW k), f⟧‖ ^ 2 / 1.0 ≤ finD σ * ⟦f, LinearMap.id f⟧.re
  simp only [one0, div_one, LinearMap.id_apply, mul_sum] at b
  --> b : ∑ i ∈ range nW, finD σ * ‖⟦WW i, f⟧‖ ^ 2 ≤ finD σ * ⟦f, f⟧.re
  have q := P.qf d; unfold finM at q; rw [QF_add, QF_add, QF_lt (by omega), QF_ge, QF_congr (n := nG) (fun _ _ _ _ => rfl) d1] at q
  --> q : 0 ≤ (QF (nG + nW) (fun i j => if j ≤ i then finQ i j else finQ j i) d + QF nG (fun i j => lamG i j + ∑ A ∈ range 3, if chiZ A i = 0 then 0 else ∑ p ∈ range (nM A), chiG A i p * chiM A σ j p) fun i => ⟦bf i, f⟧) + QF nW (fun i j => (if nG + i - nG = nG + j - nG then finD σ else 0) + ∑ z ∈ range nZ, zF σ z (nG + i - nG) * zF σ z (nG + j - nG)) fun k => d (nG + k)
  simp only [Nat.add_sub_cancel_left, d2] at q; rw [QF_add, QF_add, QF_diag, QF_sum, QF_sum] at q; simp only [QF_one, ← CC_l, real_inner_self_eq_norm_sq] at q
  --> q : 0 ≤ … + ((QF nG lamG fun i => ⟦bf i, f⟧) + ∑ k ∈ range 3, QF nG (fun i j => if chiZ k i = 0 then 0 else ∑ p ∈ range (nM k), chiG k i p * chiM k σ j p) fun i => ⟦bf i, f⟧) + (∑ i ∈ range nW, finD σ * ‖⟦WW i, f⟧‖ ^ 2 + ∑ x ∈ range nZ, ‖⟦CC nW (zF σ x) WW, f⟧‖ ^ 2)
  have e1 : QF (nG + nW) (fun i j => if j ≤ i then finQ i j else finQ j i) d = Σ< k : nW, ‖⟦WW k, f⟧ - LC nG (fun i => wGt k i + guL k i) fun i => ⟦bf i, f⟧‖ ^ 2 / wAl k := by
    rw [QF_congr (N := fun i j => Σ< k : nW, (wAl k)⁻¹ * (finR i k * finR j k)) (fun i _ j _ => by
      --> i : ℕ;  x✝¹ : i < nG + nW;  j : ℕ;  x✝ : j < nG + nW
      --> ⊢ (if j ≤ i then finQ i j else finQ j i) = ∑ k ∈ range nW, (wAl k)⁻¹ * (finR i k * finR j k)
      split_ifs with o <;> rw [finQ, if_pos (by omega)] <;> scs k <;> rw [finS] <;> ring) fun _ _ => rfl, QF_sum]
    --> ⊢ ∑ k ∈ range nW, QF (nG + nW) (fun i j => (wAl k)⁻¹ * (finR i k * finR j k)) d = …
    sc k l; rw [QF_mul, QF_one, real_inner_self_eq_norm_sq, inv_mul_eq_div, LC, sum_range_add, sub_eq_neg_add, LC, ← sum_neg_distrib]; congr 4
    --> k : ℕ;  l : k ∈ range nW
    --> ⊢ ∑ x ∈ range nG, finR x k • d x = ∑ x ∈ range nG, -((wGt k x + guL k x) • ⟦bf x, f⟧)
    · sc i m; rw [mem_range] at m; /-> i : ℕ;  m : i < nG  ⊢ finR i k • d i = -((wGt k i + guL k i) • ⟦bf i, f⟧) -/ rw [finR, if_pos m, d1 i m, neg_smul]
    --> k : ℕ;  l : k ∈ range nW  ⊢ ∑ x ∈ range nW, finR (nG + x) k • d (nG + x) = ⟦WW k, f⟧
    · simp [finR, d2, apply_ite Complex.ofReal, mem_range.1 l]
  have e2 (A) (a3 : A ∈ range 3) : QF nG (fun i j => if chiZ A i = 0 then 0 else Σ< p : (nM A), chiG A i p * chiM A σ j p) (fun i => ⟦bf i, f⟧) = QF (nM A) (atomM A σ) fun p => ⟦chi A p, f⟧ := by
    have z (i) (g : ℕ → ℝ) : (if chiZ A i = 0 then 0 else Σ< p : (nM A), chiG A i p * g p) = Σ< p : (nM A), chiG A i p * g p :=
      ite_eq_right_iff.2 fun h => (sum_eq_zero fun p k => mul_eq_zero_of_left (by simpa using sum_eq_zero_iff.1 h p k) _).symm
    have c (p) (h : p ∈ range (nM A)) : LC nG (fun i => chiG A i p) (fun i => ⟦bf i, f⟧) = ⟦chi A p, f⟧ := by
      simp only [chi, CC_l, LC, chiG, sum_smul]; rw [sum_comm]; sc a k; /-> a : ℕ;  k : a ∈ range (nPr A (hL (oH A p)))  ⊢ ∑ x ∈ range nG, (if gI A (oH A p) a = x then coR A (hL (oH A p)) (oR A p) a else 0) • ⟦bf x, f⟧ = coR A (hL (oH A p)) (oR A p) a • ⟦bf (gI A (oH A p) a), f⟧ -/ simp only [ite_smul, zero_smul, sum_ite_eq, mem_range, gI_lt (mem_range.1 a3) (mem_range.1 h) (mem_range.1 k), if_true]
    rw [QF_congr (N := fun i j => Σ< p : (nM A), Σ< q : (nM A), atomM A σ p q * (chiG A i p * chiG A j q)) (fun i _ j _ => by
      --> i : ℕ;  x✝¹ : i < nG;  j : ℕ;  x✝ : j < nG
      --> ⊢ (if chiZ A i = 0 then 0 else …) = ∑ p ∈ range (nM A), ∑ q ∈ range (nM A), atomM A σ p q * (chiG A i p * chiG A j q)
      rw [z]; scs p; rw [chiM, z, mul_sum]; scs q; rw [atomT]; ring) fun _ _ => rfl]
    --> ⊢ (QF nG (fun i j => ∑ p ∈ range (nM A), ∑ q ∈ range (nM A), atomM A σ p q * (chiG A i p * chiG A j q)) fun i => ⟦bf i, f⟧) = …
    simp only [QF_sum]; sc p a; sc q b; /-> p : ℕ;  a : p ∈ range (nM A);  q : ℕ;  b : q ∈ range (nM A)  ⊢ (QF nG (fun i j => …) fun i => ⟦bf i, f⟧) = atomM A σ p q * ⟪(fun p => ⟦chi A p, f⟧) p, (fun p => ⟦chi A p, f⟧) q⟫ -/ rw [QF_mul, QF_one, c p a, c q b]
  rw [e1, sum_congr rfl e2] at q; have l := lehmann f; rw [show finD σ * ⟦f, f⟧.re = (rhoL + (1.3 * σ - 0.65) - muF) * ⟦f, f⟧.re from rfl] at b; linarith only [q, l, b]
end

/-! ## Integrals of the reciprocal kernel -/
noncomputable section
open Finset MeasureTheory Numerics
open scoped ComplexConjugate RealInnerProductSpace
theorem ang1 {p q g u v : ℝ} (u0 : 0 ≤ u) (v0 : 0 ≤ v) (hu : q⁻¹ = u ^ 2) (hv : (p - g * g / q)⁻¹ = v ^ 2) (σ i j : ℕ) :
    N2 (sgn σ) p q g 0 0 * M2 (sgn σ) p q g 0 0 i j = Real.pi * v ^ (i + 1) * u ^ (j + 1) * Σ< t : (j + 1), an1 σ i j t * (g * u * v) ^ t := by
  unfold N2 M2; generalize p - g * g / q = r at *
  --> r : ℝ;  hv : r⁻¹ = v ^ 2
  --> ⊢ √(Real.pi / r) * √(Real.pi / q) * Real.exp (sgn σ * ((0 + g / q * 0) ^ 2 / r + 0 ^ 2 / q) / 4) * ∑ t ∈ range (j + 1), ↑(j.choose t) * (g / q) ^ t * mom (sgn σ / (2 * r) * (0 + g / q * 0)) (sgn σ / (2 * r)) (i + t) * mom (sgn σ / (2 * q) * 0) (sgn σ / (2 * q)) (j - t) = …
  have a : √(Real.pi / r) * √(Real.pi / q) = Real.pi * v * u := by
    rw [div_eq_mul_inv, div_eq_mul_inv, hu, hv, ← Real.sqrt_mul (by positivity), ← Real.sqrt_sq (x := Real.pi * v * u) (by positivity)]; congr 1; /-> ⊢ Real.pi * v ^ 2 * (Real.pi * u ^ 2) = (Real.pi * v * u) ^ 2 -/ ring
  have b (s x : ℝ) : s / (2 * x) = s / 2 * x⁻¹ := by ring
  rw [a, mul_sum, mul_sum]; sc t h; obtain ⟨m, rfl⟩ := Nat.exists_eq_add_of_le (mem_range_succ_iff.1 h)
  --> t m : ℕ;  h : t ∈ range (t + m + 1)
  --> ⊢ Real.pi * v * u * … * (↑((t + m).choose t) * (g / q) ^ t * … * mom (sgn σ / (2 * q) * 0) (sgn σ / (2 * q)) (t + m - t)) = Real.pi * v ^ (i + 1) * u ^ (t + m + 1) * (an1 σ i (t + m) t * (g * u * v) ^ t)
  simp only [mul_zero, add_zero, zero_pow two_ne_zero, zero_div, Real.exp_zero, b, div_eq_mul_inv g, hu, hv, mom_scale, an1, mo_eq, bino, Nat.add_sub_cancel_left]; /-> ⊢ Real.pi * v * u * 1 * (↑((t + m).choose t) * (g * u ^ 2) ^ t * (mom 0 (sgn σ / 2) (i + t) * v ^ (i + t)) * (mom 0 (sgn σ / 2) m * u ^ m)) = … * (↑((t + m).choose t) * mom 0 (sgn σ / 2) (i + t) * mom 0 (sgn σ / 2) m * (g * u * v) ^ t) -/ ring
theorem ang3 (w : ℝ) (a b c d e f : ℕ) : (Σ< t : (d + 1), an1 0 a d t * w ^ t) * ((Σ< t : (e + 1), an1 1 b e t * w ^ t) * Σ< t : (f + 1), an1 0 c f t * w ^ t) =
    Σ< n : ((d + e + f) / 2 + 1), (if (a + b + c + (d + e + f)) % 2 = 1 then 0 else w ^ (2 * n + (d + e + f) % 2)) * anR a b c d e f n := by
  simp only [sum_mul, anR]; simp only [mul_sum]; symm; rw [rot4]; sc i hi; sc j hj; sc k hk; rw [mem_range] at hi hj hk
  --> i : ℕ;  hi : i < d + 1;  j : ℕ;  hj : j < e + 1;  k : ℕ;  hk : k < f + 1
  --> ⊢ (∑ a_1 ∈ range ((d + e + f) / 2 + 1), (if (a + b + c + (d + e + f)) % 2 = 1 then 0 else w ^ (2 * a_1 + (d + e + f) % 2)) * if (i + j + k) / 2 = a_1 then an1 0 a d i * an1 1 b e j * an1 0 c f k else 0) = an1 0 a d i * w ^ i * (an1 1 b e j * w ^ j * (an1 0 c f k * w ^ k))
  simp only [mul_ite, mul_zero, sum_ite_eq, mem_range]; rw [if_pos (by omega)]
  --> ⊢ (if (a + b + c + (d + e + f)) % 2 = 1 then 0 else w ^ (2 * ((i + j + k) / 2) + (d + e + f) % 2)) * (an1 0 a d i * an1 1 b e j * an1 0 c f k) = …
  have z (s a d i) : an1 s a d i = 0 ∨ ((a + i) % 2 = 0 ∧ (d - i) % 2 = 0) := by
    rw [or_iff_not_imp_right]; intro h; /-> h : ¬((a + i) % 2 = 0 ∧ (d - i) % 2 = 0)  ⊢ an1 s a d i = 0 -/ rcases (by omega : (a + i) % 2 = 1 ∨ (d - i) % 2 = 1) with k | k <;> simp [an1, mo_eq, mom_odd _ _ k]
  rcases z 0 a d i with h | _; simp [h]; rcases z 1 b e j with h | _; simp [h]; rcases z 0 c f k with h | _; /-> h✝¹ : (a + i) % 2 = 0 ∧ (d - i) % 2 = 0;  h✝ : (b + j) % 2 = 0 ∧ (e - j) % 2 = 0;  h : an1 0 c f k = 0 -/ simp [h]
  --> h✝² : (a + i) % 2 = 0 ∧ (d - i) % 2 = 0;  h✝¹ : (b + j) % 2 = 0 ∧ (e - j) % 2 = 0
  --> h✝ : (c + k) % 2 = 0 ∧ (f - k) % 2 = 0
  rw [if_neg (by omega), show 2 * ((i + j + k) / 2) + (d + e + f) % 2 = i + j + k by omega]; /-> ⊢ w ^ (i + j + k) * … = … -/ ring
theorem kgrp_eq (A j t) : kgrp A j t = Σ< k : (kD j), kG A j k * Real.exp (-(k * kex A j) * t) := by
  simp only [kgrp, kG, mul_sum, sum_mul]; rw [sum_comm]; sc n h
  --> n : ℕ;  h : n ∈ range (kD j)
  --> ⊢ kco A j n * (1 - Real.exp (-kex A j * t)) ^ n = ∑ x ∈ range (kD j), sgn x * (kco A j n * bino n x) * Real.exp (-(↑x * kex A j) * t)
  rw [sub_eq_neg_add, add_pow, mul_sum, sum_subset (range_subset_range.2 (mem_range.1 h)) fun k _ l => by simp [Nat.choose_eq_zero_of_lt (show n < k by simpa using l)]]
  --> ⊢ ∑ x ∈ range (kD j), kco A j n * ((-Real.exp (-kex A j * t)) ^ x * 1 ^ (n - x) * ↑(n.choose x)) = …
  scs k; rw [neg_pow, ← Real.exp_nat_mul, sgn, bino]; /-> k : ℕ;  x✝ : k ∈ range (kD j)  ⊢ kco A j n * ((-1) ^ k * Real.exp (↑k * (-kex A j * t)) * 1 ^ (n - k) * ↑(n.choose k)) = (-1) ^ k * (kco A j n * ↑(n.choose k)) * Real.exp (-(↑k * kex A j) * t) -/ ring_nf
theorem kap_eq (A z) : kap0 A z = Σ< j : (nJ + 1), Σ< k : (kD j), kG A j k * gs (k * kex A j) (z.1 - (if j = 0 then -1 else 1 : ℝ) • z.2) := by
  rw [sum_range_succ', kap0, ktil]; congr 1
  --> ⊢ ∑ j ∈ range nJ, kgrp A (j + 1) (‖z.1 - z.2‖ ^ 2) = ∑ k ∈ range nJ, ∑ k_1 ∈ range (kD (k + 1)), kG A (k + 1) k_1 * gs (↑k_1 * kex A (k + 1)) (z.1 - (if k + 1 = 0 then -1 else 1) • z.2)
  · scs j; /-> j : ℕ;  x✝ : j ∈ range nJ  ⊢ kgrp A (j + 1) (‖z.1 - z.2‖ ^ 2) = ∑ k ∈ range (kD (j + 1)), kG A (j + 1) k * gs (↑k * kex A (j + 1)) (z.1 - (if j + 1 = 0 then -1 else 1) • z.2) -/ simp [kgrp_eq, gs, kG, kco, kex]
  --> ⊢ kgrp A 0 (‖z.1 + z.2‖ ^ 2) = ∑ k ∈ range (kD 0), kG A 0 k * gs (↑k * kex A 0) (z.1 - (if 0 = 0 then -1 else 1) • z.2)
  · simp [kgrp_eq, gs]
def Ang (A D E : ℕ) (f : Space × Space → ℂ) (α : ℕ → ℝ) := ∀ p q, HasI (fun z : Space × Space => (kap0 A z * (gs (prE A p) z.1 * gs (prE A q) z.2) : ℝ) * f z) ((Σ< n : (E / 2 + 1), radR A D E n p q * α n : ℝ) : ℂ)
theorem HasI.lc {X : Type} [MeasureSpace X] {m} (c : ℕ → ℝ) {f : ℕ → X → ℂ} {a : ℕ → ℝ} (h : ∀ i < m, HasI (f i) (a i : ℂ)) : HasI (fun z => Σ< i : m, c i * f i z) ((Σ< i : m, c i * a i : ℝ) : ℂ) := by
  push_cast; /-> ⊢ HasI (fun z => ∑ i ∈ range m, ↑(c i) * f i z) (∑ x ∈ range m, ↑(c x) * ↑(a x)) -/ exact .sum _ fun i k => (h i (mem_range.1 k)).mul _
theorem Ang.sum {A D E m} {c : ℕ → ℝ} {g} (f : ℕ → Space × Space → ℂ) {α : ℕ → ℕ → ℝ} (e : ∀ z, g z = Σ< i : m, c i * f i z) (h : ∀ i < m, Ang A D E (f i) (α i)) : Ang A D E g fun n => Σ< i : m, c i * α i n := fun p q =>
  (HasI.lc c fun i k => h i k p q).cg (fun z => by rw [e, mul_sum]; scs i; ring) (by congr 1; simp only [mul_sum]; rw [sum_comm]; scs i n; /-> i : ℕ;  x✝¹ : i ∈ range m;  n : ℕ;  x✝ : n ∈ range (E / 2 + 1)  ⊢ radR A D E n p q * (c i * α i n) = c i * (radR A D E n p q * α i n) -/ ring)
def XX (x : ℕ) (z : Space × Space) : ℂ := Σ< s : (xN x), xV x s * (Hp (xH x s) z.1 * Hp (xGg x s) z.2)
def RY (A y : ℕ) (z : Space × Space) : ℝ := Σ< c : (nPr A (yL y)), Σ< d : (nPr A (yM y)), yC y c d * (gs (sP (gS A 0 c)) z.1 * gs (sP (gS A 0 d)) z.2)
def It (A x y : ℕ) := yA y = A ∧ nPr A (yL y) ≤ mPr ∧ nPr A (yM y) ≤ mPr ∧ ∀ s < xN x, xH x s < aB A ∧ xGg x s < aB A ∧ hL (xH x s) = yL y ∧ hL (xGg x s) = yM y
def gam (A i j : ℕ) (z : Space × Space) : ℂ := Σ< p : (nM A), Σ< q : (nM A), gAmp A i j p q * ((chi A p).f z.1 * (chi A q).f z.2)
theorem gAmp_eq (A i j p q) : gAmp A i j p q = Σ< t : (itN A i j), xD (tX A i j t) (oH A p) (oH A q) * yG (tY A i j t) (oR A p) (oR A q) :=
  ite_eq_right_iff.2 fun h => (sum_eq_zero fun p k => mul_eq_zero_of_left (by simpa using sum_eq_zero_iff.1 h p k) _).symm
variable [Fact Facts] {A : ℕ}
theorem ang_m (a3 : A < 3) (a b c d e f) : Ang A (a + b + c) (d + e + f) (fun z => mono a b c z.1 * mono d e f z.2) (anR a b c d e f) := by
  intro p q; have P (p) : 0 < prE A p := add_pos (sP_p _) (sP_p _)
  --> p q : ℕ
  --> ⊢ HasI (fun z => ↑(kap0 A z * (gs (prE A p) z.1 * gs (prE A q) z.2)) * … z) ↑(∑ n ∈ range ((d + e + f) / 2 + 1), radR A (a + b + c) (d + e + f) n p q * anR a b c d e f n)
  have this (j) (h : j ∈ range (nJ + 1)) (k : ℕ) : HasI (fun z : Space × Space => (kG A j k * gs (k * kex A j) (z.1 - (if j = 0 then -1 else 1 : ℝ) • z.2) * (gs (prE A p) z.1 * gs (prE A q) z.2) : ℝ) * (mono a b c z.1 * mono d e f z.2))
      ((Σ< n : ((d + e + f) / 2 + 1), (if (a + b + c + (d + e + f)) % 2 = 1 then 0 else kU A q (d + e + f) n j k * kV A p q j k ^ (a + b + c + 3 + (2 * n + (d + e + f) % 2))) * anR a b c d e f n : ℝ) : ℂ) ∨ k ∉ range (kD j) := by
    rw [or_iff_not_imp_right, not_not, mem_range]; intro l; simp only [kU, kV, l, if_true]
    --> l : k < kD j  ⊢ (long)
    have g : 0 ≤ k * kex A j := mul_nonneg k.cast_nonneg (F.kpos A a3 j (mem_range.1 h)).1
    have s : (if j = 0 then -1 else 1 : ℝ) = -1 ∨ (if j = 0 then -1 else 1 : ℝ) = 1 := ite_eq_or_eq ..
    generalize (if j = 0 then -1 else 1 : ℝ) = σ, k * kex A j = γ at *
    --> σ γ : ℝ;  g : 0 ≤ γ;  s : σ = -1 ∨ σ = 1
    --> ⊢ HasI (fun z => ↑(kG A j k * gs γ (z.1 - σ • z.2) * …) * (mono a b c z.1 * mono d e f z.2)) ↑(∑ x ∈ range ((d + e + f) / 2 + 1), (if (a + b + c + (d + e + f)) % 2 = 1 then 0 else kG A j k * Real.pi ^ 3 * ((σ * γ * (1 / √(prE A q + γ))) ^ (2 * x + (d + e + f) % 2) * (1 / √(prE A q + γ)) ^ (d + e + f + 3)) * (1 / √(prE A p + γ - γ * γ / (prE A q + γ))) ^ (a + b + c + 3 + (2 * x + (d + e + f) % 2))) * anR a b c d e f x)
    have o : σ * γ * (σ * γ) = γ * γ := by rcases s with rfl | rfl <;> ring
    have q0 := add_pos_of_pos_of_nonneg (P q) g; have p0 := schur_pos (P p) (P q) g o
    --> q0 : 0 < prE A q + γ;  p0 : 0 < prE A p + γ - σ * γ * (σ * γ) / (prE A q + γ)
    refine ((G6_I q0 p0 q0 p0 0 0 0 0 a b c d e f).mul (kG A j k : ℂ)).cg (fun z => ?_) ?_
    --> z : Space × Space
    --> ⊢ … = ↑(kG A j k) * (mono a b c z.1 * mono d e f z.2 * (G3 (prE A p + γ) (prE A p + γ) 0 0 0 z.1 * G3 (prE A q + γ) (prE A q + γ) 0 0 0 z.2 * Complex.exp (2 * ↑(σ * γ) * (↑(z.1.ofLp 0) * ↑(z.2.ofLp 0) + ↑(z.1.ofLp 1) * ↑(z.2.ofLp 1) + ↑(z.1.ofLp 2) * ↑(z.2.ofLp 2)))))
    · rw [mul_assoc, Complex.ofReal_mul, mul_assoc, mul_comm _ (mono _ _ _ _ * _)]; congr 2
      --> ⊢ ↑(gs γ (z.1 - σ • z.2) * …) = … * …
      simp only [gs, G3, ← Real.exp_add, Complex.ofReal_exp, ← Complex.exp_add, snorm3]; congr 1; rcases s with rfl | rfl <;> simp <;> ring
    --> ⊢ … = ↑(kG A j k) * ↑(N2 1 (prE A p + γ) (prE A q + γ) (σ * γ) 0 0 * M2 1 (prE A p + γ) (prE A q + γ) (σ * γ) 0 0 a d * (N2 (-1) (prE A p + γ) (prE A q + γ) (σ * γ) 0 0 * M2 (-1) (prE A p + γ) (prE A q + γ) (σ * γ) 0 0 b e) * (N2 1 (prE A p + γ) (prE A q + γ) (σ * γ) 0 0 * M2 1 (prE A p + γ) (prE A q + γ) (σ * γ) 0 0 c f))
    have sq {x : ℝ} (h : 0 < x) : x⁻¹ = (1 / √x) ^ 2 := by simp [h.le]
    have w := ang1 (by positivity) (by positivity) (sq q0) (sq p0); have w0 := w 0; have w1 := w 1; simp only [sgn, pow_zero, pow_one] at w0 w1
    --> w : ∀ (σ_1 i j : ℕ), N2 (sgn σ_1) (prE A p + γ) (prE A q + γ) (σ * γ) 0 0 * M2 (sgn σ_1) (prE A p + γ) (prE A q + γ) (σ * γ) 0 0 i j = Real.pi * (1 / √(prE A p + γ - σ * γ * (σ * γ) / (prE A q + γ))) ^ (i + 1) * (1 / √(prE A q + γ)) ^ (j + 1) * ∑ t ∈ range (j + 1), an1 σ_1 i j t * (σ * γ * (1 / √(prE A q + γ)) * (1 / √(prE A p + γ - σ * γ * (σ * γ) / (prE A q + γ)))) ^ t
    --> w0 : ∀ (i j : ℕ), N2 1 (prE A p + γ) (prE A q + γ) (σ * γ) 0 0 * M2 1 (prE A p + γ) (prE A q + γ) (σ * γ) 0 0 i j = Real.pi * (1 / √(prE A p + γ - σ * γ * (σ * γ) / (prE A q + γ))) ^ (i + 1) * (1 / √(prE A q + γ)) ^ (j + 1) * ∑ t ∈ range (j + 1), an1 0 i j t * (σ * γ * (1 / √(prE A q + γ)) * (1 / √(prE A p + γ - σ * γ * (σ * γ) / (prE A q + γ)))) ^ t
    --> w1 : ∀ (i j : ℕ), N2 (-1) (prE A p + γ) (prE A q + γ) (σ * γ) 0 0 * M2 (-1) (prE A p + γ) (prE A q + γ) (σ * γ) 0 0 i j = Real.pi * (1 / √(prE A p + γ - σ * γ * (σ * γ) / (prE A q + γ))) ^ (i + 1) * (1 / √(prE A q + γ)) ^ (j + 1) * ∑ t ∈ range (j + 1), an1 1 i j t * (σ * γ * (1 / √(prE A q + γ)) * (1 / √(prE A p + γ - σ * γ * (σ * γ) / (prE A q + γ)))) ^ t
    rw [← Complex.ofReal_mul, w0, w0, w1, o]; congr 1; generalize 1 / √(prE A q + γ) = u, 1 / √(prE A p + γ - γ * γ / (prE A q + γ)) = v
    --> u v : ℝ  ⊢ (long)
    have t := congrArg (kG A j k * Real.pi ^ 3 * v ^ (a + b + c + 3) * u ^ (d + e + f + 3) * ·) (ang3 (σ * γ * u * v) a b c d e f)
    refine .trans ?_ (t.symm.trans (by ring)); rw [mul_sum]; scs n; split_ifs <;> ring
  refine (HasI.sum _ fun j h => HasI.sum _ fun k l => (this j h k).neg_resolve_right l).cg (fun z => by simp only [kap_eq, sum_mul, Complex.ofReal_sum]) ?_
  --> ⊢ … = ∑ i ∈ range (nJ + 1), ∑ i_1 ∈ range (kD i), ↑(∑ n ∈ range ((d + e + f) / 2 + 1), (if (a + b + c + (d + e + f)) % 2 = 1 then 0 else kU A q (d + e + f) n i i_1 * kV A p q i i_1 ^ (a + b + c + 3 + (2 * n + (d + e + f) % 2))) * anR a b c d e f n)
  simp only [← Complex.ofReal_sum]; congr 1; refine .trans ?_ (sum_comm.trans (sum_congr rfl fun _ _ => sum_comm)); scs n; rw [radR]; /-> n : ℕ;  x✝ : n ∈ range ((d + e + f) / 2 + 1)  ⊢ (if (a + b + c + (d + e + f)) % 2 = 1 then 0 else ∑ j ∈ range (nJ + 1), ∑ k ∈ range (kD j), kU A q (d + e + f) n j k * kV A p q j k ^ …) * anR a b c d e f n = ∑ y ∈ range (nJ + 1), ∑ y_1 ∈ range (kD y), (if (a + b + c + (d + e + f)) % 2 = 1 then 0 else kU A q (d + e + f) n y y_1 * kV A p q y y_1 ^ (a + b + c + 3 + (2 * n + (d + e + f) % 2))) * anR a b c d e f n -/ split_ifs <;> simp only [sum_mul, zero_mul, sum_const_zero]
theorem ang_h (a3 : A < 3) {h g j k} (h1 : h < aB A) (h2 : g < aB A) (h3 : j < aB A) (h4 : k < aB A) :
    Ang A (hL h + hL j) (hL g + hL k) (fun z => conj (Hp h z.1 * Hp g z.2) * (Hp j z.1 * Hp k z.2)) fun n => anF h g n j k := by
  have d {h t} (k : h < aB A) (l : t < hN h) := ((F.hdeg h ((k.trans_le (F.orb A a3).2.1).trans_le (F.hatom A a3).2.1)).2 t l).1
  --> d : ∀ {h t : ℕ}, h < aB A → t < hN h → ha h t + hb h t + hz h t = hL h
  have e (h x) (w : ℂ) : conj (Hp h x) * w = Σ< t : (hN h), hD h t * (mono (ha h t) (hb h t) (hz h t) x * w) := by
    rw [Hp, map_sum, sum_mul]; scs t; simp only [mono, map_mul, map_pow, Complex.conj_ofReal, Complex.conj_I, hD, sgn, mul_pow]; rw [neg_pow Complex.I]; push_cast; /-> t : ℕ;  x✝ : t ∈ range (hN h)  ⊢ ↑(hC h t) * (↑(x.ofLp 0) ^ ha h t * ((-1) ^ hb h t * Complex.I ^ hb h t * ↑(x.ofLp 1) ^ hb h t) * ↑(x.ofLp 2) ^ hz h t) * w = (-1) ^ hb h t * ↑(hC h t) * (↑(x.ofLp 0) ^ ha h t * (Complex.I ^ hb h t * ↑(x.ofLp 1) ^ hb h t) * ↑(x.ofLp 2) ^ hz h t * w) -/ ring
  have f (h x) (w : ℂ) : Hp h x * w = Σ< t : (hN h), hC h t * (mono (ha h t) (hb h t) (hz h t) x * w) := by simp only [Hp, sum_mul, mul_assoc]
  unfold anF
  --> ⊢ Ang A (hL h + hL j) (hL g + hL k) … fun n => ∑ t ∈ range (hN h), hD h t * ∑ u ∈ range (hN j), hC j u * anH g k (ha h t + ha j u) (hb h t + hb j u) (hz h t + hz j u) n
  refine .sum _ (fun z => .trans (by rw [map_mul]; ring) (e h z.1 (Hp j z.1 * (conj (Hp g z.2) * Hp k z.2)))) fun t a => ?_
  --> t : ℕ;  a : t < hN h
  --> ⊢ Ang A (hL h + hL j) (hL g + hL k) (fun z => mono (ha h t) (hb h t) (hz h t) z.1 * (Hp j z.1 * ((starRingEnd ℂ) (Hp g z.2) * Hp k z.2))) fun n => …
  refine .sum _ (fun z => (mul_left_comm ..).trans (f ..)) fun u b => ?_
  --> u : ℕ;  b : u < hN j
  --> ⊢ Ang A (hL h + hL j) (hL g + hL k) (fun z => mono (ha j u) (hb j u) (hz j u) z.1 * (mono (ha h t) (hb h t) (hz h t) z.1 * …)) (anH g k (ha h t + ha j u) (hb h t + hb j u) (hz h t + hz j u))
  have := d h1 a; have := d h3 b; have := F.hlim A a3 h h1; have := F.hlim A a3 j h3
  --> this✝² : ha h t + hb h t + hz h t = hL h;  this✝¹ : ha j u + hb j u + hz j u = hL j
  --> this✝ : hL h < mL;  this : hL j < mL
  unfold anH; simp only [show ha h t + ha j u + (hb h t + hb j u) + (hz h t + hz j u) < mD by unfold mD; omega, if_true]
  --> ⊢ Ang A (hL h + hL j) (hL g + hL k) … fun n => ∑ t_1 ∈ range (hN g), hD g t_1 * ∑ u_1 ∈ range (hN k), hC k u_1 * anG (ha h t + ha j u) (hb h t + hb j u) (hz h t + hz j u) (ha g t_1 + ha k u_1) (hb g t_1 + hb k u_1) (hz g t_1 + hz k u_1) n
  refine .sum _ (fun z => ((mul_assoc ..).symm.trans (mul_left_comm ..)).trans (e ..)) fun v c => ?_
  --> v : ℕ;  c : v < hN g
  --> ⊢ Ang A (hL h + hL j) (hL g + hL k) (fun z => mono (ha g v) (hb g v) (hz g v) z.2 * (mono (ha j u) (hb j u) (hz j u) z.1 * mono (ha h t) (hb h t) (hz h t) z.1 * Hp k z.2)) fun n => ∑ u_1 ∈ range (hN k), hC k u_1 * anG (ha h t + ha j u) (hb h t + hb j u) (hz h t + hz j u) (ha g v + ha k u_1) (hb g v + hb k u_1) (hz g v + hz k u_1) n
  refine .sum _ (fun z => ((mul_assoc ..).symm.trans (mul_comm ..)).trans (f ..)) fun w l => ?_
  --> w : ℕ;  l : w < hN k
  --> ⊢ Ang A (hL h + hL j) (hL g + hL k) (fun z => mono (ha k w) (hb k w) (hz k w) z.2 * (mono (ha g v) (hb g v) (hz g v) z.2 * (mono (ha j u) (hb j u) (hz j u) z.1 * mono (ha h t) (hb h t) (hz h t) z.1))) (anG (ha h t + ha j u) (hb h t + hb j u) (hz h t + hz j u) (ha g v + ha k w) (hb g v + hb k w) (hz g v + hz k w))
  have := d h2 c; have := d h4 l; unfold anG anT
  --> this✝ : ha g v + hb g v + hz g v = hL g;  this : ha k w + hb k w + hz k w = hL k  ⊢ (long)
  rw [show hL h + hL j = ha h t + ha j u + (hb h t + hb j u) + (hz h t + hz j u) by omega, show hL g + hL k = ha g v + ha k w + (hb g v + hb k w) + (hz g v + hz k w) by omega]
  exact fun p q => (ang_m a3 (ha h t + ha j u) (hb h t + hb j u) (hz h t + hz j u) (ha g v + ha k w) (hb g v + hb k w) (hz g v + hz k w) p q).cg (fun z => by congr 1; simp only [mono, pow_add]; ring) (by congr 1; scs n; /-> p q n : ℕ;  x✝ : n ∈ range ((ha g v + ha k w + (hb g v + hb k w) + (hz g v + hz k w)) / 2 + 1)  ⊢ (long) -/ split_ifs <;> rfl)
theorem kSkip_eq (x y w z) : kSkip x y w z = kItem x y w z := ite_eq_right_iff.2 fun ⟨h, l⟩ => by
  --> ⊢ 0 = kItem x y w z
  unfold anZ at h; split_ifs at h with e
  --> e : xLb x ≠ xLb w ∧ ∀ n < mL, ∀ s < xN x, anX w n (xH x s) (xGg x s) = 0;  h : 1 = 1
  exact (sum_eq_zero fun n a => mul_eq_zero_of_right _ (sum_eq_zero fun s b => mul_eq_zero_of_right _ (e.2 n (by rw [mem_range] at a; omega) s (mem_range.1 b)))).symm
theorem item_I (a3 : A < 3) {x y w v} (h : It A x y) (k : It A w v) : HasI (fun z => kap0 A z * (conj (XX x z * RY A y z) * (XX w z * RY A v z))) (kItem x y w v : ℂ) := by
  obtain ⟨h1, h2, h3, h⟩ := h; obtain ⟨k1, k2, k3, k⟩ := k
  --> h1 : yA y = A;  h2 : nPr A (yL y) ≤ mPr;  h3 : nPr A (yM y) ≤ mPr
  --> h : ∀ s < xN x, xH x s < aB A ∧ xGg x s < aB A ∧ hL (xH x s) = yL y ∧ hL (xGg x s) = yM y
  --> k1 : yA v = A;  k2 : nPr A (yL v) ≤ mPr;  k3 : nPr A (yM v) ≤ mPr
  --> k : ∀ s < xN w, xH w s < aB A ∧ xGg w s < aB A ∧ hL (xH w s) = yL v ∧ hL (xGg w s) = yM v
  have : Ang A (yL y + yL v) (yM y + yM v) (fun z => conj (XX x z) * XX w z) fun n => Σ< s : (xN x), xV x s * anX w n (xH x s) (xGg x s) := by
    refine .sum (fun s z => conj (Hp (xH x s) z.1 * Hp (xGg x s) z.2) * XX w z) (fun z => by rw [XX, map_sum, sum_mul]; scs s; rw [map_mul, Complex.conj_ofReal, mul_assoc]) fun s a => ?_
    --> s : ℕ;  a : s < xN x
    --> ⊢ Ang A (yL y + yL v) (yM y + yM v) (fun z => (starRingEnd ℂ) (Hp (xH x s) z.1 * Hp (xGg x s) z.2) * XX w z) fun n => anX w n (xH x s) (xGg x s)
    refine .sum (fun t z => conj (Hp (xH x s) z.1 * Hp (xGg x s) z.2) * (Hp (xH w t) z.1 * Hp (xGg w t) z.2)) (fun z => by rw [XX, mul_sum]; scs s; ring) fun t b => ?_
    --> t : ℕ;  b : t < xN w
    --> ⊢ Ang A (yL y + yL v) (yM y + yM v) (fun z => … * (Hp (xH w t) z.1 * Hp (xGg w t) z.2)) fun n => anF (xH x s) (xGg x s) n (xH w t) (xGg w t)
    simpa only [h s a, k t b] using ang_h a3 (h s a).1 (h s a).2.1 (k t b).1 (k t b).2.1
  have g {a c} (h : a < mPr) (k : c < mPr) (x) : gs (prE A (prI a c)) x = gs (sP (gS A 0 a)) x * gs (sP (gS A 0 c)) x := by
    rcases F.pair a h c k with e | e <;> simp only [prE, e, gs, ← Real.exp_add] <;> congr 1 <;> ring
  refine (HasI.sum (range (nPr A (yL y))) fun a _ => HasI.sum (range (nPr A (yM y))) fun b _ => HasI.sum (range (nPr A (yL v))) fun c _ => HasI.sum (range (nPr A (yM v))) fun d _ => (this (prI a c) (prI b d)).mul ((yC y a b * yC v c d : ℝ) : ℂ)).cg (fun z => ?_) ?_
  --> z : Space × Space
  --> ⊢ … = ∑ i ∈ range (nPr A (yL y)), ∑ i_1 ∈ range (nPr A (yM y)), ∑ i_2 ∈ range (nPr A (yL v)), ∑ i_3 ∈ range (nPr A (yM v)), ↑(yC y i i_1 * yC v i_2 i_3) * (↑(kap0 A z * (gs (prE A (prI i i_2)) z.1 * gs (prE A (prI i_1 i_3)) z.2)) * (fun z => (starRingEnd ℂ) (XX x z) * XX w z) z)
  · trans (RY A y z * (RY A v z * kap0 A z) : ℝ) * (conj (XX x z) * XX w z); simp only [map_mul, Complex.conj_ofReal, Complex.ofReal_mul]; /-> ⊢ ↑(kap0 A z) * ((starRingEnd ℂ) (XX x z) * ↑(RY A y z) * (XX w z * ↑(RY A v z))) = ↑(RY A y z) * (↑(RY A v z) * ↑(kap0 A z)) * ((starRingEnd ℂ) (XX x z) * XX w z) -/ ring
    --> ⊢ ↑(RY A y z * (RY A v z * kap0 A z)) * ((starRingEnd ℂ) (XX x z) * XX w z) = …
    simp only [RY, sum_mul]; simp only [mul_sum, Complex.ofReal_sum, sum_mul]; sc a l1; sc b l2; sc c l3; sc d l4; rw [mem_range] at l1 l2 l3 l4
    --> a : ℕ;  l1 : a < nPr A (yL y);  b : ℕ;  l2 : b < nPr A (yM y);  c : ℕ;  l3 : c < nPr A (yL v);  d : ℕ
    --> l4 : d < nPr A (yM v)
    --> ⊢ ↑(yC y a b * (gs (sP (gS A 0 a)) z.1 * gs (sP (gS A 0 b)) z.2) * (yC v c d * (gs (sP (gS A 0 c)) z.1 * gs (sP (gS A 0 d)) z.2) * kap0 A z)) * ((starRingEnd ℂ) (XX x z) * XX w z) = ↑(yC y a b * yC v c d) * (↑(kap0 A z * (gs (prE A (prI a c)) z.1 * gs (prE A (prI b d)) z.2)) * ((starRingEnd ℂ) (XX x z) * XX w z))
    rw [g (by omega) (by omega), g (by omega) (by omega)]; push_cast; /-> ⊢ ↑(yC y a b) * (↑(gs (sP (gS A 0 a)) z.1) * ↑(gs (sP (gS A 0 b)) z.2)) * (↑(yC v c d) * (↑(gs (sP (gS A 0 c)) z.1) * ↑(gs (sP (gS A 0 d)) z.2)) * ↑(kap0 A z)) * ((starRingEnd ℂ) (XX x z) * XX w z) = ↑(yC y a b) * ↑(yC v c d) * (↑(kap0 A z) * (↑(gs (sP (gS A 0 a)) z.1) * ↑(gs (sP (gS A 0 c)) z.1) * (↑(gs (sP (gS A 0 b)) z.2) * ↑(gs (sP (gS A 0 d)) z.2))) * ((starRingEnd ℂ) (XX x z) * XX w z)) -/ ring
  --> ⊢ ↑(kItem x y w v) = ∑ i ∈ range (nPr A (yL y)), ∑ i_1 ∈ range (nPr A (yM y)), ∑ i_2 ∈ range (nPr A (yL v)), ∑ i_3 ∈ range (nPr A (yM v)), ↑(yC y i i_1 * yC v i_2 i_3) * ↑(∑ n ∈ range ((yM y + yM v) / 2 + 1), radR A (yL y + yL v) (yM y + yM v) n (prI i i_2) (prI i_1 i_3) * (fun n => ∑ s ∈ range (xN x), xV x s * anX w n (xH x s) (xGg x s)) n)
  simp only [← Complex.ofReal_mul, ← Complex.ofReal_sum]; congr 1; simp only [mul_sum (range (_ / 2 + 1))]; rw [← rot5, kItem]; sc n l
  --> n : ℕ;  l : n ∈ range ((yM y + yM v) / 2 + 1)
  --> ⊢ radK y v n * … = ∑ b ∈ range (nPr A (yL y)), ∑ c ∈ range (nPr A (yM y)), ∑ d ∈ range (nPr A (yL v)), ∑ e ∈ range (nPr A (yM v)), yC y b c * yC v d e * (radR A (yL y + yL v) (yM y + yM v) n (prI b d) (prI c e) * ∑ s ∈ range (xN x), xV x s * anX w n (xH x s) (xGg x s))
  have l : 2 * n ≤ yM y + yM v := by rw [mem_range] at l; /-> l : n < (yM y + yM v) / 2 + 1 -/ omega
  simp only [radK, h1, k1, l, and_self, if_true, sum_mul]; sc a l1; sc b l2; rw [mem_range] at l1 l2
  --> a : ℕ;  l1 : a < nPr A (yL y);  b : ℕ;  l2 : b < nPr A (yM y)
  --> ⊢ yC y a b * radH v (yL y) (yM y) n a b * … = ∑ d ∈ range (nPr A (yL v)), ∑ e ∈ range (nPr A (yM v)), yC y a b * yC v d e * (radR A (yL y + yL v) (yM y + yM v) n (prI a d) (prI b e) * …)
  have r : radG = radR := by funext A d e n p q; unfold radG radT; split_ifs <;> rfl
  simp only [radH, k1, l, l1, l2, and_self, if_true, r]; split_ifs with o
  --> o : (yL y + yL v + (yM y + yM v)) % 2 = 1  ⊢ yC y a b * 0 * … = …
  · simp [radR, o]
  --> o : ¬(yL y + yL v + (yM y + yM v)) % 2 = 1
  --> ⊢ (yC y a b * ∑ x ∈ range (nPr A (yL v)), ∑ x_1 ∈ range (nPr A (yM v)), yC v x x_1 * radR A (yL y + yL v) (yM y + yM v) n (prI a x) (prI b x_1)) * … = …
  · simp only [mul_sum (range (nPr _ _)), sum_mul]; scs c d; /-> c : ℕ;  x✝¹ : c ∈ range (nPr A (yL v));  d : ℕ;  x✝ : d ∈ range (nPr A (yM v))  ⊢ yC y a b * (yC v c d * radR A (yL y + yL v) (yM y + yM v) n (prI a c) (prI b d)) * … = yC y a b * yC v c d * (radR A (yL y + yL v) (yM y + yM v) n (prI a c) (prI b d) * …) -/ ring
theorem gam_eq (a3 : A < 3) {i j} (hi : i < nA A) (hj : j < nA A) (z : Space × Space) :
    gam A i j (z.1 + RA A, z.2 + RA A) = ph (-(0.65 * XA A)) z.1 * ph (-(0.65 * XA A)) z.2 * Σ< t : (itN A i j), XX (tX A i j t) z * RY A (tY A i j t) z := by
  obtain ⟨-, b, o⟩ := F.orb A a3
  --> b : aB A ≤ aH A;  o : ∀ p < nM A, oH A p < aB A ∧ oR A p < mPr
  obtain ⟨c, hc⟩ : ∃ c : ℕ → ℕ → Space → ℂ, ∀ h a x, c h a x = Σ< k : (nPr A (hL h)), coR A (hL h) a k * (ph (-(0.65 * XA A)) x * (Hp h x * gs (sP (gS A 0 k)) x)) := ⟨_, fun _ _ _ => rfl⟩
  have cf {p} (h : p ∈ range (nM A)) (x) : (chi A p).f (x + RA A) = c (oH A p) (oR A p) x := by
    have h := (o p (mem_range.1 h)).1; obtain ⟨m, -, -, e, -⟩ := F.orbh A a3 _ h
    --> h : oH A p < aB A;  m : nPr A (hL (oH A p)) ≤ nF A (hL (oH A p))
    --> e : ∀ a < nPr A (hL (oH A p)), gS A (hL (oH A p)) a = gS A 0 a
    rw [chi, CC_f, hc]; sc k l; rw [mem_range] at l; /-> k : ℕ;  l : k < nPr A (hL (oH A p))  ⊢ ↑(coR A (hL (oH A p)) (oR A p) k) * (bf (gI A (oH A p) k)).f (x + RA A) = ↑(coR A (hL (oH A p)) (oR A p) k) * (ph (-(0.65 * XA A)) x * (Hp (oH A p) x * ↑(gs (sP (gS A 0 k)) x))) -/ rw [bf_f a3 (by omega) (by omega), e k l]
  have os {h} (k : h < aB A) (f : ℕ → ℂ) : Σ< a : (nCo A (hL h)), f a = Σ< p : (nM A), (if oH A p = h then f (oR A p) else 0) := by
    obtain ⟨-, -, m, -, e⟩ := F.orbh A a3 _ k
    --> m : nCo A (hL h) ≤ mPr
    --> e : ∀ a < mPr, (∑ p ∈ range (nM A), if oH A p = h then if oR A p = a then 1 else 0 else 0) = if a < nCo A (hL h) then 1 else 0
    rw [← sum_filter, sum_count _ (oR A) mPr fun p h => (o p (mem_range.1 (mem_filter.1 h).1)).2, ← sum_lt m]; sc a l; rw [sum_filter, e a (mem_range.1 l)]; /-> a : ℕ;  l : a ∈ range mPr  ⊢ (if a < nCo A (hL h) then f a else 0) = (if a < nCo A (hL h) then 1 else 0) • f a -/ simp
  simp only [gam, gAmp_eq, Complex.ofReal_sum, sum_mul]; rw [← rot3, mul_sum]; sc t l
  --> t : ℕ;  l : t ∈ range (itN A i j)
  --> ⊢ ∑ b ∈ range (nM A), ∑ c ∈ range (nM A), ↑(xD (tX A i j t) (oH A b) (oH A c) * yG (tY A i j t) (oR A b) (oR A c)) * ((chi A b).f (z.1 + RA A) * (chi A c).f (z.2 + RA A)) = … * (XX (tX A i j t) z * ↑(RY A (tY A i j t) z))
  obtain ⟨y0, -, -, I⟩ := F.item A a3 i hi j hj t (mem_range.1 l); generalize tX A i j t = x, tY A i j t = y at *
  --> x y : ℕ;  y0 : yA y = A
  --> I : ∀ s < xN x, xH x s < aB A ∧ xGg x s < aB A ∧ hL (xH x s) = yL y ∧ hL (xGg x s) = yM y
  --> ⊢ ∑ b ∈ range (nM A), ∑ c ∈ range (nM A), ↑(xD x (oH A b) (oH A c) * yG y (oR A b) (oR A c)) * … = … * (XX x z * ↑(RY A y z))
  simp only [xD, XX, Complex.ofReal_sum, sum_mul]; rw [← rot3, mul_sum]; sc s l; obtain ⟨a1, a2, l1, l2⟩ := I s (mem_range.1 l)
  --> s : ℕ;  l : s ∈ range (xN x);  a1 : xH x s < aB A;  a2 : xGg x s < aB A;  l1 : hL (xH x s) = yL y
  --> l2 : hL (xGg x s) = yM y
  --> ⊢ ∑ b ∈ range (nM A), ∑ c ∈ range (nM A), ↑((if oH A b = xH x s ∧ oH A c = xGg x s then xV x s else 0) * yG y (oR A b) (oR A c)) * … = … * (↑(xV x s) * (Hp (xH x s) z.1 * Hp (xGg x s) z.2) * ↑(RY A y z))
  trans Σ< a : (nCo A (hL (xH x s))), Σ< b : (nCo A (hL (xGg x s))), xV x s * yG y a b * (c (xH x s) a z.1 * c (xGg x s) b z.2)
  --> ⊢ … = ∑ a ∈ range (nCo A (hL (xH x s))), ∑ b ∈ range (nCo A (hL (xGg x s))), ↑(xV x s) * ↑(yG y a b) * (c (xH x s) a z.1 * c (xGg x s) b z.2)
  · rw [os a1]; sc p m; by_cases e : oH A p = xH x s; swap; /-> p : ℕ;  m : p ∈ range (nM A);  e : ¬oH A p = xH x s  ⊢ ∑ c ∈ range (nM A), ↑((if oH A p = xH x s ∧ oH A c = xGg x s then xV x s else 0) * yG y (oR A p) (oR A c)) * ((chi A p).f (z.1 + RA A) * (chi A c).f (z.2 + RA A)) = if oH A p = xH x s then ∑ b ∈ range (nCo A (hL (xGg x s))), ↑(xV x s) * ↑(yG y (oR A p) b) * (c (xH x s) (oR A p) z.1 * c (xGg x s) b z.2) else 0 -/ simp [e]
    --> p : ℕ;  m : p ∈ range (nM A);  e : oH A p = xH x s
    --> ⊢ ∑ c ∈ range (nM A), ↑((if oH A p = xH x s ∧ oH A c = xGg x s then xV x s else 0) * yG y (oR A p) (oR A c)) * ((chi A p).f (z.1 + RA A) * (chi A c).f (z.2 + RA A)) = if oH A p = xH x s then ∑ b ∈ range (nCo A (hL (xGg x s))), ↑(xV x s) * ↑(yG y (oR A p) b) * (c (xH x s) (oR A p) z.1 * c (xGg x s) b z.2) else 0
    rw [if_pos e, os a2]; sc q n; /-> q : ℕ;  n : q ∈ range (nM A)  ⊢ ↑((if oH A p = xH x s ∧ oH A q = xGg x s then xV x s else 0) * yG y (oR A p) (oR A q)) * ((chi A p).f (z.1 + RA A) * (chi A q).f (z.2 + RA A)) = if oH A q = xGg x s then ↑(xV x s) * ↑(yG y (oR A p) (oR A q)) * (c (xH x s) (oR A p) z.1 * c (xGg x s) (oR A q) z.2) else 0 -/ by_cases f : oH A q = xGg x s <;> simp [e, f, cf m, cf n]
  --> ⊢ ∑ a ∈ range (nCo A (hL (xH x s))), ∑ b ∈ range (nCo A (hL (xGg x s))), ↑(xV x s) * ↑(yG y a b) * (c (xH x s) a z.1 * c (xGg x s) b z.2) = …
  simp only [hc, l1, l2, sum_mul_sum]; simp only [RY, yC, y0, mul_sum, sum_mul, Complex.ofReal_sum]; rw [swap22]; scs c d a b; push_cast; ring
theorem gam_I (a3 : A < 3) {i j k l} (hi : i < nA A) (hj : j < nA A) (hk : k < nA A) (hl : l < nA A) :
    HasI (fun z : Space × Space => kap0 A (z.1 - RA A, z.2 - RA A) * (conj (gam A i j z) * gam A k l z)) (kGram A i j k l : ℂ) := by
  have := HasI.sum _ fun t a => HasI.sum _ fun u b => item_I a3 (F.item A a3 i hi j hj t (mem_range.1 a)) (F.item A a3 k hk l hl u (mem_range.1 b))
  --> this : HasI (fun x => ∑ i_1 ∈ range (itN A i j), ∑ i_2 ∈ range (itN A k l), ↑(kap0 A x) * ((starRingEnd ℂ) (XX (tX A i j i_1) x * ↑(RY A (tY A i j i_1) x)) * (XX (tX A k l i_2) x * ↑(RY A (tY A k l i_2) x)))) (∑ i_1 ∈ range (itN A i j), ∑ i_2 ∈ range (itN A k l), ↑(kItem (tX A i j i_1) (tY A i j i_1) (tX A k l i_2) (tY A k l i_2)))
  refine (this.comp ((MeasurableEquiv.subRight (RA A)).prodCongr (.subRight (RA A))) ((measurePreserving_sub_right _ _).prod (measurePreserving_sub_right _ _))).cg (fun z => ?_) (by simp only [kGram, kSkip_eq, Complex.ofReal_sum])
  --> z : Space × Space  ⊢ (long)
  have a := gam_eq a3 hi hj (z.1 - RA A, z.2 - RA A); have b := gam_eq a3 hk hl (z.1 - RA A, z.2 - RA A); simp only [sub_add_cancel, Prod.mk.eta] at a b
  --> a : gam A i j z = ph (-(0.65 * XA A)) (z.1 - RA A) * ph (-(0.65 * XA A)) (z.2 - RA A) * ∑ t ∈ range (itN A i j), XX (tX A i j t) (z.1 - RA A, z.2 - RA A) * ↑(RY A (tY A i j t) (z.1 - RA A, z.2 - RA A))
  --> b : gam A k l z = ph (-(0.65 * XA A)) (z.1 - RA A) * ph (-(0.65 * XA A)) (z.2 - RA A) * ∑ t ∈ range (itN A k l), XX (tX A k l t) (z.1 - RA A, z.2 - RA A) * ↑(RY A (tY A k l t) (z.1 - RA A, z.2 - RA A))
  --> ⊢ (long)
  rw [a, b, map_mul, mul_mul_mul_comm, Complex.conj_mul', norm_mul, ph_n, ph_n, map_sum, sum_mul_sum]; simp only [one_mul, Complex.ofReal_one, one_pow, mul_sum]; rfl
end

/-! ## The short-range repulsion on one atom -/
noncomputable section
open Finset MeasureTheory Numerics
open scoped ComplexConjugate RealInnerProductSpace
variable [Fact Facts] {A : ℕ}
theorem uu_c (a3 : A < 3) : Continuous (uu A) := continuous_const.div (by unfold kap0 ktil kgrp; fun_prop) fun _ => (kap_p a3 _).ne'
theorem tSkip_eq (s q t r) : tSkip A s q t r = tDot A s q t r := ite_eq_right_iff.2 fun h => by
  --> ⊢ 0 = tDot A s q t r
  rw [tDot]; by_cases e : s < 3 ∨ t < 3; /-> e : s < 3 ∨ t < 3  ⊢ 0 = if s < 3 ∨ t < 3 then 0 else ∑ h ∈ range (aB A), if tNz s (oH A q) h = 0 ∨ tNz t (oH A r) h = 0 then 0 else ∑ a ∈ range (exN A h), tAmp s q (exO A h + a * (2 * hL h + 1)) * tAmp t r (exO A h + a * (2 * hL h + 1)) -/ rw [if_pos e]
  --> e : ¬(s < 3 ∨ t < 3)
  --> ⊢ 0 = if s < 3 ∨ t < 3 then 0 else ∑ h ∈ range (aB A), if tNz s (oH A q) h = 0 ∨ tNz t (oH A r) h = 0 then 0 else ∑ a ∈ range (exN A h), tAmp s q (exO A h + a * (2 * hL h + 1)) * tAmp t r (exO A h + a * (2 * hL h + 1))
  rw [if_neg e]; /-> ⊢ 0 = ∑ h ∈ range (aB A), if tNz s (oH A q) h = 0 ∨ tNz t (oH A r) h = 0 then 0 else ∑ a ∈ range (exN A h), tAmp s q (exO A h + a * (2 * hL h + 1)) * tAmp t r (exO A h + a * (2 * hL h + 1)) -/ exact (sum_eq_zero fun k a => if_pos (Nat.mul_eq_zero.1 (sum_eq_zero_iff.1 ((or_assoc.2 h).resolve_left e) k a))).symm
theorem bazley (a3 : A < 3) {f} (h : CS f) : 2 * (Σ< i : (nA A), Σ< j : (nA A), Σ< p : (nM A), Σ< q : (nM A), gAmp A i j p q * ⟪pf (chi A) f p q, pf (chi A) f i j⟫) -
    (S4 (nA A) fun i j k l => kGram A i j k l * ⟪pf (chi A) f i j, pf (chi A) f k l⟫) ≤ ∫ z, uu A z * ‖f z‖ ^ 2 := by
  have P (p q) : HasI (fun z : Space × Space => conj ((chi A p).f z.1) * conj ((chi A q).f z.2) * f z) (pf (chi A) f p q) := (h.mul (by fun_prop)).int.hasI
  generalize pf (chi A) f = c at *
  --> c : ℕ → ℕ → ℂ;  P : ∀ (p q : ℕ), HasI … (c p q)
  --> ⊢ (2 * ∑ i ∈ range (nA A), ∑ j ∈ range (nA A), ∑ p ∈ range (nM A), ∑ q ∈ range (nM A), gAmp A i j p q * ⟪c p q, c i j⟫ - S4 (nA A) fun i j k l => kGram A i j k l * ⟪c i j, c k l⟫) ≤ …
  obtain ⟨G, e⟩ : ∃ G : Space × Space → ℂ, ∀ z, G z = Σ< i : (nA A), Σ< j : (nA A), c i j * gam A i j z := ⟨_, fun _ => rfl⟩
  refine HasI.le (f := fun z => 2 * ⟪G z, f z⟫ - kap0 A (z.1 - RA A, z.2 - RA A) * ⟪G z, G z⟫) (.sub (.mul ?_ 2) ?_) (h.sq.mul (uu_c a3)).int.hasI fun z => ?_
  --> ⊢ HasI (fun z => ⟪G z, f z⟫) (∑ i ∈ range (nA A), …)
  · simp only [e, gam, mul_sum, sum_inner]; refine .sum _ fun i _ => .sum _ fun j _ => .sum _ fun p _ => .sum _ fun q _ => (((P p q).inner (c i j)).mul (gAmp A i j p q)).cg (fun z => ?_) (by rw [real_inner_comm])
    --> i : ℕ;  x✝³ : i ∈ range (nA A);  j : ℕ;  x✝² : j ∈ range (nA A);  p : ℕ;  x✝¹ : p ∈ range (nM A)
    --> q : ℕ;  x✝ : q ∈ range (nM A);  z : Space × Space
    --> ⊢ ⟪c i j * (↑(gAmp A i j p q) * ((chi A p).f z.1 * (chi A q).f z.2)), f z⟫ = gAmp A i j p q * ⟪c i j, (starRingEnd ℂ) ((chi A p).f z.1) * (starRingEnd ℂ) ((chi A q).f z.2) * f z⟫
    simp only [cinner', ← Complex.re_ofReal_mul, map_mul, Complex.conj_ofReal]; congr 1; /-> ⊢ (starRingEnd ℂ) (c i j) * (↑(gAmp A i j p q) * ((starRingEnd ℂ) ((chi A p).f z.1) * (starRingEnd ℂ) ((chi A q).f z.2))) * f z = ↑(gAmp A i j p q) * ((starRingEnd ℂ) (c i j) * (… * f z)) -/ ring
  --> ⊢ HasI (fun z => kap0 A (z.1 - RA A, z.2 - RA A) * ⟪G z, G z⟫) (S4 (nA A) …)
  · simp only [e, sum_inner]; simp only [inner_sum, mul_sum]
    --> ⊢ HasI (fun z => ∑ x ∈ range (nA A), ∑ x_1 ∈ range (nA A), ∑ x_2 ∈ range (nA A), ∑ i ∈ range (nA A), kap0 A (z.1 - RA A, z.2 - RA A) * ⟪c x x_1 * gam A x x_1 z, c x_2 i * gam A x_2 i z⟫) …
    refine .sum _ fun i a => .sum _ fun j b => .sum _ fun k d => .sum _ fun l e => ((gam_I a3 (mem_range.1 a) (mem_range.1 b) (mem_range.1 d) (mem_range.1 e)).mul (conj (c i j) * c k l)).re.cg (fun z => ?_) ?_ <;>
      simp only [cinner', ← Complex.re_ofReal_mul, map_mul] <;> congr 1 <;> ring
  --> z : Space × Space
  --> ⊢ 2 * ⟪G z, f z⟫ - kap0 A (z.1 - RA A, z.2 - RA A) * ⟪G z, G z⟫ ≤ uu A z * ‖f z‖ ^ 2
  · simp only [real_inner_self_eq_norm_sq, uu]; /-> ⊢ 2 * ⟪G z, f z⟫ - kap0 A (z.1 - RA A, z.2 - RA A) * ‖G z‖ ^ 2 ≤ 1 / kap0 A (z.1 - RA A, z.2 - RA A) * ‖f z‖ ^ 2 -/ linear_combination two_inner_le' (G z) (f z) (kap_p a3 (z.1 - RA A, z.2 - RA A))
theorem tAmp_eq (a3 : A < 3) (i) (hi : i < nA A) (j) (hj : j < nA A) (e) (he : e < nM A) (q) (hq : q < nM A) (l : nA A ≤ e) :
    tAmp (slot A i j) q e = exX A e / (2 * (exX A e ^ 2 + if q < nA A then 0 else exX A q ^ 2)) * (gAmp A i j e q + gAmp A j i q e) := by
  obtain ⟨a, ⟨b, c⟩ | ⟨b, c⟩⟩ := F.slot A a3 i hi j hj
  --> a : slA (slot A i j) = A;  b : 3 ≤ slot A i j;  c : slI (slot A i j) = i ∧ slJ (slot A i j) = j
  · simp only [tAmp, tNz, a, c, b.not_gt, if_false, exW]; /-> ⊢ (if gNz A i j (oH A e) (oH A q) + gNz A j i (oH A q) (oH A e) = 0 then 0 else …) = exX A e / (2 * (exX A e ^ 2 + if q < nA A then 0 else exX A q ^ 2)) * (gAmp A i j e q + gAmp A j i q e) -/ exact ite_eq_right_iff.2 fun h => by simp [gAmp, Nat.add_eq_zero_iff.1 h]
  --> a : slA (slot A i j) = A;  b : slot A i j < 3
  --> c : ∀ e < nM A, ∀ q < nM A, e < nA A ∨ gAmp A i j e q = 0 ∧ gAmp A j i q e = 0
  · simp [tAmp, tNz, b, (c e he q hq).resolve_left l.not_gt]
theorem esum (a3 : A < 3) (f : ℕ → ℝ) : ∑ e ∈ Ico (nA A) (nM A), f e = Σ< h : (aB A), Σ< a : (exN A h), f (exO A h + a * (2 * hL h + 1)) := by
  obtain ⟨a, b⟩ := F.ext A a3
  --> a : ∀ h < aB A, ∀ a < exN A h, exO A h + a * (2 * hL h + 1) < nM A ∧ oH A (exO A h + a * (2 * hL h + 1)) = h
  --> b : ∀ e < nM A, 0 < exX A e ∧ (∑ h ∈ range (aB A), ∑ a ∈ range (exN A h), if exO A h + a * (2 * hL h + 1) = e then 1 else 0) = if e < nA A then 0 else 1
  rw [sum_sigma', sum_count _ (fun x : (_ : ℕ) × ℕ => exO A x.1 + x.2 * (2 * hL x.1 + 1)) (nM A) fun x h => by simp only [mem_sigma, mem_range] at h; /-> x : (_ : ℕ) × ℕ;  h : x.fst < aB A ∧ x.snd < exN A x.fst  ⊢ exO A x.fst + x.snd * (2 * hL x.fst + 1) < nM A -/ exact (a _ h.1 _ h.2).1,
    show Ico (nA A) (nM A) = (range (nM A)).filter (¬ · < nA A) by ext; simp [and_comm], sum_filter]
  --> ⊢ (∑ a ∈ range (nM A), if ¬a < nA A then f a else 0) = ∑ e ∈ range (nM A), (∑ x ∈ (range (aB A)).sigma fun h => range (exN A h), if exO A x.fst + x.snd * (2 * hL x.fst + 1) = e then 1 else 0) • f e
  sc e h; rw [sum_sigma, (b e (mem_range.1 h)).2]; /-> e : ℕ;  h : e ∈ range (nM A)  ⊢ (if ¬e < nA A then f e else 0) = (if e < nA A then 0 else 1) • f e -/ split_ifs <;> simp
theorem ttrick (a3 : A < 3) {O} (C : CAR O) (hM : ∀ i < nM A, ∀ j < nM A, CAR.SO O i j (metr A i j)) :
    (S4 (nA A) fun i j k l => twoB A i j k l * C.f2 i j k l) + QF (nM A) (oneB A) C.va - 2 * om0 A * (Σ< e : (nM A), if nA A ≤ e then Σ< k : (nA A), exM A e k ^ 2 else 0) * C.g0 ≤
    (Σ< i : (nA A), Σ< j : (nA A), Σ< p : (nM A), Σ< q : (nM A), gAmp A i j p q * C.f2 p q i j) - (S4 (nA A) fun i j k l => kGram A i j k l * C.f2 i j k l) / 2 := by
  have nm := (F.orb A a3).1; obtain ⟨o1, o2, o3⟩ := F.om A a3
  --> nm : nA A ≤ nM A;  o1 : 0 < om0 A;  o2 : ∀ j < nA A, 0 < omJ A j
  --> o3 : 1 / om0 A + ∑ j ∈ range (nA A), 1 / omJ A j ≤ 1
  have T := C.tt3 (fun i a j b => by
    --> i : ℕ;  a : i < nA A;  j : ℕ;  b : j < nA A  ⊢ CAR.SO O i j (dl i j)
    have := hM i (by omega) j (by omega); rwa [((F.metr A a3 i (by omega) j (by omega)).2.2.resolve_left a.not_ge).resolve_left b.not_ge, one0] at this) hM nm o1 o2 o3
    (gAmp A) (fun i j e q => tAmp (slot A i j) q e) (exM A) (exX A) (fun e h => ((F.ext A a3).2 e h).1) (tAmp_eq a3)
  have z1 {s} (h : s < 3) (q e) : tAmp s q e = 0 := by simp [tAmp, tNz, h]
  have oe {h a} (k : h ∈ range (aB A)) (l : a ∈ range (exN A h)) := ((F.ext A a3).1 h (mem_range.1 k) a (mem_range.1 l)).2
  --> oe : ∀ {h a : ℕ}, h ∈ range (aB A) → a ∈ range (exN A h) → oH A (exO A h + a * (2 * hL h + 1)) = h
  have Y {i j k l} (a : i < nA A) (b : j < nA A) (c : k < nA A) (d : l < nA A) (q r) : ∑ e ∈ Ico (nA A) (nM A), tAmp (slot A i j) q e * tAmp (slot A k l) r e = tYY A i j q k l r := by
    rw [tYY, tSkip_eq, tDot]; split_ifs with h
    --> h : slot A i j < 3 ∨ slot A k l < 3
    --> ⊢ ∑ e ∈ Ico (nA A) (nM A), tAmp (slot A i j) q e * tAmp (slot A k l) r e = 0
    · rcases h with h | h <;> simp [z1 h]
    --> h : ¬(slot A i j < 3 ∨ slot A k l < 3)
    --> ⊢ … = ∑ h ∈ range (aB A), if tNz (slot A i j) (oH A q) h = 0 ∨ tNz (slot A k l) (oH A r) h = 0 then 0 else ∑ a ∈ range (exN A h), tAmp (slot A i j) q (exO A h + a * (2 * hL h + 1)) * tAmp (slot A k l) r (exO A h + a * (2 * hL h + 1))
    rw [esum a3]; sc h m; refine (ite_eq_right_iff.2 fun z => (sum_eq_zero fun x n => ?_).symm).symm
    --> h : ℕ;  m : h ∈ range (aB A);  z : tNz (slot A i j) (oH A q) h = 0 ∨ tNz (slot A k l) (oH A r) h = 0
    --> x : ℕ;  n : x ∈ range (exN A h)
    --> ⊢ tAmp (slot A i j) q (exO A h + x * (2 * hL h + 1)) * tAmp (slot A k l) r (exO A h + x * (2 * hL h + 1)) = 0
    rcases z with z | z <;> simp only [tAmp, (F.slot A a3 i a j b).1, (F.slot A a3 k c l d).1, oe m n, z, if_true, mul_zero, zero_mul]
  have E {i j k l} (a : i < nA A) (b : j < nA A) (c : k < nA A) (d : l < nA A) : ∑ e ∈ Ico (nA A) (nM A), Σ< q : (nM A), tAmp (slot A i j) q e * Σ< r : (nM A), metr A q r * tAmp (slot A k l) r e = tEx A (slot A i j) (slot A k l) := by
    have s1 := (F.slot A a3 i a j b).1; have s2 := (F.slot A a3 k c l d).1; clear T Y; generalize slot A i j = s, slot A k l = t at *
    --> s t : ℕ;  s1 : slA s = A;  s2 : slA t = A
    --> ⊢ ∑ e ∈ Ico (nA A) (nM A), ∑ q ∈ range (nM A), tAmp s q e * ∑ r ∈ range (nM A), metr A q r * tAmp t r e = tEx A s t
    rw [tEx]; split_ifs with h
    --> h : s < 3 ∨ t < 3
    --> ⊢ ∑ e ∈ Ico (nA A) (nM A), ∑ q ∈ range (nM A), tAmp s q e * ∑ r ∈ range (nM A), metr A q r * tAmp t r e = 0
    · rcases h with h | h <;> simp [z1 h]
    --> h : ¬(s < 3 ∨ t < 3)
    --> ⊢ … = ∑ q ∈ range (nM A), ∑ h ∈ range (aB A), if tNz s (oH A q) h = 0 ∨ tNz t (oH A q) h = 0 then 0 else ∑ a ∈ range (exN A h), tAmp s q (exO A h + a * (2 * hL h + 1)) * tLow t q (exO A h + a * (2 * hL h + 1))
    rw [sum_comm]; sc q hq
    --> q : ℕ;  hq : q ∈ range (nM A)
    --> ⊢ ∑ x ∈ Ico (nA A) (nM A), tAmp s q x * ∑ r ∈ range (nM A), metr A q r * tAmp t r x = …
    have this (e) : Σ< r : (nM A), metr A q r * tAmp t r e = tLow t q e := by
      simp only [tLow, s2]; split_ifs with z
      --> z : tNz t (oH A q) (oH A e) = 0  ⊢ ∑ r ∈ range (nM A), metr A q r * tAmp t r e = 0
      · exact sum_eq_zero fun r h => by rcases (F.metr A a3 q (mem_range.1 hq) r (mem_range.1 h)).2.1 with k | k <;> simp [tAmp, s2, k, z]
      --> z : ¬tNz t (oH A q) (oH A e) = 0
      --> ⊢ … = ∑ x ∈ range (nM A), if oH A x = oH A q then metr A q x * tAmp t x e else 0
      · sc r h; /-> r : ℕ;  h : r ∈ range (nM A)  ⊢ metr A q r * tAmp t r e = if oH A r = oH A q then metr A q r * tAmp t r e else 0 -/ rcases (F.metr A a3 q (mem_range.1 hq) r (mem_range.1 h)).2.1 with k | k <;> simp [k]
    simp only [this]; rw [esum a3]; sc h m; refine (ite_eq_right_iff.2 fun z => (sum_eq_zero fun x n => ?_).symm).symm
    --> h : ℕ;  m : h ∈ range (aB A);  z : tNz s (oH A q) h = 0 ∨ tNz t (oH A q) h = 0;  x : ℕ
    --> n : x ∈ range (exN A h)
    --> ⊢ tAmp s q (exO A h + x * (2 * hL h + 1)) * tLow t q (exO A h + x * (2 * hL h + 1)) = 0
    rcases z with z | z <;> simp only [tAmp, tLow, s1, s2, oe m n, z, if_true, mul_zero, zero_mul]
  have ic (f : ℕ → ℝ) : Σ< e : (nM A), (if nA A ≤ e then f e else 0) = ∑ e ∈ Ico (nA A) (nM A), f e := by rw [← sum_filter]; congr 1; ext; /-> ⊢ a✝ ∈ {a ∈ range (nM A) | nA A ≤ a} ↔ a✝ ∈ Ico (nA A) (nM A) -/ simp [and_comm]
  generalize hY : (fun i j q k l r => ∑ e ∈ Ico (nA A) (nM A), tAmp (slot A i j) q e * tAmp (slot A k l) r e) = Y' at T
  --> Y' : ℕ → ℕ → ℕ → ℕ → ℕ → ℕ → ℝ
  --> hY : (fun i j q k l r => ∑ e ∈ Ico (nA A) (nM A), tAmp (slot A i j) q e * tAmp (slot A k l) r e) = Y'
  have y {i j k l} (a : i < nA A) (b : j < nA A) (c : k < nA A) (d : l < nA A) (q r) : Y' i j q k l r = tYY A i j q k l r := hY ▸ Y a b c d q r
  have e2 : (S4 (nA A) fun i j k l => twoB A i j k l * C.f2 i j k l) = (S4 (nA A) fun p q i j => gAmp A i j p q * C.f2 p q i j) - (S4 (nA A) fun i j k l => kGram A i j k l * C.f2 i j k l) / 2 -
      S4 (nA A) fun i j k l => (∑ e ∈ Ico (nA A) (nM A), Σ< q : (nM A), tAmp (slot A i j) q e * Σ< r : (nM A), metr A q r * tAmp (slot A k l) r e + om0 A * (tR (nA A) Y' k i j l - tP (nA A) Y' l i j k)) * C.f2 i j k l := by
    simp only [S4, sum_div, ← sum_sub_distrib]; refine S4_congr fun i a j b k c l d => ?_
    --> i : ℕ;  a : i < nA A;  j : ℕ;  b : j < nA A;  k : ℕ;  c : k < nA A;  l : ℕ;  d : l < nA A
    --> ⊢ twoB A i j k l * C.f2 i j k l = gAmp A k l i j * C.f2 i j k l - kGram A i j k l * C.f2 i j k l / 2 - …
    have r : tR (nA A) Y' k i j l = tR (nA A) (tYY A) k i j l := by unfold tR; sc m h; /-> m : ℕ;  h : m ∈ range (nA A)  ⊢ 2 * Y' m k i m j l - Y' m k i j m l - Y' k m i m j l = 2 * tYY A m k i m j l - tYY A m k i j m l - tYY A k m i m j l -/ simp only [y, a, b, c, d, mem_range.1 h]
    have p : tP (nA A) Y' l i j k = tP (nA A) (tYY A) l i j k := by unfold tP; sc m h; /-> m : ℕ;  h : m ∈ range (nA A)  ⊢ Y' l m i j m k = tYY A l m i j m k -/ simp only [y, a, b, c, d, mem_range.1 h]
    rw [E a b c d, r, p, twoB, if_pos ⟨a, b, c, d⟩, tR, tP]; ring
  have e1 : QF (nM A) (oneB A) C.va = ∑ e ∈ Ico (nA A) (nM A), (Σ< k : (nA A), 2 * exX A e * exM A e k * C.f1 e k - exX A e ^ 2 * C.f1 e e) - QF (nM A) (tS (nA A) (om0 A) (omJ A) Y') C.va +
      2 * om0 A * QF (nA A) (fun j q => ∑ e ∈ Ico (nA A) (nM A), Σ< k : (nA A), exM A e k * (2 * tAmp (slot A k j) q e - tAmp (slot A j k) q e)) C.va := by
    unfold oneB; dsimp only; rw [QF_lt le_rfl, QF_add, QF_sub, QF_mul, QF_lt nm]; simp only [ic]; refine congrArg₂ _ (congrArg₂ _ ?_ (QF_congr (fun q _ r _ => ?_) fun _ _ => rfl)) rfl
    --> ⊢ QF (nM A) (fun q r => if nA A ≤ q then (if r < nA A then 2 * exX A q * exM A q r else 0) - if q = r then exX A q ^ 2 else 0 else 0) C.va = …
    · rw [← ic, QF]; sc e h; /-> e : ℕ;  h : e ∈ range (nM A)  ⊢ ∑ j ∈ range (nM A), (if nA A ≤ e then (if j < nA A then 2 * exX A e * exM A e j else 0) - if e = j then exX A e ^ 2 else 0 else 0) * ⟪C.va e, C.va j⟫ = if nA A ≤ e then … - exX A e ^ 2 * C.f1 e e else 0 -/ by_cases k : nA A ≤ e <;> simp only [k, if_true, if_false, zero_mul, sum_const_zero, sub_mul, ite_mul, sum_sub_distrib, sum_lt nm, sum_ite_eq, h, CAR.vava]
    --> q : ℕ;  x✝¹ : q < nM A;  r : ℕ;  x✝ : r < nM A
    --> ⊢ (∑ i ∈ range (nA A), ∑ j ∈ range (nA A), if slot A i j < 3 then 0 else (((if q < nA A ∧ r < nA A then 2 * om0 A else 0) + if nA A ≤ q ∧ nA A ≤ r then 2 * (omJ A i + omJ A j) else 0) - 1) * (2 * tYY A i j q i j r - tYY A i j q j i r)) = tS (nA A) (om0 A) (omJ A) Y' q r
    · unfold tS; sc i a; sc j b; rw [mem_range] at a b; rw [y a b a b, y a b b a]; /-> i : ℕ;  a : i < nA A;  j : ℕ;  b : j < nA A  ⊢ (if slot A i j < 3 then 0 else …) = (((if q < nA A ∧ r < nA A then 2 * om0 A else 0) + if nA A ≤ q ∧ nA A ≤ r then 2 * (omJ A i + omJ A j) else 0) - 1) * (2 * tYY A i j q i j r - tYY A i j q j i r) -/ exact ite_eq_right_iff.2 fun h => by simp [tYY, tSkip_eq, tDot, h]
  rw [e1, e2, ic]; unfold CAR.cost at T; linarith only [T]
theorem atom_ok (a3 : A < 3) : AtomOK (uu A) (nM A) (chi A) (atomM A) (atomC A) := by
  have nm := (F.orb A a3).1
  --> nm : nA A ≤ nM A
  have S (p q) : IP (chi A p) (chi A q) (ovl A p q) := .l fun _ _ => .r fun _ _ => bbS_I _ _
  refine ⟨uu_c a3, nA A, gAmp A, kGram A, ovl A, nm, fun p _ q _ => S p q, fun _ => bazley a3, fun O' C' h => ?_⟩
  --> O' : ℕ → ℕ → ℝ;  C' : CAR O'
  --> h : ∀ p < nM A * 2, ∀ q < nM A * 2, O' p q = if p % 2 = q % 2 then ovl A (p / 2) (q / 2) else 0
  --> ⊢ ∑ σ ∈ range 2, ∑ p ∈ range (nM A), ∑ q ∈ range (nM A), atomM A σ p q * C'.g1 (p * 2 + σ) (q * 2 + σ) - atomC A * C'.g0 ≤ ∑ i ∈ range (nA A), ∑ j ∈ range (nA A), ∑ p ∈ range (nM A), ∑ q ∈ range (nM A), gAmp A i j p q * C'.f2 p q i j - (S4 (nA A) fun i j k l => kGram A i j k l * C'.f2 i j k l) / 2
  obtain ⟨O, hO, C, e0, e1, e2⟩ := C'.dil (n := nM A * 2) (T := fun p q => if p % 2 = q % 2 then metr A (p / 2) (q / 2) else 0) ((F.gram A a3).cg fun p a q b => by rw [h p a q b]) fun p a q b => by
    --> p : ℕ;  a : p < nM A * 2;  q : ℕ;  b : q < nM A * 2
    --> ⊢ (if p % 2 = q % 2 then metr A (p / 2) (q / 2) else 0) - O' p q = (if q % 2 = p % 2 then metr A (q / 2) (p / 2) else 0) - O' q p
    simp only [h p a q b, h q b p a, eq_comm (a := q % 2), (F.metr A a3 (q / 2) (by omega) (p / 2) (by omega)).1, (S (q / 2) (p / 2)).eq (S _ _).s]
  --> O : ℕ → ℕ → ℝ
  --> hO : ∀ p < nM A * 2, ∀ q < nM A * 2, O p q = if p % 2 = q % 2 then metr A (p / 2) (q / 2) else 0
  --> C : CAR O;  e0 : C.g0 = C'.g0;  e1 : C.g1 = C'.g1;  e2 : C.g2 = C'.g2
  rw [show C'.f2 = C.f2 by unfold CAR.f2; rw [e2], ← e0, ← e1]; clear e0 e1 e2 h C' O'
  --> ⊢ ∑ σ ∈ range 2, ∑ p ∈ range (nM A), ∑ q ∈ range (nM A), atomM A σ p q * C.g1 (p * 2 + σ) (q * 2 + σ) - atomC A * C.g0 ≤ ∑ i ∈ range (nA A), ∑ j ∈ range (nA A), ∑ p ∈ range (nM A), ∑ q ∈ range (nM A), gAmp A i j p q * C.f2 p q i j - (S4 (nA A) fun i j k l => kGram A i j k l * C.f2 i j k l) / 2
  refine le_trans ?_ (ttrick a3 C fun i a j b => by
    --> i : ℕ;  a : i < nM A;  j : ℕ;  b : j < nM A  ⊢ CAR.SO O i j (metr A i j)
    unfold CAR.SO; rw [hO _ (by omega) _ (by omega), hO _ (by omega) _ (by omega), hO _ (by omega) _ (by omega), hO _ (by omega) _ (by omega)]; /-> ⊢ (if i * 2 % 2 = j * 2 % 2 then metr A (i * 2 / 2) (j * 2 / 2) else 0) = metr A i j ∧ (if (i * 2 + 1) % 2 = (j * 2 + 1) % 2 then metr A ((i * 2 + 1) / 2) ((j * 2 + 1) / 2) else 0) = metr A i j ∧ (if i * 2 % 2 = (j * 2 + 1) % 2 then metr A (i * 2 / 2) ((j * 2 + 1) / 2) else 0) = 0 ∧ (if (i * 2 + 1) % 2 = j * 2 % 2 then metr A ((i * 2 + 1) / 2) (j * 2 / 2) else 0) = 0 -/ simp [dm1 (show 1 < 2 by omega)])
  --> ⊢ … ≤ (S4 (nA A) fun i j k l => twoB A i j k l * C.f2 i j k l) + QF (nM A) (oneB A) C.va - (2 * om0 A * ∑ e ∈ range (nM A), if nA A ≤ e then ∑ k ∈ range (nA A), exM A e k ^ 2 else 0) * C.g0
  have D := C.dqg (n := nA A * 2) (fun p a q b => by
    --> p : ℕ;  a : p < nA A * 2;  q : ℕ;  b : q < nA A * 2  ⊢ O p q = dl p q
    rw [hO p (by omega) q (by omega), ((F.metr A a3 (p / 2) (by omega) (q / 2) (by omega)).2.2.resolve_left (by omega)).resolve_left (by omega), one0, dl]; /-> ⊢ (if p % 2 = q % 2 then if p / 2 = q / 2 then 1 else 0 else 0) = if p = q then 1 else 0 -/ split_ifs <;> first | rfl | omega)
    (fun p q r s => if p % 2 = r % 2 ∧ q % 2 = s % 2 then twoB A (p / 2) (q / 2) (r / 2) (s / 2) else 0) (xQ A) (xGm A) (gSh A) (F.qpsd A a3) (F.gpsd A a3) ((F.dpsd A a3).cg fun u _ v _ => by simp only [xDm, one0]; /-> u : ℕ;  x✝¹ : u < nO A * nO A;  v : ℕ;  x✝ : v < nO A * nO A  ⊢ (long) -/ rfl)
  --> D : ∑ p ∈ range (nA A * 2), ∑ r ∈ range (nA A * 2), CAR.dM (nA A * 2) (xQ A) (xGm A) (gSh A) p r * C.g1 p r - CAR.dC (nA A * 2) (xQ A) (xGm A) (gSh A) * C.g0 ≤ S4 (nA A * 2) fun p q r s => (if p % 2 = r % 2 ∧ q % 2 = s % 2 then twoB A (p / 2) (q / 2) (r / 2) (s / 2) else 0) * C.g2 p q r s
  have d1 : CAR.dM (nA A * 2) (xQ A) (xGm A) (gSh A) = xM A := rfl
  have d2 : atomC A = 2 * om0 A * (Σ< e : (nM A), if nA A ≤ e then Σ< k : (nA A), exM A e k ^ 2 else 0) + CAR.dC (nA A * 2) (xQ A) (xGm A) (gSh A) := rfl
  have two (n) (f : ℕ → ℝ) : Σ< i : (n * 2), f i = Σ< i : n, (f (i * 2) + f (i * 2 + 1)) := by simp [sum_mulr, sum_range_succ]
  replace D := D.trans_eq (c := S4 (nA A) fun i j k l => twoB A i j k l * C.f2 i j k l) (by
    --> ⊢ (S4 (nA A * 2) fun p q r s => (if p % 2 = r % 2 ∧ q % 2 = s % 2 then twoB A (p / 2) (q / 2) (r / 2) (s / 2) else 0) * C.g2 p q r s) = S4 (nA A) …
    simp only [S4, two, ← sum_add_distrib]; scs i j k l; simp [dm1 (show 1 < 2 by omega), CAR.f2, sum_range_succ]; /-> i : ℕ;  x✝³ : i ∈ range (nA A);  j : ℕ;  x✝² : j ∈ range (nA A);  k : ℕ;  x✝¹ : k ∈ range (nA A);  l : ℕ;  x✝ : l ∈ range (nA A)  ⊢ (long) -/ ring)
  --> D : … ≤ S4 (nA A) fun i j k l => twoB A i j k l * C.f2 i j k l
  have x : Σ< σ : 2, Σ< p : (nM A), Σ< q : (nM A), atomM A σ p q * C.g1 (p * 2 + σ) (q * 2 + σ) = QF (nM A) (oneB A) C.va + Σ< p : (nA A * 2), Σ< r : (nA A * 2), xM A p r * C.g1 p r := by
    simp only [two, ← sum_add_distrib]; simp only [← sum_lt nm]; rw [rot3, QF, ← sum_add_distrib]; scs p
    --> p : ℕ;  x✝ : p ∈ range (nM A)
    --> ⊢ ∑ c ∈ range (nM A), ∑ a ∈ range 2, atomM A a p c * C.g1 (p * 2 + a) (c * 2 + a) = ∑ j ∈ range (nM A), oneB A p j * ⟪C.va p, C.va j⟫ + if p < nA A then ∑ i ∈ range (nM A), if i < nA A then xM A (p * 2) (i * 2) * C.g1 (p * 2) (i * 2) + xM A (p * 2) (i * 2 + 1) * C.g1 (p * 2) (i * 2 + 1) + (xM A (p * 2 + 1) (i * 2) * C.g1 (p * 2 + 1) (i * 2) + xM A (p * 2 + 1) (i * 2 + 1) * C.g1 (p * 2 + 1) (i * 2 + 1)) else 0 else 0
    by_cases a : p < nA A; swap; /-> a : ¬p < nA A -/ simp [a, atomM, CAR.vava, CAR.f1, sum_range_succ, mul_add]
    --> a : p < nA A
    rw [if_pos a, ← sum_add_distrib]; scs q; by_cases b : q < nA A; swap; /-> q : ℕ;  x✝ : q ∈ range (nM A);  b : ¬q < nA A  ⊢ ∑ a ∈ range 2, atomM A a p q * C.g1 (p * 2 + a) (q * 2 + a) = oneB A p q * ⟪C.va p, C.va q⟫ + if q < nA A then xM A (p * 2) (q * 2) * C.g1 (p * 2) (q * 2) + xM A (p * 2) (q * 2 + 1) * C.g1 (p * 2) (q * 2 + 1) + (xM A (p * 2 + 1) (q * 2) * C.g1 (p * 2 + 1) (q * 2) + xM A (p * 2 + 1) (q * 2 + 1) * C.g1 (p * 2 + 1) (q * 2 + 1)) else 0 -/ simp [b, atomM, CAR.vava, CAR.f1, sum_range_succ, mul_add]
    --> q : ℕ;  x✝ : q ∈ range (nM A);  b : q < nA A
    --> ⊢ ∑ a ∈ range 2, atomM A a p q * C.g1 (p * 2 + a) (q * 2 + a) = oneB A p q * ⟪C.va p, C.va q⟫ + if q < nA A then xM A (p * 2) (q * 2) * C.g1 (p * 2) (q * 2) + xM A (p * 2) (q * 2 + 1) * C.g1 (p * 2) (q * 2 + 1) + (xM A (p * 2 + 1) (q * 2) * C.g1 (p * 2 + 1) (q * 2) + xM A (p * 2 + 1) (q * 2 + 1) * C.g1 (p * 2 + 1) (q * 2 + 1)) else 0
    simp [a, b, atomM, CAR.vava, CAR.f1, sum_range_succ, F.spin A a3 p a q b]; /-> ⊢ (oneB A p q + xM A (p * 2) (q * 2)) * C.g1 (p * 2) (q * 2) + (oneB A p q + xM A (p * 2 + 1) (q * 2 + 1)) * C.g1 (p * 2 + 1) (q * 2 + 1) = oneB A p q * (C.g1 (p * 2) (q * 2) + C.g1 (p * 2 + 1) (q * 2 + 1)) + (… + …) -/ ring
  rw [d1] at D; rw [x, d2]; /-> D : ∑ p ∈ range (nA A * 2), ∑ r ∈ range (nA A * 2), xM A p r * C.g1 p r - … ≤ …  ⊢ QF (nM A) (oneB A) C.va + ∑ p ∈ range (nA A * 2), ∑ r ∈ range (nA A * 2), xM A p r * C.g1 p r - (… + CAR.dC (nA A * 2) (xQ A) (xGm A) (gSh A)) * C.g0 ≤ (S4 (nA A) fun i j k l => twoB A i j k l * C.f2 i j k l) + QF (nM A) (oneB A) C.va - (2 * om0 A * ∑ e ∈ range (nM A), if nA A ≤ e then ∑ k ∈ range (nA A), exM A e k ^ 2 else 0) * C.g0 -/ linarith only [D]
end

/-! ## The two bounds -/
noncomputable section
open Finset MeasureTheory Numerics
def Anti (up : ℕ) (ψ : Cf 24 → ℂ) := ∀ i j : Fin 24, i ≠ j → (i.val < up ↔ j.val < up) → ∀ x, ψ (x ∘ Equiv.swap i j) = -ψ x
def ES (up : ℕ) := {E | ∃ ψ, Test ψ ∧ Anti up ψ ∧ ∫ x, ‖ψ x‖ ^ 2 = 1 ∧ E = En 1 (molecule 24 up nuclei).potential ψ}
theorem ES_eq (up : ℕ) : energyInField 1.3 24 up nuclei = sInf (ES up) + 1.3 * (up - 12) := by
  unfold energyInField Particles.magneticEnergy ES; refine congrArg₂ _ (congrArg _ (Set.ext fun E => exists_congr fun ψ => ?_)) (by norm_num)
  --> E : ℝ;  ψ : (Fin 24 → Space) → ℂ  ⊢ (long)
  have : Anti up ψ ↔ Pauli up (fun x => (ψ x).re) ∧ Pauli up fun x => (ψ x).im := by simp only [Anti, Pauli, Complex.ext_iff, forall_and, Complex.neg_re, Complex.neg_im]
  simp only [this, Test, and_assoc, En, one_mul, molecule, mul_one]; rfl
theorem En_add {N} {ψ : Cf N → ℂ} (h : Test ψ) {V : Cf N → ℝ} (i : Integrable fun x => V x * ‖ψ x‖ ^ 2) (c K : ℝ) : En c (fun x => V x + K) ψ = En c V ψ + K * ∫ x, ‖ψ x‖ ^ 2 :=
  (((((HasI.sum univ fun i _ => (h.iK i).hasI).mul c).add i.hasI).1.hasI.add (h.i1.hasI.mul K)).cg (fun x => by ring) rfl).2
theorem Tot_eq {N} {ψ : Cf N → ℂ} (h : Test ψ) (c : ℝ) {V : Fin 2 → Space → ℝ} {u : Space × Space → ℝ} (cV : ∀ s, Continuous (V s)) (cu : Continuous u) (e : ∀ x y, u (x, y) = u (y, x)) (s) :
    Tot c V u s ψ = En c (fun x => ∑ i, V (s i) (x i) + OD fun i j => u (x i, x j)) ψ := by
  have a (i) : HasI (fun x => c * KK ψ i x + V (s i) (x i) * ‖ψ x‖ ^ 2) (e1 c (V (s i)) i ψ) := (((h.iK i).hasI.mul c).add (h.iV ((cV _).comp (continuous_apply i))).hasI).1.hasI
  have b (i j) : HasI (fun x => (if i = j then 0 else u (x i, x j)) * ‖ψ x‖ ^ 2) (if i = j then 0 else e2 u i j ψ) := by
    split_ifs; simp [HasI]; /-> h✝ : ¬i = j  ⊢ HasI (fun x => u (x i, x j) * ‖ψ x‖ ^ 2) (e2 u i j ψ) -/ exact (h.iV (V := fun x => u (x i, x j)) (by fun_prop)).hasI
  refine (((HasI.sum univ fun i _ => a i).add ((HasI.sum univ fun i _ => HasI.sum univ fun j _ => b i j).mul (1 / 2))).cg (fun x => ?_) (by rw [Tot]; ring)).2.symm
  --> x : Cf N
  --> ⊢ c * ∑ i, KK ψ i x + … x * ‖ψ x‖ ^ 2 = ∑ i, (c * KK ψ i x + V (s i) (x i) * ‖ψ x‖ ^ 2) + 1 / 2 * ∑ i, ∑ i_1, (if i = i_1 then 0 else u (x i, x i_1)) * ‖ψ x‖ ^ 2
  simp only [OD_eq _ fun i j => e (x i) (x j), sum_add_distrib, ← sum_mul, ← mul_sum]; /-> ⊢ c * ∑ i, KK ψ i x + (∑ i, V (s i) (x i) + (∑ i, ∑ j, if i = j then 0 else u (x i, x j)) / 2) * ‖ψ x‖ ^ 2 = c * ∑ i, KK ψ i x + (∑ i, V (s i) (x i)) * ‖ψ x‖ ^ 2 + 1 / 2 * ((∑ i, ∑ i_1, if i = i_1 then 0 else u (x i, x i_1)) * ‖ψ x‖ ^ 2) -/ ring
variable [Fact Facts] {L : ℝ}
def LB (L : ℝ) := L ≤ eNuc - onsC - 276 * cZero + 24 * Σ< A : 3, v0 A + 24 * muF - Σ< A : 3, atomC A - Σ< s : 2, Σ< j : nZ, Σ< k : nW, zF s j k ^ 2
theorem lower (H : LB L) {up : ℕ} (hu : up < 25) : ∀ E ∈ ES up, L - 1.3 * (up - 12) ≤ E := by
  rintro _ ⟨ψ, t, a, n, rfl⟩
  --> ψ : Cf 24 → ℂ;  t : Test ψ;  a : Anti up ψ;  n : ∫ (x : Cf 24), ‖ψ x‖ ^ 2 = 1
  --> ⊢ L - 1.3 * (↑up - 12) ≤ En 1 (molecule 24 up nuclei).potential ψ
  obtain ⟨K, hK⟩ : ∃ K, K = eNuc - onsC - 276 * cZero + 24 * Σ< A : 3, v0 A := ⟨_, rfl⟩
  have cv : Continuous VV := by unfold VV; /-> ⊢ Continuous fun x => ∑ k ∈ range nV, vC k * gs (vE k) (x - RA (vA k)) -/ fun_prop
  have cV (σ : Fin 2) : Continuous fun y => VV y + (1.3 * (σ : ℕ) - 0.65 + (K - L) / 24) := by fun_prop
  have cu : Continuous fun x => Σ< A : 3, uu A x := continuous_finset_sum _ fun A h => uu_c (mem_range.1 h)
  have B := nbody (n := 22) (c := kinL) cV (fun A h => atom_ok h) nZ (fun σ j => CC nW (zF σ j) WW) (muF + (K - L) / 24) (fun σ f => by
      --> σ : Fin 2;  f : NF
      --> ⊢ (muF + (K - L) / 24) * ⟦f, f⟧.re ≤ ((∫ (y : Space), kinL * kin f.f y + (VV y + (1.3 * ↑↑σ - 0.65 + (K - L) / 24)) * ‖f.f y‖ ^ 2) + ∑ A ∈ range 3, QF (nM A) (atomM A ↑σ) fun p => ⟦chi A p, f⟧) + ∑ j ∈ range nZ, ‖⟦CC nW (zF (↑σ) j) WW, f⟧‖ ^ 2
      rw [((((f.kin.mul kinL).add (mV.ip f)).add (f.nrm.mul (1.3 * (σ : ℕ) - 0.65 + (K - L) / 24))).cg (fun x => by rw [show PV 1 x = VV x from PV1 x]; ring) rfl).2]
      --> ⊢ (muF + (K - L) / 24) * ⟦f, f⟧.re ≤ (kinL * ⟦f, TL f⟧.re + ⟦f, ⋯.L f⟧.re + (1.3 * ↑↑σ - 0.65 + (K - L) / 24) * ⟦f, f⟧.re + …) + …
      linarith only [one_el σ.2 f])
    (by
      --> ⊢ ∑ A ∈ range 3, atomC A + ∑ σ, ∑ j ∈ range nZ, ⟦CC nW (zF (↑σ) j) WW, CC nW (zF (↑σ) j) WW⟧.re ≤ (↑22 + 2) * (muF + (K - L) / 24)
      have := sum_le_sum (s := univ) fun (σ : Fin 2) _ => sum_le_sum (s := range nZ) fun j _ => z_le (zF σ j)
      --> this : ∑ i, ∑ i_1 ∈ range nZ, ⟦CC nW (zF (↑i) i_1) WW, CC nW (zF (↑i) i_1) WW⟧.re ≤ ∑ i, ∑ i_1 ∈ range nZ, ∑ k ∈ range nW, zF (↑i) i_1 k ^ 2
      rw [LB, ← hK, sum_range (n := 2)] at H; push_cast; /-> H : L ≤ K + 24 * muF - ∑ A ∈ range 3, atomC A - ∑ i, ∑ j ∈ range nZ, ∑ k ∈ range nW, zF (↑i) j k ^ 2  ⊢ … ≤ (22 + 2) * (muF + (K - L) / 24) -/ linarith only [this, H])
    t (fun i => if i.val < up then 1 else 0) fun i j h k => a i j h (by clear * - k; /-> i j : Fin (22 + 2);  k : (if ↑i < up then 1 else 0) = if ↑j < up then 1 else 0  ⊢ ↑i < up ↔ ↑j < up -/ grind)
  --> B : 0 ≤ Tot kinL (fun s y => VV y + (1.3 * ↑↑s - 0.65 + (K - L) / 24)) (fun x => ∑ A ∈ range 3, uu A x) (fun i => if ↑i < up then 1 else 0) ψ
  rw [Tot_eq t _ cV cu fun x y => by simp only [uu_s _ x y]] at B
  --> B : 0 ≤ En kinL (fun x => ∑ i, (VV (x i) + (1.3 * ↑↑(if ↑i < up then 1 else 0) - 0.65 + (K - L) / 24)) + OD fun i j => ∑ A ∈ range 3, uu A (x i, x j)) ψ
  have c : Continuous fun x : Cf 24 => ∑ i, VV (x i) + OD (fun i j => Σ< A : 3, uu A (x i, x j)) + K :=
    (Continuous.add (by fun_prop) (continuous_finset_sum _ fun i _ => continuous_finset_sum _ fun j _ => cu.comp (f := fun x : Cf 24 => (x i, x j)) (by fun_prop))).add continuous_const
  have l := En_le t (t.iV c) (t.iP up nuclei) RA hardE (f := 0) (c := kinL) (d := 1) (fun A h => by simpa [chQ, h] using (F.chpos A (by omega)).1) le_rfl (by simp [kinL]) fun x p q => by
    --> x : Cf 24;  p : ∀ (A : ℕ) (i : Fin 24), 0 < ‖x i - RA A‖
    --> q : ∀ (i j : Fin 24), j ∈ Iio i → 0 < ‖x i - x j‖
    --> ⊢ (∑ i, VV (x i) + OD fun i j => ∑ A ∈ range 3, uu A (x i, x j)) + K ≤ (molecule 24 up nuclei).potential x + ∑ i, (∑ A ∈ range 3, hardE A * (1 / ‖x i - RA A‖ ^ 2) + ∑ j < i, 0 * (1 / ‖x i - x j‖ ^ 2))
    simpa only [zero_mul, sum_const_zero, add_zero, hK] using pot_lo up x p q
  --> l : En kinL (fun x => (∑ i, VV (x i) + OD fun i j => ∑ A ∈ range 3, uu A (x i, x j)) + K) ψ ≤ En 1 (molecule 24 up nuclei).potential ψ
  have e := En_add t (t.iV c) kinL (1.3 * (up - 12) - L)
  --> e : En kinL (fun x => (∑ i, VV (x i) + OD fun i j => ∑ A ∈ range 3, uu A (x i, x j)) + K + (1.3 * (↑up - 12) - L)) ψ = En kinL (fun x => (∑ i, VV (x i) + OD fun i j => ∑ A ∈ range 3, uu A (x i, x j)) + K) ψ + (1.3 * (↑up - 12) - L) * ∫ (x : Cf 24), ‖ψ x‖ ^ 2
  have s : ∑ i : Fin 24, (((if i.val < up then 1 else 0 : Fin 2) : ℕ) : ℝ) = up := by
    rw [← sum_range fun i => (((if i < up then 1 else 0 : Fin 2) : ℕ) : ℝ)]; simp only [apply_ite Fin.val, Nat.cast_ite, Fin.val_zero, Nat.cast_zero]; rw [sum_lt (by omega)]; /-> ⊢ ∑ i ∈ range up, ↑↑1 = ↑up -/ simp
  replace B := (B.trans_eq (congrArg (En kinL · ψ) (funext fun x => by
    --> x : Cf 24
    --> ⊢ (∑ i, (VV (x i) + (1.3 * ↑↑(if ↑i < up then 1 else 0) - 0.65 + (K - L) / 24)) + OD fun i j => ∑ A ∈ range 3, uu A (x i, x j)) = (∑ i, VV (x i) + OD fun i j => ∑ A ∈ range 3, uu A (x i, x j)) + K + (1.3 * (↑up - 12) - L)
    simp only [sum_add_distrib (f := fun i => VV (x i))]; rw [sum_add_distrib, sum_sub_distrib, ← mul_sum, s]; simp only [sum_const, card_univ, Fintype.card_fin]; ring))).trans_eq e
  --> B : 0 ≤ En kinL (fun x => (∑ i, VV (x i) + …) + K) ψ + (1.3 * (↑up - 12) - L) * ∫ (x : Cf 24), ‖ψ x‖ ^ 2
  rw [n] at B; /-> B : 0 ≤ … + (1.3 * (↑up - 12) - L) * 1 -/ linarith only [B, l]
theorem claim_lo (H : LB L) (h : L ≤ -16) : Claim L := le_ciInf fun up => by
  --> ⊢ L ≤ energyInField 1.3 24 (↑up) nuclei
  rw [ES_eq]; have : (0 : ℝ) ≤ (up : ℕ) := Nat.cast_nonneg _
  --> ⊢ L ≤ sInf (ES ↑up) + 1.3 * (↑↑up - 12)
  linarith [Real.le_sInf (lower H up.2) (by linarith)]
theorem claim_hi (H : LB L) {U : ℝ} (h : 0 < ubN ∧ (24 * ubOne + 276 * ubTwo nUS) / ubN + (276 * eK + eNuc + 0.0000006 - 6.5) < U) : ¬Claim U := by
  intro c; replace c := c.trans (ciInf_le (Finite.bddBelow_range _) ⟨7, by omega⟩); rw [ES_eq] at c
  --> c : U ≤ sInf (ES ↑⟨7, ⋯⟩) + 1.3 * (↑↑⟨7, ⋯⟩ - 12)  ⊢ False
  refine absurd (ub_main (K := 276 * eK + eNuc + 0.0000006 + -(U + 6.5)) fun ψ t a => ?_) (by linarith only [(div_lt_iff₀ h.1).1 (lt_sub_iff_add_lt.2 h.2)])
  --> ψ : Cf 24 → ℂ;  t : Test ψ
  --> a : ∀ (i j : Fin 24), i ≠ j → spn i = spn j → ∀ (x : Fin 24 → Space), ψ (x ∘ ⇑(Equiv.swap i j)) = -ψ x
  --> ⊢ 0 ≤ En (1 + 192 * eH) (fun x => (∑ i, VU (x i) + OD fun i j => WU (x i - x j)) + (276 * eK + eNuc + 6e-7 + -(U + 6.5))) ψ
  have cW : Continuous fun x : Cf 24 => ∑ i, VU (x i) + OD (fun i j => WU (x i - x j)) + (276 * eK + eNuc + 0.0000006) := by unfold VU OD WU; /-> ⊢ Continuous fun x => ∑ i, ∑ k ∈ range (3 * nL), -ZA (k / nL) * lC (k % nL) * gs (lE (k % nL)) (x i - RA (k / nL)) + ∑ i, ∑ j < i, (fun i j => ∑ k ∈ range nE, eC k * gs (eE k) (x i - x j)) i j + (276 * eK + eNuc + 6e-7) -/ fun_prop
  have l := En_le t (t.iP 7 nuclei) (t.iV cW) RA (fun _ => 0) (f := eH) (c := 1) (d := 1 + 192 * eH) (by simp) (by simpa [chQ] using (F.chpos 4 (by omega)).1) (by simp; linarith) fun x p q => by
    --> x : Cf 24;  p : ∀ (A : ℕ) (i : Fin 24), 0 < ‖x i - RA A‖
    --> q : ∀ (i j : Fin 24), j ∈ Iio i → 0 < ‖x i - x j‖
    --> ⊢ (molecule 24 7 nuclei).potential x ≤ … + (276 * eK + eNuc + 6e-7) + ∑ i, (∑ A ∈ range 3, 0 * (1 / ‖x i - RA A‖ ^ 2) + ∑ j < i, eH * (1 / ‖x i - x j‖ ^ 2))
    simp only [zero_mul, sum_const_zero, zero_add]; /-> ⊢ (molecule 24 7 nuclei).potential x ≤ … + ∑ x_1, ∑ j < x_1, eH * (1 / ‖x x_1 - x j‖ ^ 2) -/ exact pot_hi 7 x p q
  --> l : En 1 (molecule 24 7 nuclei).potential ψ ≤ En (1 + 192 * eH) (fun x => (∑ i, VU (x i) + OD fun i j => WU (x i - x j)) + (276 * eK + eNuc + 6e-7)) ψ
  simp only [← add_assoc _ _ (-(U + 6.5))]; rw [En_add t (t.iV cW)]; grw [← l]
  --> ⊢ 0 ≤ En 1 (molecule 24 7 nuclei).potential ψ + -(U + 6.5) * ∫ (x : Cf 24), ‖ψ x‖ ^ 2
  rcases (t.i1.hasI.nonneg fun _ => sq_nonneg _).eq_or_lt with z | p
  --> z : 0 = ∫ (x : Cf 24), ‖ψ x‖ ^ 2
  · have := (t.1.continuous.norm.pow 2).ae_eq_iff_eq volume (continuous_const (y := (0 : ℝ))) |>.1 ((integral_eq_zero_iff_of_nonneg (fun _ => sq_nonneg _) t.i1).1 z.symm)
    --> this : (fun x => ‖ψ x‖) ^ 2 = fun x => 0
    obtain rfl : ψ = 0 := funext fun x => by simpa using congrFun this x
    --> ⊢ 0 ≤ En 1 (molecule 24 7 nuclei).potential 0 + -(U + 6.5) * ∫ (x : Cf 24), ‖0 x‖ ^ 2
    simp [En, KK, DD]
  --> p : 0 < ∫ (x : Cf 24), ‖ψ x‖ ^ 2
  obtain ⟨r, hr⟩ : ∃ r : ℂ, ‖r‖ ^ 2 = (∫ x, ‖ψ x‖ ^ 2)⁻¹ := ⟨√(∫ x, ‖ψ x‖ ^ 2)⁻¹, by simp [p.le]⟩
  have d (i k x) : DD (fun x => r * ψ x) i k x = r * DD ψ i k x := by rw [DD, DD, ((HD.const r).mul (HD.of t.1 _)).eq (contDiff_const.mul t.1)]; /-> ⊢ 0 * ψ x + r * (fderiv ℝ ψ x) (Pi.single i (ee k)) + Complex.I * ↑((Av (x i)).ofLp k) * (r * ψ x) = r * ((fderiv ℝ ψ x) (Pi.single i (ee k)) + Complex.I * ↑((Av (x i)).ofLp k) * ψ x) -/ ring
  have := csInf_le (a := ‖r‖ ^ 2 * En 1 (molecule 24 7 nuclei).potential ψ) ⟨_, lower H (up := 7) (by omega)⟩ ⟨fun x => r * ψ x, ⟨contDiff_const.mul t.1, t.2.mul_left⟩,
    fun i j n e x => by simp only [a i j n (by simp only [spn, e]), mul_neg], by simp only [norm_mul, mul_pow, integral_const_mul, hr, inv_mul_cancel₀ p.ne'], by
      --> ⊢ ‖r‖ ^ 2 * En 1 (molecule 24 7 nuclei).potential ψ = En 1 (molecule 24 7 nuclei).potential fun x => r * ψ x
      rw [En, ← integral_const_mul, En]; congr 1; ext x; simp only [KK, d, norm_mul, mul_pow, mul_div_assoc, ← mul_sum]; /-> x : Cf 24  ⊢ ‖r‖ ^ 2 * (1 * ∑ i, ∑ k, ‖DD ψ i k x‖ ^ 2 / 2 + (molecule 24 7 nuclei).potential x * ‖ψ x‖ ^ 2) = 1 * (‖r‖ ^ 2 * ∑ i, ∑ i_1, ‖DD ψ i i_1 x‖ ^ 2 / 2) + (molecule 24 7 nuclei).potential x * (‖r‖ ^ 2 * ‖ψ x‖ ^ 2) -/ ring⟩
  --> this : sInf (ES 7) ≤ ‖r‖ ^ 2 * En 1 (molecule 24 7 nuclei).potential ψ
  rw [hr, le_inv_mul_iff₀ p] at this; push_cast at c; /-> c : U ≤ sInf (ES 7) + 1.3 * (7 - 12);  this : (∫ (x : Cf 24), ‖ψ x‖ ^ 2) * sInf (ES 7) ≤ En 1 (molecule 24 7 nuclei).potential ψ -/ nlinarith only [this, c, p]
end
theorem main : Facts → Claim (-444.93755) ∧ ¬Claim (-440.9038075) := by
  intro h; have := Fact.mk h
  --> h : Facts;  this : Fact Facts
  exact ⟨claim_lo F.lb (by norm_num), claim_hi F.lb F.ub⟩
```
